# BeBS⁺ in a magnetic field: bounds proved in Lean

## Problem

I want rigorous lower and upper bounds on the ground-state energy of the ion BeBS⁺ (SMILES [Be+][B]=S) in a magnetic field, in hartree. The field is uniform, along z, and of strength 1.3 in atomic units (one unit is 235,052 tesla). It acts on the electrons' motion and on their spins, with g = 2, and the energy is the lowest over all spin states. Otherwise the Hamiltonian is the nonrelativistic Coulomb one, with fixed point nuclei, and the energy includes their repulsion. The Lean file below gives their positions in bohr.

## Result

The exact value is between -444.5032162 and -440.4473964. The bounds differ by 0.91% of the size of the lower one.

## The claim in Lean 4

```lean
import Mathlib

open MeasureTheory

abbrev Space := EuclideanSpace ℝ (Fin 3)

/-- `N` quantum particles: their masses, their potential energy, and a condition on their wave function. -/
structure Particles (N : ℕ) where
  mass : Fin N → ℝ
  potential : (Fin N → Space) → ℝ
  Allowed : ((Fin N → Space) → ℝ) → Prop

def Particles.IsState {N : ℕ} (S : Particles N) (ψ : (Fin N → Space) → ℝ) : Prop :=
  ContDiff ℝ (⊤ : ℕ∞) ψ ∧ HasCompactSupport ψ ∧ S.Allowed ψ ∧ ∫ x, ψ x ^ 2 = 1

noncomputable def kinetic {N : ℕ} (mass : Fin N → ℝ) (ψ : (Fin N → Space) → ℝ)
    (x : Fin N → Space) : ℝ :=
  ∑ i, ∑ k, fderiv ℝ ψ x (Pi.single i (EuclideanSpace.single k 1)) ^ 2 / (2 * mass i)

noncomputable def Particles.energy {N : ℕ} (S : Particles N) (ψ : (Fin N → Space) → ℝ) : ℝ :=
  ∫ x, (kinetic S.mass ψ x + S.potential x * ψ x ^ 2)

noncomputable def Particles.groundEnergy {N : ℕ} (S : Particles N) : ℝ :=
  sInf (S.energy '' {ψ | S.IsState ψ})

/-- The Pauli principle for electrons, of which the first `up` have spin up and the rest spin down. -/
def Pauli {N : ℕ} (up : ℕ) (ψ : (Fin N → Space) → ℝ) : Prop :=
  ∀ i j : Fin N, i ≠ j → (i.val < up ↔ j.val < up) → ∀ x, ψ (x ∘ Equiv.swap i j) = -ψ x

/-- The Coulomb energy of electrons at `x`, among nuclei given as (charge, position). -/
noncomputable def coulomb {N : ℕ} (nuclei : List (ℝ × Space)) (x : Fin N → Space) : ℝ :=
  ∑ i, ((∑ j ∈ Finset.Iio i, 1 / ‖x i - x j‖) - (nuclei.map fun n => n.1 / ‖x i - n.2‖).sum)

/-- The Coulomb repulsion of the nuclei, with each pair counted once. -/
noncomputable def nuclearRepulsion : List (ℝ × Space) → ℝ
  | [] => 0
  | n :: rest => (rest.map fun m => n.1 * m.1 / ‖n.2 - m.2‖).sum + nuclearRepulsion rest

/-- `N` electrons, `up` of them with spin up, among fixed nuclei. -/
noncomputable def molecule (N up : ℕ) (nuclei : List (ℝ × Space)) : Particles N where
  mass _ := 1
  potential x := coulomb nuclei x + nuclearRepulsion nuclei
  Allowed := Pauli up

/-- The same particles, with a further condition on their wave function. -/
def Particles.restrict {N : ℕ} (S : Particles N) (P : ((Fin N → Space) → ℝ) → Prop) : Particles N :=
  { S with Allowed := fun ψ => S.Allowed ψ ∧ P ψ }

/-- The same particles, with `V` added to their potential energy. -/
def Particles.perturb {N : ℕ} (S : Particles N) (V : (Fin N → Space) → ℝ) : Particles N :=
  { S with potential := fun x => S.potential x + V x }

/-- The energy levels, by the min-max principle. They are counted from 0, with multiplicity. -/
noncomputable def Particles.level {N : ℕ} (S : Particles N) (k : ℕ) : ℝ :=
  sInf {E | ∃ ψ : Fin (k + 1) → (Fin N → Space) → ℝ, ∀ c : Fin (k + 1) → ℝ, ∑ a, c a ^ 2 = 1 →
    S.IsState (∑ a, c a • ψ a) ∧ S.energy (∑ a, c a • ψ a) ≤ E}

noncomputable def mean {N : ℕ} (f ψ : (Fin N → Space) → ℝ) : ℝ :=
  ∫ x, f x * ψ x ^ 2

/-- The value of `A` in the ground state, or its least value if there are several: the lower limit of
`A ψ` as the energy of `ψ` tends to the lowest. -/
noncomputable def Particles.groundValue {N : ℕ} (S : Particles N) (A : ((Fin N → Space) → ℝ) → ℝ) : ℝ :=
  sSup {a | ∃ ε > 0, ∀ ψ, S.IsState ψ → S.energy ψ ≤ S.groundEnergy + ε → a ≤ A ψ}

/-- The lowest energy of particles of charge -1 in a magnetic field with vector potential `A`, without
their spins' energy. The wave function is complex. -/
noncomputable def Particles.magneticEnergy {N : ℕ} (S : Particles N) (A : Space → Space) : ℝ :=
  sInf {E | ∃ ψ : (Fin N → Space) → ℂ, ContDiff ℝ (⊤ : ℕ∞) ψ ∧ HasCompactSupport ψ ∧
    S.Allowed (fun x => (ψ x).re) ∧ S.Allowed (fun x => (ψ x).im) ∧ (∫ x, ‖ψ x‖ ^ 2) = 1 ∧
    E = ∫ x, ((∑ i, ∑ k, ‖fderiv ℝ ψ x (Pi.single i (EuclideanSpace.single k 1)) +
      Complex.I * (A (x i) k : ℝ) * ψ x‖ ^ 2 / (2 * S.mass i)) + S.potential x * ‖ψ x‖ ^ 2)}

/-- The lowest energy in a uniform field `B` along z, if `up` of the `N` electrons have spin along it. -/
noncomputable def energyInField (B : ℝ) (N up : ℕ) (nuclei : List (ℝ × Space)) : ℝ :=
  (molecule N up nuclei).magneticEnergy (fun r => !₂[-B * r 1 / 2, B * r 0 / 2, 0]) +
    B * ((up : ℝ) - (N : ℝ) / 2)

noncomputable def nuclei : List (ℝ × Space) :=
  [(4, !₂[-4.769, 0, 0]), (5, !₂[-1.4, 0, 0]), (16, !₂[1.63, 0, 0])]

noncomputable def quantity : ℝ :=
  ⨅ up : Fin 25, energyInField 1.3 24 up.val nuclei

def Claim (bound : ℝ) : Prop :=
  bound ≤ quantity
```

## Numerical facts

These assertions were checked in ball arithmetic. The proof assumes them, as the proposition `Facts` about exact real numbers, with their definitions in the namespace `Numerics`. A body of `...` stands for an array in the certificate.

```python
# The finite facts behind the bounds on the energy of BeBS+ in a field. Solution.lean proves that they imply the bounds.
bits = 128

# ======== Centres, Gaussian shells, and sums of Gaussians ("operators") ========
def nsh_() -> Nat: ...
nsh = nsh_()
def ntm_() -> Nat: ...
ntm = ntm_()
def ncen_() -> Nat: ...
ncen = ncen_()
def cend(i0: Nat) -> Real: ...
def sA0(i0: Nat) -> Real: ...
def sG0(i0: Nat) -> Real: ...
def tco(i0: Nat) -> Real: ...
def tg0(i0: Nat) -> Real: ...
def tz0(i0: Nat) -> Real: ...
def shC(i0: Nat) -> Nat: ...
def tmC(i0: Nat) -> Nat: ...
def oOff(i0: Nat) -> Nat: ...
def oLen(i0: Nat) -> Nat: ...
@table(ncen)
def cen(A: Nat) -> Real:
    return 1.63 if A == 0 else -1.4 if A == 1 else -4.769 if A == 2 else cend(A)
def charge(A: Nat) -> Real:
    return 16.0 if A == 0 else 5.0 if A == 1 else 4.0
@table(nsh)
def shA(g: Nat) -> Real:
    return max(sA0(g), 1 / 1024)
@table(nsh)
def shG(g: Nat) -> Real:
    return max(sG0(g), 1 / 1024)
@table(ntm)
def tmG(n: Nat) -> Real:
    return abs(tg0(n))
@table(ntm)
def tmZ(n: Nat) -> Real:
    return tmG(n) if tmC(n) < 3 else abs(tz0(n))
assert oOff(0) == 0 and oLen(0) == 1 and tco(0) == 1 and tmG(0) == 0 and tmC(0) == 0
# A primitive is one number, which holds its shell and its powers of x + iy, x - iy and z.
def pG(p: Nat) -> Nat:
    return p // 32768
def pA(p: Nat) -> Nat:
    return p // 1024 % 32
def pB(p: Nat) -> Nat:
    return p // 32 % 32
def pC(p: Nat) -> Nat:
    return p % 32
def code(g: Nat, a: Nat, b: Nat, c: Nat) -> Nat:
    return g * 32768 + a * 1024 + b * 32 + c
@table(72, 72)
def bin(n: Nat, k: Nat) -> Real:
    return choose(n, k)
@table(72)
def fac(n: Nat) -> Real:
    return factorial(n)
@table(100)
def dfac(n: Nat) -> Real:
    return 1 if n == 0 else 0 if n == 1 else (n - 1) * dfac(n - 2)
@table(56, 56, 56)
def w2c(i: Nat, j: Nat, k: Nat) -> Real:
    return bin(i, k) * bin(j, k) * fac(k)
def wick2(u: Real, v: Real, s: Real, i: Nat, j: Nat) -> Real:
    return sum(w2c(i, j, k) * s ** k * u ** (i - k) * v ** (j - k) for k in range(min(i, j) + 1))
def wick1(s: Real, n: Nat) -> Real:
    return dfac(n) * s ** (n // 2)
def gvol(p: Real, q: Real) -> Real:
    return pi / p * sqrt(pi / q)
def gap(A: Nat, B: Nat) -> Real:
    return 0 if A == B else cen(A) - cen(B)
@table(3, 3, 32, 32)
def shf(A: Nat, B: Nat, a: Nat, s: Nat) -> Real:
    return bin(a, s) * gap(A, B) ** (a - s)

# ======== One-electron integrals. Each function "f" with a table "f_t" is a cache of "f_d". ========
def gpar0(p: Real, q: Real, m: Real, k: Real, r: Real, c: Real, f: Nat) -> Real:
    return c * (exp((m * m - k * k) / p - r) * gvol(p, q)) if f == 0 else (m - k) / p if f == 1 else (m + k) / p if f == 2 else 1 / p if f == 3 else 1 / (2 * q)
def gpar(g: Nat, h: Nat, o: Nat, r: Nat, w: Nat, f: Nat) -> Real:
    X = cen(shC(g))
    d = gap(shC(h), shC(g))
    a = cen(tmC(o)) - X
    b = cen(tmC(r)) - X
    c = cen(tmC(w)) - X
    return gpar0(shA(g) + shA(h) + tmG(o) + tmG(r) + tmG(w), shG(g) + shG(h) + tmZ(o) + tmZ(r) + tmZ(w), shA(h) * d + tmG(o) * a + tmG(r) * b + tmG(w) * c, -13 / 40 * d, shA(h) * d * d + tmG(o) * a * a + tmG(r) * b * b + tmG(w) * c * c, tco(o) * tco(r) * tco(w), f)
def nmom_() -> Nat: ...
nmom = nmom_()
def npar_() -> Nat: ...
npar = npar_()
def jobI(i0: Nat, i1: Nat, i2: Nat) -> Nat: ...
def entI(i0: Nat, i1: Nat, i2: Nat) -> Nat: ...
def entW(i0: Nat) -> Nat: ...
def entA(i0: Nat) -> Nat: ...
def entB(i0: Nat) -> Nat: ...
def entG(i0: Nat) -> Nat: ...
def entH(i0: Nat) -> Nat: ...
def entT(i0: Nat) -> Nat: ...
def entM(i0: Nat) -> Nat: ...
def entP(i0: Nat) -> Nat: ...
def momE(i0: Nat) -> Nat: ...
def parE(i0: Nat) -> Nat: ...
def apos(i0: Nat, i1: Nat, i2: Nat, i3: Nat) -> Nat: ...
def posI(i0: Nat, i1: Nat) -> Nat: ...
def posJ(i0: Nat, i1: Nat) -> Nat: ...
def posN(i0: Nat, i1: Nat) -> Nat: ...
def triR(i0: Nat) -> Nat: ...
def tri(o: Nat) -> Nat:
    return o * (o + 1) // 2
def par(W: Nat, A: Nat, B: Nat, g: Nat, h: Nat, w: Nat, o: Nat, r: Nat, f: Nat) -> Real:
    return gpar(g, h, oOff(A) + o, oOff(B) + r, oOff(W) + w, f)
def term(W: Nat, A: Nat, B: Nat, g: Nat, h: Nat, w: Nat, o: Nat, r: Nat, i: Nat, j: Nat, n: Nat) -> Real:
    return par(W, A, B, g, h, w, o, r, 0) * (wick2(par(W, A, B, g, h, w, o, r, 1), par(W, A, B, g, h, w, o, r, 2), par(W, A, B, g, h, w, o, r, 3), i, j) * wick1(par(W, A, B, g, h, w, o, r, 4), n))
# The same sum of terms, from tables. It is used where the indices in the data are right.
def ntr_() -> Nat: ...
ntr = ntr_()
def nent_() -> Nat: ...
nent = nent_()
def trO(i0: Nat) -> Nat: ...
def trR(i0: Nat) -> Nat: ...
def trW(i0: Nat) -> Nat: ...
def entX(i0: Nat) -> Nat: ...
def parT(x: Nat) -> Nat:
    return entX(parE(x)) + (x - entP(parE(x)))
@table(nent, 5)
def entp(e: Nat, f: Nat) -> Real:
    g = entG(e)
    h = entH(e)
    d = gap(shC(h), shC(g))
    return shA(g) + shA(h) if f == 0 else shG(g) + shG(h) if f == 1 else shA(h) * d + 13 / 40 * d if f == 2 else shA(h) * d - 13 / 40 * d if f == 3 else shA(h) * d * d
@table(3, 5, ntr)
def trp(A: Nat, f: Nat, t: Nat) -> Real:
    o = trO(t)
    r = trR(t)
    w = trW(t)
    a = gap(tmC(o), A)
    b = gap(tmC(r), A)
    c = gap(tmC(w), A)
    return tmG(o) + tmG(r) + tmG(w) if f == 0 else tmZ(o) + tmZ(r) + tmZ(w) if f == 1 else tmG(o) * a + tmG(r) * b + tmG(w) * c if f == 2 else tmG(o) * a * a + tmG(r) * b * b + tmG(w) * c * c if f == 3 else tco(o) * tco(r) * tco(w)
def trq(x: Nat, f: Nat) -> Real:
    return trp(shC(entG(parE(x))), f, parT(x))
@table(npar)
def par3(x: Nat) -> Real:
    return 1 / (entp(parE(x), 0) + trq(x, 0))
@table(npar)
def par4(x: Nat) -> Real:
    return 1 / (2 * (entp(parE(x), 1) + trq(x, 1)))
@table(npar)
def par1(x: Nat) -> Real:
    return (entp(parE(x), 2) + trq(x, 2)) * par3(x)
@table(npar)
def par2(x: Nat) -> Real:
    return (entp(parE(x), 3) + trq(x, 2)) * par3(x)
@table(npar)
def par0(x: Nat) -> Real:
    return trq(x, 4) * (exp(par1(x) * (entp(parE(x), 3) + trq(x, 2)) - (entp(parE(x), 4) + trq(x, 3))) * gvol(entp(parE(x), 0) + trq(x, 0), entp(parE(x), 1) + trq(x, 1)))
def wick22(p: Real, v: Real, s: Real, j: Nat) -> Real:
    return v ** (j - 2) * (p * (p + real(2 * j) * s) + real(j * (j - 1)) * (s * s))
def fterm(x: Nat, i: Nat, j: Nat, l: Nat) -> Real:
    return (par0(x) if l == 0 else par0(x) * par4(x) ** l) * (par2(x) ** j if i == 0 else par1(x) ** i if j == 0 else par2(x) ** (j - 1) * (par1(x) * par2(x) + j * par3(x)) if i == 1 else par1(x) ** (i - 1) * (par1(x) * par2(x) + i * par3(x)) if j == 1 else wick22(par1(x) * par2(x), par2(x), par3(x), j) if i == 2 else wick22(par1(x) * par2(x), par1(x), par3(x), i) if j == 2 else wick2(par1(x), par2(x), par3(x), i, j))
def parX(e: Nat, w: Nat, o: Nat) -> Nat:
    return entP(e) + (w * tri(oLen(entA(e))) + tri(o) if entA(e) == entB(e) else (w * oLen(entA(e)) + o) * oLen(entB(e)))
def parBad(x: Nat, e: Nat, w: Nat, o: Nat, r: Nat) -> Nat:
    return 0 if parE(x) == e and trO(parT(x)) == oOff(entA(e)) + o and trR(parT(x)) == oOff(entB(e)) + r and trW(parT(x)) == oOff(entW(e)) + w else 1
@table(nent)
def entBad(e: Nat) -> Nat:
    return sum(parBad(parX(e, w, o) + r, e, w, o, r) for w in range(oLen(entW(e))) for o in range(oLen(entA(e))) for r in range(o + 1 if entA(e) == entB(e) else oLen(entB(e))))
def frow(x: Nat, m: Nat, i: Nat, j: Nat, l: Nat) -> Real:
    return sum(fterm(x + r, i, j, l) for r in range(m))
def fmom(e: Nat, i: Nat, j: Nat, n: Nat) -> Real:
    return dfac(n) * sum(fterm(parX(e, w, o) + o, i, j, n // 2) + 2 * frow(parX(e, w, o), o, i, j, n // 2) if entA(e) == entB(e) else frow(parX(e, w, o), oLen(entB(e)), i, j, n // 2) for w in range(oLen(entW(e))) for o in range(oLen(entA(e))))
def mom_d(W: Nat, A: Nat, B: Nat, g: Nat, h: Nat, i: Nat, j: Nat, n: Nat) -> Real:
    e = entI(jobI(W, A, B), g, h)
    return fmom(e, i, j, n) if entBad(e) == 0 and entW(e) == W and entA(e) == A and entB(e) == B and entG(e) == g and entH(e) == h else sum(term(W, A, B, g, h, w, o, r, i, j, n) for w in range(oLen(W)) for o in range(oLen(A)) for r in range(oLen(B)))
@table(nmom)
def mom_t(n0: Nat) -> Real:
    return mom_d(entW(momE(n0)), entA(momE(n0)), entB(momE(n0)), entG(momE(n0)), entH(momE(n0)), posI(entT(momE(n0)), n0 - entM(momE(n0))), posJ(entT(momE(n0)), n0 - entM(momE(n0))), posN(entT(momE(n0)), n0 - entM(momE(n0))))
def mom(W: Nat, A: Nat, B: Nat, g: Nat, h: Nat, i: Nat, j: Nat, n: Nat) -> Real:
    n0 = entM(entI(jobI(W, A, B), g, h)) + apos(entT(entI(jobI(W, A, B), g, h)), i, j, n)
    return mom_t(n0) if n0 < nmom and entW(momE(n0)) == W and entA(momE(n0)) == A and entB(momE(n0)) == B and entG(momE(n0)) == g and entH(momE(n0)) == h and posI(entT(momE(n0)), n0 - entM(momE(n0))) == i and posJ(entT(momE(n0)), n0 - entM(momE(n0))) == j and posN(entT(momE(n0)), n0 - entM(momE(n0))) == n else mom_d(W, A, B, g, h, i, j, n)
def ip0(W: Nat, O: Nat, R: Nat, g: Nat, a: Nat, b: Nat, c: Nat, h: Nat, A: Nat, B: Nat, C: Nat) -> Real:
    return 0 if (c + C) % 2 == 1 else mom(W, O, R, g, h, b + A, a + B, c + C) if shC(g) == shC(h) else sum(shf(shC(g), shC(h), A, s) * sum(shf(shC(g), shC(h), B, t) * mom(W, O, R, g, h, b + s, a + t, c + C) for t in range(B + 1)) for s in range(A + 1))
def ip(W: Nat, O: Nat, R: Nat, g: Nat, a: Nat, b: Nat, c: Nat, h: Nat, A: Nat, B: Nat, C: Nat) -> Real:
    return ip0(W, max(O, R), min(O, R), g, a, b, c, h, A, B, C) if h <= g else ip0(W, max(O, R), min(O, R), h, A, B, C, g, a, b, c)
def ipp(W: Nat, p: Nat, q: Nat) -> Real:
    return ip(W, 0, 0, pG(p), pA(p), pB(p), pC(p), pG(q), pA(q), pB(q), pC(q))

# ======== Exact orthonormalisation. Sets 0 to 2 are the atoms' orbitals, and set 3 is for the upper bound. ========
def maxp_() -> Nat: ...
maxp = maxp_()
def gno(i0: Nat) -> Nat: ...
def gnp(i0: Nat) -> Nat: ...
def gp(i0: Nat, i1: Nat) -> Nat: ...
def gC0(i0: Nat, i1: Nat, i2: Nat) -> Real: ...
@table(4, maxp, maxp)
def gS(a: Nat, m: Nat, n: Nat) -> Real:
    return ipp(0, gp(a, m), gp(a, n)) if m < gnp(a) and n < gnp(a) else 0
@table(4, maxp, maxp)
def gCS(a: Nat, i: Nat, n: Nat) -> Real:
    return sum(0 if gC0(a, i, m) == 0 else gC0(a, i, m) * gS(a, n, m) for m in range(gnp(a)))
@table(4, maxp, maxp)
def gG(a: Nat, i: Nat, j: Nat) -> Real:
    return sum(0 if gC0(a, i, n) == 0 else gC0(a, i, n) * gCS(a, j, n) for n in range(gnp(a)))
@table(4, maxp, maxp)
def gL(a: Nat, i: Nat, j: Nat) -> Real:
    return 0 if gno(a) <= i else (gG(a, i, j) - sum(gL(a, i, k) * gL(a, j, k) for k in range(j))) / gL(a, j, j) if j < i else sqrt(gG(a, i, i) - sum(gL(a, i, k) * gL(a, i, k) for k in range(j))) if i == j else 0
assert all(0 < gL(a, i, i) for a in range(4) for i in range(gno(a)))
@table(4, maxp, maxp)
def gC(a: Nat, i: Nat, m: Nat) -> Real:
    return 0 if gno(a) <= i else (gC0(a, i, m) - sum(gL(a, i, k) * gC(a, k, m) for k in range(i))) / gL(a, i, i)
@table(3, maxp, maxp)
def gD(a: Nat, i: Nat, n: Nat) -> Real:
    return sum(0 if gC(a, i, m) == 0 else gC(a, i, m) * gS(a, n, m) for m in range(gnp(a)))

# ======== The one-electron operator sends a primitive to a sum of six terms ========
def level(x: Real, y: Real, w: Real, a: Nat, b: Nat, c: Nat) -> Real:
    return (2 * x + 2 * w + 13 / 20) * a + (2 * x - 13 / 20) * (real(b) + 1) + (2 * y + w) * c + y
def hco(g: Nat, w: Real, a: Nat, b: Nat, c: Nat, k: Nat) -> Real:
    return level(shA(g), shG(g), w, a, b, c) if k == 0 else -((2 * shA(g) - 13 / 20) * (2 * shA(g) + 2 * w + 13 / 20) / 2) if k == 1 else -2 * shG(g) * (shG(g) + w) if k == 2 else -2 * real(a * b) if k == 3 else -real(c * (c - 1)) / 2 if k == 4 else 1
def hia(a: Nat, k: Nat) -> Nat:
    return a + 1 if k == 1 else a - 1 if k == 3 else a
def hic(c: Nat, k: Nat) -> Nat:
    return c + 2 if k == 2 else c - 2 if k == 4 else c
def hop(m: Nat, V: Nat, k: Nat) -> Nat:
    return V if k == 5 else m
def slope(c: Real, n: Nat, g: Real, a: Real, b: Real) -> Real:
    u = exp(-g * a ** 2)
    v = exp(-g * b ** 2)
    return min(c * n * (a ** (n - 1) * v), c * n * (b ** (n - 1) * u)) + min(-2 * c * g * (a ** (n + 1) * v), -2 * c * g * (b ** (n + 1) * u))

# ======== Upper bound: a Slater determinant with 7 + 17 electrons ========
def ung_() -> Nat: ...
ung = ung_()
def unk_() -> Nat: ...
unk = unk_()
def uV_() -> Nat: ...
uV = uV_()
def unpos_() -> Nat: ...
unpos = unpos_()
def uoff(i0: Nat) -> Nat: ...
def ucnt(i0: Nat) -> Nat: ...
def uL(i0: Nat) -> Nat: ...
def ukc(i0: Nat) -> Real: ...
def ukt0(i0: Nat) -> Real: ...
def ueps() -> Real: ...
@table(unk)
def ukt(t: Nat) -> Real:
    return max(ukt0(t), 1 / 1000000000000000000)
assert gno(3) == 17 and uoff(0) == 0 and uoff(ung) == gnp(3) and 0 <= ueps() and all(tmC(oOff(uV) + k) < 3 for k in range(oLen(uV))) and all(uoff(g + 1) == uoff(g) + ucnt(g) and all(pG(gp(3, uoff(g) + m)) == g and pA(gp(3, uoff(g) + m)) + pB(gp(3, uoff(g) + m)) + pC(gp(3, uoff(g) + m)) <= uL(g) for m in range(ucnt(g))) for g in range(ung))
@table(2, gnp(3), gnp(3))
def uD(s: Nat, m: Nat, n: Nat) -> Real:
    return sum(gC(3, i, m) * gC(3, i, n) for i in range(7 if s == 0 else 17))
@table(gnp(3), gnp(3))
def uP(m: Nat, n: Nat) -> Real:
    return uD(0, m, n) + uD(1, m, n)
def ukin1(p: Nat, q: Nat) -> Real:
    return sum(hco(pG(q), 0, pA(q), pB(q), pC(q), k) * ip(0, 0, 0, pG(p), pA(p), pB(p), pC(p), pG(q), hia(pA(q), k), hia(pB(q), k), hic(pC(q), k)) for k in range(5)) + 13 / 20 * ipp(0, p, q)
ukin = sum(uP(m, n) * ukin1(gp(3, m), gp(3, n)) for m in range(gnp(3)) for n in range(gnp(3)))
unuc = sum(uP(m, n) * ipp(uV, gp(3, m), gp(3, n)) for m in range(gnp(3)) for n in range(gnp(3)))
@table(ung, ung, 5)
def hpar(g: Nat, h: Nat, f: Nat) -> Real:
    return gpar(g, h, 0, 0, 0, f)
def herm(p: Nat, q: Nat, k: Nat, l: Nat, m: Nat) -> Real:
    g = pG(p)
    h = pG(q)
    return (-hpar(g, h, 3)) ** (k + l) * (-hpar(g, h, 4)) ** m * sum(shf(shC(g), shC(h), pA(q), s) * sum(shf(shC(g), shC(h), pB(q), t) * (bin(pB(p) + s, k) * bin(pA(p) + t, l) * bin(pC(p) + pC(q), m) * (wick2(hpar(g, h, 1), hpar(g, h, 2), hpar(g, h, 3), pB(p) + s - k, pA(p) + t - l) * wick1(hpar(g, h, 4), pC(p) + pC(q) - m))) for t in range(pB(q) + 1)) for s in range(pA(q) + 1))
def rpar(g: Nat, h: Nat, G: Nat, H: Nat, t: Real, f: Nat) -> Real:
    d = 1 + t * (hpar(g, h, 3) + hpar(G, H, 3))
    e = 1 + 2 * t * (hpar(g, h, 4) + hpar(G, H, 4))
    u = cen(shC(G)) + hpar(G, H, 1) - (cen(shC(g)) + hpar(g, h, 1))
    v = cen(shC(G)) + hpar(G, H, 2) - (cen(shC(g)) + hpar(g, h, 2))
    s = -t / d
    return hpar(g, h, 0) * hpar(G, H, 0) * exp(s * u * v) / (d * sqrt(e)) if f == 0 else s * u if f == 1 else s * v if f == 2 else s if f == 3 else -2 * t / e
@table(gnp(3), gnp(3), unpos, unpos, unpos)
def uE(m: Nat, n: Nat, k: Nat, l: Nat, z: Nat) -> Real:
    return herm(gp(3, m), gp(3, n), k, l, z) if k < pB(gp(3, m)) + pA(gp(3, n)) + 1 and l < pA(gp(3, m)) + pB(gp(3, n)) + 1 and z < pC(gp(3, m)) + pC(gp(3, n)) + 1 else 0
def quartet(g: Nat, h: Nat, G: Nat, H: Nat) -> Real:
    K = uL(g) + uL(h)
    L = K + uL(G) + uL(H)
    @table(unk, 5)
    def rp(t: Nat, f: Nat) -> Real:
        return rpar(g, h, G, H, ukt(t), f)
    @table(L + 1, L + 1, unk)
    def r2(k: Nat, l: Nat, t: Nat) -> Real:
        return wick2(rp(t, 1), rp(t, 2), rp(t, 3), k, l) if k + l <= L else 0
    @table(L + 1, unk)
    def r1(z: Nat, t: Nat) -> Real:
        return ukc(t) * rp(t, 0) * wick1(rp(t, 4), z)
    @table(L + 1, L + 1, L + 1)
    def R(k: Nat, l: Nat, z: Nat) -> Real:
        return (0 if z % 2 == 1 else sum(r2(k, l, t) * r1(z, t) for t in range(unk))) if k + l + z <= L else 0
    def ket(M: Nat, N: Nat) -> Real:
        @table(K + 1, K + 1, K + 1)
        def Q(k: Nat, l: Nat, z: Nat) -> Real:
            return sum(0 if uE(M, N, i, j, y) == 0 else uE(M, N, i, j, y) * (R(k + i, l + j, z + y) if (i + j + y) % 2 == 0 else -R(k + i, l + j, z + y)) for i in range(pB(gp(3, M)) + pA(gp(3, N)) + 1) for j in range(pA(gp(3, M)) + pB(gp(3, N)) + 1) for y in range(pC(gp(3, M)) + pC(gp(3, N)) + 1)) if k + l + z <= K else 0
        def bra(m: Nat, n: Nat) -> Real:
            return 0 if (pC(gp(3, m)) + pC(gp(3, n)) + pC(gp(3, M)) + pC(gp(3, N))) % 2 == 1 else (uP(m, n) * uP(M, N) - uD(0, m, N) * uD(0, M, n) - uD(1, m, N) * uD(1, M, n)) * sum(uE(m, n, k, l, z) * Q(k, l, z) for k in range(pB(gp(3, m)) + pA(gp(3, n)) + 1) for l in range(pA(gp(3, m)) + pB(gp(3, n)) + 1) for z in range(pC(gp(3, m)) + pC(gp(3, n)) + 1))
        return sum(bra(uoff(g) + m, uoff(h) + n) for m in range(ucnt(g)) for n in range(ucnt(h)))
    return sum(ket(uoff(G) + m, uoff(H) + n) for m in range(ucnt(G)) for n in range(ucnt(H)))
def uw(a: Nat, b: Nat) -> Real:
    return 0 if a < b else 1 if a == b else 2
def upair(p: Nat, q: Nat) -> Real:
    w = uw(p // ung + q // ung, p % ung + q % ung)
    return 0 if w == 0 else w * quartet(p // ung, p % ung, q // ung, q % ung)
utwo = sum(upair(p, p) + 2 * sum(upair(p, q) for q in range(p)) for p in range(ung * ung))
# Cases 0 to 2: the Gaussians at a nucleus lie above -Z/r. Case 3: 1/r is below the kernel, plus eps/r^2, plus eps.
ur_num = 4
ur_J = 4
def ur_K(P: Nat, j: Nat) -> Nat:
    return (oLen(uV) if P < 3 else unk) if j == 0 else 1
def ur_L(P: Nat, j: Nat) -> Nat:
    return 1
def ur_n(j: Nat) -> Nat:
    return 2 if j == 0 else j - 1
def ur_c(P: Nat, j: Nat, k: Nat, l: Nat) -> Real:
    return ((tco(oOff(uV) + k) if tmC(oOff(uV) + k) == P else 0) if j == 0 else charge(P) if j == 2 else 0) if P < 3 else ukc(k) if j == 0 else -1 if j == 2 else ueps()
def ur_g(P: Nat, j: Nat, k: Nat, l: Nat) -> Real:
    return (tmG(oOff(uV) + k) if P < 3 else ukt(k)) if j == 0 else 0
# ---- For each P, the sum of c r^n exp(-g r^2) is nonnegative for all r >= 0
def ur_lead(i0: Nat) -> Nat: ...
def ur_cells(i0: Nat) -> Nat: ...
def ur_knot(i0: Nat, i1: Nat) -> Real: ...
def ur_grid(P: Nat, i: Nat) -> Real:
    return ur_knot(P, i // 32) + (ur_knot(P, i // 32 + 1) - ur_knot(P, i // 32)) * (i % 32) / 32
def ur_cell(P: Nat, a: Real, b: Real) -> Real:
    return sum(0 if ur_c(P, j, k, l) == 0 else ur_c(P, j, k, l) * (a ** ur_n(j) * exp(-ur_g(P, j, k, l) * a ** 2)) for j in range(ur_J) for k in range(ur_K(P, j)) for l in range(ur_L(P, j))) + (b - a) * min(0, sum(0 if ur_c(P, j, k, l) == 0 else slope(ur_c(P, j, k, l), ur_n(j), ur_g(P, j, k, l), a, b) for j in range(ur_J) for k in range(ur_K(P, j)) for l in range(ur_L(P, j))))
def ur_far(P: Nat, r: Real) -> Real:
    return sum(ur_c(P, j, k, l) if ur_n(j) == ur_lead(P) and ur_g(P, j, k, l) == 0 else min(ur_c(P, j, k, l), 0) * (r ** ur_n(j) * exp(-ur_g(P, j, k, l) * r ** 2) / r ** ur_lead(P)) for j in range(ur_J) for k in range(ur_K(P, j)) for l in range(ur_L(P, j)))
assert all(ur_grid(P, 0) == 0 and 0 < ur_grid(P, ur_cells(P)) and all(0 <= ur_g(P, j, k, l) and (ur_c(P, j, k, l) == 0 or ur_n(j) <= ur_lead(P) + 2 * ur_g(P, j, k, l) * ur_grid(P, ur_cells(P)) ** 2) for j in range(ur_J) for k in range(ur_K(P, j)) for l in range(ur_L(P, j))) and 0 <= ur_far(P, ur_grid(P, ur_cells(P))) and all(0 <= ur_grid(P, i) and 0 <= ur_cell(P, ur_grid(P, i), ur_grid(P, i + 1)) for i in range(ur_cells(P))) for P in range(ur_num))
enn = 20 / 3.369 + 64 / 6.399 + 80 / 3.03
assert show(show(ukin) * (1 + 92 * ueps()) + show(unuc) + show(utwo) / 2 + 276 * ueps() + enn - 6.5) < -440.4473964

# ======== One-electron lower bounds. Problems 0 to 2 are about one nucleus, and problem 3 is the molecule. ========
def nsq_() -> Nat: ...
nsq = nsq_()
def nrow_() -> Nat: ...
nrow = nrow_()
def pbM(i0: Nat) -> Nat: ...
def pbV(i0: Nat) -> Nat: ...
def pbW(i0: Nat) -> Nat: ...
def pbZ(i0: Nat) -> Nat: ...
def pbOff(i0: Nat) -> Nat: ...
def pbNb(i0: Nat) -> Nat: ...
def znS(i0: Nat, i1: Nat) -> Nat: ...
def znN(i0: Nat, i1: Nat) -> Nat: ...
def znB(i0: Nat, i1: Nat, i2: Nat, i3: Nat, i4: Nat) -> Nat: ...
def znI(i0: Nat, i1: Nat, i2: Nat, i3: Nat, i4: Nat) -> Nat: ...
def bn(i0: Nat) -> Nat: ...
def bnp(i0: Nat) -> Nat: ...
def bns(i0: Nat) -> Nat: ...
def bnc(i0: Nat) -> Nat: ...
def bLab(i0: Nat) -> Nat: ...
def bp(i0: Nat, i1: Nat) -> Nat: ...
def tag(i0: Nat, i1: Nat) -> Nat: ...
def sqOff(i0: Nat) -> Nat: ...
def sqB(i0: Nat) -> Nat: ...
def rowOff(i0: Nat) -> Nat: ...
def rowB(i0: Nat) -> Nat: ...
def dOff(i0: Nat) -> Nat: ...
def dLen(i0: Nat) -> Nat: ...
def dP(i0: Nat) -> Nat: ...
def bUo(i0: Nat) -> Nat: ...
def znC0(i0: Nat, i1: Nat) -> Real: ...
def znW0(i0: Nat, i1: Nat) -> Real: ...
def znE(i0: Nat, i1: Nat) -> Real: ...
def znG(i0: Nat, i1: Nat) -> Real: ...
def dC(i0: Nat) -> Real: ...
def bU0(i0: Nat) -> Real: ...
def bV0(i0: Nat, i1: Nat, i2: Nat) -> Real: ...
def znC(P: Nat, z: Nat) -> Real:
    return abs(znC0(P, z))
def znW(P: Nat, z: Nat) -> Real:
    return abs(znW0(P, z))
def zlev(P: Nat, z: Nat, a: Nat, b: Nat, c: Nat) -> Real:
    return level(shA(znS(P, z)) - znW(P, z), shG(znS(P, z)) - znW(P, z), znW(P, z), a, b, c)
def conc(o: Nat, A: Nat) -> Nat:
    return sum(0 if tmC(oOff(o) + k) == A else 1 for k in range(oLen(o)))
def label(P: Nat, a: Nat, b: Nat, c: Nat) -> Nat:
    return (a + 127 * b + 64 * c) % 128 if P < 3 else c % 2
assert pbM(3) == 0 and conc(pbW(3), 0) == 0 and all(0 < sum(tco(oOff(pbW(P)) + k) if tmG(oOff(pbW(P)) + k) == 0 else min(tco(oOff(pbW(P)) + k), 0) for k in range(oLen(pbW(P)))) for P in range(4)) and all(oLen(pbM(P)) == 1 and conc(pbM(P), P) == 0 and conc(pbV(P), P) == 0 and conc(pbW(P), P) == 0 and sum(znC(P, z) for z in range(pbZ(P))) <= tco(oOff(pbM(P))) for P in range(3))
def zoneG(x: Real, y: Real, w: Real) -> Real:
    return max((2 * x - 13 / 20) * (2 * x + 2 * w + 13 / 20) / 2, 2 * y * (y + w))
assert all(shC(znS(P, z)) == P and tmG(oOff(pbM(P))) <= znW(P, z) and 13 / 20 <= 2 * (shA(znS(P, z)) - znW(P, z)) and 0 < shG(znS(P, z)) - znW(P, z) and zoneG(shA(znS(P, z)) - znW(P, z), shG(znS(P, z)) - znW(P, z), znW(P, z)) <= znG(P, z) and znN(P, z) <= 32 and znE(P, z) <= zlev(P, z, 0, znN(P, z), 0) and znE(P, z) <= zlev(P, z, 0, 0, znN(P, z)) and all(znE(P, z) <= zlev(P, z, a, b, c) or (znB(P, z, a, b, c) < pbNb(P) and znI(P, z, a, b, c) < bnc(pbOff(P) + znB(P, z, a, b, c)) and tag(pbOff(P) + znB(P, z, a, b, c), znI(P, z, a, b, c)) == code(z, a, b, c)) for a in range(znN(P, z)) for b in range(znN(P, z)) for c in range(znN(P, z))) for P in range(3) for z in range(pbZ(P)))
def bP(i0: Nat) -> Nat: ...
# A source of a block is an eigenfunction of a zone, or a combination from the data.
def zco(P: Nat, z: Nat, a: Nat, b: Nat, c: Nat, k: Nat, l: Nat) -> Real:
    p = 2 * (shA(znS(P, z)) - znW(P, z)) + znW(P, z)
    q = 2 * (shG(znS(P, z)) - znW(P, z)) + znW(P, z)
    return sqrt(znC(P, z) * (znE(P, z) - zlev(P, z, a, b, c)) / (gvol(p, q) * (fac(a) * (1 / p) ** a * (fac(b) * (1 / p) ** b) * (fac(c) * (1 / (2 * q)) ** c)))) * (w2c(a, b, k) * (-(1 / p)) ** k * (bin(c, l) * wick1(-(1 / (2 * q)), l)))
def slen(B: Nat, s: Nat) -> Nat:
    t = tag(B, s)
    return (min(pA(t), pB(t)) + 1) * (pC(t) + 1) if bP(B) < 3 and s < bnc(B) else dLen(t)
def sprim(B: Nat, s: Nat, k: Nat) -> Nat:
    t = tag(B, s)
    return code(znS(bP(B), pG(t)), pA(t) - k // (pC(t) + 1), pB(t) - k // (pC(t) + 1), pC(t) - k % (pC(t) + 1)) if bP(B) < 3 and s < bnc(B) else dP(dOff(t) + k)
def scoef(B: Nat, s: Nat, k: Nat) -> Real:
    t = tag(B, s)
    return zco(bP(B), pG(t), pA(t), pB(t), pC(t), k // (pC(t) + 1), k % (pC(t) + 1)) if bP(B) < 3 and s < bnc(B) else dC(dOff(t) + k)
assert all(bP(pbOff(P) + b) == P and all(bLab(pbOff(P) + c) != bLab(pbOff(P) + b) for c in range(b)) and bnp(pbOff(P) + b) <= bn(pbOff(P) + b) and all((P == 3 or shC(pG(bp(pbOff(P) + b, i))) == P) and label(P, pA(bp(pbOff(P) + b, i)), pB(bp(pbOff(P) + b, i)), pC(bp(pbOff(P) + b, i))) == bLab(pbOff(P) + b) for i in range(bn(pbOff(P) + b))) and all(sum(1 if sprim(pbOff(P) + b, s, k) == bp(pbOff(P) + b, i) else 0 for i in range(bnp(pbOff(P) + b))) == 1 or scoef(pbOff(P) + b, s, k) == 0 for s in range(bns(pbOff(P) + b)) for k in range(slen(pbOff(P) + b, s))) for P in range(4) for b in range(pbNb(P)))
def bH_d(B: Nat, i: Nat, k: Nat) -> Real:
    return hco(pG(bp(B, i)), tmG(oOff(pbM(bP(B)))), pA(bp(B, i)), pB(bp(B, i)), pC(bp(B, i)), k)
@table(nrow, 6)
def bH_t(n0: Nat, n1: Nat) -> Real:
    return bH_d(rowB(n0), n0 - rowOff(rowB(n0)), n1)
def bH(B: Nat, i: Nat, k: Nat) -> Real:
    n0 = rowOff(B) + i
    n1 = k
    return bH_t(n0, n1) if n0 < nrow and n1 < 6 and rowB(n0) == B and n0 - rowOff(rowB(n0)) == i and n1 == k else bH_d(B, i, k)
def hip(B: Nat, W: Nat, j: Nat, R: Nat, h: Nat, a: Nat, b: Nat, c: Nat) -> Real:
    p = bp(B, j)
    return sum(0 if bH(B, j, k) == 0 else bH(B, j, k) * ip(W, hop(pbM(bP(B)), pbV(bP(B)), k), R, pG(p), hia(pA(p), k), hia(pB(p), k), hic(pC(p), k), h, a, b, c) for k in range(6))
def bS_d(B: Nat, j: Nat, i: Nat) -> Real:
    return sum(scoef(B, j, k) if sprim(B, j, k) == bp(B, i) else 0 for k in range(slen(B, j)))
def bS_n(B: Nat, j: Nat, i: Nat) -> Real:
    return bS_d(B, j, i) if j < bns(B) and i < bnp(B) else 0
@table(nsq)
def bS_t(n0: Nat) -> Real:
    return bS_n(sqB(n0), (n0 - sqOff(sqB(n0))) // bn(sqB(n0)), (n0 - sqOff(sqB(n0))) % bn(sqB(n0)))
def bS(B: Nat, j: Nat, i: Nat) -> Real:
    n0 = sqOff(B) + j * bn(B) + i
    return bS_t(n0) if n0 < nsq and sqB(n0) == B and (n0 - sqOff(sqB(n0))) // bn(sqB(n0)) == j and (n0 - sqOff(sqB(n0))) % bn(sqB(n0)) == i and (j < bns(B) and i < bnp(B)) else bS_d(B, j, i)
def mFF_d(B: Nat, j: Nat, i: Nat) -> Real:
    return ipp(0, bp(B, j), bp(B, i))
def mFF_n(B: Nat, j: Nat, i: Nat) -> Real:
    return mFF_d(B, j, i) if j < bnp(B) else 0
@table(nsq)
def mFF_t(n0: Nat) -> Real:
    return mFF_n(sqB(n0), (n0 - sqOff(sqB(n0))) // bn(sqB(n0)), (n0 - sqOff(sqB(n0))) % bn(sqB(n0)))
def mFF(B: Nat, j: Nat, i: Nat) -> Real:
    n0 = sqOff(B) + j * bn(B) + i
    return mFF_t(n0) if n0 < nsq and sqB(n0) == B and (n0 - sqOff(sqB(n0))) // bn(sqB(n0)) == j and (n0 - sqOff(sqB(n0))) % bn(sqB(n0)) == i and (j < bnp(B)) else mFF_d(B, j, i)
def mHF_d(B: Nat, j: Nat, i: Nat) -> Real:
    return hip(B, 0, j, 0, pG(bp(B, i)), pA(bp(B, i)), pB(bp(B, i)), pC(bp(B, i)))
@table(nsq)
def mHF_t(n0: Nat) -> Real:
    return mHF_d(sqB(n0), (n0 - sqOff(sqB(n0))) // bn(sqB(n0)), (n0 - sqOff(sqB(n0))) % bn(sqB(n0)))
def mHF(B: Nat, j: Nat, i: Nat) -> Real:
    n0 = sqOff(B) + j * bn(B) + i
    return mHF_t(n0) if n0 < nsq and sqB(n0) == B and (n0 - sqOff(sqB(n0))) // bn(sqB(n0)) == j and (n0 - sqOff(sqB(n0))) % bn(sqB(n0)) == i else mHF_d(B, j, i)
def wFF_d(B: Nat, j: Nat, i: Nat) -> Real:
    return ipp(pbW(bP(B)), bp(B, j), bp(B, i))
def wFF_n(B: Nat, j: Nat, i: Nat) -> Real:
    return wFF_d(B, j, i) if j < bnp(B) and i < bnp(B) else 0
@table(nsq)
def wFF_t(n0: Nat) -> Real:
    return wFF_n(sqB(n0), (n0 - sqOff(sqB(n0))) // bn(sqB(n0)), (n0 - sqOff(sqB(n0))) % bn(sqB(n0)))
def wFF(B: Nat, j: Nat, i: Nat) -> Real:
    n0 = sqOff(B) + j * bn(B) + i
    return wFF_t(n0) if n0 < nsq and sqB(n0) == B and (n0 - sqOff(sqB(n0))) // bn(sqB(n0)) == j and (n0 - sqOff(sqB(n0))) % bn(sqB(n0)) == i and (j < bnp(B) and i < bnp(B)) else wFF_d(B, j, i)
def wHF_d(B: Nat, j: Nat, i: Nat) -> Real:
    return hip(B, pbW(bP(B)), j, 0, pG(bp(B, i)), pA(bp(B, i)), pB(bp(B, i)), pC(bp(B, i)))
def wHF_n(B: Nat, j: Nat, i: Nat) -> Real:
    return wHF_d(B, j, i) if i < bnp(B) else 0
@table(nsq)
def wHF_t(n0: Nat) -> Real:
    return wHF_n(sqB(n0), (n0 - sqOff(sqB(n0))) // bn(sqB(n0)), (n0 - sqOff(sqB(n0))) % bn(sqB(n0)))
def wHF(B: Nat, j: Nat, i: Nat) -> Real:
    n0 = sqOff(B) + j * bn(B) + i
    return wHF_t(n0) if n0 < nsq and sqB(n0) == B and (n0 - sqOff(sqB(n0))) // bn(sqB(n0)) == j and (n0 - sqOff(sqB(n0))) % bn(sqB(n0)) == i and (i < bnp(B)) else wHF_d(B, j, i)
def wHL_d(B: Nat, j: Nat, i: Nat) -> Real:
    p = bp(B, i)
    return sum(0 if bH(B, i, k) == 0 else bH(B, i, k) * hip(B, pbW(bP(B)), j, hop(pbM(bP(B)), pbV(bP(B)), k), pG(p), hia(pA(p), k), hia(pB(p), k), hic(pC(p), k)) for k in range(6))
def wHL_n(B: Nat, j: Nat, i: Nat) -> Real:
    return wHL_d(B, j, i) if i <= j else 0
@table(nsq)
def wHL_t(n0: Nat) -> Real:
    return wHL_n(sqB(n0), (n0 - sqOff(sqB(n0))) // bn(sqB(n0)), (n0 - sqOff(sqB(n0))) % bn(sqB(n0)))
def wHL(B: Nat, j: Nat, i: Nat) -> Real:
    n0 = sqOff(B) + j * bn(B) + i
    return wHL_t(n0) if n0 < nsq and sqB(n0) == B and (n0 - sqOff(sqB(n0))) // bn(sqB(n0)) == j and (n0 - sqOff(sqB(n0))) % bn(sqB(n0)) == i and (i <= j) else wHL_d(B, j, i)
def bU(B: Nat, j: Nat, i: Nat) -> Real:
    return bU0(bUo(B) + j * bn(B) + i)
def bV(B: Nat, j: Nat, i: Nat) -> Real:
    return bS(B, j, i) if bP(B) < 3 else bV0(B - pbOff(3), j, i)
def bFU_d(B: Nat, j: Nat, i: Nat) -> Real:
    return sum(0 if bU(B, j, k) == 0 else bU(B, j, k) * mFF(B, i, k) for k in range(bn(B)))
def bFU_n(B: Nat, j: Nat, i: Nat) -> Real:
    return bFU_d(B, j, i) if j < bnc(B) and i < bnp(B) else 0
@table(nsq)
def bFU_t(n0: Nat) -> Real:
    return bFU_n(sqB(n0), (n0 - sqOff(sqB(n0))) // bn(sqB(n0)), (n0 - sqOff(sqB(n0))) % bn(sqB(n0)))
def bFU(B: Nat, j: Nat, i: Nat) -> Real:
    n0 = sqOff(B) + j * bn(B) + i
    return bFU_t(n0) if n0 < nsq and sqB(n0) == B and (n0 - sqOff(sqB(n0))) // bn(sqB(n0)) == j and (n0 - sqOff(sqB(n0))) % bn(sqB(n0)) == i and (j < bnc(B) and i < bnp(B)) else bFU_d(B, j, i)
def bSU_d(B: Nat, j: Nat, i: Nat) -> Real:
    return sum(0 if bS(B, i, k) == 0 else bS(B, i, k) * bFU(B, j, k) for k in range(bnp(B)))
def bSU_n(B: Nat, j: Nat, i: Nat) -> Real:
    return bSU_d(B, j, i) if j < bnc(B) and i < bns(B) else 0
@table(nsq)
def bSU_t(n0: Nat) -> Real:
    return bSU_n(sqB(n0), (n0 - sqOff(sqB(n0))) // bn(sqB(n0)), (n0 - sqOff(sqB(n0))) % bn(sqB(n0)))
def bSU(B: Nat, j: Nat, i: Nat) -> Real:
    n0 = sqOff(B) + j * bn(B) + i
    return bSU_t(n0) if n0 < nsq and sqB(n0) == B and (n0 - sqOff(sqB(n0))) // bn(sqB(n0)) == j and (n0 - sqOff(sqB(n0))) % bn(sqB(n0)) == i and (j < bnc(B) and i < bns(B)) else bSU_d(B, j, i)
def bX_d(B: Nat, j: Nat, i: Nat) -> Real:
    return bV(B, j, i) - sum(0 if bS(B, s, i) == 0 else bS(B, s, i) * bSU(B, j, s) for s in range(bns(B)))
def bX_n(B: Nat, j: Nat, i: Nat) -> Real:
    return bX_d(B, j, i) if j < bnc(B) and i < bnp(B) else 0
@table(nsq)
def bX_t(n0: Nat) -> Real:
    return bX_n(sqB(n0), (n0 - sqOff(sqB(n0))) // bn(sqB(n0)), (n0 - sqOff(sqB(n0))) % bn(sqB(n0)))
def bX(B: Nat, j: Nat, i: Nat) -> Real:
    n0 = sqOff(B) + j * bn(B) + i
    return bX_t(n0) if n0 < nsq and sqB(n0) == B and (n0 - sqOff(sqB(n0))) // bn(sqB(n0)) == j and (n0 - sqOff(sqB(n0))) % bn(sqB(n0)) == i and (j < bnc(B) and i < bnp(B)) else bX_d(B, j, i)
def bHH_d(B: Nat, j: Nat, i: Nat) -> Real:
    return (wHL(B, j, i) if i <= j else wHL(B, i, j)) - mHF(B, j, i)
@table(nsq)
def bHH_t(n0: Nat) -> Real:
    return bHH_d(sqB(n0), (n0 - sqOff(sqB(n0))) // bn(sqB(n0)), (n0 - sqOff(sqB(n0))) % bn(sqB(n0)))
def bHH(B: Nat, j: Nat, i: Nat) -> Real:
    n0 = sqOff(B) + j * bn(B) + i
    return bHH_t(n0) if n0 < nsq and sqB(n0) == B and (n0 - sqOff(sqB(n0))) // bn(sqB(n0)) == j and (n0 - sqOff(sqB(n0))) % bn(sqB(n0)) == i else bHH_d(B, j, i)
def bY0_d(B: Nat, j: Nat, i: Nat) -> Real:
    return sum(bX(B, j, k) * wFF(B, i, k) for k in range(bnp(B))) - sum(0 if bU(B, j, k) == 0 else bU(B, j, k) * wHF(B, k, i) for k in range(bn(B))) + bFU(B, j, i)
def bY0_n(B: Nat, j: Nat, i: Nat) -> Real:
    return bY0_d(B, j, i) if j < bnc(B) and i < bnp(B) else 0
@table(nsq)
def bY0_t(n0: Nat) -> Real:
    return bY0_n(sqB(n0), (n0 - sqOff(sqB(n0))) // bn(sqB(n0)), (n0 - sqOff(sqB(n0))) % bn(sqB(n0)))
def bY0(B: Nat, j: Nat, i: Nat) -> Real:
    n0 = sqOff(B) + j * bn(B) + i
    return bY0_t(n0) if n0 < nsq and sqB(n0) == B and (n0 - sqOff(sqB(n0))) // bn(sqB(n0)) == j and (n0 - sqOff(sqB(n0))) % bn(sqB(n0)) == i and (j < bnc(B) and i < bnp(B)) else bY0_d(B, j, i)
def bY1_d(B: Nat, j: Nat, i: Nat) -> Real:
    return sum(bX(B, j, k) * wHF(B, i, k) for k in range(bnp(B))) - sum(0 if bU(B, j, k) == 0 else bU(B, j, k) * bHH(B, i, k) for k in range(bn(B)))
def bY1_n(B: Nat, j: Nat, i: Nat) -> Real:
    return bY1_d(B, j, i) if j < bnc(B) else 0
@table(nsq)
def bY1_t(n0: Nat) -> Real:
    return bY1_n(sqB(n0), (n0 - sqOff(sqB(n0))) // bn(sqB(n0)), (n0 - sqOff(sqB(n0))) % bn(sqB(n0)))
def bY1(B: Nat, j: Nat, i: Nat) -> Real:
    n0 = sqOff(B) + j * bn(B) + i
    return bY1_t(n0) if n0 < nsq and sqB(n0) == B and (n0 - sqOff(sqB(n0))) // bn(sqB(n0)) == j and (n0 - sqOff(sqB(n0))) % bn(sqB(n0)) == i and (j < bnc(B)) else bY1_d(B, j, i)
def bG_d(B: Nat, j: Nat, i: Nat) -> Real:
    return sum(bX(B, j, k) * bY0(B, i, k) for k in range(bnp(B))) + sum(0 if bV(B, j, k) == 0 else bV(B, j, k) * bFU(B, i, k) for k in range(bnp(B))) - sum(0 if bU(B, j, k) == 0 else bU(B, j, k) * bY1(B, i, k) for k in range(bn(B)))
def bG_n(B: Nat, j: Nat, i: Nat) -> Real:
    return bG_d(B, j, i) if j < bnc(B) and i < bnc(B) else 0
@table(nsq)
def bG_t(n0: Nat) -> Real:
    return bG_n(sqB(n0), (n0 - sqOff(sqB(n0))) // bn(sqB(n0)), (n0 - sqOff(sqB(n0))) % bn(sqB(n0)))
def bG(B: Nat, j: Nat, i: Nat) -> Real:
    n0 = sqOff(B) + j * bn(B) + i
    return bG_t(n0) if n0 < nsq and sqB(n0) == B and (n0 - sqOff(sqB(n0))) // bn(sqB(n0)) == j and (n0 - sqOff(sqB(n0))) % bn(sqB(n0)) == i and (j < bnc(B) and i < bnc(B)) else bG_d(B, j, i)
assert all(psd(bnc(pbOff(P) + b), lambda i, j: (real(1) if i == j else 0) - bG(pbOff(P) + b, i, j)) for P in range(4) for b in range(pbNb(P)))
# The zones of each nucleus dominate its potential.
zr_num = 3
zr_J = 4
def zr_K(P: Nat, j: Nat) -> Nat:
    return oLen(pbV(P)) if j == 0 else 1 if j == 3 else pbZ(P)
def zr_L(P: Nat, j: Nat) -> Nat:
    return 1 if j == 3 else oLen(pbW(P))
def zr_n(j: Nat) -> Nat:
    return 2 if j == 2 else 0
def zr_c(P: Nat, j: Nat, k: Nat, l: Nat) -> Real:
    return -1 if j == 3 else (tco(oOff(pbV(P)) + k) if j == 0 else znC(P, k) * znE(P, k) if j == 1 else -(znC(P, k) * znG(P, k))) * tco(oOff(pbW(P)) + l)
def zr_g(P: Nat, j: Nat, k: Nat, l: Nat) -> Real:
    return 0 if j == 3 else (tmG(oOff(pbV(P)) + k) if j == 0 else znW(P, k)) + tmG(oOff(pbW(P)) + l)
# ---- For each P, the sum of c r^n exp(-g r^2) is nonnegative for all r >= 0
def zr_lead(i0: Nat) -> Nat: ...
def zr_cells(i0: Nat) -> Nat: ...
def zr_knot(i0: Nat, i1: Nat) -> Real: ...
def zr_grid(P: Nat, i: Nat) -> Real:
    return zr_knot(P, i // 32) + (zr_knot(P, i // 32 + 1) - zr_knot(P, i // 32)) * (i % 32) / 32
def zr_cell(P: Nat, a: Real, b: Real) -> Real:
    return sum(0 if zr_c(P, j, k, l) == 0 else zr_c(P, j, k, l) * (a ** zr_n(j) * exp(-zr_g(P, j, k, l) * a ** 2)) for j in range(zr_J) for k in range(zr_K(P, j)) for l in range(zr_L(P, j))) + (b - a) * min(0, sum(0 if zr_c(P, j, k, l) == 0 else slope(zr_c(P, j, k, l), zr_n(j), zr_g(P, j, k, l), a, b) for j in range(zr_J) for k in range(zr_K(P, j)) for l in range(zr_L(P, j))))
def zr_far(P: Nat, r: Real) -> Real:
    return sum(zr_c(P, j, k, l) if zr_n(j) == zr_lead(P) and zr_g(P, j, k, l) == 0 else min(zr_c(P, j, k, l), 0) * (r ** zr_n(j) * exp(-zr_g(P, j, k, l) * r ** 2) / r ** zr_lead(P)) for j in range(zr_J) for k in range(zr_K(P, j)) for l in range(zr_L(P, j)))
assert all(zr_grid(P, 0) == 0 and 0 < zr_grid(P, zr_cells(P)) and all(0 <= zr_g(P, j, k, l) and (zr_c(P, j, k, l) == 0 or zr_n(j) <= zr_lead(P) + 2 * zr_g(P, j, k, l) * zr_grid(P, zr_cells(P)) ** 2) for j in range(zr_J) for k in range(zr_K(P, j)) for l in range(zr_L(P, j))) and 0 <= zr_far(P, zr_grid(P, zr_cells(P))) and all(0 <= zr_grid(P, i) and 0 <= zr_cell(P, zr_grid(P, i), zr_grid(P, i + 1)) for i in range(zr_cells(P))) for P in range(zr_num))
# The molecule's potential dominates those of the three problems, whose shares of the kinetic energy add up to at most 1.
mr_num = 3
mr_J = 3
def mr_W(P: Nat) -> Nat:
    return pbW(3) if P == 0 else 0
def mr_K(P: Nat, j: Nat) -> Nat:
    return oLen(pbV(3)) if j == 0 else oLen(pbV(P)) if j == 1 else 1
def mr_L(P: Nat, j: Nat) -> Nat:
    return 1 if j == 2 else oLen(mr_W(P))
def mr_n(j: Nat) -> Nat:
    return 0
def mr_c(P: Nat, j: Nat, k: Nat, l: Nat) -> Real:
    return (-1.0 if P == 0 else 0) if j == 2 else ((tco(oOff(pbV(3)) + k) if tmC(oOff(pbV(3)) + k) == P else 0) if j == 0 else -tco(oOff(pbV(P)) + k)) * tco(oOff(mr_W(P)) + l)
def mr_g(P: Nat, j: Nat, k: Nat, l: Nat) -> Real:
    return 0 if j == 2 else (tmG(oOff(pbV(3)) + k) if j == 0 else tmG(oOff(pbV(P)) + k)) + tmG(oOff(mr_W(P)) + l)
# ---- For each P, the sum of c r^n exp(-g r^2) is nonnegative for all r >= 0
def mr_lead(i0: Nat) -> Nat: ...
def mr_cells(i0: Nat) -> Nat: ...
def mr_knot(i0: Nat, i1: Nat) -> Real: ...
def mr_grid(P: Nat, i: Nat) -> Real:
    return mr_knot(P, i // 32) + (mr_knot(P, i // 32 + 1) - mr_knot(P, i // 32)) * (i % 32) / 32
def mr_cell(P: Nat, a: Real, b: Real) -> Real:
    return sum(0 if mr_c(P, j, k, l) == 0 else mr_c(P, j, k, l) * (a ** mr_n(j) * exp(-mr_g(P, j, k, l) * a ** 2)) for j in range(mr_J) for k in range(mr_K(P, j)) for l in range(mr_L(P, j))) + (b - a) * min(0, sum(0 if mr_c(P, j, k, l) == 0 else slope(mr_c(P, j, k, l), mr_n(j), mr_g(P, j, k, l), a, b) for j in range(mr_J) for k in range(mr_K(P, j)) for l in range(mr_L(P, j))))
def mr_far(P: Nat, r: Real) -> Real:
    return sum(mr_c(P, j, k, l) if mr_n(j) == mr_lead(P) and mr_g(P, j, k, l) == 0 else min(mr_c(P, j, k, l), 0) * (r ** mr_n(j) * exp(-mr_g(P, j, k, l) * r ** 2) / r ** mr_lead(P)) for j in range(mr_J) for k in range(mr_K(P, j)) for l in range(mr_L(P, j)))
assert all(mr_grid(P, 0) == 0 and 0 < mr_grid(P, mr_cells(P)) and all(0 <= mr_g(P, j, k, l) and (mr_c(P, j, k, l) == 0 or mr_n(j) <= mr_lead(P) + 2 * mr_g(P, j, k, l) * mr_grid(P, mr_cells(P)) ** 2) for j in range(mr_J) for k in range(mr_K(P, j)) for l in range(mr_L(P, j))) and 0 <= mr_far(P, mr_grid(P, mr_cells(P))) and all(0 <= mr_grid(P, i) and 0 <= mr_cell(P, mr_grid(P, i), mr_grid(P, i + 1)) for i in range(mr_cells(P))) for P in range(mr_num))
def share(P: Nat, i: Nat) -> Real:
    d = max(0, max(0 if i == 0 else i / 100 - 10 - cen(P), 0 if i == 2000 else cen(P) - ((real(i) + 1) / 100 - 10)))
    return tco(oOff(pbM(P))) * exp(-tmG(oOff(pbM(P))) * d ** 2)
assert all(sum(share(P, i) for P in range(3)) <= 1 for i in range(2001)) and all(tmC(oOff(pbV(3)) + k) < 3 or 0 <= tco(oOff(pbV(3)) + k) for k in range(oLen(pbV(3))))
def rP(i0: Nat) -> Nat: ...
def rB(i0: Nat) -> Nat: ...
def rS(i0: Nat) -> Nat: ...
def rB2(i0: Nat) -> Nat: ...
def rS2(i0: Nat) -> Nat: ...
def passed(P: Nat, b: Nat, s: Nat, t: Nat) -> Nat:
    return 1 if rP(t) == P and rB(t) == b and rS(t) == s and rB2(t) < pbNb(3) and rS2(t) < bns(pbOff(3) + rB2(t)) and tag(pbOff(3) + rB2(t), rS2(t)) == t else 0
assert all(bnc(pbOff(P) + b) <= bns(pbOff(P) + b) and all(passed(P, b, s, tag(pbOff(P) + b, bnc(pbOff(P) + b) + s)) == 1 for s in range(bns(pbOff(P) + b) - bnc(pbOff(P) + b))) for P in range(3) for b in range(pbNb(P)))

# ======== The long range part of the repulsion, by Onsager's inequality ========
def nlong_() -> Nat: ...
nlong = nlong_()
def nK_() -> Nat: ...
nK = nK_()
def kerC0(i0: Nat) -> Real: ...
def kerT0(i0: Nat) -> Real: ...
def onY(i0: Nat, i1: Nat) -> Real: ...
def kappa() -> Real: ...
def hardyE(i0: Nat) -> Real: ...
def shift(i0: Nat) -> Real: ...
def invC(i0: Nat) -> Real: ...
def invT(i0: Nat) -> Real: ...
@table(nlong)
def kerC(t: Nat) -> Real:
    return max(kerC0(t), 1 / 1048576)
@table(nlong)
def kerT(t: Nat) -> Real:
    return max(kerT0(t), 1 / 1048576)
def vt(k: Nat) -> Nat:
    return oOff(pbV(3)) + k
def onB(t: Nat, k: Nat, x: Real) -> Real:
    return 1 if onY(t, k) == 0 else 2 * kerT(t) * x / (2 * kerT(t) - x)
@table(nlong, oLen(pbV(3)))
def onS(t: Nat, k: Nat) -> Real:
    return onY(t, k) * gvol(4 * kerT(t), 4 * kerT(t)) / (kerC(t) * gvol(onB(t, k, tmG(vt(k))) + 2 * kerT(t), onB(t, k, tmZ(vt(k))) + 2 * kerT(t)))
def ovl(p: Real, q: Real, P: Real, Q: Real, d: Real) -> Real:
    return gvol(p + P, q + Q) * exp(-(p * P / (p + P)) * d ** 2)
def onG(t: Nat, k: Nat, l: Nat) -> Real:
    return onS(t, k) * onS(t, l) * ovl(onB(t, k, tmG(vt(k))), onB(t, k, tmZ(vt(k))), onB(t, l, tmG(vt(l))), onB(t, l, tmZ(vt(l))), cen(tmC(vt(l))) - cen(tmC(vt(k))))
onsager = sum(kerC(t) / (2 * gvol(4 * kerT(t), 4 * kerT(t))) * sum(onG(t, k, l) for k in range(oLen(pbV(3))) for l in range(oLen(pbV(3)))) + 12 * kerC(t) for t in range(nlong))
@table(oLen(pbV(3)))
def vdiff(k: Nat) -> Real:
    return sum(onY(t, k) for t in range(nlong)) - kappa() * tco(vt(k))
assert 0 < kappa() and kappa() + 8 * sum(hardyE(P) for P in range(3)) <= 1 and all(0 <= hardyE(P) for P in range(3)) and all((tmC(vt(k)) < 3 or 0 <= vdiff(k)) and all(onY(t, k) == 0 or (0 < min(tmG(vt(k)), tmZ(vt(k))) and max(tmG(vt(k)), tmZ(vt(k))) < 2 * kerT(t)) for t in range(nlong)) for k in range(oLen(pbV(3))))
vr_num = 3
vr_J = 4
def vr_K(P: Nat, j: Nat) -> Nat:
    return oLen(pbV(3)) if j == 0 else 1
def vr_L(P: Nat, j: Nat) -> Nat:
    return 1
def vr_n(j: Nat) -> Nat:
    return 2 if j == 0 else j - 1
def vr_c(P: Nat, j: Nat, k: Nat, l: Nat) -> Real:
    return (vdiff(k) if tmC(vt(k)) == P else 0) if j == 0 else hardyE(P) if j == 1 else -charge(P) if j == 2 else shift(P)
def vr_g(P: Nat, j: Nat, k: Nat, l: Nat) -> Real:
    return tmG(vt(k)) if j == 0 else 0
# ---- For each P, the sum of c r^n exp(-g r^2) is nonnegative for all r >= 0
def vr_lead(i0: Nat) -> Nat: ...
def vr_cells(i0: Nat) -> Nat: ...
def vr_knot(i0: Nat, i1: Nat) -> Real: ...
def vr_grid(P: Nat, i: Nat) -> Real:
    return vr_knot(P, i // 32) + (vr_knot(P, i // 32 + 1) - vr_knot(P, i // 32)) * (i % 32) / 32
def vr_cell(P: Nat, a: Real, b: Real) -> Real:
    return sum(0 if vr_c(P, j, k, l) == 0 else vr_c(P, j, k, l) * (a ** vr_n(j) * exp(-vr_g(P, j, k, l) * a ** 2)) for j in range(vr_J) for k in range(vr_K(P, j)) for l in range(vr_L(P, j))) + (b - a) * min(0, sum(0 if vr_c(P, j, k, l) == 0 else slope(vr_c(P, j, k, l), vr_n(j), vr_g(P, j, k, l), a, b) for j in range(vr_J) for k in range(vr_K(P, j)) for l in range(vr_L(P, j))))
def vr_far(P: Nat, r: Real) -> Real:
    return sum(vr_c(P, j, k, l) if vr_n(j) == vr_lead(P) and vr_g(P, j, k, l) == 0 else min(vr_c(P, j, k, l), 0) * (r ** vr_n(j) * exp(-vr_g(P, j, k, l) * r ** 2) / r ** vr_lead(P)) for j in range(vr_J) for k in range(vr_K(P, j)) for l in range(vr_L(P, j)))
assert all(vr_grid(P, 0) == 0 and 0 < vr_grid(P, vr_cells(P)) and all(0 <= vr_g(P, j, k, l) and (vr_c(P, j, k, l) == 0 or vr_n(j) <= vr_lead(P) + 2 * vr_g(P, j, k, l) * vr_grid(P, vr_cells(P)) ** 2) for j in range(vr_J) for k in range(vr_K(P, j)) for l in range(vr_L(P, j))) and 0 <= vr_far(P, vr_grid(P, vr_cells(P))) and all(0 <= vr_grid(P, i) and 0 <= vr_cell(P, vr_grid(P, i), vr_grid(P, i + 1)) for i in range(vr_cells(P))) for P in range(vr_num))
# The rest of the repulsion is at least the inverse of a sum of Gaussians, of which some grow.
kr_num = 1
kr_J = 4
def kr_K(P: Nat, j: Nat) -> Nat:
    return nK if j < 2 else 1
def kr_L(P: Nat, j: Nat) -> Nat:
    return nlong if j == 1 else 1
def kr_n(j: Nat) -> Nat:
    return j % 2
def kr_c(P: Nat, j: Nat, k: Nat, l: Nat) -> Real:
    return invC(k) if j == 0 else invC(k) * -kerC(l) if j == 1 else -1 / 1000000000 if j == 2 else -1
def kr_g(P: Nat, j: Nat, k: Nat, l: Nat) -> Real:
    return invT(k) - invT(0) if j == 0 else invT(k) - invT(0) + kerT(l) if j == 1 else -invT(0)
# ---- For each P, the sum of c r^n exp(-g r^2) is nonnegative for all r >= 0
def kr_lead(i0: Nat) -> Nat: ...
def kr_cells(i0: Nat) -> Nat: ...
def kr_knot(i0: Nat, i1: Nat) -> Real: ...
def kr_grid(P: Nat, i: Nat) -> Real:
    return kr_knot(P, i // 32) + (kr_knot(P, i // 32 + 1) - kr_knot(P, i // 32)) * (i % 32) / 32
def kr_cell(P: Nat, a: Real, b: Real) -> Real:
    return sum(0 if kr_c(P, j, k, l) == 0 else kr_c(P, j, k, l) * (a ** kr_n(j) * exp(-kr_g(P, j, k, l) * a ** 2)) for j in range(kr_J) for k in range(kr_K(P, j)) for l in range(kr_L(P, j))) + (b - a) * min(0, sum(0 if kr_c(P, j, k, l) == 0 else slope(kr_c(P, j, k, l), kr_n(j), kr_g(P, j, k, l), a, b) for j in range(kr_J) for k in range(kr_K(P, j)) for l in range(kr_L(P, j))))
def kr_far(P: Nat, r: Real) -> Real:
    return sum(kr_c(P, j, k, l) if kr_n(j) == kr_lead(P) and kr_g(P, j, k, l) == 0 else min(kr_c(P, j, k, l), 0) * (r ** kr_n(j) * exp(-kr_g(P, j, k, l) * r ** 2) / r ** kr_lead(P)) for j in range(kr_J) for k in range(kr_K(P, j)) for l in range(kr_L(P, j)))
assert all(kr_grid(P, 0) == 0 and 0 < kr_grid(P, kr_cells(P)) and all(0 <= kr_g(P, j, k, l) and (kr_c(P, j, k, l) == 0 or kr_n(j) <= kr_lead(P) + 2 * kr_g(P, j, k, l) * kr_grid(P, kr_cells(P)) ** 2) for j in range(kr_J) for k in range(kr_K(P, j)) for l in range(kr_L(P, j))) and 0 <= kr_far(P, kr_grid(P, kr_cells(P))) and all(0 <= kr_grid(P, i) and 0 <= kr_cell(P, kr_grid(P, i), kr_grid(P, i + 1)) for i in range(kr_cells(P))) for P in range(kr_num))

# ======== The short range part of the repulsion, near each nucleus ========
def maxg_() -> Nat: ...
maxg = maxg_()
def nedeg_() -> Nat: ...
nedeg = nedeg_()
def ntt_() -> Nat: ...
ntt = ntt_()
def maxl_() -> Nat: ...
maxl = maxl_()
def maxA_() -> Nat: ...
maxA = maxA_()
def maxZ_() -> Nat: ...
maxZ = maxZ_()
def maxc_() -> Nat: ...
maxc = maxc_()
def noo_() -> Nat: ...
noo = noo_()
def aNg(i0: Nat) -> Nat: ...
def aDeg(i0: Nat, i1: Nat) -> Nat: ...
def aSh(i0: Nat) -> Nat: ...
def aNc(i0: Nat) -> Nat: ...
def aNo(i0: Nat) -> Nat: ...
def aA(i0: Nat) -> Nat: ...
def aNz(i0: Nat) -> Nat: ...
def olab(i0: Nat, i1: Nat) -> Nat: ...
def zlab(i0: Nat, i1: Nat) -> Nat: ...
def plen(i0: Nat, i1: Nat) -> Nat: ...
def psm(i0: Nat, i1: Nat) -> Nat: ...
def pm(i0: Nat, i1: Nat, i2: Nat) -> Nat: ...
def pn(i0: Nat, i1: Nat, i2: Nat) -> Nat: ...
def ttOff(i0: Nat, i1: Nat) -> Nat: ...
def ttS(i0: Nat) -> Nat: ...
def ooOff(i0: Nat, i1: Nat) -> Nat: ...
def ooS(i0: Nat) -> Nat: ...
def clen(i0: Nat, i1: Nat, i2: Nat) -> Nat: ...
def cOff(i0: Nat, i1: Nat, i2: Nat) -> Nat: ...
def nbump_() -> Nat: ...
nbump = nbump_()
def aB(i0: Nat, i1: Nat) -> Real: ...
def aG(i0: Nat) -> Real: ...
def cC(i0: Nat) -> Real: ...
def aZ0(i0: Nat, i1: Nat, i2: Nat, i3: Nat) -> Real: ...
def aZw(i0: Nat) -> Real: ...
def aZy(i0: Nat, i1: Nat) -> Real: ...
def aEp0(i0: Nat, i1: Nat) -> Real: ...
def aLa0(i0: Nat, i1: Nat) -> Real: ...
def aMu0(i0: Nat, i1: Nat) -> Real: ...
def aN(i0: Nat, i1: Nat) -> Real: ...
def aD0(i0: Nat, i1: Nat, i2: Nat) -> Real: ...
def aD1(i0: Nat) -> Real: ...
def aGm(i0: Nat, i1: Nat, i2: Nat, i3: Nat, i4: Nat) -> Real: ...
def aPm(i0: Nat, i1: Nat, i2: Nat, i3: Nat, i4: Nat) -> Real: ...
def lab(a: Nat, m: Nat) -> Nat:
    return (pA(gp(a, m)) + 63 * pB(gp(a, m)) + 32 * pC(gp(a, m))) % 64
# The share of a nucleus in the repulsion of two electrons is 1 / bump, a function of the distance to their midpoint.
def bump(a: Nat, s: Real) -> Real:
    return sum(abs(aB(a, k)) * (exp(aG(a) * s) - 1) ** k for k in range(nbump + 1))
@table(3, nbump + 1)
def bco(a: Nat, j: Nat) -> Real:
    return sum(abs(aB(a, k)) * ((-real(1)) ** (k - j) * bin(k, j)) for k in range(nbump + 1))
def away(P: Nat, i: Nat) -> Real:
    return max(0, max(0 if i == 0 else i / 1000 - 10 - cen(P), 0 if i == 20000 else cen(P) - ((real(i) + 1) / 1000 - 10)))
assert all(0 < aB(a, 0) and 0 <= aG(a) for a in range(3)) and all(sum(1 / bump(a, (2 * away(a, i)) ** 2) for a in range(3)) <= 1 for i in range(20001))
def rad1(p: Real, q: Real, t: Real, e: Nat, f: Nat, h: Nat) -> Real:
    s = 1 / (q + t)
    x = p + q * (t * s)
    return gvol(q + t, q + t) * gvol(x, x) * (s ** e * (t * s) ** f * (1 / x) ** h)
def rsh(a: Nat, g: Nat) -> Nat:
    return g - aSh(a)
def rad_d(a: Nat, g: Nat, G: Nat, h: Nat, H: Nat, e: Nat, f: Nat, d: Nat) -> Real:
    p = shA(g) + shA(G)
    q = shA(h) + shA(H)
    return sum(invC(t) * sum(bco(a, j) * rad1(p - 2 * (j * aG(a)), q - 2 * (j * aG(a)), invT(t) + j * aG(a), e, f, d) for j in range(nbump + 1)) for t in range(nK))
def rad_n(a: Nat, g: Nat, G: Nat, h: Nat, H: Nat, e: Nat, f: Nat, d: Nat) -> Real:
    return rad_d(a, g, G, h, H, e, f, d) if rsh(a, g) < aNg(a) and rsh(a, h) < aNg(a) and f + 2 * e <= aDeg(a, rsh(a, h)) + aDeg(a, rsh(a, H)) and f <= 2 * d and 2 * d <= f + aDeg(a, rsh(a, g)) + aDeg(a, rsh(a, G)) else 0
@table(3, tri(maxg), tri(maxg), nedeg // 2 + 1, nedeg, nedeg)
def rad_t(n0: Nat, n1: Nat, n2: Nat, n3: Nat, n4: Nat, n5: Nat) -> Real:
    return rad_n(n0, aSh(n0) + triR(n1), aSh(n0) + (n1 - tri(triR(n1))), aSh(n0) + triR(n2), aSh(n0) + (n2 - tri(triR(n2))), n3, n4, n5)
def rad(a: Nat, g: Nat, G: Nat, h: Nat, H: Nat, e: Nat, f: Nat, d: Nat) -> Real:
    n0 = a
    n1 = tri(rsh(a, g)) + rsh(a, G)
    n2 = tri(rsh(a, h)) + rsh(a, H)
    n3 = e
    n4 = f
    n5 = d
    return rad_t(n0, n1, n2, n3, n4, n5) if n0 < 3 and n1 < tri(maxg) and n2 < tri(maxg) and n3 < nedeg // 2 + 1 and n4 < nedeg and n5 < nedeg and n0 == a and aSh(n0) + triR(n1) == g and aSh(n0) + (n1 - tri(triR(n1))) == G and aSh(n0) + triR(n2) == h and aSh(n0) + (n2 - tri(triR(n2))) == H and n3 == e and n4 == f and n5 == d and (rsh(a, g) < aNg(a) and rsh(a, h) < aNg(a) and f + 2 * e <= aDeg(a, rsh(a, h)) + aDeg(a, rsh(a, H)) and f <= 2 * d and 2 * d <= f + aDeg(a, rsh(a, g)) + aDeg(a, rsh(a, G))) else rad_d(a, g, G, h, H, e, f, d)
@table(nedeg, nedeg, nedeg, nedeg)
def ang1(i: Nat, I: Nat, J: Nat, k: Nat) -> Real:
    return w2c(I, J, k) * fac(i + (I - k))
@table(nedeg, nedeg, nedeg)
def ang2(z: Nat, Z: Nat, l: Nat) -> Real:
    return bin(Z, l) * wick1(1 / 2, l) * wick1(1 / 2, z + (Z - l))
def tt1(a: Nat, g: Nat, G: Nat, h: Nat, H: Nat, i: Nat, j: Nat, z: Nat, I: Nat, J: Nat, Z: Nat) -> Real:
    return sum(ang1(i, I, J, k) * sum(0 if l % 2 == 1 else ang2(z, Z, l) * rad(a, max(g, G), min(g, G), max(h, H), min(h, H), k + l // 2, I - k + (J - k) + (Z - l), i + (I - k) + (z + (Z - l)) // 2) for l in range(Z + 1)) for k in range(min(I, J) + 1)) if i + I == j + J and (z + Z) % 2 == 0 else 0
def tt2(a: Nat, p: Nat, q: Nat, P: Nat, Q: Nat) -> Real:
    return tt1(a, pG(p), pG(P), pG(q), pG(Q), pB(p) + pA(P), pA(p) + pB(P), pC(p) + pC(P), pB(q) + pA(Q), pA(q) + pB(Q), pC(q) + pC(Q))
def ttX(n: Nat) -> Nat:
    return n - ttOff(ttS(n // 64) // 64, ttS(n // 64) % 64)
def ttL(a: Nat, e: Nat, j: Nat, i: Nat) -> Real:
    return tt2(a, gp(a, pm(a, e, j)), gp(a, pn(a, e, j)), gp(a, pm(a, e, i)), gp(a, pn(a, e, i)))
@table(ntt)
def ttR(n: Nat) -> Real:
    s = ttS(n // 64)
    x = ttX(n)
    return ttL(s // 64, s % 64, triR(x), x - tri(triR(x))) if triR(x) < plen(s // 64, s % 64) else 0
def ttAt(n: Nat, a: Nat, e: Nat, j: Nat) -> Nat:
    return 1 if ttS(n // 64) // 64 == a and ttS(n // 64) % 64 == e and triR(ttX(n)) == j else 0
assert all(ttAt(ttOff(a, e) + (tri(j) + i), a, e, j) == 1 for a in range(3) for e in range(64) for j in range(plen(a, e)) for i in range(j + 1))
def tt(a: Nat, e: Nat, j: Nat, i: Nat) -> Real:
    return ttR(ttOff(a, e) + (tri(max(j, i)) + min(j, i)))
def usable(a: Nat, m: Nat) -> Nat:
    g = pG(gp(a, m))
    return 1 if m < gnp(a) and shC(g) == a and shG(g) == shA(g) and nbump * aG(a) < shA(g) and -invT(0) < shA(g) else 0
def aZ(a: Nat, u: Nat, m: Nat, n: Nat) -> Real:
    return sum(gC(a, o, m) * gC(a, o, n) for o in range(aNo(a))) if u == 0 else aZ0(a, u, m, n)
@table(3, maxZ, maxc, maxc)
def zz(a: Nat, u: Nat, m: Nat, n: Nat) -> Real:
    return aZ(a, u, m, n)
assert all(invT(0) <= invT(t) for t in range(nK)) and all(gno(a) == gnp(a) and aNc(a) <= gnp(a) and 2 * aNo(a) <= aA(a) and aA(a) <= 2 * gnp(a) and 0 < aD1(a) and all(m < aNc(a) or gC(a, o, m) == 0 for o in range(aNo(a)) for m in range(gnp(a))) and all(olab(a, o) == lab(a, m) or gD(a, o, m) == 0 for o in range(gnp(a)) for m in range(gnp(a))) and all((lab(a, n) + zlab(a, u)) % 64 == lab(a, m) or zz(a, u, m, n) == 0 for u in range(aNz(a) + 1) for m in range(aNc(a)) for n in range(aNc(a))) for a in range(3))
assert all(psm(a, e) <= plen(a, e) and all(usable(a, pm(a, e, k)) == 1 and usable(a, pn(a, e, k)) == 1 and (lab(a, pm(a, e, k)) + lab(a, pn(a, e, k))) % 64 == e for k in range(plen(a, e))) and all(pm(a, e, k) < aNc(a) and pn(a, e, k) < aNc(a) for k in range(psm(a, e))) and all(sum(1 if pm(a, e, k) == m and pn(a, e, k) == n else 0 for k in range(psm(a, e))) == (1 if (lab(a, m) + lab(a, n)) % 64 == e else 0) for m in range(aNc(a)) for n in range(aNc(a))) for a in range(3) for e in range(64))
def oo1(a: Nat, m: Nat, n: Nat, p: Nat, q: Nat) -> Real:
    return sum(0 if zz(a, u, p, m) == 0 else zz(a, u, p, m) * (zz(a, u, n, q) * (-aZw(a) if u == 0 else 1)) for u in range(aNz(a) + 1))
def ooX(n: Nat) -> Nat:
    return n - ooOff(ooS(n) // 64, ooS(n) % 64)
def oo_d(a: Nat, e: Nat, j: Nat, i: Nat) -> Real:
    return (oo1(a, pm(a, e, j), pn(a, e, j), pm(a, e, i), pn(a, e, i)) + oo1(a, pm(a, e, i), pn(a, e, i), pm(a, e, j), pn(a, e, j))) / 2
@table(noo)
def oo_t(n0: Nat) -> Real:
    return oo_d(ooS(n0) // 64, ooS(n0) % 64, ooX(n0) // psm(ooS(n0) // 64, ooS(n0) % 64), ooX(n0) % psm(ooS(n0) // 64, ooS(n0) % 64))
def oo(a: Nat, e: Nat, j: Nat, i: Nat) -> Real:
    n0 = ooOff(a, e) + j * psm(a, e) + i
    return oo_t(n0) if n0 < noo and ooS(n0) // 64 == a and ooS(n0) % 64 == e and ooX(n0) // psm(ooS(n0) // 64, ooS(n0) % 64) == j and ooX(n0) % psm(ooS(n0) // 64, ooS(n0) % 64) == i else oo_d(a, e, j, i)
def ooA(n: Nat) -> Nat:
    return ooS(n) // 64
def ooE(n: Nat) -> Nat:
    return ooS(n) % 64
def ooJ(n: Nat) -> Nat:
    return ooX(n) // psm(ooA(n), ooE(n))
def ooI(n: Nat) -> Nat:
    return ooX(n) % psm(ooA(n), ooE(n))
def ooAt(n: Nat, a: Nat, e: Nat, j: Nat, i: Nat) -> Nat:
    return 1 if ooA(n) == a and ooE(n) == e and ooJ(n) == j and ooI(n) == i else 0
assert all(ooAt(ooOff(a, e) + j * psm(a, e) + i, a, e, j, i) == 1 for a in range(3) for e in range(64) for j in range(psm(a, e)) for i in range(psm(a, e)))
@table(noo)
def ooR(n: Nat) -> Real:
    return oo(ooA(n), ooE(n), ooJ(n), ooI(n))
@table(noo)
def tsR(n: Nat) -> Real:
    return tt(ooA(n), ooE(n), ooJ(n), ooI(n))
@table(noo)
def otR(n: Nat) -> Real:
    m = psm(ooA(n), ooE(n))
    x = ooOff(ooA(n), ooE(n)) + ooI(n) * m
    y = ooOff(ooA(n), ooE(n)) + ooJ(n) * m
    return sum(ooR(x + k) * tsR(y + k) for k in range(m))
@table(noo)
def totR(n: Nat) -> Real:
    m = psm(ooA(n), ooE(n))
    x = ooOff(ooA(n), ooE(n)) + ooI(n) * m
    y = ooOff(ooA(n), ooE(n)) + ooJ(n) * m
    return sum(tsR(y + k) * otR(x + k) for k in range(m)) if ooI(n) <= ooJ(n) else 0
def tot(a: Nat, e: Nat, j: Nat, i: Nat) -> Real:
    return totR(ooOff(a, e) + j * psm(a, e) + i) if i <= j else totR(ooOff(a, e) + i * psm(a, e) + j)
assert all(psd(psm(a, e), lambda j, i: tt(a, e, j, i) - (1 / 10.0 ** 200 if j == i else 0)) and psd(psm(a, e), lambda j, i: tt(a, e, j, i) - tot(a, e, j, i)) for a in range(3) for e in range(64))
def sec(a: Nat, I: Nat, J: Nat) -> Nat:
    return (olab(a, I // 2) + olab(a, J // 2)) % 64
@table(3, maxA, maxA, maxl)
def cco(a: Nat, I: Nat, J: Nat, k: Nat) -> Real:
    return 0 if clen(a, I, J) == 0 else cC(cOff(a, I, J) + k)
def cT_d(a: Nat, I: Nat, J: Nat, k: Nat) -> Real:
    e = sec(a, I, J)
    return 0 if clen(a, I, J) == 0 else sum(0 if cco(a, I, J, l) == 0 else cco(a, I, J, l) * tt(a, e, k, l) for l in range(plen(a, e)))
def cT_n(a: Nat, I: Nat, J: Nat, k: Nat) -> Real:
    return cT_d(a, I, J, k) if I < aA(a) and J < aA(a) and k < plen(a, sec(a, I, J)) else 0
@table(3, maxA, maxA, maxl)
def cT_t(n0: Nat, n1: Nat, n2: Nat, n3: Nat) -> Real:
    return cT_n(n0, n1, n2, n3)
def cT(a: Nat, I: Nat, J: Nat, k: Nat) -> Real:
    n0 = a
    n1 = I
    n2 = J
    n3 = k
    return cT_t(n0, n1, n2, n3) if n0 < 3 and n1 < maxA and n2 < maxA and n3 < maxl and n0 == a and n1 == I and n2 == J and n3 == k and (I < aA(a) and J < aA(a) and k < plen(a, sec(a, I, J))) else cT_d(a, I, J, k)
def cY_d(a: Nat, I: Nat, J: Nat, k: Nat) -> Real:
    e = sec(a, I, J)
    return 0 if clen(a, I, J) == 0 else cco(a, I, J, k) - (sum(oo(a, e, k, l) * cT(a, I, J, l) for l in range(psm(a, e))) if k < psm(a, e) else 0)
def cY_n(a: Nat, I: Nat, J: Nat, k: Nat) -> Real:
    return cY_d(a, I, J, k) if I < aA(a) and J < aA(a) and k < plen(a, sec(a, I, J)) else 0
@table(3, maxA, maxA, maxl)
def cY_t(n0: Nat, n1: Nat, n2: Nat, n3: Nat) -> Real:
    return cY_n(n0, n1, n2, n3)
def cY(a: Nat, I: Nat, J: Nat, k: Nat) -> Real:
    n0 = a
    n1 = I
    n2 = J
    n3 = k
    return cY_t(n0, n1, n2, n3) if n0 < 3 and n1 < maxA and n2 < maxA and n3 < maxl and n0 == a and n1 == I and n2 == J and n3 == k and (I < aA(a) and J < aA(a) and k < plen(a, sec(a, I, J))) else cY_d(a, I, J, k)
def cwt(s: Nat, t: Nat) -> Real:
    return 1.0 if s == t else 2.0 if s < t else 0
@table(3, 64, maxp, maxl // 8 + 1)
def cLive(a: Nat, e: Nat, p: Nat, c: Nat) -> Nat:
    return sum((0 if gD(a, p, pm(a, e, 8 * c + k)) == 0 else 1) if 8 * c + k < plen(a, e) else 0 for k in range(8))
def ncl_() -> Nat: ...
ncl = ncl_()
def clA(i0: Nat) -> Nat: ...
def clI(i0: Nat) -> Nat: ...
def clJ(i0: Nat) -> Nat: ...
def cZ_d(a: Nat, I: Nat, J: Nat, p: Nat, q: Nat) -> Real:
    e = sec(a, I, J)
    return sum(0 if cLive(a, e, p, c) == 0 else sum(gD(a, p, pm(a, e, 8 * c + k)) * (cY(a, I, J, 8 * c + k) * gD(a, q, pn(a, e, 8 * c + k))) if 8 * c + k < plen(a, e) else 0 for k in range(8)) for c in range(plen(a, e) // 8 + 1))
def cZ_n(a: Nat, I: Nat, J: Nat, p: Nat, q: Nat) -> Real:
    return cZ_d(a, I, J, p, q) if p < gnp(a) and q < gnp(a) and (olab(a, p) + olab(a, q)) % 64 == sec(a, I, J) else 0
@table(ncl, maxp, maxp)
def cZ_t(n0: Nat, n1: Nat, n2: Nat) -> Real:
    return cZ_n(clA(n0), clI(n0), clJ(n0), n1, n2)
def cZ(a: Nat, I: Nat, J: Nat, p: Nat, q: Nat) -> Real:
    n0 = clen(a, I, J)
    n1 = p
    n2 = q
    return cZ_t(n0, n1, n2) if n0 < ncl and n1 < maxp and n2 < maxp and clA(n0) == a and clI(n0) == I and clJ(n0) == J and n1 == p and n2 == q and (p < gnp(a) and q < gnp(a) and (olab(a, p) + olab(a, q)) % 64 == sec(a, I, J)) else cZ_d(a, I, J, p, q)
def az(a: Nat, x: Nat, b: Nat, I: Nat, J: Nat) -> Real:
    return cwt(I % 2, J % 2) * cZ(a, I, J, x // 2, b // 2) if x % 2 == I % 2 and b % 2 == J % 2 and clen(a, I, J) != 0 and sec(a, x, b) == sec(a, I, J) else 0
def aGr(a: Nat, I: Nat, J: Nat, K: Nat, L: Nat) -> Real:
    return cwt(I % 2, J % 2) / 2 * sum(cY(a, I, J, k) * cT(a, K, L, k) for k in range(plen(a, sec(a, I, J)))) if K % 2 == I % 2 and L % 2 == J % 2 and sec(a, K, L) == sec(a, I, J) else 0
@table(3, 2 * maxp)
def aEp(a: Nat, x: Nat) -> Real:
    return abs(aEp0(a, x))
def aLa(a: Nat, x: Nat) -> Real:
    return max(aLa0(a, x), 1 / 1099511627776)
def aMu(a: Nat, x: Nat) -> Real:
    return abs(aMu0(a, x))
def aDe(a: Nat, x: Nat, b: Nat) -> Real:
    return abs(aD0(a, x, b)) + abs(aD0(a, b, x)) + 1 / 1099511627776
@table(3, 2 * maxp)
def aE(a: Nat, x: Nat) -> Real:
    return aEp(a, x) if x < aA(a) else max(aEp(a, x), 1 / 1099511627776)
@table(3, 2 * maxp, 2 * maxp)
def aDen(a: Nat, x: Nat, b: Nat) -> Real:
    return aE(a, x) + aE(a, b) + (aDe(a, x, b) if x < aA(a) and b < aA(a) else 0)
def aT(a: Nat, x: Nat, b: Nat, I: Nat, J: Nat) -> Real:
    return (az(a, x, b, I, J) - az(a, b, x, I, J) - az(a, x, b, J, I) + az(a, b, x, J, I)) / (2 * aDen(a, x, b))
@table(3, 2 * maxp)
def ml(a: Nat, x: Nat) -> Nat:
    return (4 * olab(a, x // 2) + x % 2) % 256
def lx(a: Nat, b: Nat, I: Nat, J: Nat) -> Nat:
    return (ml(a, I) + ml(a, J) + 255 * ml(a, b)) % 256
def maxx_() -> Nat: ...
maxx = maxx_()
def xn(i0: Nat, i1: Nat) -> Nat: ...
def xl(i0: Nat, i1: Nat, i2: Nat) -> Nat: ...
assert all(all(xl(a, e, k) < 2 * gnp(a) for k in range(xn(a, e))) and all(sum(1 if xl(a, e, k) == x else 0 for k in range(xn(a, e))) == (1 if ml(a, x) == e else 0) for x in range(2 * gnp(a))) for a in range(3) for e in range(256))
@table(3, 2 * maxp, maxA, maxA, maxx)
def aTx(a: Nat, b: Nat, I: Nat, J: Nat, k: Nat) -> Real:
    return aT(a, xl(a, lx(a, b, I, J), k), b, I, J) if k < xn(a, lx(a, b, I, J)) else 0
def aSX(a: Nat, b: Nat, I: Nat, J: Nat, c: Nat, K: Nat, L: Nat) -> Real:
    e = lx(a, b, I, J)
    return sum(aTx(a, b, I, J, k) * (aTx(a, c, K, L, k) * aE(a, xl(a, e, k))) for k in range(xn(a, e))) if lx(a, c, K, L) == e else 0
def aY_d(a: Nat, i: Nat, j: Nat, k: Nat, l: Nat) -> Real:
    return (1 + aD1(a)) * sum(aSX(a, i, I, j, k, I, l) for I in range(aA(a))) + aGm(a, i, j, k, l)
def aY_n(a: Nat, i: Nat, j: Nat, k: Nat, l: Nat) -> Real:
    return aY_d(a, i, j, k, l) if i < aA(a) and j < aA(a) and k < aA(a) and l < aA(a) else 0
@table(3, maxA, maxA, maxA, maxA)
def aY_t(n0: Nat, n1: Nat, n2: Nat, n3: Nat, n4: Nat) -> Real:
    return aY_n(n0, n1, n2, n3, n4)
def aY(a: Nat, i: Nat, j: Nat, k: Nat, l: Nat) -> Real:
    n0 = a
    n1 = i
    n2 = j
    n3 = k
    n4 = l
    return aY_t(n0, n1, n2, n3, n4) if n0 < 3 and n1 < maxA and n2 < maxA and n3 < maxA and n4 < maxA and n0 == a and n1 == i and n2 == j and n3 == k and n4 == l and (i < aA(a) and j < aA(a) and k < aA(a) and l < aA(a)) else aY_d(a, i, j, k, l)
def aW_d(a: Nat, i: Nat, j: Nat, k: Nat, l: Nat) -> Real:
    return 1 / 2 * (aDe(a, i, j) * aT(a, i, j, k, l)) - (aGr(a, i, j, k, l) + (aZw(a) / 2 if i == k and j == l and i < 2 * aNo(a) and j < 2 * aNo(a) else 0)) - 1 / 4 * sum(aSX(a, b, i, j, b, k, l) for b in range(2 * gnp(a))) + aY(a, i, l, k, j) - aPm(a, i, j, k, l)
def aW_n(a: Nat, i: Nat, j: Nat, k: Nat, l: Nat) -> Real:
    return aW_d(a, i, j, k, l) if i < aA(a) and j < aA(a) and k < aA(a) and l < aA(a) else 0
@table(3, maxA, maxA, maxA, maxA)
def aW_t(n0: Nat, n1: Nat, n2: Nat, n3: Nat, n4: Nat) -> Real:
    return aW_n(n0, n1, n2, n3, n4)
def aW(a: Nat, i: Nat, j: Nat, k: Nat, l: Nat) -> Real:
    n0 = a
    n1 = i
    n2 = j
    n3 = k
    n4 = l
    return aW_t(n0, n1, n2, n3, n4) if n0 < 3 and n1 < maxA and n2 < maxA and n3 < maxA and n4 < maxA and n0 == a and n1 == i and n2 == j and n3 == k and n4 == l and (i < aA(a) and j < aA(a) and k < aA(a) and l < aA(a)) else aW_d(a, i, j, k, l)
def aWa(a: Nat, i: Nat, j: Nat, k: Nat, l: Nat) -> Real:
    return aW(a, i, j, k, l) - aW(a, j, i, k, l) - aW(a, i, j, l, k) + aW(a, j, i, l, k)
assert all(psd(aA(a) * aA(a), lambda p, q: aGm(a, p // aA(a), p % aA(a), q // aA(a), q % aA(a))) and psd(aA(a) * aA(a), lambda p, q: aPm(a, p // aA(a), p % aA(a), q // aA(a), q % aA(a))) and psd(aA(a) * aA(a), lambda p, q: aWa(a, p // aA(a), p % aA(a), q // aA(a), q % aA(a)) + (real(1) if (p // aA(a) == q // aA(a) and p % aA(a) == q % aA(a)) or (p // aA(a) == q % aA(a) and p % aA(a) == q // aA(a)) else 0)) for a in range(3))
def aKap1(a: Nat) -> Real:
    return (1 + 1 / aD1(a)) * sum((0 if b < aA(a) else 1 / (aLa(a, j) + aMu(a, b))) * aSX(a, b, i, j, b, i, j) for i in range(aA(a)) for b in range(2 * gnp(a)) for j in range(aA(a)))
@table(3)
def aKap(a: Nat) -> Real:
    return aKap1(a)
def aOne_d(a: Nat, p: Nat, q: Nat) -> Real:
    return (2 * aE(a, p) * sum(aT(a, p, j, q, j) * aN(a, j) for j in range(aA(a))) if q < aA(a) else 0) + 1 / 2 * sum(aSX(a, p, i, j, q, i, j) for i in range(aA(a)) for j in range(aA(a))) + (sum(aWa(a, i, p, i, q) for i in range(aA(a))) - sum(aY(a, p, j, q, j) - (aY(a, p, q, j, j) + aY(a, j, j, p, q)) * aN(a, j) for j in range(aA(a))) if p < aA(a) and q < aA(a) else 0) + (aKap(a) * ((aLa(a, p) if p < aA(a) else 0) - aMu(a, p)) - aE(a, p) if p == q else 0)
def aOne_n(a: Nat, p: Nat, q: Nat) -> Real:
    return aOne_d(a, p, q) if p < 2 * gnp(a) and q < 2 * gnp(a) else 0
@table(3, 2 * maxp, 2 * maxp)
def aOne_t(n0: Nat, n1: Nat, n2: Nat) -> Real:
    return aOne_n(n0, n1, n2)
def aOne(a: Nat, p: Nat, q: Nat) -> Real:
    n0 = a
    n1 = p
    n2 = q
    return aOne_t(n0, n1, n2) if n0 < 3 and n1 < 2 * maxp and n2 < 2 * maxp and n0 == a and n1 == p and n2 == q and (p < 2 * gnp(a) and q < 2 * gnp(a)) else aOne_d(a, p, q)
assert all(aOne(a, 2 * p, 2 * q + 1) == 0 and aOne(a, 2 * p + 1, 2 * q) == 0 for a in range(3) for p in range(gnp(a)) for q in range(gnp(a)))
def aCost(a: Nat) -> Real:
    return sum(aW(a, i, j, i, j) - aW(a, i, j, j, i) for i in range(aA(a)) for j in range(aA(a))) + sum(aY(a, j, j, l, l) * (aN(a, j) * aN(a, l)) for j in range(aA(a)) for l in range(aA(a))) + aKap(a) * sum(aLa(a, j) for j in range(aA(a)))
@table(3, maxc, maxc)
def aNZ(a: Nat, m: Nat, n: Nat) -> Real:
    return sum(aZy(a, u + 1) * zz(a, u + 1, m, n) - 1 / 2 * sum(0 if zz(a, u + 1, p, m) == 0 else zz(a, u + 1, p, m) * sum(0 if zz(a, u + 1, q, n) == 0 else zz(a, u + 1, q, n) * gS(a, p, q) for q in range(aNc(a))) for p in range(aNc(a))) for u in range(aNz(a)))
def aNC_d(a: Nat, s: Nat, m: Nat, n: Nat) -> Real:
    return sum(0 if gC(a, q, n) == 0 else gC(a, q, n) * aOne(a, 2 * m + s, 2 * q + s) for q in range(gnp(a)))
def aNC_n(a: Nat, s: Nat, m: Nat, n: Nat) -> Real:
    return aNC_d(a, s, m, n) if m < gnp(a) and n < gnp(a) else 0
@table(3, 2, maxp, maxp)
def aNC_t(n0: Nat, n1: Nat, n2: Nat, n3: Nat) -> Real:
    return aNC_n(n0, n1, n2, n3)
def aNC(a: Nat, s: Nat, m: Nat, n: Nat) -> Real:
    n0 = a
    n1 = s
    n2 = m
    n3 = n
    return aNC_t(n0, n1, n2, n3) if n0 < 3 and n1 < 2 and n2 < maxp and n3 < maxp and n0 == a and n1 == s and n2 == m and n3 == n and (m < gnp(a) and n < gnp(a)) else aNC_d(a, s, m, n)
def aNP_d(a: Nat, s: Nat, m: Nat, n: Nat) -> Real:
    return sum(0 if gC(a, p, m) == 0 else gC(a, p, m) * aNC(a, s, p, n) for p in range(gnp(a))) + (aNZ(a, m, n) if m < aNc(a) and n < aNc(a) else 0)
def aNP_n(a: Nat, s: Nat, m: Nat, n: Nat) -> Real:
    return aNP_d(a, s, m, n) if m < gnp(a) and n < gnp(a) else 0
@table(3, 2, maxp, maxp)
def aNP_t(n0: Nat, n1: Nat, n2: Nat, n3: Nat) -> Real:
    return aNP_n(n0, n1, n2, n3)
def aNP(a: Nat, s: Nat, m: Nat, n: Nat) -> Real:
    n0 = a
    n1 = s
    n2 = m
    n3 = n
    return aNP_t(n0, n1, n2, n3) if n0 < 3 and n1 < 2 and n2 < maxp and n3 < maxp and n0 == a and n1 == s and n2 == m and n3 == n and (m < gnp(a) and n < gnp(a)) else aNP_d(a, s, m, n)

# ======== The sum of the one-electron operators ========
def nf_() -> Nat: ...
nf = nf_()
def nfv_() -> Nat: ...
nfv = nfv_()
def nfs_() -> Nat: ...
nfs = nfs_()
def npen_() -> Nat: ...
npen = npen_()
def nbes_() -> Nat: ...
nbes = nbes_()
def fp(i0: Nat) -> Nat: ...
def aOff(i0: Nat) -> Nat: ...
def pen(i0: Nat, i1: Nat, i2: Nat) -> Real: ...
def bes(i0: Nat, i1: Nat) -> Real: ...
assert all(aOff(a) + gnp(a) <= nf and all(fp(aOff(a) + m) == gp(a, m) for m in range(gnp(a))) for a in range(3)) and all(sum(1 if bp(pbOff(3) + b, i) == fp(n) else 0 for n in range(nf)) == 1 for b in range(pbNb(3)) for i in range(bnp(pbOff(3) + b)))
def fV_d(b: Nat, n: Nat, j: Nat) -> Real:
    return sum(bV(pbOff(3) + b, j, i) if bp(pbOff(3) + b, i) == fp(n) else 0 for i in range(bnp(pbOff(3) + b)))
def fV_n(b: Nat, n: Nat, j: Nat) -> Real:
    return fV_d(b, n, j) if j < bnc(pbOff(3) + b) else 0
@table(pbNb(3), nf, nfv)
def fV_t(n0: Nat, n1: Nat, n2: Nat) -> Real:
    return fV_n(n0, n1, n2)
def fV(b: Nat, n: Nat, j: Nat) -> Real:
    n0 = b
    n1 = n
    n2 = j
    return fV_t(n0, n1, n2) if n0 < pbNb(3) and n1 < nf and n2 < nfv and n0 == b and n1 == n and n2 == j and (j < bnc(pbOff(3) + b)) else fV_d(b, n, j)
def fS_d(b: Nat, n: Nat, j: Nat) -> Real:
    return sum(bS(pbOff(3) + b, j, i) if bp(pbOff(3) + b, i) == fp(n) else 0 for i in range(bnp(pbOff(3) + b)))
def fS_n(b: Nat, n: Nat, j: Nat) -> Real:
    return fS_d(b, n, j) if j < bns(pbOff(3) + b) else 0
@table(pbNb(3), nf, nfs)
def fS_t(n0: Nat, n1: Nat, n2: Nat) -> Real:
    return fS_n(n0, n1, n2)
def fS(b: Nat, n: Nat, j: Nat) -> Real:
    n0 = b
    n1 = n
    n2 = j
    return fS_t(n0, n1, n2) if n0 < pbNb(3) and n1 < nf and n2 < nfs and n0 == b and n1 == n and n2 == j and (j < bns(pbOff(3) + b)) else fS_d(b, n, j)
@table(nf, nf)
def fH(m: Nat, n: Nat) -> Real:
    return sum(sum(fV(b, m, j) * fV(b, n, j) for j in range(bnc(pbOff(3) + b))) - sum(fS(b, m, j) * fS(b, n, j) for j in range(bns(pbOff(3) + b))) for b in range(pbNb(3)))
@table(nf, nf)
def fG(m: Nat, n: Nat) -> Real:
    return ipp(0, fp(m), fp(n))
@table(nbes, nf)
def fB(j: Nat, m: Nat) -> Real:
    return sum(0 if bes(j, n) == 0 else bes(j, n) * fG(m, n) for n in range(nf))
assert psd(nbes, lambda i, j: (real(1) if i == j else 0) - sum(0 if bes(i, m) == 0 else bes(i, m) * fB(j, m) for m in range(nf)))
def fN(s: Nat, m: Nat, n: Nat) -> Real:
    return sum(aNP(a, s, m - aOff(a), n - aOff(a)) if (aOff(a) <= m and m < aOff(a) + gnp(a)) and (aOff(a) <= n and n < aOff(a) + gnp(a)) else 0 for a in range(3))
assert all(psd(nf, lambda m, n: kappa() * fH(m, n) + fN(s, m, n) + sum(pen(s, j, m) * pen(s, j, n) for j in range(npen)) + 13 / 10 * sum(bes(j, m) * bes(j, n) for j in range(s * nbes))) for s in range(2))
def fPen(s: Nat) -> Real:
    return sum(0 if pen(s, j, m) == 0 else pen(s, j, m) * sum(0 if pen(s, j, n) == 0 else pen(s, j, n) * fG(m, n) for n in range(nf)) for j in range(npen) for m in range(nf))
assert -444.5032162 <= show(78 / 5 * (kappa() - 1) + enn - show(onsager) - 24 * sum(shift(P) for P in range(3)) - sum(show(aCost(a) + sum(aZy(a, u + 1) ** 2 for u in range(aNz(a))) / 2) for a in range(3)) - show(fPen(0) + fPen(1)))
```

The certificate's arrays, by value or by size: nsh_ = 205; ntm_ = 398; ncen_ = 3; cend = [1.63, -1.4, -4.769]; sA0: 205; sG0: 205; tco: 398; tg0: 398; tz0: 398; shC: 205; tmC: 398; oOff = [0, 1, 238, 239, 240, 241, 263, 284, 305, 390, 392, 394, 396]; oLen = [1, 237, 1, 1, 1, 22, 21, 21, 85, 2, 2, 2, 2]; nmom_ = 1643589; npar_ = 44794307; jobI: 13 × 13 × 13; entI: 30 × 205 × 205; entW: 42108; entA: 42108; entB: 42108; entG: 42108; entH: 42108; entT: 42108; entM: 42108; entP: 42108; momE: 1643589; parE: 44794307; apos: 127 × 29 × 29 × 57; posI: 127 × 1222; posJ: 127 × 1222; posN: 127 × 1222; triR: 8341570; ntr_ = 9576; nent_ = 42108; trO: 9576; trR: 9576; trW: 9576; entX: 42108; maxp_ = 273; gno = [273, 106, 106, 17]; gnp = [273, 106, 106, 118]; gp: 4 × 273; gC0: 4 × 273 × 273; ung_ = 26; unk_ = 26; uV_ = 1; unpos_ = 7; uoff = [0, 9, 25, 32, 38, 42, 46, 50, 54, 58, 59, 60, 68, 84, 91, 94, 95, 96, 97, 98, 101, 108, 113, 115, 116, 117, 118]; ucnt = [9, 16, 7, 6, 4, 4, 4, 4, 4, 1, 1, 8, 16, 7, 3, 1, 1, 1, 1, 3, 7, 5, 2, 1, 1, 1]; uL = [3, 3, 2, 2, 1, 1, 1, 1, 1, 0, 0, 3, 3, 2, 1, 0, 0, 0, 0, 3, 3, 2, 1, 0, 0, 0]; ukc: 26; ukt0: 26; ueps = 1e-08; ur_lead = [1, 1, 1, 2]; ur_cells = [27488, 27488, 27488, 15744]; ur_knot: 4 × 861; nsq_ = 1157407; nrow_ = 7083; pbM = [2, 3, 4, 0]; pbV = [5, 6, 7, 8]; pbW = [9, 10, 11, 12]; pbZ = [6, 6, 6]; pbOff = [0, 66, 130, 188]; pbNb = [66, 64, 58, 2]; znS = [[57, 58, 59, 60, 61, 62], [83, 84, 85, 86, 87, 88], [106, 107, 108, 109, 110, 111]]; znN = [[22, 16, 12, 9, 7, 6], [22, 14, 10, 8, 6, 5], [20, 13, 9, 7, 6, 5]]; znB: 3 × 8 × 32 × 32 × 32; znI: 3 × 8 × 32 × 32 × 32; bn: 190; bnp: 190; bns: 190; bnc: 190; bLab: 190; bp: 190 × 768; tag: 190 × 114; sqOff: 190; sqB: 1157407; rowOff: 190; rowB: 7083; dOff: 87; ….

The calls to `show` printed:

```text
[406.9701390759360303390620 +/- 2.18e-23]
[-1120.537111320137252612182 +/- 4.46e-23]
[440.7635543843517389010534 +/- 1.37e-23]
[-440.4473964595851457468727 +/- 4.06e-23]
[100.2452599141207496433739 +/- 3.03e-23]
[226.0201259667042108235333 +/- 1.81e-21]
[11.24588169637900825311112 +/- 1.85e-24]
[7.379932628627323130613805 +/- 3.11e-25]
[130.3809449152489658583563 +/- 6.94e-24]
[-444.4037120453335386195710 +/- 1.86e-21]
```

## Proof

Comments that start with `-->` or `/->` are Lean's own output: what is new in the first goal and its hypotheses before the next tactic, apart from very long entries. In them, … is a subterm that hasn't changed since that goal or hypothesis was last shown.

```lean
noncomputable section
namespace Be
open Finset MeasureTheory

/-! # Finite sums and Wick polynomials -/

lemma sumc {M : Type*} [AddCommMonoid M] {n : ℕ} {f g : ℕ → M} (h : ∀ i < n, f i = g i) :
    ∑ i ∈ range n, f i = ∑ i ∈ range n, g i := sum_congr rfl fun i hi => h i (mem_range.1 hi)
lemma sumz {M : Type*} [AddCommMonoid M] {n : ℕ} {f : ℕ → M} (h : ∀ i < n, f i = 0) :
    ∑ i ∈ range n, f i = 0 := sum_eq_zero fun i hi => h i (mem_range.1 hi)
lemma suml {n : ℕ} {f g : ℕ → ℝ} (h : ∀ i < n, f i ≤ g i) :
    ∑ i ∈ range n, f i ≤ ∑ i ∈ range n, g i := sum_le_sum fun i hi => h i (mem_range.1 hi)
lemma sum_lt {M : Type*} [AddCommMonoid M] {a n : ℕ} (h : a ≤ n) (f : ℕ → M) :
    ∑ i ∈ range n, (if i < a then f i else 0) = ∑ i ∈ range a, f i := by
  rw [← sum_filter]; congr 1; ext i; simp; omega

lemma psd_inner {E : Type*} [SeminormedAddCommGroup E] [InnerProductSpace ℝ E] {n : ℕ} {m : ℕ → ℕ → ℝ}
    (h : Numerics.psd n m) (x : ℕ → E) : 0 ≤ ∑ i ∈ range n, ∑ j ∈ range n, m i j * inner ℝ (x i) (x j) := …  -- left out, as it's proved elsewhere

section wick
variable {R : Type*} [CommRing R]
def cv (n : ℕ) (F : ℕ → ℕ → R) : R := ∑ k ∈ range (n+1), (n.choose k : R) * F k (n-k)
lemma cv_zero (F : ℕ → ℕ → R) : cv 0 F = F 0 0 := by simp [cv]
lemma cv_add (n) (F G : ℕ → ℕ → R) : cv n (fun k l => F k l + G k l) = cv n F + cv n G := by
  simp only [cv, mul_add, sum_add_distrib]
lemma cv_mul (n) (c : R) (F : ℕ → ℕ → R) : c * cv n F = cv n (fun k l => c * F k l) := by
  simp only [cv, mul_sum, mul_left_comm]
lemma cv_succ (n) (F : ℕ → ℕ → R) : cv (n+1) F = cv n (fun k l => F k (l+1) + F (k+1) l) := by
  rw [cv_add]; unfold cv; rw [sum_choose_succ_mul]; congr 1
  --> ⊢ ∑ i ∈ range (n + 1), ↑(n.choose i) * F i (n + 1 - i) = ∑ k ∈ range (n + 1), ↑(n.choose k) * (fun k l => F k (l + 1)) k (n - k)
  exact sumc fun i hi => by rw [show n + 1 - i = n - i + 1 by omega]
lemma cv_left (n : ℕ) (F : ℕ → ℕ → R) : n * cv (n-1) F = cv n (fun k l => k * F (k-1) l) := by
  rcases n with _ | n
  --> ⊢ ↑0 * cv (0 - 1) F = cv 0 fun k l => ↑k * F (k - 1) l
  · simp [cv]
  --> ⊢ ↑(n + 1) * cv (n + 1 - 1) F = cv (n + 1) fun k l => ↑k * F (k - 1) l
  unfold cv; rw [sum_range_succ' _ (n+1)]; /-> ⊢ ↑(n + 1) * ∑ k ∈ range (n + 1 - 1 + 1), ↑((n + 1 - 1).choose k) * F k (n + 1 - 1 - k) = ∑ k ∈ range (n + 1), ↑((n + 1).choose (k + 1)) * (fun k l => ↑k * F (k - 1) l) (k + 1) (n + 1 - (k + 1)) + ↑((n + 1).choose 0) * (fun k l => ↑k * F (k - 1) l) 0 (n + 1 - 0) -/ simp only [mul_sum, Nat.add_sub_cancel, Nat.cast_zero, zero_mul, mul_zero, add_zero, Nat.add_sub_add_right, ← mul_assoc, ← Nat.cast_mul, Nat.add_one_mul_choose_eq]
lemma cv_right (n : ℕ) (F : ℕ → ℕ → R) : n * cv (n-1) F = cv n (fun k l => l * F k (l-1)) := by
  rcases n with _ | n
  --> ⊢ ↑0 * cv (0 - 1) F = cv 0 fun k l => ↑l * F k (l - 1)
  · simp [cv]
  --> ⊢ ↑(n + 1) * cv (n + 1 - 1) F = cv (n + 1) fun k l => ↑l * F k (l - 1)
  unfold cv; rw [sum_range_succ _ (n+1)]; simp only [mul_sum, Nat.add_sub_cancel, Nat.sub_self, Nat.cast_zero, zero_mul, mul_zero, add_zero, ← mul_assoc, ← Nat.cast_mul]
  --> ⊢ ∑ x ∈ range (n + 1), ↑((n + 1) * n.choose x) * F x (n - x) = ∑ x ∈ range (n + 1), ↑((n + 1).choose x * (n + 1 - x)) * F x (n + 1 - x - 1)
  exact sumc fun i hi => by rw [← Nat.choose_mul_succ_eq, mul_comm (n+1), show n + 1 - i - 1 = n - i by omega]
lemma cv_pow (n) (u v : R) : (u + v) ^ n = cv n fun k l => u ^ k * v ^ l := by
  rw [add_pow]; /-> ⊢ ∑ m ∈ range (n + 1), u ^ m * v ^ (n - m) * ↑(n.choose m) = cv n fun k l => u ^ k * v ^ l -/ exact sumc fun i _ => by ring

def W2 (u v s : R) : ℕ → ℕ → R
  | 0, j => v ^ j
  | i+1, j => u * W2 u v s i j + s * (j * W2 u v s i (j-1))
def W1 (u s : R) : ℕ → R
  | 0 => 1
  | n+1 => u * W1 u s n + s * (n * W1 u s (n-1))
lemma ind2 {P : ℕ → Prop} (h0 : P 0) (h : ∀ n, P (n-1) → P n → P (n+1)) (n) : P n := by
  induction n using Nat.strong_induction_on with | _ n ih =>
  --> ih : ∀ m < n, P m
  rcases n with _ | n
  --> ih : ∀ m < 0, P m  ⊢ P 0
  exacts [h0, h n (ih _ (by omega)) (ih _ (by omega))]
lemma W2_r (u v s : R) (i j) : W2 u v s i (j+1) = v * W2 u v s i j + s * (i * W2 u v s (i-1) j) := by
  induction i generalizing j with
  --> ⊢ W2 u v s 0 (j + 1) = v * W2 u v s 0 j + s * (↑0 * W2 u v s (0 - 1) j)
  | zero => simp [W2, pow_succ']
  | succ i ih =>
    --> ih : ∀ (j : ℕ), W2 u v s i (j + 1) = v * W2 u v s i j + s * (↑i * W2 u v s (i - 1) j)
    --> ⊢ W2 u v s (i + 1) (j + 1) = v * W2 u v s (i + 1) j + s * (↑(i + 1) * W2 u v s (i + 1 - 1) j)
    have h1 : (i:R) * W2 u v s i j = i * (u * W2 u v s (i-1) j + s * (j * W2 u v s (i-1) (j-1))) := by
      cases i <;> simp [W2]
    have h2 : (j:R) * W2 u v s i j = j * (v * W2 u v s i (j-1) + s * (i * W2 u v s (i-1) (j-1))) := by
      cases j <;> simp [ih]
    simp only [W2, ih, Nat.add_sub_cancel]; push_cast; /-> ⊢ u * (v * W2 u v s i j + s * (↑i * W2 u v s (i - 1) j)) + s * ((↑j + 1) * W2 u v s i j) = v * (u * W2 u v s i j + s * (↑j * W2 u v s i (j - 1))) + s * ((↑i + 1) * W2 u v s i j) -/ linear_combination s * h2 - s * h1
lemma W2_add (u v s u' v' s' : R) (i j) : W2 (u+u') (v+v') (s+s') i j =
    cv i fun k K => cv j fun l L => W2 u v s k l * W2 u' v' s' K L := by
  induction i generalizing j with
  --> ⊢ W2 (u + u') (v + v') (s + s') 0 j = cv 0 fun k K => cv j fun l L => W2 u v s k l * W2 u' v' s' K L
  | zero => simp only [W2, cv_zero, cv_pow]
  | succ i ih =>
    --> ih : ∀ (j : ℕ), W2 (u + u') (v + v') (s + s') i j = cv i fun k K => cv j fun l L => W2 u v s k l * W2 u' v' s' K L
    --> ⊢ W2 (u + u') (v + v') (s + s') (i + 1) j = cv (i + 1) fun k K => cv j fun l L => W2 u v s k l * W2 u' v' s' K L
    rw [W2, ih, ih, cv_succ, cv_mul, cv_mul, cv_mul, ← cv_add]; congr 1; ext k K
    --> k K : ℕ
    --> ⊢ ((u + u') * …) + (s + s') * (↑j * cv (j - 1) fun l L => W2 u v s k l * W2 u' v' s' K L) = (cv j fun l L => W2 u v s k l * W2 u' v' s' (K + 1) L) + cv j fun l L => W2 u v s (k + 1) l * W2 u' v' s' K L
    rw [add_mul s]; nth_rw 1 [cv_left]; rw [cv_right]
    --> ⊢ … + ((s * cv j fun k_1 l => ↑k_1 * (W2 u v s k (k_1 - 1) * W2 u' v' s' K l)) + s' * cv j fun k_1 l => ↑l * (W2 u v s k k_1 * W2 u' v' s' K (l - 1))) = …
    simp only [cv_mul, ← cv_add, W2]; congr 1; ext l L; /-> l L : ℕ  ⊢ (u + u') * (W2 u v s k l * W2 u' v' s' K L) + (s * (↑l * (W2 u v s k (l - 1) * W2 u' v' s' K L)) + s' * (↑L * (W2 u v s k l * W2 u' v' s' K (L - 1)))) = W2 u v s k l * (u' * W2 u' v' s' K L + s' * (↑L * W2 u' v' s' K (L - 1))) + (u * W2 u v s k l + s * (↑l * W2 u v s k (l - 1))) * W2 u' v' s' K L -/ ring
lemma W1_add (u s u' s' : R) (n) : W1 (u+u') (s+s') n = cv n fun k K => W1 u s k * W1 u' s' K := by
  induction n using ind2 with
  --> ⊢ W1 (u + u') (s + s') 0 = cv 0 fun k K => W1 u s k * W1 u' s' K
  | h0 => simp [W1, cv_zero]
  | h n h1 h2 =>
    --> h1 : W1 (u + u') (s + s') (n - 1) = cv (n - 1) fun k K => W1 u s k * W1 u' s' K
    --> h2 : W1 (u + u') (s + s') n = cv n fun k K => W1 u s k * W1 u' s' K
    --> ⊢ W1 (u + u') (s + s') (n + 1) = cv (n + 1) fun k K => W1 u s k * W1 u' s' K
    rw [W1, h1, h2, cv_succ, add_mul s]; nth_rw 1 [cv_left]; rw [cv_right]
    --> ⊢ ((u + u') * cv n fun k K => W1 u s k * W1 u' s' K) + ((s * cv n fun k l => ↑k * (W1 u s (k - 1) * W1 u' s' l)) + s' * cv n fun k l => ↑l * (W1 u s k * W1 u' s' (l - 1))) = cv n fun k l => W1 u s k * W1 u' s' (l + 1) + W1 u s (k + 1) * W1 u' s' l
    simp only [cv_mul, ← cv_add, W1]; congr 1; ext l L; /-> l L : ℕ  ⊢ (u + u') * (W1 u s l * W1 u' s' L) + (s * (↑l * (W1 u s (l - 1) * W1 u' s' L)) + s' * (↑L * (W1 u s l * W1 u' s' (L - 1)))) = W1 u s l * (u' * W1 u' s' L + s' * (↑L * W1 u' s' (L - 1))) + (u * W1 u s l + s * (↑l * W1 u s (l - 1))) * W1 u' s' L -/ ring
lemma W2_mul (c u v s : R) (i j) : W2 (c*u) (c*v) (c^2*s) i j = c ^ (i+j) * W2 u v s i j := by
  induction i generalizing j with
  --> ⊢ W2 (c * u) (c * v) (c ^ 2 * s) 0 j = c ^ (0 + j) * W2 u v s 0 j
  | zero => simp [W2, mul_pow]
  --> ih : ∀ (j : ℕ), W2 (c * u) (c * v) (c ^ 2 * s) i j = c ^ (i + j) * W2 u v s i j
  --> ⊢ W2 (c * u) (c * v) (c ^ 2 * s) (i + 1) j = c ^ (i + 1 + j) * W2 u v s (i + 1) j
  | succ i ih => cases j <;> simp [W2, ih] <;> ring
lemma W1_mul (c u s : R) (n) : W1 (c*u) (c^2*s) n = c ^ n * W1 u s n := by
  induction n using ind2 with
  --> ⊢ W1 (c * u) (c ^ 2 * s) 0 = c ^ 0 * W1 u s 0
  | h0 => simp [W1]
  --> h1 : W1 (c * u) (c ^ 2 * s) (n - 1) = c ^ (n - 1) * W1 u s (n - 1)
  --> h2 : W1 (c * u) (c ^ 2 * s) n = c ^ n * W1 u s n
  --> ⊢ W1 (c * u) (c ^ 2 * s) (n + 1) = c ^ (n + 1) * W1 u s (n + 1)
  | h n h1 h2 => rw [W1, W1, h1, h2]; /-> ⊢ c * u * (c ^ n * W1 u s n) + c ^ 2 * s * (↑n * (c ^ (n - 1) * W1 u s (n - 1))) = c ^ (n + 1) * (u * W1 u s n + s * (↑n * W1 u s (n - 1))) -/ cases n <;> simp <;> ring
lemma W2_zero (u v : R) (i j) : W2 u v 0 i j = u ^ i * v ^ j := by
  induction i <;> simp [W2, *]; /-> a✝ : W2 u v 0 n✝ j = u ^ n✝ * v ^ j  ⊢ u * (u ^ n✝ * v ^ j) = u ^ (n✝ + 1) * v ^ j -/ ring
lemma W1_zero (u : R) (n) : W1 u 0 n = u ^ n := by
  induction n <;> simp [W1, *]; /-> a✝ : W1 u 0 n✝ = u ^ n✝  ⊢ u * u ^ n✝ = u ^ (n✝ + 1) -/ ring
lemma W2_00 (s : R) (i j) : W2 0 0 s i j = if i = j then (i.factorial : R) * s ^ i else 0 := by
  induction i generalizing j with
  --> ⊢ W2 0 0 s 0 j = if 0 = j then ↑(Nat.factorial 0) * s ^ 0 else 0
  | zero => cases j <;> simp [W2]
  | succ i ih =>
    --> ih : ∀ (j : ℕ), W2 0 0 s i j = if i = j then ↑i.factorial * s ^ i else 0
    --> ⊢ W2 0 0 s (i + 1) j = if i + 1 = j then ↑(i + 1).factorial * s ^ (i + 1) else 0
    cases j <;> simp [W2, ih]
    --> ⊢ (if i = n✝ then s * ((↑n✝ + 1) * (↑i.factorial * s ^ i)) else 0) = if i = n✝ then ↑(i + 1).factorial * s ^ (i + 1) else 0
    split_ifs with h
    --> h : i = n✝  ⊢ s * ((↑n✝ + 1) * (↑i.factorial * s ^ i)) = ↑(i + 1).factorial * s ^ (i + 1)
    · subst h; rw [Nat.factorial_succ]; push_cast; /-> ⊢ s * ((↑i + 1) * (↑i.factorial * s ^ i)) = (↑i + 1) * ↑i.factorial * s ^ (i + 1) -/ ring
    --> h : ¬i = n✝  ⊢ 0 = 0
    · rfl
lemma W2_sum (u v s : R) (i j) : W2 u v s i j = ∑ k ∈ range (min i j + 1),
    (i.choose k * j.choose k * k.factorial : R) * s ^ k * u ^ (i-k) * v ^ (j-k) := by
  have := W2_add 0 0 s u v 0 i j
  --> this : W2 (0 + u) (0 + v) (s + 0) i j = cv i fun k K => cv j fun l L => W2 0 0 s k l * W2 u v 0 K L
  simp only [zero_add, add_zero, W2_00, W2_zero, cv, ite_mul, zero_mul, mul_ite, mul_zero, sum_ite_eq, mem_range] at this
  --> this : W2 u v s i j = ∑ x ∈ range (i + 1), if x < j + 1 then ↑(i.choose x) * (↑(j.choose x) * (↑x.factorial * s ^ x * (u ^ (i - x) * v ^ (j - x)))) else 0
  rw [this, ← sum_lt (show min i j + 1 ≤ i + 1 by omega)]
  --> ⊢ (∑ x ∈ range (i + 1), if x < j + 1 then ↑(i.choose x) * (↑(j.choose x) * (↑x.factorial * s ^ x * (u ^ (i - x) * v ^ (j - x)))) else 0) = ∑ i_1 ∈ range (i + 1), if i_1 < min i j + 1 then ↑(i.choose i_1) * ↑(j.choose i_1) * ↑i_1.factorial * s ^ i_1 * u ^ (i - i_1) * v ^ (j - i_1) else 0
  refine sumc fun k hk => ?_
  --> k : ℕ;  hk : k < i + 1
  --> ⊢ (if k < j + 1 then ↑(i.choose k) * (↑(j.choose k) * (↑k.factorial * s ^ k * (u ^ (i - k) * v ^ (j - k)))) else 0) = if k < min i j + 1 then ↑(i.choose k) * ↑(j.choose k) * ↑k.factorial * s ^ k * u ^ (i - k) * v ^ (j - k) else 0
  split_ifs <;> first | omega | ring
lemma W1_sum (u s : R) (n) : W1 u s n = ∑ k ∈ range (n + 1), n.choose k * W1 0 s k * u ^ (n-k) := by
  simpa [W1_zero, cv, mul_assoc] using W1_add 0 s u 0 n
lemma W2_map {S : Type*} [CommRing S] (f : R →+* S) (u v s : R) (i j) : f (W2 u v s i j) = W2 (f u) (f v) (f s) i j := by
  induction i generalizing j <;> simp [W2, *]
lemma W1_map {S : Type*} [CommRing S] (f : R →+* S) (u s : R) (n) : f (W1 u s n) = W1 (f u) (f s) n := by
  induction n using ind2 <;> simp [W1, *]
end wick

abbrev Pol := MvPolynomial (Fin 3) ℂ
open MvPolynomial
lemma W2_der (k : Fin 3) (u v : Pol) (s : ℂ) (i j) : pderiv k (W2 u v (C s) i j) =
    pderiv k u * (i * W2 u v (C s) (i-1) j) + pderiv k v * (j * W2 u v (C s) i (j-1)) := by
  induction i generalizing j with
  --> ⊢ (pderiv k) (W2 u v (C s) 0 j) = (pderiv k) u * (↑0 * W2 u v (C s) (0 - 1) j) + (pderiv k) v * (↑j * W2 u v (C s) 0 (j - 1))
  | zero => simp [W2]; /-> ⊢ ↑j * (v ^ (j - 1) * (pderiv k) v) = (pderiv k) v * (↑j * v ^ (j - 1)) -/ ring
  | succ i ih =>
    --> ih : ∀ (j : ℕ), (pderiv k) (W2 u v (C s) i j) = (pderiv k) u * (↑i * W2 u v (C s) (i - 1) j) + (pderiv k) v * (↑j * W2 u v (C s) i (j - 1))
    --> ⊢ (pderiv k) (W2 u v (C s) (i + 1) j) = (pderiv k) u * (↑(i + 1) * W2 u v (C s) (i + 1 - 1) j) + (pderiv k) v * (↑j * W2 u v (C s) (i + 1) (j - 1))
    have h1 : (i:Pol) * W2 u v (C s) i j = i * (u * W2 u v (C s) (i-1) j + (C s : Pol) * ((j:Pol) * W2 u v (C s) (i-1) (j-1))) := by
      cases i <;> simp [W2]
    simp only [W2, map_add, pderiv_mul, ih, pderiv_C, Derivation.map_natCast, Nat.add_sub_cancel, Nat.cast_succ]
    linear_combination (-pderiv k u) * h1
lemma W1_der (k : Fin 3) (u : Pol) (s : ℂ) (n) : pderiv k (W1 u (C s) n) = pderiv k u * (n * W1 u (C s) (n-1)) := by
  induction n using ind2 with
  --> ⊢ (pderiv k) (W1 u (C s) 0) = (pderiv k) u * (↑0 * W1 u (C s) (0 - 1))
  | h0 => simp [W1]
  | h n h2 h3 =>
    --> h2 : (pderiv k) (W1 u (C s) (n - 1)) = (pderiv k) u * (↑(n - 1) * W1 u (C s) (n - 1 - 1))
    --> h3 : (pderiv k) (W1 u (C s) n) = (pderiv k) u * (↑n * W1 u (C s) (n - 1))
    --> ⊢ (pderiv k) (W1 u (C s) (n + 1)) = (pderiv k) u * (↑(n + 1) * W1 u (C s) (n + 1 - 1))
    have h1 : (n:Pol) * W1 u (C s) n = n * (u * W1 u (C s) (n-1) + (C s : Pol) * (((n-1:ℕ):Pol) * W1 u (C s) (n-1-1))) := by
      cases n <;> simp [W1]
    simp only [W1, map_add, pderiv_mul, h2, h3, pderiv_C, Derivation.map_natCast, Nat.add_sub_cancel, Nat.cast_succ]
    --> ⊢ (pderiv k) u * W1 u (C s) n + u * ((pderiv k) u * (↑n * W1 u (C s) (n - 1))) + (0 * (↑n * W1 u (C s) (n - 1)) + C s * (0 * W1 u (C s) (n - 1) + ↑n * ((pderiv k) u * (↑(n - 1) * W1 u (C s) (n - 1 - 1))))) = (pderiv k) u * ((↑n + 1) * W1 u (C s) n)
    linear_combination (-pderiv k u) * h1

/-- The mean of a Wick polynomial under a functional that obeys Stein's identities. -/
lemma stein (I : Pol →ₗ[ℂ] ℂ) (m0 m1 m2 σ ρ : ℂ)
    (h0 : ∀ P, I (X 0 * P) = m0 * I P + σ * I (pderiv 1 P))
    (h1 : ∀ P, I (X 1 * P) = m1 * I P + σ * I (pderiv 0 P))
    (h2 : ∀ P, I (X 2 * P) = m2 * I P + ρ * I (pderiv 2 P)) (a a' b s c d t : ℂ) (i j n) :
    I (W2 (C a + C b * X 0) (C a' + C b * X 1) (C s) i j * W1 (C c + C d * X 2) (C t) n) =
      I 1 * (W2 (a + b * m0) (a' + b * m1) (s + b^2 * σ) i j * W1 (c + d * m2) (t + d^2 * ρ) n) := by
  have hC : ∀ c P, I (C c * P) = c * I P := fun c P => by rw [C_mul', map_smul]; /-> P : Pol  ⊢ c • I P = c * I P -/ rfl
  have hN : ∀ (c : ℕ) (P : Pol), I (c * P) = c * I P := fun c P => by simpa using hC c P
  induction i generalizing j with
  | succ i ih =>
    --> ih : ∀ (j : ℕ), I (W2 (C a + C b * X 0) (C a' + C b * X 1) (C s) i j * W1 (C c + C d * X 2) (C t) n) = I 1 * (W2 (a + b * m0) (a' + b * m1) (s + b ^ 2 * σ) i j * W1 (c + d * m2) (t + d ^ 2 * ρ) n)
    --> ⊢ I (W2 (C a + C b * X 0) (C a' + C b * X 1) (C s) (i + 1) j * W1 (C c + C d * X 2) (C t) n) = I 1 * (W2 (a + b * m0) (a' + b * m1) (s + b ^ 2 * σ) (i + 1) j * W1 (c + d * m2) (t + d ^ 2 * ρ) n)
    rw [W2, W2]; simp only [add_mul, mul_assoc, I.map_add, hC, hN, h0, pderiv_mul, W2_der, W1_der]
    simp [pderiv_X, hC, hN, ih]; ring
  | zero =>
    --> ⊢ I (W2 (C a + C b * X 0) (C a' + C b * X 1) (C s) 0 j * W1 (C c + C d * X 2) (C t) n) = I 1 * (W2 (a + b * m0) (a' + b * m1) (s + b ^ 2 * σ) 0 j * W1 (c + d * m2) (t + d ^ 2 * ρ) n)
    induction j with
    | succ j ih =>
      --> ih : I (W2 (C a + C b * X 0) (C a' + C b * X 1) (C s) 0 j * W1 (C c + C d * X 2) (C t) n) = I 1 * (W2 (a + b * m0) (a' + b * m1) (s + b ^ 2 * σ) 0 j * W1 (c + d * m2) (t + d ^ 2 * ρ) n)
      --> ⊢ I (W2 (C a + C b * X 0) (C a' + C b * X 1) (C s) 0 (j + 1) * W1 (C c + C d * X 2) (C t) n) = I 1 * (W2 (a + b * m0) (a' + b * m1) (s + b ^ 2 * σ) 0 (j + 1) * W1 (c + d * m2) (t + d ^ 2 * ρ) n)
      rw [W2_r, W2_r]; simp only [add_mul, mul_assoc, I.map_add, hC, hN, h1, pderiv_mul, W2_der, W1_der]
      simp [pderiv_X, hC, hN, ih]; /-> ⊢ a' * (I 1 * (W2 (a + b * m0) (a' + b * m1) (s + b ^ 2 * σ) 0 j * W1 (c + d * m2) (t + d ^ 2 * ρ) n)) + b * (m1 * (I 1 * (W2 (a + b * m0) (a' + b * m1) (s + b ^ 2 * σ) 0 j * W1 (c + d * m2) (t + d ^ 2 * ρ) n))) = I 1 * (a' * (W2 (a + b * m0) (a' + b * m1) (s + b ^ 2 * σ) 0 j * W1 (c + d * m2) (t + d ^ 2 * ρ) n) + b * (m1 * (W2 (a + b * m0) (a' + b * m1) (s + b ^ 2 * σ) 0 j * W1 (c + d * m2) (t + d ^ 2 * ρ) n))) -/ ring
    | zero =>
      --> ⊢ I (W2 (C a + C b * X 0) (C a' + C b * X 1) (C s) 0 0 * W1 (C c + C d * X 2) (C t) n) = I 1 * (W2 (a + b * m0) (a' + b * m1) (s + b ^ 2 * σ) 0 0 * W1 (c + d * m2) (t + d ^ 2 * ρ) n)
      simp only [W2, pow_zero, one_mul]
      --> ⊢ I (W1 (C c + C d * X 2) (C t) n) = I 1 * W1 (c + d * m2) (t + d ^ 2 * ρ) n
      induction n using ind2 with
      --> ⊢ I (W1 (C c + C d * X 2) (C t) 0) = I 1 * W1 (c + d * m2) (t + d ^ 2 * ρ) 0
      | h0 => simp [W1]
      | h n i1 i2 =>
        --> i1 : I (W1 (C c + C d * X 2) (C t) (n - 1)) = I 1 * W1 (c + d * m2) (t + d ^ 2 * ρ) (n - 1)
        --> i2 : I (W1 (C c + C d * X 2) (C t) n) = I 1 * W1 (c + d * m2) (t + d ^ 2 * ρ) n
        --> ⊢ I (W1 (C c + C d * X 2) (C t) (n + 1)) = I 1 * W1 (c + d * m2) (t + d ^ 2 * ρ) (n + 1)
        rw [W1, W1]; simp only [add_mul, mul_assoc, I.map_add, hC, hN, h2, W1_der]
        simp [pderiv_X, hC, hN, i1, i2]; ring
end Be
end

noncomputable section
namespace Be
open Finset MeasureTheory MvPolynomial ComplexConjugate
open scoped Complex

/-! # Gaussian integrals -/

def ev3 (k : Fin 3) : Space := EuclideanSpace.single k 1
def co (k : Fin 3) (x : Space) : ℂ := ![x 0 + Complex.I * x 1, x 0 - Complex.I * x 1, x 2] k
def kb : Fin 3 → Fin 3 := ![1, 0, 2]
@[simp] lemma kb0 : kb 0 = 1 := rfl
@[simp] lemma kb1 : kb 1 = 0 := rfl
@[simp] lemma kb2 : kb 2 = 2 := rfl
@[simp] lemma conj_co (k x) : conj (co k x) = co (kb k) x := by fin_cases k <;> simp [co, sub_eq_add_neg]
def coL (k : Fin 3) : Space →L[ℝ] ℂ := LinearMap.toContinuousLinearMap
  { toFun := co k
    map_add' := fun x y => by fin_cases k <;> simp [co] <;> ring
    map_smul' := fun x y => by fin_cases k <;> simp [co] <;> ring }
def cw : Fin 3 → Fin 3 → ℂ := ![![1/2, -Complex.I/2, 0], ![1/2, Complex.I/2, 0], ![0, 0, 1]]
def dd (k : Fin 3) (f : Space → ℂ) (x : Space) : ℂ := ∑ j, cw k j * fderiv ℝ f x (ev3 j)
def HD (f : Space → ℂ) (f' : Fin 3 → Space → ℂ) := Differentiable ℝ f ∧ ∀ k x, dd k f x = f' k x
section
variable {f g : Space → ℂ} {f' g' : Fin 3 → Space → ℂ}
lemma HD.congr (h : HD f f') (e : ∀ x, g x = f x) (e' : ∀ k x, g' k x = f' k x) : HD g g' := by
  rw [funext e, funext₂ e']; /-> ⊢ HD f f' -/ exact h
lemma HD.const (c : ℂ) : HD (fun _ => c) fun _ _ => 0 := ⟨by fun_prop, by simp [dd]⟩
lemma HD.coord (l) : HD (co l) fun k _ => if k = l then 1 else 0 := ⟨(coL l).differentiable, fun k x => by
  --> ⊢ dd k (co l) x = (fun k x => if k = l then 1 else 0) k x
  have : ∀ v, fderiv ℝ (co l) x v = co l v := fun v => congrArg (· v) (coL l).fderiv
  simp only [dd, this, Fin.sum_univ_three]
  --> ⊢ cw k 0 * co l (ev3 0) + cw k 1 * co l (ev3 1) + cw k 2 * co l (ev3 2) = if k = l then 1 else 0
  fin_cases k <;> fin_cases l <;> simp [cw, co, ev3, Complex.ext_iff] <;> norm_num⟩
lemma HD.add (h : HD f f') (k : HD g g') : HD (fun x => f x + g x) fun k x => f' k x + g' k x :=
  ⟨h.1.add k.1, fun i x => by simp [← h.2, ← k.2, dd, fderiv_fun_add (h.1 x) (k.1 x), mul_add, sum_add_distrib]⟩
lemma HD.mul (h : HD f f') (k : HD g g') : HD (fun x => f x * g x) fun k x => f' k x * g x + f x * g' k x := …  -- left out, as it's much like another proof
lemma HD.exp (h : HD f f') : HD (fun x => cexp (f x)) fun k x => f' k x * cexp (f x) :=
  ⟨fun x => (h.1 x).hasFDerivAt.cexp.differentiableAt, fun i x => by simp [← h.2, dd, (h.1 x).hasFDerivAt.cexp.fderiv, Fin.sum_univ_three]; /-> ⊢ cw i 0 * (cexp (f x) * (fderiv ℝ f x) (ev3 0)) + cw i 1 * (cexp (f x) * (fderiv ℝ f x) (ev3 1)) + cw i 2 * (cexp (f x) * (fderiv ℝ f x) (ev3 2)) = (cw i 0 * (fderiv ℝ f x) (ev3 0) + cw i 1 * (fderiv ℝ f x) (ev3 1) + cw i 2 * (fderiv ℝ f x) (ev3 2)) * cexp (f x) -/ ring⟩
lemma HD.star (h : HD f f') : HD (fun x => conj (f x)) fun k x => conj (f' (kb k) x) :=
  ⟨h.1.star, fun i x => by
    --> ⊢ dd i (fun x => (starRingEnd ℂ) (f x)) x = (fun k x => (starRingEnd ℂ) (f' (kb k) x)) i x
    have : ∀ v, fderiv ℝ (fun x => conj (f x)) x v = conj (fderiv ℝ f x v) := fun v => congrArg (· v) (h.1 x).hasFDerivAt.star.fderiv
    fin_cases i <;> simp [← h.2, dd, this, Fin.sum_univ_three, cw, map_ofNat]⟩
def ev (m : Fin 3 → ℂ) (x : Space) : Pol →+* ℂ := eval fun k => co k x - m k
@[simp] lemma ev_C (m x c) : ev m x (C c) = c := eval_C _
@[simp] lemma ev_X (m x k) : ev m x (X k) = co k x - m k := eval_X _
@[simp] lemma ev_smul (m x) (c : ℂ) (P) : ev m x (c • P) = c * ev m x P := smul_eval _ _ _
lemma HD.pol (m P) : HD (fun x => ev m x P) fun k x => ev m x (pderiv k P) := by
  induction P using MvPolynomial.induction_on with
  --> c : ℂ  ⊢ HD (fun x => (ev m x) (C c)) fun k x => (ev m x) ((pderiv k) (C c))
  | C c => simpa using HD.const c
  --> P Q : MvPolynomial (Fin 3) ℂ;  h : HD (fun x => (ev m x) P) fun k x => (ev m x) ((pderiv k) P)
  --> k : HD (fun x => (ev m x) Q) fun k x => (ev m x) ((pderiv k) Q)
  --> ⊢ HD (fun x => (ev m x) (P + Q)) fun k x => (ev m x) ((pderiv k) (P + Q))
  | add P Q h k => simpa using h.add k
  | mul_X P l h =>
    --> P : MvPolynomial (Fin 3) ℂ;  l : Fin 3
    --> h : HD (fun x => (ev m x) P) fun k x => (ev m x) ((pderiv k) P)
    --> ⊢ HD (fun x => (ev m x) (P * X l)) fun k x => (ev m x) ((pderiv k) (P * X l))
    refine (h.mul ((HD.coord l).add (HD.const (-m l)))).congr (by simp [sub_eq_add_neg]) fun k x => ?_
    --> k : Fin 3;  x : Space
    --> ⊢ (ev m x) ((pderiv k) (P * X l)) = (ev m x) ((pderiv k) P) * (co l x + -m l) + (ev m x) P * ((if k = l then 1 else 0) + 0)
    by_cases e : k = l <;> simp [e, pderiv_X, Pi.single_apply, eq_comm (a := l)] <;> ring

def Dec (f : Space → ℂ) := Continuous f ∧ ∀ t : ℝ, ∃ C, ∀ x, ‖f x‖ * Real.exp (t * ‖x‖) ≤ C
def Tm (g : Space → ℂ) := ∀ f, Dec f → Dec fun x => g x * f x
lemma Dec.add (h : Dec f) (k : Dec g) : Dec fun x => f x + g x := ⟨h.1.add k.1, fun t => by
  --> ⊢ ∃ C, ∀ (x : Space), ‖(fun x => f x + g x) x‖ * Real.exp (t * ‖x‖) ≤ C
  obtain ⟨a, ha⟩ := h.2 t; obtain ⟨b, hb⟩ := k.2 t
  --> a : ℝ;  ha : ∀ (x : Space), ‖f x‖ * Real.exp (t * ‖x‖) ≤ a;  b : ℝ
  --> hb : ∀ (x : Space), ‖g x‖ * Real.exp (t * ‖x‖) ≤ b
  exact ⟨a + b, fun x => by linear_combination ha x + hb x + Real.exp (t * ‖x‖) * norm_add_le (f x) (g x)⟩⟩
lemma Tm.of (hc : Continuous g) (C s : ℝ) (h : ∀ x, ‖g x‖ ≤ C * Real.exp (s * ‖x‖)) : Tm g := fun f hf => ⟨hc.mul hf.1, fun t => by
  --> ⊢ ∃ C, ∀ (x : Space), ‖(fun x => g x * f x) x‖ * Real.exp (t * ‖x‖) ≤ C
  obtain ⟨a, ha⟩ := hf.2 (s + t)
  --> a : ℝ;  ha : ∀ (x : Space), ‖f x‖ * Real.exp ((s + t) * ‖x‖) ≤ a
  have : 0 ≤ C := by simpa using (norm_nonneg _).trans (h 0)
  refine ⟨C * a, fun x => ?_⟩
  --> x : Space  ⊢ ‖(fun x => g x * f x) x‖ * Real.exp (t * ‖x‖) ≤ C * a
  have k := ha x; rw [add_mul, Real.exp_add] at k; rw [norm_mul]
  --> k : ‖f x‖ * (Real.exp (s * ‖x‖) * Real.exp (t * ‖x‖)) ≤ a
  --> ⊢ ‖g x‖ * ‖f x‖ * Real.exp (t * ‖x‖) ≤ C * a
  linear_combination C * k + ‖f x‖ * Real.exp (t * ‖x‖) * h x⟩
lemma Tm.const (c : ℂ) : Tm fun _ => c := .of continuous_const ‖c‖ 0 (by simp)
lemma Tm.add (h : Tm f) (k : Tm g) : Tm fun x => f x + g x := fun u hu => by simpa only [add_mul] using (h u hu).add (k u hu)
lemma Tm.mul (h : Tm f) (k : Tm g) : Tm fun x => f x * g x := fun u hu => by simpa only [mul_assoc] using h _ (k u hu)
lemma Tm.coord (k) : Tm (co k) := .of (coL k).continuous ‖coL k‖ 1 fun x => ((coL k).le_opNorm x).trans (by
  --> ⊢ ‖coL k‖ * ‖x‖ ≤ ‖coL k‖ * Real.exp (1 * ‖x‖)
  gcongr; /-> ⊢ ‖x‖ ≤ Real.exp (1 * ‖x‖) -/ linarith [Real.add_one_le_exp (1 * ‖x‖)])
lemma Tm.pol (m P) : Tm fun x => ev m x P := by
  induction P using MvPolynomial.induction_on with
  --> c : ℂ  ⊢ Tm fun x => (ev m x) (C c)
  | C c => simpa using Tm.const c
  --> P Q : MvPolynomial (Fin 3) ℂ;  h : Tm fun x => (ev m x) P;  k : Tm fun x => (ev m x) Q
  --> ⊢ Tm fun x => (ev m x) (P + Q)
  | add P Q h k => simpa using h.add k
  --> P : MvPolynomial (Fin 3) ℂ;  l : Fin 3;  h : Tm fun x => (ev m x) P  ⊢ Tm fun x => (ev m x) (P * X l)
  | mul_X P l h => simpa [sub_eq_add_neg] using h.mul ((Tm.coord l).add (.const (-m l)))
lemma Dec.tm (h : Dec f) : Tm f := by obtain ⟨a, ha⟩ := h.2 0; /-> a : ℝ;  ha : ∀ (x : Space), ‖f x‖ * Real.exp (0 * ‖x‖) ≤ a -/ exact .of h.1 a 0 (by simpa using ha)
lemma Dec.star (h : Dec f) : Dec fun x => conj (f x) := ⟨h.1.star, by simpa using h.2⟩
lemma Dec.cpt (h : Continuous f) (k : HasCompactSupport f) : Dec f := ⟨h, fun t => by
  --> ⊢ ∃ C, ∀ (x : Space), ‖f x‖ * Real.exp (t * ‖x‖) ≤ C
  obtain ⟨a, ha⟩ := (show Continuous fun x => ‖f x‖ * Real.exp (t * ‖x‖) by fun_prop).bounded_above_of_compact_support k.norm.mul_right
  --> a : ℝ;  ha : ∀ (x : Space), ‖‖f x‖ * Real.exp (t * ‖x‖)‖ ≤ a
  exact ⟨a, fun x => (le_abs_self _).trans (ha x)⟩⟩
def wt (x : Space) : ℝ := (Real.exp (4 * ‖x‖))⁻¹
lemma wt_int : Integrable wt := by
  refine (integrable_one_add_norm (E := Space) (r := 4) (by norm_num)).mono' (Measurable.aestronglyMeasurable (by unfold wt; fun_prop)) (.of_forall fun x => ?_)
  --> x : Space  ⊢ ‖wt x‖ ≤ (1 + ‖x‖) ^ (-4)
  rw [Real.rpow_neg (by positivity), wt, Real.norm_of_nonneg (by positivity), mul_comm, Real.exp_mul]
  --> ⊢ (Real.exp ‖x‖ ^ 4)⁻¹ ≤ ((1 + ‖x‖) ^ 4)⁻¹
  gcongr; /-> ⊢ 1 + ‖x‖ ≤ Real.exp ‖x‖ -/ linarith [Real.add_one_le_exp ‖x‖]
lemma Dec.le (h : Dec f) : ∃ C, ∀ x, ‖f x‖ ≤ C * wt x := (h.2 4).imp fun C k x => (le_mul_inv_iff₀ (Real.exp_pos _)).2 (k x)
lemma Dec.int (h : Dec f) : Integrable f := by
  obtain ⟨a, ha⟩ := h.le; /-> a : ℝ;  ha : ∀ (x : Space), ‖f x‖ ≤ a * wt x -/ exact (wt_int.const_mul a).mono' h.1.aestronglyMeasurable (.of_forall ha)
lemma Dec.l2 (h : Dec f) : MemLp f 2 volume :=
  (memLp_two_iff_integrable_sq_norm h.1.aestronglyMeasurable).2 (by simpa [sq] using (h.tm f h).int.norm)
lemma HD.int (h : HD f f') (d : Dec f) (d' : ∀ k, Dec (f' k)) (k) : ∫ x, f' k x = 0 := by
  have hi : ∀ j, Integrable fun x => fderiv ℝ f x (ev3 j) := fun j => by
    --> j : Fin 3  ⊢ Integrable (fun x => (fderiv ℝ f x) (ev3 j)) volume
    refine (integrable_finsetSum univ fun k _ => (d' k).int.const_mul (co k (ev3 j))).congr (.of_forall fun x => ?_)
    --> x : Space  ⊢ (fun a => ∑ i, co i (ev3 j) * f' i a) x = (fun x => (fderiv ℝ f x) (ev3 j)) x
    fin_cases j <;> simp [← h.2, dd, Fin.sum_univ_three, cw, co, ev3] <;> ring_nf <;> simp
  simp only [← h.2, dd]; rw [integral_finsetSum _ fun j _ => (hi j).const_mul _]
  --> ⊢ ∑ i, ∫ (a : Space), cw k i * (fderiv ℝ f a) (ev3 i) ∂volume = 0
  refine sum_eq_zero fun j _ => ?_
  --> j : Fin 3;  x✝ : j ∈ univ  ⊢ ∫ (a : Space), cw k j * (fderiv ℝ f a) (ev3 j) ∂volume = 0
  rw [integral_mul_fderiv_eq_neg_fderiv_mul_of_integrable (f := fun _ => cw k j) (by simp) ((hi j).const_mul _) (d.int.const_mul _) (by simp) fun x _ => h.1 x]; /-> ⊢ -∫ (x : Space), (fderiv ℝ (fun x => cw k j) x) (ev3 j) * f x ∂volume = 0 -/ simp
lemma HD.parts (h : HD f f') (k : HD g g') (d : Dec f) (d' : ∀ k, Dec (f' k)) (e : Dec g) (e' : ∀ k, Dec (g' k)) (i) :
    ∫ x, f x * g' i x = -∫ x, f' i x * g x := by
  have := (h.mul k).int (d.tm _ e) (fun k => ((d' k).tm _ e).add (d.tm _ (e' k))) i
  --> this : ∫ (x : Space), f' i x * g x + f x * g' i x = 0
  rw [integral_add ((d' i).tm _ e).int (d.tm _ (e' i)).int] at this; /-> this : (∫ (a : Space), f' i a * g a) + ∫ (a : Space), f a * g' i a = 0 -/ linear_combination this
end

def gc (p q : ℝ) (m : Fin 3 → ℂ) (x : Space) : ℂ := cexp (-p * ((co 0 x - m 0) * (co 1 x - m 1)) - q * (co 2 x - m 2) ^ 2)
def gQ (p q : ℝ) : Pol := C (-p : ℂ) * (X 0 * X 1) - C (q : ℂ) * X 2 ^ 2
lemma HD.gauss (p q m) : HD (gc p q m) fun k x => ev m x (pderiv k (gQ p q)) * gc p q m x := by
  have : ∀ x, gc p q m x = cexp (ev m x (gQ p q)) := fun x => by simp [gc, gQ]
  exact (HD.pol m (gQ p q)).exp.congr this (by simp only [this, implies_true])
lemma norm_sq3 (x : Space) : ‖x‖ ^ 2 = x 0 ^ 2 + x 1 ^ 2 + x 2 ^ 2 := by
  simp [EuclideanSpace.norm_sq_eq, Fin.sum_univ_three]
lemma gc_eq (p q m x) : gc p q m x = cexp (-∑ i, ((![p, p, q] i : ℝ) : ℂ) * (x i : ℂ) ^ 2 +
    ∑ i, ![p * (m 0 + m 1), p * Complex.I * (m 1 - m 0), 2 * q * m 2] i * x i) * cexp (-p * m 0 * m 1 - q * m 2 ^ 2) := by
  rw [← Complex.exp_add, gc]; congr 1; simp [co, Fin.sum_univ_three]; /-> ⊢ -(↑p * ((↑(x.ofLp 0) + Complex.I * ↑(x.ofLp 1) - m 0) * (↑(x.ofLp 0) - Complex.I * ↑(x.ofLp 1) - m 1))) - ↑q * (↑(x.ofLp 2) - m 2) ^ 2 = -(↑q * ↑(x.ofLp 2) ^ 2) + (-(↑p * ↑(x.ofLp 1) ^ 2) + -(↑p * ↑(x.ofLp 0) ^ 2)) + (↑p * (m 0 + m 1) * ↑(x.ofLp 0) + ↑p * Complex.I * (m 1 - m 0) * ↑(x.ofLp 1) + 2 * ↑q * m 2 * ↑(x.ofLp 2)) + (-(↑p * m 0 * m 1) - ↑q * m 2 ^ 2) -/ linear_combination (p * x 1 ^ 2 : ℂ) * Complex.I_sq
lemma Dec.gauss {p q : ℝ} (hp : 0 < p) (hq : 0 < q) (m) : Dec (gc p q m) := ⟨(HD.gauss p q m).1.continuous, fun t => by
  --> ⊢ ∃ C, ∀ (x : Space), ‖gc p q m x‖ * Real.exp (t * ‖x‖) ≤ C
  simp only [gc_eq]
  --> ⊢ ∃ C, ∀ (x : Space), ‖cexp (-∑ x_1, ↑(![p, p, q] x_1) * ↑(x.ofLp x_1) ^ 2 + ∑ x_1, ![↑p * (m 0 + m 1), ↑p * Complex.I * (m 1 - m 0), 2 * ↑q * m 2] x_1 * ↑(x.ofLp x_1)) * cexp (-↑p * m 0 * m 1 - ↑q * m 2 ^ 2)‖ * Real.exp (t * ‖x‖) ≤ C
  generalize ![p * (m 0 + m 1), p * Complex.I * (m 1 - m 0), 2 * q * m 2] = l
  --> l : Fin (Nat.succ 0).succ.succ → ℂ
  --> ⊢ ∃ C, ∀ (x : Space), ‖cexp (… + ∑ x_1, l x_1 * ↑(x.ofLp x_1)) * …‖ * Real.exp (t * ‖x‖) ≤ C
  generalize -p * m 0 * m 1 - q * m 2 ^ 2 = K
  --> K : ℂ  ⊢ ∃ C, ∀ (x : Space), ‖… * cexp K‖ * Real.exp (t * ‖x‖) ≤ C
  obtain ⟨c, hc, h1, h2⟩ : ∃ c, 0 < c ∧ c ≤ p ∧ c ≤ q := ⟨_, lt_min hp hq, min_le_left _ _, min_le_right _ _⟩
  have h : ∀ a y : ℝ, a * y - c / 2 * y ^ 2 ≤ a ^ 2 / c := fun a y => by
    --> a y : ℝ  ⊢ a * y - c / 2 * y ^ 2 ≤ a ^ 2 / c
    rw [le_div_iff₀ hc]; /-> ⊢ (a * y - c / 2 * y ^ 2) * c ≤ a ^ 2 -/ nlinarith [sq_nonneg (a - c * y), sq_nonneg a]
  refine ⟨K.re + t ^ 2 / c + ∑ i, (l i).re ^ 2 / c |> Real.exp, fun x => ?_⟩
  --> x : Space  ⊢ … ≤ Real.exp (K.re + t ^ 2 / c + ∑ i, (l i).re ^ 2 / c)
  simp only [norm_mul, Complex.norm_exp, ← Real.exp_add, Real.exp_le_exp]
  --> ⊢ ….re + K.re + t * ‖x‖ ≤ K.re + t ^ 2 / c + ∑ i, (l i).re ^ 2 / c
  simp [Fin.sum_univ_three, ← Complex.ofReal_pow]
  --> ⊢ -(q * x.ofLp 2 ^ 2) + (-(p * x.ofLp 1 ^ 2) + -(p * x.ofLp 0 ^ 2)) + ((l 0).re * x.ofLp 0 + (l 1).re * x.ofLp 1 + (l 2).re * x.ofLp 2) + K.re + t * ‖x‖ ≤ K.re + t ^ 2 / c + ((l 0).re ^ 2 / c + (l 1).re ^ 2 / c + (l 2).re ^ 2 / c)
  linear_combination h t ‖x‖ + h (l 0).re (x 0) + h (l 1).re (x 1) + h (l 2).re (x 2) + c / 2 * norm_sq3 x + (x 0 ^ 2 + x 1 ^ 2) * h1 + x 2 ^ 2 * h2⟩
def vol (p q : ℝ) : ℝ := Real.pi / p * √(Real.pi / q)
lemma int_gc {p q : ℝ} (hp : 0 < p) (hq : 0 < q) (m) : ∫ x, gc p q m x = vol p q := by
  rw [← (PiLp.volume_preserving_toLp (Fin 3)).integral_comp (MeasurableEquiv.toLp 2 _).measurableEmbedding]
  --> ⊢ ∫ (x : Fin 3 → ℝ), gc p q m (WithLp.toLp 2 x) ∂volume = ↑(vol p q)
  simp only [gc_eq, integral_mul_const]
  --> ⊢ (∫ (a : Fin 3 → ℝ), cexp (-∑ x, ↑(![p, p, q] x) * ↑(a x) ^ 2 + ∑ x, ![↑p * (m 0 + m 1), ↑p * Complex.I * (m 1 - m 0), 2 * ↑q * m 2] x * ↑(a x)) ∂volume) * cexp (-↑p * m 0 * m 1 - ↑q * m 2 ^ 2) = ↑(vol p q)
  rw [GaussianFourier.integral_cexp_neg_sum_mul_add (fun i => by fin_cases i <;> simpa), prod_mul_distrib, ← Complex.exp_sum, mul_assoc, ← Complex.exp_add]
  --> ⊢ (∏ x, (↑Real.pi / ↑(![p, p, q] x)) ^ (1 / 2)) * cexp (∑ x, … ^ 2 / (4 * ↑(![p, p, q] x)) + (-↑p * m 0 * m 1 - ↑q * m 2 ^ 2)) = ↑(vol p q)
  have h : ∀ a : ℝ, 0 < a → (Real.pi / a : ℂ) ^ (1 / 2 : ℂ) = √(Real.pi / a) := fun a ha => by
    --> a : ℝ;  ha : 0 < a  ⊢ (↑Real.pi / ↑a) ^ (1 / 2) = ↑√(Real.pi / a)
    rw [Real.sqrt_eq_rpow, Complex.ofReal_cpow (by positivity)]; /-> ⊢ (↑Real.pi / ↑a) ^ (1 / 2) = ↑(Real.pi / a) ^ ↑(1 / 2) -/ simp
  have p0 : (p:ℂ) ≠ 0 := by simpa using hp.ne'
  have q0 : (q:ℂ) ≠ 0 := by simpa using hq.ne'
  trans (√(Real.pi / p) * √(Real.pi / p) * √(Real.pi / q) : ℝ) * cexp 0
  --> ⊢ … = ↑(√(Real.pi / p) * √(Real.pi / p) * √(Real.pi / q)) * cexp 0
  · congr 1
    --> ⊢ ∏ x, (↑Real.pi / ↑(![p, p, q] x)) ^ (1 / 2) = ↑(√(Real.pi / p) * √(Real.pi / p) * √(Real.pi / q))
    · push_cast; rw [← h p hp, ← h q hq, Fin.prod_univ_three]; /-> ⊢ (↑Real.pi / ↑(![p, p, q] 0)) ^ (1 / 2) * (↑Real.pi / ↑(![p, p, q] 1)) ^ (1 / 2) * (↑Real.pi / ↑(![p, p, q] 2)) ^ (1 / 2) = (↑Real.pi / ↑p) ^ (1 / 2) * (↑Real.pi / ↑p) ^ (1 / 2) * (↑Real.pi / ↑q) ^ (1 / 2) -/ rfl
    --> ⊢ … = cexp 0
    · congr 1; simp [Fin.sum_univ_three, mul_pow]; field_simp; /-> ⊢ ↑p * ((m 0 + m 1) ^ 2 + -(m 1 - m 0) ^ 2) + 2 ^ 2 * ↑q * m 2 ^ 2 + 4 * (-(↑p * m 0 * m 1) - ↑q * m 2 ^ 2) = 4 * 0 -/ ring
  --> ⊢ ↑(√(Real.pi / p) * √(Real.pi / p) * √(Real.pi / q)) * cexp 0 = ↑(vol p q)
  · rw [Real.mul_self_sqrt (by positivity)]; /-> ⊢ ↑(Real.pi / p * √(Real.pi / q)) * cexp 0 = ↑(vol p q) -/ simp [vol]

/-- The master formula. -/
theorem gauss_wick {p q : ℝ} (hp : 0 < p) (hq : 0 < q) (m : Fin 3 → ℂ) (a a' b s c d t : ℂ) (i j n) :
    ∫ x, W2 (a + b * co 0 x) (a' + b * co 1 x) s i j * W1 (c + d * co 2 x) t n * gc p q m x =
      vol p q * (W2 (a + b * m 0) (a' + b * m 1) (s + b ^ 2 * (1 / p)) i j * W1 (c + d * m 2) (t + d ^ 2 * (1 / (2 * q))) n) := by
  have D := fun P => Tm.pol 0 P _ (Dec.gauss hp hq m)
  --> D : ∀ (P : Pol), Dec fun x => (fun x => (ev 0 x) P) x * gc p q m x
  let I : Pol →ₗ[ℂ] ℂ :=
    { toFun := fun P => ∫ x, ev 0 x P * gc p q m x
      map_add' := fun P Q => by simp only [map_add, add_mul]; /-> P Q : Pol  ⊢ ∫ (x : Space), (ev 0 x) P * gc p q m x + (ev 0 x) Q * gc p q m x = (∫ (x : Space), (ev 0 x) P * gc p q m x) + ∫ (x : Space), (ev 0 x) Q * gc p q m x -/ exact integral_add (D P).int (D Q).int
      map_smul' := fun c P => by simp [mul_assoc, integral_const_mul] }
  have p0 : (p:ℂ) ≠ 0 := by simpa using hp.ne'
  have q0 : (q:ℂ) ≠ 0 := by simpa using hq.ne'
  have h : ∀ k P, I (X k * P) = m k * I P + ![(1 / p : ℂ), 1 / p, 1 / (2 * q)] k * I (pderiv (kb k) P) := fun k P => by
    --> k : Fin 3;  P : Pol
    --> ⊢ I (X k * P) = m k * I P + ![1 / ↑p, 1 / ↑p, 1 / (2 * ↑q)] k * I ((pderiv (kb k)) P)
    have := ((HD.pol 0 P).mul (HD.gauss p q m)).int (D P) (fun k => (D _).add (Tm.pol _ _ _ (Tm.pol _ _ _ (Dec.gauss hp hq m)))) (kb k)
    --> this : ∫ (x : Space), (ev 0 x) ((pderiv (kb k)) P) * gc p q m x + (ev 0 x) P * ((ev m x) ((pderiv (kb k)) (gQ p q)) * gc p q m x) = 0
    rw [← smul_eq_mul (m k), ← smul_eq_mul _ (I _), ← map_smul, ← map_smul, ← map_add, ← sub_eq_zero, ← map_sub]
    --> ⊢ I (X k * P - (m k • P + ![1 / ↑p, 1 / ↑p, 1 / (2 * ↑q)] k • (pderiv (kb k)) P)) = 0
    rw [← mul_zero (-![(1 / p : ℂ), 1 / p, 1 / (2 * q)] k), ← this, ← integral_const_mul]
    --> ⊢ … = ∫ (a : Space), -![1 / ↑p, 1 / ↑p, 1 / (2 * ↑q)] k * ((ev 0 a) ((pderiv (kb k)) P) * gc p q m a + (ev 0 a) P * ((ev m a) ((pderiv (kb k)) (gQ p q)) * gc p q m a))
    refine integral_congr_ae (.of_forall fun x => ?_)
    --> x : Space  ⊢ (fun x => (ev 0 x) … * gc p q m x) x = (fun a => …) x
    fin_cases k <;> simp [gQ, pderiv_X, map_ofNat] <;> field_simp <;> ring
  have := stein I _ _ _ _ _ (h 0) (h 1) (h 2) a a' b s c d t i j n
  --> this : I (W2 (C a + C b * X 0) (C a' + C b * X 1) (C s) i j * W1 (C c + C d * X 2) (C t) n) = I 1 * (W2 (a + b * m 0) (a' + b * m 1) (s + b ^ 2 * ![1 / ↑p, 1 / ↑p, 1 / (2 * ↑q)] 0) i j * W1 (c + d * m 2) (t + d ^ 2 * ![1 / ↑p, 1 / ↑p, 1 / (2 * ↑q)] 2) n)
  simpa [I, W2_map, W1_map, int_gc hp hq] using this

/-- Hermite Gaussians. -/
def hP (p q : ℝ) (k l n : ℕ) : Pol := W2 (C (-p : ℂ) * X 0) (C (-p : ℂ) * X 1) (C (-p : ℂ)) k l * W1 (C (-2 * q : ℂ) * X 2) (C (-2 * q : ℂ)) n
def hg (p q : ℝ) (m : Fin 3 → ℂ) (k l n : ℕ) (x : Space) : ℂ := ev m x (hP p q k l n) * gc p q m x
lemma hg_eq (p q : ℝ) (m k l n x) : hg p q m k l n x = W2 (p * m 0 + -p * co 0 x) (p * m 1 + -p * co 1 x) (-p) k l * W1 (2 * q * m 2 + -2 * q * co 2 x) (-2 * q) n * gc p q m x := by
  simp only [hg, hP, (ev m x).map_mul, W2_map, W1_map, ev_C, ev_X]; /-> ⊢ W2 (-↑p * (co 0 x - m 0)) (-↑p * (co 1 x - m 1)) (-↑p) k l * W1 (-2 * ↑q * (co 2 x - m 2)) (-2 * ↑q) n * gc p q m x = … -/ congr 3 <;> ring
lemma Dec.herm {p q : ℝ} (hp : 0 < p) (hq : 0 < q) (m k l n) : Dec (hg p q m k l n) := Tm.pol _ _ _ (.gauss hp hq m)
lemma HD.herm (p q m k l n) : HD (hg p q m k l n) ![hg p q m k (l+1) n, hg p q m (k+1) l n, hg p q m k l (n+1)] := by
  refine ((HD.pol m (hP p q k l n)).mul (HD.gauss p q m)).congr (fun _ => rfl) fun i x => ?_
  --> i : Fin 3;  x : Space
  --> ⊢ … i x = (ev m x) ((pderiv i) (hP p q k l n)) * gc p q m x + (ev m x) (hP p q k l n) * ((ev m x) ((pderiv i) (gQ p q)) * gc p q m x)
  simp only [hP, pderiv_mul, W2_der, W1_der, pderiv_C]
  fin_cases i
  · simp [hg, hP, W2_r, gQ, pderiv_X]; ring
  · simp [hg, hP, W2, gQ, pderiv_X]; ring
  · simp [hg, hP, W1, gQ, pderiv_X, map_ofNat]; ring
lemma int_hg {p q P Q : ℝ} (hp : 0 < p + P) (hq : 0 < q + Q) (m M : Fin 3 → ℂ) (k l n) :
    ∫ x, hg p q m k l n x * gc P Q M x = (fun a b : ℂ => vol (p + P) (q + Q) * (W2 (a * m 0 + -a * M 0) (a * m 1 + -a * M 1) (-a) k l *
      W1 (2 * b * m 2 + -2 * b * M 2) (-2 * b) n * cexp (-a * ((M 0 - m 0) * (M 1 - m 1)) - b * (M 2 - m 2) ^ 2))) (p * P / (p + P) : ℝ) (q * Q / (q + Q) : ℝ) := by
  have p0 : (p + P : ℂ) ≠ 0 := by exact_mod_cast hp.ne'
  have q0 : (q + Q : ℂ) ≠ 0 := by exact_mod_cast hq.ne'
  have e : ∀ x, gc p q m x * gc P Q M x = gc (p + P) (q + Q) ![(p * m 0 + P * M 0) / (p + P), (p * m 1 + P * M 1) / (p + P), (q * m 2 + Q * M 2) / (q + Q)] x *
      cexp (-(p * P / (p + P) : ℝ) * ((M 0 - m 0) * (M 1 - m 1)) - (q * Q / (q + Q) : ℝ) * (M 2 - m 2) ^ 2) := fun x => by
    --> x : Space
    --> ⊢ gc p q m x * gc P Q M x = gc (p + P) (q + Q) ![(↑p * m 0 + ↑P * M 0) / (↑p + ↑P), (↑p * m 1 + ↑P * M 1) / (↑p + ↑P), (↑q * m 2 + ↑Q * M 2) / (↑q + ↑Q)] x * cexp (-↑(p * P / (p + P)) * ((M 0 - m 0) * (M 1 - m 1)) - ↑(q * Q / (q + Q)) * (M 2 - m 2) ^ 2)
    simp only [gc, ← Complex.exp_add]; congr 1; simp; field_simp; ring
  simp only [hg_eq, mul_assoc _ (gc p q m _), e, ← mul_assoc _ (gc (p + P) _ _ _), integral_mul_const]
  rw [gauss_wick hp hq, mul_assoc]; congr 4 <;> simp <;> field_simp <;> ring
lemma int_hg2 {p q P Q : ℝ} (hp : 0 < p) (hq : 0 < q) (hP : 0 < P) (hQ : 0 < Q) (m M : Fin 3 → ℂ) (k l n K L N) :
    ∫ x, hg p q m k l n x * hg P Q M K L N x = (-1) ^ (K + L + N) * ∫ x, hg p q m (k + K) (l + L) (n + N) x * gc P Q M x := by
  have h := fun k l n K L N => (HD.herm p q m k l n).parts (HD.herm P Q M K L N) (.herm hp hq ..) (fun i => by fin_cases i <;> exact .herm hp hq ..)
    (.herm hP hQ ..) (fun i => by fin_cases i <;> exact .herm hP hQ ..)
  --> h : ∀ (k l n K L N : ℕ) (i : Fin 3), ∫ (x : Space), hg p q m k l n x * ![hg P Q M K (L + 1) N, hg P Q M (K + 1) L N, hg P Q M K L (N + 1)] i x = -∫ (x : Space), ![hg p q m k (l + 1) n, hg p q m (k + 1) l n, hg p q m k l (n + 1)] i x * hg P Q M K L N x
  induction K generalizing k with
  --> ih : ∀ (k : ℕ), ∫ (x : Space), hg p q m k l n x * hg P Q M K L N x = (-1) ^ (K + L + N) * ∫ (x : Space), hg p q m (k + K) (l + L) (n + N) x * gc P Q M x
  --> ⊢ ∫ (x : Space), hg p q m k l n x * hg P Q M (K + 1) L N x = (-1) ^ (K + 1 + L + N) * ∫ (x : Space), hg p q m (k + (K + 1)) (l + L) (n + N) x * gc P Q M x
  | succ K ih => refine (h k l n K L N 1).trans ?_; simp only [Matrix.cons_val, ih]; /-> ⊢ -((-1) ^ (K + L + N) * ∫ (x : Space), hg p q m (k + 1 + K) (l + L) (n + N) x * gc P Q M x) = … -/ ring_nf
  | zero =>
  --> ⊢ ∫ (x : Space), hg p q m k l n x * hg P Q M 0 L N x = (-1) ^ (0 + L + N) * ∫ (x : Space), hg p q m (k + 0) (l + L) (n + N) x * gc P Q M x
  induction L generalizing l with
  --> ih : ∀ (l : ℕ), ∫ (x : Space), hg p q m k l n x * hg P Q M 0 L N x = (-1) ^ (0 + L + N) * ∫ (x : Space), hg p q m (k + 0) (l + L) (n + N) x * gc P Q M x
  --> ⊢ ∫ (x : Space), hg p q m k l n x * hg P Q M 0 (L + 1) N x = (-1) ^ (0 + (L + 1) + N) * ∫ (x : Space), hg p q m (k + 0) (l + (L + 1)) (n + N) x * gc P Q M x
  | succ L ih => refine (h k l n 0 L N 0).trans ?_; simp only [Matrix.cons_val, ih]; /-> ⊢ -((-1) ^ (0 + L + N) * ∫ (x : Space), hg p q m (k + 0) (l + 1 + L) (n + N) x * gc P Q M x) = … -/ ring_nf
  | zero =>
  --> ⊢ ∫ (x : Space), hg p q m k l n x * hg P Q M 0 0 N x = (-1) ^ (0 + 0 + N) * ∫ (x : Space), hg p q m (k + 0) (l + 0) (n + N) x * gc P Q M x
  induction N generalizing n with
  --> ih : ∀ (n : ℕ), ∫ (x : Space), hg p q m k l n x * hg P Q M 0 0 N x = (-1) ^ (0 + 0 + N) * ∫ (x : Space), hg p q m (k + 0) (l + 0) (n + N) x * gc P Q M x
  --> ⊢ ∫ (x : Space), hg p q m k l n x * hg P Q M 0 0 (N + 1) x = (-1) ^ (0 + 0 + (N + 1)) * ∫ (x : Space), hg p q m (k + 0) (l + 0) (n + (N + 1)) x * gc P Q M x
  | succ N ih => refine (h k l n 0 0 N 2).trans ?_; simp only [Matrix.cons_val, ih]; /-> ⊢ -((-1) ^ (0 + 0 + N) * ∫ (x : Space), hg p q m (k + 0) (l + 0) (n + 1 + N) x * gc P Q M x) = … -/ ring_nf
  --> ⊢ ∫ (x : Space), hg p q m k l n x * hg P Q M 0 0 0 x = (-1) ^ (0 + 0 + 0) * ∫ (x : Space), hg p q m (k + 0) (l + 0) (n + 0) x * gc P Q M x
  | zero => simp [hg_eq P, W2, W1]

/-- Rapidly decreasing continuous functions, with the inner product of L². -/
def DecS : Submodule ℂ (Space → ℂ) where
  carrier := {f | Dec f}
  add_mem' := Dec.add
  zero_mem' := ⟨continuous_const, fun _ => ⟨0, by simp⟩⟩
  smul_mem' := fun c f h => Tm.const c f h
def H : Type := DecS
instance : AddCommGroup H := inferInstanceAs (AddCommGroup DecS)
instance : Module ℂ H := inferInstanceAs (Module ℂ DecS)
instance : FunLike H Space ℂ := ⟨fun f => Subtype.val f, Subtype.val_injective⟩
def H.mk (f) (h : Dec f) : H := ⟨f, h⟩
lemma H.dec (f : H) : Dec f := Subtype.property f
@[ext] lemma H.ext {f g : H} (h : ∀ x, f x = g x) : f = g := DFunLike.ext _ _ h
@[simp] lemma H.mk_apply (f h x) : H.mk f h x = f x := rfl
@[simp] lemma H.add_apply (f g : H) (x) : (f + g) x = f x + g x := rfl
@[simp] lemma H.sub_apply (f g : H) (x) : (f - g) x = f x - g x := rfl
@[simp] lemma H.neg_apply (f : H) (x) : (-f) x = -f x := rfl
@[simp] lemma H.zero_apply (x) : (0 : H) x = 0 := rfl
@[simp] lemma H.smul_apply (c : ℂ) (f : H) (x) : (c • f) x = c * f x := rfl
@[simp] lemma H.sum_apply {ι} (s : Finset ι) (f : ι → H) (x) : (∑ i ∈ s, f i) x = ∑ i ∈ s, f i x :=
  map_sum (AddMonoidHom.mk' (fun f : H => f x) fun _ _ => rfl) f s
def toL : H →ₗ[ℂ] Lp ℂ 2 (volume : Measure Space) where
  toFun f := f.dec.l2.toLp f
  map_add' _ _ := rfl
  map_smul' _ _ := rfl
instance : SeminormedAddCommGroup H := SeminormedAddCommGroup.induced _ _ toL
instance : InnerProductSpace ℂ H := InnerProductSpace.induced toL
lemma inner_toL (f : H) (g) : inner ℂ (toL f) g = ∫ x, conj (f x) * g x := by
  rw [L2.inner_def]; refine integral_congr_ae (f.dec.l2.coeFn_toLp.mono fun x hx => ?_)
  --> x : Space;  hx : ↑↑(MemLp.toLp ⇑f ⋯) x = f x
  --> ⊢ (fun a => inner ℂ (↑↑(toL f) a) (↑↑g a)) x = (fun x => (starRingEnd ℂ) (f x) * ↑↑g x) x
  change toL f x = _ at hx; /-> hx : ↑↑(toL f) x = f x -/ simp [hx, mul_comm]
lemma H.inner_def (f g : H) : inner ℂ f g = ∫ x, conj (f x) * g x :=
  (inner_toL f (toL g)).trans (integral_congr_ae (g.dec.l2.coeFn_toLp.mono fun x hx => congrArg (conj (f x) * ·) hx))
lemma H.int (f g : H) : Integrable fun x => conj (f x) * g x := (f.dec.star.tm _ g.dec).int

def RM : Subalgebra ℝ (Space → ℝ) where
  carrier := {g | Tm fun x => (g x : ℂ)}
  mul_mem' := fun h k => by simpa using Tm.mul h k
  add_mem' := fun h k => by simpa using Tm.add h k
  algebraMap_mem' := fun c => Tm.const c
def mul (g : RM) : H →ₗ[ℂ] H where
  toFun f := .mk _ (g.2 f f.dec)
  map_add' _ _ := by ext; /-> x✝ : Space  ⊢ (H.mk (fun x => (fun x => ↑(↑g x)) x * (x✝² + x✝¹) x) ⋯) x✝ = (H.mk (fun x => (fun x => ↑(↑g x)) x * x✝² x) ⋯ + H.mk (fun x => (fun x => ↑(↑g x)) x * x✝¹ x) ⋯) x✝ -/ simp [mul_add]
  map_smul' _ _ := by ext; /-> x✝ : Space  ⊢ (H.mk (fun x => (fun x => ↑(↑g x)) x * (x✝² • x✝¹) x) ⋯) x✝ = ((RingHom.id ℂ) x✝² • H.mk (fun x => (fun x => ↑(↑g x)) x * x✝¹ x) ⋯) x✝ -/ simp [mul_left_comm]
@[simp] lemma mul_apply (g f x) : mul g f x = g.1 x * f x := rfl
lemma mul_adj (g) (f h : H) : inner ℂ (mul g f) h = inner ℂ f (mul g h) := by
  simp [H.inner_def, mul_assoc, mul_left_comm]
lemma re_sq (g : ℝ) (z : ℂ) : (conj z * (g * z)).re = g * ‖z‖ ^ 2 := by
  rw [Complex.sq_norm, Complex.normSq_apply]; simp; /-> ⊢ z.re * (g * z.re) + z.im * (g * z.im) = g * (z.re * z.re + z.im * z.im) -/ ring
lemma mul_int (g : RM) (f : H) : Integrable fun x => g.1 x * ‖f x‖ ^ 2 := by
  simp only [← re_sq]; /-> ⊢ Integrable (fun x => ((starRingEnd ℂ) (f x) * (↑(↑g x) * f x)).re) volume -/ exact (f.int (mul g f)).re
lemma mul_re (g) (f : H) : (inner ℂ f (mul g f)).re = ∫ x, g.1 x * ‖f x‖ ^ 2 := by
  simp only [← re_sq, H.inner_def]; /-> ⊢ (∫ (x : Space), (starRingEnd ℂ) (f x) * ((mul g) f) x).re = ∫ (x : Space), ((starRingEnd ℂ) (f x) * (↑(↑g x) * f x)).re -/ exact (integral_re (f.int (mul g f))).symm
lemma mul_mono {g h : RM} (e : ∀ x, g.1 x ≤ h.1 x) (f : H) : (inner ℂ f (mul g f)).re ≤ (inner ℂ f (mul h f)).re := by
  rw [mul_re, mul_re]; /-> ⊢ ∫ (x : Space), ↑g x * ‖f x‖ ^ 2 ≤ ∫ (x : Space), ↑h x * ‖f x‖ ^ 2 -/ exact integral_mono (mul_int _ _) (mul_int _ _) fun x => by dsimp; gcongr; /-> x : Space  ⊢ ↑g x ≤ ↑h x -/ exact e x

def rho2 (X : ℝ) (x : Space) : ℝ := (x 0 - X) ^ 2 + x 1 ^ 2
lemma rho2_eq (X x) : (rho2 X x : ℂ) = (co 0 x - X) * (co 1 x - X) := by
  simp [rho2, co]; /-> ⊢ (↑(x.ofLp 0) - ↑X) ^ 2 + ↑(x.ofLp 1) ^ 2 = (↑(x.ofLp 0) + Complex.I * ↑(x.ofLp 1) - ↑X) * (↑(x.ofLp 0) - Complex.I * ↑(x.ofLp 1) - ↑X) -/ linear_combination (x 1 ^ 2 : ℂ) * Complex.I_sq
lemma co2 (x : Space) : (x 2 : ℂ) = co 2 x := rfl
def ga (X a c : ℝ) (x : Space) : ℝ := Real.exp (-a * rho2 X x - c * x 2 ^ 2)
lemma ga_eq (X a c x) : (ga X a c x : ℂ) = cexp (-a * ((co 0 x - X) * (co 1 x - X)) - c * co 2 x ^ 2) := by
  simp [ga, rho2_eq, co2]
lemma ga_pos (X a c x) : 0 < ga X a c x := Real.exp_pos _
lemma ga_le {a c : ℝ} (ha : 0 ≤ a) (hc : 0 ≤ c) (X x) : ga X a c x ≤ 1 := by
  rw [ga, Real.exp_le_one_iff, rho2]; /-> ⊢ -a * ((x.ofLp 0 - X) ^ 2 + x.ofLp 1 ^ 2) - c * x.ofLp 2 ^ 2 ≤ 0 -/ linear_combination ((x 0 - X) ^ 2 + x 1 ^ 2) * ha + x 2 ^ 2 * hc
@[fun_prop] lemma ga_cont (X a c) : Continuous (ga X a c) := by unfold ga rho2; /-> ⊢ Continuous fun x => Real.exp (-a * ((x.ofLp 0 - X) ^ 2 + x.ofLp 1 ^ 2) - c * x.ofLp 2 ^ 2) -/ fun_prop
def gaM (X a c : ℝ) (ha : 0 ≤ a) (hc : 0 ≤ c) : RM := ⟨ga X a c, .of (by fun_prop) 1 0 fun x => by
  --> ⊢ ‖↑(ga X a c x)‖ ≤ 1 * Real.exp (0 * ‖x‖)
  simpa [abs_of_pos (ga_pos X a c x)] using ga_le ha hc X x⟩

structure Sh where
  (X a c : ℝ)
  ha : 0 < a
  hc : 0 < c
def Sh.m (s : Sh) : Fin 3 → ℂ := ![s.X, s.X, 0]
def gz (s : Sh) (x : Space) : ℂ := cexp (-s.a * ((co 0 x - s.X) * (co 1 x - s.X)) - s.c * co 2 x ^ 2 - 13 / 40 * s.X * (co 0 x - co 1 x))
lemma Dec.shell (s) : Dec (gz s) := by
  have : (s.a : ℂ) ≠ 0 := by simpa using s.ha.ne'
  convert Tm.const (cexp (-(13 / 40 * s.X) ^ 2 / s.a)) _ (Dec.gauss s.ha s.hc ![s.X + 13 / 40 * s.X / s.a, s.X - 13 / 40 * s.X / s.a, 0]) using 1
  --> ⊢ gz s = fun x => (fun x => cexp (-(13 / 40 * ↑s.X) ^ 2 / ↑s.a)) x * gc s.a s.c ![↑s.X + 13 / 40 * ↑s.X / ↑s.a, ↑s.X - 13 / 40 * ↑s.X / ↑s.a, 0] x
  ext x; simp only [gz, gc, ← Complex.exp_add]; congr 1; simp; field_simp; /-> x : Space  ⊢ ↑s.a * 40 * ((-(↑s.a * (co 0 x - ↑s.X) * (co 1 x - ↑s.X)) - ↑s.c * co 2 x ^ 2) * 40 - ↑s.X * 13 * (co 0 x - co 1 x)) = -(↑s.X ^ 2 * 13 ^ 2) + (-((↑s.a * co 0 x * 40 - ↑s.X * (↑s.a * 40 + 13)) * (↑s.a * co 1 x * 40 - ↑s.X * (↑s.a * 40 - 13))) - ↑s.a * ↑s.c * co 2 x ^ 2 * 40 ^ 2) -/ ring
def pg (s : Sh) : Pol →ₗ[ℂ] H where
  toFun P := .mk _ (Tm.pol s.m P _ (.shell s))
  map_add' _ _ := by ext; /-> x✝ : Space  ⊢ (H.mk (fun x => (fun x => (ev s.m x) (x✝² + x✝¹)) x * gz s x) ⋯) x✝ = (H.mk (fun x => (fun x => (ev s.m x) x✝²) x * gz s x) ⋯ + H.mk (fun x => (fun x => (ev s.m x) x✝¹) x * gz s x) ⋯) x✝ -/ simp [add_mul]
  map_smul' _ _ := by ext; /-> x✝ : Space  ⊢ (H.mk (fun x => (fun x => (ev s.m x) (x✝² • x✝¹)) x * gz s x) ⋯) x✝ = ((RingHom.id ℂ) x✝² • H.mk (fun x => (fun x => (ev s.m x) x✝¹) x * gz s x) ⋯) x✝ -/ simp [mul_assoc]
lemma pg_apply (s P x) : pg s P x = ev s.m x P * gz s x := rfl

open FourierTransform in
/-- Polynomials times a Gaussian are dense. -/
theorem pg_dense (s : Sh) (g : Lp ℂ 2 (volume : Measure Space)) (h : ∀ P, inner ℂ (toL (pg s P)) g = 0) : g = 0 := by
  have hi : ∀ f, Dec f → Integrable fun x => f x * g x := fun f hf => hf.l2.integrable_mul (Lp.memLp g)
  let F x := conj (gz s x) * g x
  have hF : Integrable F := hi _ (Dec.shell s).star
  have h1 : ∀ w : Space, ∫ x, cexp (inner ℝ w x * Complex.I) * F x = 0 := fun w => by
    --> w : Space  ⊢ ∫ (x : Space), cexp (↑(inner ℝ w x) * Complex.I) * F x = 0
    obtain ⟨P, hP⟩ : ∃ P, ∀ x, ev s.m x P = inner ℝ w x := ⟨∑ k, C (![co 1 w / 2, co 0 w / 2, co 2 w] k) * (X k + C (s.m k)), fun x => by
      --> x : Space
      --> ⊢ (ev s.m x) (∑ k, C (![co 1 w / 2, co 0 w / 2, co 2 w] k) * (X k + C (s.m k))) = ↑(inner ℝ w x)
      simp [Fin.sum_univ_three, co, PiLp.inner_apply]; /-> ⊢ (↑(w.ofLp 0) - Complex.I * ↑(w.ofLp 1)) / 2 * (↑(x.ofLp 0) + Complex.I * ↑(x.ofLp 1)) + (↑(w.ofLp 0) + Complex.I * ↑(w.ofLp 1)) / 2 * (↑(x.ofLp 0) - Complex.I * ↑(x.ofLp 1)) + ↑(w.ofLp 2) * ↑(x.ofLp 2) = ↑(x.ofLp 0) * ↑(w.ofLp 0) + ↑(x.ofLp 1) * ↑(w.ofLp 1) + ↑(x.ofLp 2) * ↑(w.ofLp 2) -/ linear_combination (-(w 1 * x 1) : ℂ) * Complex.I_sq⟩
    have hs : ∀ x : Space, HasSum (fun n : ℕ => (‖w‖ * ‖x‖) ^ n / n.factorial * ‖F x‖) (Real.exp (‖w‖ * ‖x‖) * ‖F x‖) := fun x => by
      --> x : Space  ⊢ HasSum (fun n => (‖w‖ * ‖x‖) ^ n / ↑n.factorial * ‖F x‖) (Real.exp (‖w‖ * ‖x‖) * ‖F x‖)
      have := NormedSpace.expSeries_div_hasSum_exp (‖w‖ * ‖x‖)
      --> this : HasSum (fun n => (‖w‖ * ‖x‖) ^ n / ↑n.factorial) (NormedSpace.exp (‖w‖ * ‖x‖))
      rw [← Real.exp_eq_exp_ℝ] at this; /-> this : HasSum (fun n => (‖w‖ * ‖x‖) ^ n / ↑n.factorial) (Real.exp (‖w‖ * ‖x‖)) -/ exact this.mul_right ‖F x‖
    have k1 : Integrable fun x : Space => Real.exp (‖w‖ * ‖x‖) * ‖F x‖ := by
      have t : Tm fun x => (Real.exp (‖w‖ * ‖x‖) : ℝ) := Tm.of (by fun_prop) 1 ‖w‖ (fun x => by rw [Complex.norm_real]; /-> x : Space  ⊢ ‖Real.exp (‖w‖ * ‖x‖)‖ ≤ 1 * Real.exp (‖w‖ * ‖x‖) -/ simp)
      refine (hi _ (t _ (Dec.shell s).star)).norm.congr (.of_forall fun x => ?_)
      --> x : Space
      --> ⊢ (fun a => ‖(fun x => ↑(Real.exp (‖w‖ * ‖x‖))) a * (starRingEnd ℂ) (gz s a) * ↑↑g a‖) x = … x
      simp only [F, norm_mul, Complex.norm_real, Real.norm_eq_abs, Real.abs_exp, mul_assoc]
    have : HasSum (fun n : ℕ => ∫ x, (((inner ℝ w x : ℝ) : ℂ) * Complex.I) ^ n / (n.factorial : ℂ) * F x) (∫ x, cexp (inner ℝ w x * Complex.I) * F x) := by
      refine hasSum_integral_of_dominated_convergence (fun (n : ℕ) (x : Space) => (‖w‖ * ‖x‖) ^ n / (n.factorial : ℝ) * ‖F x‖) (fun n => ?_) (fun n => .of_forall fun x => ?_) (.of_forall fun x => ?_) ?_ (.of_forall fun x => ?_)
      --> n : ℕ  ⊢ AEStronglyMeasurable (fun x => (↑(inner ℝ w x) * Complex.I) ^ n / ↑n.factorial * F x) volume
      · have c : Continuous fun x : Space => (((inner ℝ w x : ℝ) : ℂ) * Complex.I) ^ n / (n.factorial : ℂ) := by fun_prop
        exact c.aestronglyMeasurable.mul hF.1
      --> n : ℕ;  x : Space
      --> ⊢ ‖(↑(inner ℝ w x) * Complex.I) ^ n / ↑n.factorial * F x‖ ≤ (‖w‖ * ‖x‖) ^ n / ↑n.factorial * ‖F x‖
      · simp only [norm_mul, norm_div, norm_pow, Complex.norm_I, mul_one, Complex.norm_real, Complex.norm_natCast]; gcongr; /-> ⊢ ‖inner ℝ w x‖ ≤ ‖w‖ * ‖x‖ -/ exact norm_inner_le_norm _ _
      --> x : Space  ⊢ Summable fun n => (‖w‖ * ‖x‖) ^ n / ↑n.factorial * ‖F x‖
      · exact (hs x).summable
      --> ⊢ Integrable (fun a => ∑' (n : ℕ), (‖w‖ * ‖a‖) ^ n / ↑n.factorial * ‖F a‖) volume
      · simpa only [(hs _).tsum_eq] using k1
      --> x : Space  ⊢ HasSum (fun n => …) (cexp (↑(inner ℝ w x) * Complex.I) * F x)
      · have := NormedSpace.expSeries_div_hasSum_exp (((inner ℝ w x : ℝ) : ℂ) * Complex.I)
        --> this : HasSum (fun n => (↑(inner ℝ w x) * Complex.I) ^ n / ↑n.factorial) (NormedSpace.exp (↑(inner ℝ w x) * Complex.I))
        rw [← Complex.exp_eq_exp_ℂ] at this; /-> this : HasSum (fun n => (↑(inner ℝ w x) * Complex.I) ^ n / ↑n.factorial) (cexp (↑(inner ℝ w x) * Complex.I)) -/ exact this.mul_right (F x)
    rw [← this.tsum_eq, tsum_congr (g := fun _ => 0), tsum_zero]; intro n
    --> n : ℕ  ⊢ ∫ (x : Space), (↑(inner ℝ w x) * Complex.I) ^ n / ↑n.factorial * F x = 0
    rw [← mul_zero (Complex.I ^ n / n.factorial), ← h (P ^ n), inner_toL, ← integral_const_mul]
    --> ⊢ … = ∫ (a : Space), Complex.I ^ n / ↑n.factorial * ((starRingEnd ℂ) (((pg s) (P ^ n)) a) * ↑↑g a)
    congr 1; ext x; simp [pg_apply, hP, F]; /-> x : Space  ⊢ … * ((starRingEnd ℂ) (gz s x) * ↑↑g x) = Complex.I ^ n / ↑n.factorial * (↑(inner ℝ w x) ^ n * (starRingEnd ℂ) (gz s x) * ↑↑g x) -/ ring
  have h2 : ∀ w, 𝓕 F w = 0 := fun w => by
    --> w : Space  ⊢ 𝓕 F w = 0
    rw [Real.fourier_eq', ← h1 ((-2 * Real.pi) • w)]; /-> ⊢ ∫ (v : Space), cexp (↑(-2 * Real.pi * inner ℝ v w) * Complex.I) • F v = ∫ (x : Space), cexp (↑(inner ℝ ((-2 * Real.pi) • w) x) * Complex.I) * F x -/ simp only [real_inner_smul_left, real_inner_comm w, smul_eq_mul]
  have h3 := ae_eq_zero_of_integral_contDiff_smul_eq_zero hF.locallyIntegrable fun φ hφ hc => by
    --> φ : Space → ℝ;  hφ : ContDiff ℝ (↑⊤) φ;  hc : HasCompactSupport φ  ⊢ ∫ (x : Space), φ x • F x = 0
    let u : SchwartzMap Space ℂ := (hc.comp_left Complex.ofReal_zero).toSchwartzMap (Complex.ofRealCLM.contDiff.comp hφ)
    have := VectorFourier.integral_fourierIntegral_smul_eq_flip (L := innerₗ Space) Real.continuous_fourierChar continuous_inner ((𝓕⁻ u).integrable (μ := volume)) hF
    --> this : ∫ (ξ : Space), VectorFourier.fourierIntegral 𝐞 volume (innerₗ Space) (⇑(𝓕⁻ u)) ξ • F ξ ∂volume = ∫ (x : Space), (𝓕⁻ u) x • VectorFourier.fourierIntegral 𝐞 volume (innerₗ Space).flip F x ∂volume
    rw [flip_innerₗ] at this
    --> this : … = ∫ (x : Space), (𝓕⁻ u) x • VectorFourier.fourierIntegral 𝐞 volume (innerₗ Space) F x ∂volume
    change ∫ x, (𝓕 (𝓕⁻ u)) x • F x = ∫ x, _ • 𝓕 F x at this
    --> this : ∫ (x : Space), (𝓕 (𝓕⁻ u)) x • F x = ∫ (x : Space), (𝓕⁻ u) x • 𝓕 F x
    simp only [h2, smul_zero, integral_zero, fourier_fourierInv_eq] at this; /-> this : ∫ (x : Space), u x • F x = 0 -/ exact this
  --> h3 : ∀ᵐ (x : Space), F x = 0
  rw [Lp.eq_zero_iff_ae_eq_zero]; /-> ⊢ ↑↑g =ᵐ[volume] 0 -/ exact h3.mono fun x hx => by simpa [F, gz] using hx
end Be
end

noncomputable section
namespace Be
open Finset MeasureTheory MvPolynomial ComplexConjugate
open scoped Complex

/-! # Lower bounds for one electron -/
local notation "⟪" x ", " y "⟫" => inner ℂ x y

@[simp] lemma H.rsmul_apply (c : ℝ) (f : H) (x) : (c • f) x = c * f x := rfl
def av : Fin 3 → Pol := ![C (13/40) * X 1, C (-(13/40)) * X 0, 0]
def CD (f : H) (f' : Fin 3 → H) := HD f fun k x => f' k x - ev 0 x (av k) * f x
lemma CD.adj {f g f' g'} (h : CD f f') (k : CD g g') (i) : ⟪f, g' i⟫ = -⟪f' (kb i), g⟫ := by
  have d := fun f g : H => f.dec.star.tm _ g.dec
  --> d : ∀ (f g : H), Dec fun x => (fun x => (starRingEnd ℂ) (f x)) x * g x
  have e : HD (fun x => conj (f x) * g x) fun i x => conj (f x) * g' i x + conj (f' (kb i) x) * g x :=
    (HD.mul (HD.star h) k).congr (fun _ => rfl) fun i x => by fin_cases i <;> simp [av, map_ofNat] <;> ring
  have := e.int (d _ _) (fun k => (d _ _).add (d _ _)) i
  --> this : ∫ (x : Space), (starRingEnd ℂ) (f x) * (g' i) x + (starRingEnd ℂ) ((f' (kb i)) x) * g x = 0
  rw [integral_add (H.int _ _) (H.int _ _)] at this; simp only [H.inner_def]; /-> this : (∫ (a : Space), (starRingEnd ℂ) (f a) * (g' i) a) + ∫ (a : Space), (starRingEnd ℂ) ((f' (kb i)) a) * g a = 0  ⊢ ∫ (x : Space), (starRingEnd ℂ) (f x) * (g' i) x = -∫ (x : Space), (starRingEnd ℂ) ((f' (kb i)) x) * g x -/ linear_combination this
def cP (a c : ℝ) (k : Fin 3) (P : Pol) : Pol := pderiv k P - (![a - 13/40, a + 13/40, 2 * c] k : ℂ) • (X (kb k) * P)
lemma CD.pol (s : Sh) (P) : CD (pg s P) fun k => pg s (cP s.a s.c k P) := by
  have e : ∀ x, cexp (ev s.m x (gQ s.a s.c - C (13 / 40 * s.X : ℂ) * (X 0 - X 1))) = gz s x := fun x => by simp [gz, gQ, Sh.m]
  have := (HD.pol s.m P).mul (HD.pol s.m (gQ s.a s.c - C (13 / 40 * s.X : ℂ) * (X 0 - X 1))).exp
  --> this : HD (fun x => (ev s.m x) P * cexp ((ev s.m x) (gQ s.a s.c - C (13 / 40 * ↑s.X) * (X 0 - X 1)))) fun k x => (ev s.m x) ((pderiv k) P) * cexp ((ev s.m x) (gQ s.a s.c - C (13 / 40 * ↑s.X) * (X 0 - X 1))) + (ev s.m x) P * ((ev s.m x) ((pderiv k) (gQ s.a s.c - C (13 / 40 * ↑s.X) * (X 0 - X 1))) * cexp ((ev s.m x) (gQ s.a s.c - C (13 / 40 * ↑s.X) * (X 0 - X 1))))
  simp only [e] at this
  --> this : HD (fun x => (ev s.m x) P * gz s x) fun k x => (ev s.m x) ((pderiv k) P) * gz s x + (ev s.m x) P * (… * gz s x)
  refine this.congr (fun _ => rfl) fun k x => ?_
  --> k : Fin 3;  x : Space
  --> ⊢ ((fun k => (pg s) (cP s.a s.c k P)) k) x - (ev 0 x) (av k) * ((pg s) P) x = (ev s.m x) ((pderiv k) P) * gz s x + (ev s.m x) P * ((ev s.m x) ((pderiv k) (gQ s.a s.c - C (13 / 40 * ↑s.X) * (X 0 - X 1))) * gz s x)
  fin_cases k <;> simp [pg_apply, cP, av, gQ, pderiv_X, Sh.m, map_ofNat] <;> ring
abbrev Jet := H × (Fin 3 → H)
def Dom : Submodule ℂ Jet where
  carrier := {φ | CD φ.1 φ.2}
  add_mem' := fun h k => (HD.add h k).congr (fun _ => rfl) fun _ _ => by simp; /-> ⊢ (a✝.2 x✝¹) x✝ + (b✝.2 x✝¹) x✝ - (ev 0 x✝) (av x✝¹) * (a✝.1 x✝ + b✝.1 x✝) = (a✝.2 x✝¹) x✝ - (ev 0 x✝) (av x✝¹) * a✝.1 x✝ + ((b✝.2 x✝¹) x✝ - (ev 0 x✝) (av x✝¹) * b✝.1 x✝) -/ ring
  zero_mem' := (HD.const 0).congr (fun _ => rfl) (by simp)
  smul_mem' := fun c f h => ((HD.const c).mul h).congr (fun _ => rfl) fun _ _ => by simp; /-> ⊢ c * (f.2 x✝¹) x✝ - (ev 0 x✝) (av x✝¹) * (c * f.1 x✝) = c * ((f.2 x✝¹) x✝ - (ev 0 x✝) (av x✝¹) * f.1 x✝) -/ ring
def qf (m V : RM) (φ ψ : Jet) : ℂ := 2 * ⟪φ.2 0, mul m (ψ.2 0)⟫ + 1 / 2 * ⟪φ.2 2, mul m (ψ.2 2)⟫ + ⟪φ.1, mul V ψ.1⟫
def wn (f : H) : RM →ₗ[ℝ] ℝ where
  toFun g := ∫ x, g.1 x * ‖f x‖ ^ 2
  map_add' g h := by rw [← integral_add (mul_int _ _) (mul_int _ _)]; /-> ⊢ ∫ (x : Space), ↑(g + h) x * ‖f x‖ ^ 2 = ∫ (a : Space), ↑g a * ‖f a‖ ^ 2 + ↑h a * ‖f a‖ ^ 2 -/ simp [add_mul]
  map_smul' c g := by simp [mul_assoc, integral_const_mul]
lemma wn_mono {g h : RM} (e : ∀ x, g.1 x ≤ h.1 x) (f : H) : wn f g ≤ wn f h := by
  have := mul_mono e f; /-> this : ⟪f, (mul g) f⟫.re ≤ ⟪f, (mul h) f⟫.re -/ rwa [mul_re, mul_re] at this
def Q (m V : RM) (ψ : Jet) : ℝ := 2 * wn (ψ.2 0) m + 1 / 2 * wn (ψ.2 2) m + wn ψ.1 V
lemma Q_eq (m V ψ) : Q m V ψ = (qf m V ψ ψ).re := by simp [Q, qf, mul_re, wn]
lemma Q_mono {m V m' V' : RM} (h : ∀ x, m.1 x ≤ m'.1 x) (k : ∀ x, V.1 x ≤ V'.1 x) (ψ) : Q m V ψ ≤ Q m' V' ψ := by
  unfold Q; /-> ⊢ 2 * (wn (ψ.2 0)) m + 1 / 2 * (wn (ψ.2 2)) m + (wn ψ.1) V ≤ 2 * (wn (ψ.2 0)) m' + 1 / 2 * (wn (ψ.2 2)) m' + (wn ψ.1) V' -/ linarith [wn_mono h (ψ.2 0), wn_mono h (ψ.2 2), wn_mono k ψ.1]
lemma Q_sum (n) (m V : ℕ → RM) (ψ) : Q (∑ i ∈ range n, m i) (∑ i ∈ range n, V i) ψ = ∑ i ∈ range n, Q (m i) (V i) ψ := by
  simp only [Q, map_sum, mul_sum, sum_add_distrib]
lemma Q_sub (m V W ψ) : Q m V ψ = Q m W ψ + wn ψ.1 (V - W) := by simp only [Q, map_sub]; /-> ⊢ 2 * (wn (ψ.2 0)) m + 1 / 2 * (wn (ψ.2 2)) m + (wn ψ.1) V = 2 * (wn (ψ.2 0)) m + 1 / 2 * (wn (ψ.2 2)) m + (wn ψ.1) W + ((wn ψ.1) V - (wn ψ.1) W) -/ ring
def Gr (m V : RM) : Submodule ℂ (H × H) where
  carrier := {p | ∃ φ ∈ Dom, φ.1 = p.1 ∧ ∀ ψ ∈ Dom, qf m V φ ψ = ⟪p.2, ψ.1⟫}
  add_mem' := fun ⟨φ, a, b, c⟩ ⟨χ, d, e, f⟩ => ⟨φ + χ, add_mem a d, by simp [b, e], fun ψ h => by
    --> ⊢ qf m V (φ + χ) ψ = ⟪(a✝ + b✝).2, ψ.1⟫
    simp only [Prod.snd_add, Prod.fst_add, Pi.add_apply, inner_add_left, ← c ψ h, ← f ψ h, qf]; /-> ⊢ 2 * (⟪φ.2 0, (mul m) (ψ.2 0)⟫ + ⟪χ.2 0, (mul m) (ψ.2 0)⟫) + 1 / 2 * (⟪φ.2 2, (mul m) (ψ.2 2)⟫ + ⟪χ.2 2, (mul m) (ψ.2 2)⟫) + (⟪φ.1, (mul V) ψ.1⟫ + ⟪χ.1, (mul V) ψ.1⟫) = 2 * ⟪φ.2 0, (mul m) (ψ.2 0)⟫ + 1 / 2 * ⟪φ.2 2, (mul m) (ψ.2 2)⟫ + ⟪φ.1, (mul V) ψ.1⟫ + (2 * ⟪χ.2 0, (mul m) (ψ.2 0)⟫ + 1 / 2 * ⟪χ.2 2, (mul m) (ψ.2 2)⟫ + ⟪χ.1, (mul V) ψ.1⟫) -/ ring⟩
  zero_mem' := ⟨0, zero_mem _, rfl, by simp [qf]⟩
  smul_mem' := fun z _ ⟨φ, a, b, c⟩ => ⟨z • φ, Dom.smul_mem z a, by simp [b], fun ψ h => by
    --> ⊢ qf m V (z • φ) ψ = ⟪(z • x✝¹).2, ψ.1⟫
    simp only [Prod.smul_snd, Prod.smul_fst, Pi.smul_apply, inner_smul_left, ← c ψ h, qf]; /-> ⊢ 2 * ((starRingEnd ℂ) z * ⟪φ.2 0, (mul m) (ψ.2 0)⟫) + 1 / 2 * ((starRingEnd ℂ) z * ⟪φ.2 2, (mul m) (ψ.2 2)⟫) + (starRingEnd ℂ) z * ⟪φ.1, (mul V) ψ.1⟫ = (starRingEnd ℂ) z * (2 * ⟪φ.2 0, (mul m) (ψ.2 0)⟫ + 1 / 2 * ⟪φ.2 2, (mul m) (ψ.2 2)⟫ + ⟪φ.1, (mul V) ψ.1⟫) -/ ring⟩
lemma Gr_sum {m V ι} (s : Finset ι) (z : ι → ℂ) (u h : ι → H) (k : ∀ i ∈ s, (u i, h i) ∈ Gr m V) : (∑ i ∈ s, z i • u i, ∑ i ∈ s, z i • h i) ∈ Gr m V := by
  rw [prod_mk_sum]; /-> ⊢ ∑ x ∈ s, (z x • u x, z x • h x) ∈ Gr m V -/ exact sum_mem fun i hi => (Gr m V).smul_mem (z i) (k i hi)
lemma Gr_expand {m V u h} (k : (u, h) ∈ Gr m V) {ψ} (hψ : ψ ∈ Dom) :
    ∃ χ ∈ Dom, χ.1 = ψ.1 - u ∧ Q m V ψ = Q m V χ + 2 * ⟪h, ψ.1⟫.re - ⟪h, u⟫.re := by
  obtain ⟨φ, a, b, c⟩ := k
  --> φ : Jet;  a : φ ∈ Dom;  b : φ.1 = (u, h).1;  c : ∀ ψ ∈ Dom, qf m V φ ψ = ⟪(u, h).2, ψ.1⟫
  dsimp only at b c; subst b
  --> c : ∀ ψ ∈ Dom, qf m V φ ψ = ⟪h, ψ.1⟫
  --> ⊢ ∃ χ ∈ Dom, χ.1 = ψ.1 - φ.1 ∧ Q m V ψ = Q m V χ + 2 * ⟪h, ψ.1⟫.re - ⟪h, φ.1⟫.re
  refine ⟨ψ - φ, sub_mem hψ a, rfl, ?_⟩
  --> ⊢ Q m V ψ = Q m V (ψ - φ) + 2 * ⟪h, ψ.1⟫.re - ⟪h, φ.1⟫.re
  have : qf m V (ψ - φ) (ψ - φ) = qf m V ψ ψ - qf m V φ ψ - conj (qf m V φ ψ) + qf m V φ φ := by
    simp only [qf, Prod.snd_sub, Prod.fst_sub, Pi.sub_apply, map_sub, inner_sub_left, inner_sub_right, map_add, map_mul, inner_conj_symm, mul_adj, map_ofNat, map_div₀, map_one]; ring
  rw [Q_eq, Q_eq, this, c ψ hψ, c φ a]; simp only [Complex.add_re, Complex.sub_re, Complex.conj_re]; /-> ⊢ (qf m V ψ ψ).re = (qf m V ψ ψ).re - ⟪h, ψ.1⟫.re - ⟪h, ψ.1⟫.re + ⟪h, φ.1⟫.re + 2 * ⟪h, ψ.1⟫.re - ⟪h, φ.1⟫.re -/ ring
lemma pg_shift (s t : Sh) (g : ℝ) (hX : t.X = s.X) (ha : t.a = s.a + g) (hc : t.c = s.c + g) (P x) : pg t P x = ga s.X g g x * pg s P x := by
  simp only [pg_apply, Sh.m, gz, hX, ha, hc, ga_eq]; rw [mul_left_comm (cexp _), ← Complex.exp_add]; congr 2; push_cast; /-> ⊢ -(↑s.a + ↑g) * ((co 0 x - ↑s.X) * (co 1 x - ↑s.X)) - (↑s.c + ↑g) * co 2 x ^ 2 - 13 / 40 * ↑s.X * (co 0 x - co 1 x) = -↑g * ((co 0 x - ↑s.X) * (co 1 x - ↑s.X)) - ↑g * co 2 x ^ 2 + (-↑s.a * ((co 0 x - ↑s.X) * (co 1 x - ↑s.X)) - ↑s.c * co 2 x ^ 2 - 13 / 40 * ↑s.X * (co 0 x - co 1 x)) -/ ring
def LP (a c g : ℝ) (P : Pol) : Pol := (-2 : ℂ) • cP (a + g) (c + g) 1 (cP a c 0 P) + (-1/2 : ℂ) • cP (a + g) (c + g) 2 (cP a c 2 P)
lemma Gr_pg (s : Sh) {g : ℝ} (hg : 0 ≤ g) (c : ℝ) (m V : RM) (hm : ∀ x, m.1 x = c * ga s.X g g x) (P) :
    (pg s P, mul m (pg s (LP s.a s.c g P)) + mul V (pg s P)) ∈ Gr m V := by
  refine ⟨(_, _), CD.pol s P, rfl, fun ψ hψ => ?_⟩
  --> ψ : Jet;  hψ : ψ ∈ Dom  ⊢ qf m V ((pg s) P, fun k => (pg s) (cP s.a s.c k P)) ψ = ⟪….2, ψ.1⟫
  let t : Sh := ⟨s.X, s.a + g, s.c + g, by linarith [s.ha], by linarith [s.hc]⟩
  have e : ∀ P, mul m (pg s P) = (c:ℂ) • pg t P := fun P => by ext x; /-> x : Space  ⊢ ((mul m) ((pg s) P)) x = (↑c • (pg t) P) x -/ simp [hm, pg_shift s t g rfl rfl rfl, mul_assoc]
  simp only [qf, ← mul_adj, e, inner_smul_left, (CD.pol t _).adj hψ]
  --> ⊢ 2 * ((starRingEnd ℂ) ↑c * -⟪(pg t) (cP t.a t.c (kb 0) (cP s.a s.c 0 P)), ψ.1⟫) + 1 / 2 * ((starRingEnd ℂ) ↑c * -⟪(pg t) (cP t.a t.c (kb 2) (cP s.a s.c 2 P)), ψ.1⟫) + ⟪(mul V) ((pg s) P), ψ.1⟫ = ⟪↑c • (pg t) (LP s.a s.c g P) + (mul V) ((pg s) P), ψ.1⟫
  simp only [LP, map_add, map_smul, inner_add_left, inner_smul_left, kb0, kb2, map_neg, map_div₀, map_one, map_ofNat, t]; ring

def WW (σ ρ : ℝ) (n : ℕ × ℕ × ℕ) : Pol := W2 (X 0) (X 1) (C (-σ : ℂ)) n.1 n.2.1 * W1 (X 2) (C (-ρ : ℂ)) n.2.2
section
variable (σ ρ : ℝ) (a b c : ℕ)
lemma WW_d0 : pderiv 0 (WW σ ρ (a, b, c)) = (a:ℂ) • WW σ ρ (a-1, b, c) := by
  simp only [WW, pderiv_mul, W2_der, W1_der]; /-> ⊢ ((pderiv 0) (X 0) * (↑a * W2 (X 0) (X 1) (C (-↑σ)) (a - 1) b) + (pderiv 0) (X 1) * (↑b * W2 (X 0) (X 1) (C (-↑σ)) a (b - 1))) * W1 (X 2) (C (-↑ρ)) c + W2 (X 0) (X 1) (C (-↑σ)) a b * ((pderiv 0) (X 2) * (↑c * W1 (X 2) (C (-↑ρ)) (c - 1))) = ↑a • (W2 (X 0) (X 1) (C (-↑σ)) (a - 1) b * W1 (X 2) (C (-↑ρ)) c) -/ simp [pderiv_X, ← C_mul', mul_assoc]
lemma WW_d1 : pderiv 1 (WW σ ρ (a, b, c)) = (b:ℂ) • WW σ ρ (a, b-1, c) := by
  simp only [WW, pderiv_mul, W2_der, W1_der]; /-> ⊢ ((pderiv 1) (X 0) * (↑a * W2 (X 0) (X 1) (C (-↑σ)) (a - 1) b) + (pderiv 1) (X 1) * (↑b * W2 (X 0) (X 1) (C (-↑σ)) a (b - 1))) * W1 (X 2) (C (-↑ρ)) c + W2 (X 0) (X 1) (C (-↑σ)) a b * ((pderiv 1) (X 2) * (↑c * W1 (X 2) (C (-↑ρ)) (c - 1))) = ↑b • (W2 (X 0) (X 1) (C (-↑σ)) a (b - 1) * W1 (X 2) (C (-↑ρ)) c) -/ simp [pderiv_X, ← C_mul', mul_assoc]
lemma WW_d2 : pderiv 2 (WW σ ρ (a, b, c)) = (c:ℂ) • WW σ ρ (a, b, c-1) := by
  simp only [WW, pderiv_mul, W2_der, W1_der]; /-> ⊢ ((pderiv 2) (X 0) * (↑a * W2 (X 0) (X 1) (C (-↑σ)) (a - 1) b) + (pderiv 2) (X 1) * (↑b * W2 (X 0) (X 1) (C (-↑σ)) a (b - 1))) * W1 (X 2) (C (-↑ρ)) c + W2 (X 0) (X 1) (C (-↑σ)) a b * ((pderiv 2) (X 2) * (↑c * W1 (X 2) (C (-↑ρ)) (c - 1))) = ↑c • (W2 (X 0) (X 1) (C (-↑σ)) a b * W1 (X 2) (C (-↑ρ)) (c - 1)) -/ simp [pderiv_X, ← C_mul', mul_left_comm]
lemma WW_x0 : X 0 * WW σ ρ (a, b, c) = WW σ ρ (a+1, b, c) + (σ * b : ℂ) • WW σ ρ (a, b-1, c) := by
  simp [WW, W2, ← C_mul']; /-> ⊢ X 0 * (W2 (X 0) (X 1) (-C ↑σ) a b * W1 (X 2) (-C ↑ρ) c) = (X 0 * W2 (X 0) (X 1) (-C ↑σ) a b + -(C ↑σ * (↑b * W2 (X 0) (X 1) (-C ↑σ) a (b - 1)))) * W1 (X 2) (-C ↑ρ) c + C ↑σ * ↑b * (W2 (X 0) (X 1) (-C ↑σ) a (b - 1) * W1 (X 2) (-C ↑ρ) c) -/ ring
lemma WW_x1 : X 1 * WW σ ρ (a, b, c) = WW σ ρ (a, b+1, c) + (σ * a : ℂ) • WW σ ρ (a-1, b, c) := by
  simp [WW, W2_r, ← C_mul']; /-> ⊢ X 1 * (W2 (X 0) (X 1) (-C ↑σ) a b * W1 (X 2) (-C ↑ρ) c) = (X 1 * W2 (X 0) (X 1) (-C ↑σ) a b + -(C ↑σ * (↑a * W2 (X 0) (X 1) (-C ↑σ) (a - 1) b))) * W1 (X 2) (-C ↑ρ) c + C ↑σ * ↑a * (W2 (X 0) (X 1) (-C ↑σ) (a - 1) b * W1 (X 2) (-C ↑ρ) c) -/ ring
lemma WW_x2 : X 2 * WW σ ρ (a, b, c) = WW σ ρ (a, b, c+1) + (ρ * c : ℂ) • WW σ ρ (a, b, c-1) := by
  simp [WW, W1, ← C_mul']; /-> ⊢ X 2 * (W2 (X 0) (X 1) (-C ↑σ) a b * W1 (X 2) (-C ↑ρ) c) = W2 (X 0) (X 1) (-C ↑σ) a b * (X 2 * W1 (X 2) (-C ↑ρ) c + -(C ↑ρ * (↑c * W1 (X 2) (-C ↑ρ) (c - 1)))) + C ↑ρ * ↑c * (W2 (X 0) (X 1) (-C ↑σ) a b * W1 (X 2) (-C ↑ρ) (c - 1)) -/ ring
end
def WN (p q : ℝ) (n : ℕ × ℕ × ℕ) : ℝ := vol p q * (n.1.factorial * (1 / p) ^ n.1 * (n.2.1.factorial * (1 / p) ^ n.2.1) * (n.2.2.factorial * (1 / (2 * q)) ^ n.2.2))
lemma WW_orth (s : Sh) {p q σ ρ : ℝ} (hp : p = 2 * s.a) (hq : q = 2 * s.c) (hσ : 1 / p = σ) (hρ : 1 / (2 * q) = ρ) (n n') :
    ⟪pg s (WW σ ρ n), pg s (WW σ ρ n')⟫ = if n = n' then (WN p q n : ℂ) else 0 := by
  have p0 : 0 < p := by linarith [s.ha]
  have q0 : 0 < q := by linarith [s.hc]
  have e1 : (σ * (2 * s.a) : ℂ) = 1 := by norm_cast; rw [← hσ, ← hp]; /-> ⊢ 1 / p * p = 1 -/ field_simp
  have e2 : (ρ * (2 * (2 * s.c)) : ℂ) = 1 := by norm_cast; rw [← hρ, ← hq]; /-> ⊢ 1 / (2 * q) * (2 * q) = 1 -/ field_simp
  have hx : ∀ k P R, ⟪pg s P, pg s (X k * R)⟫ = ⟪pg s (X (kb k) * P), pg s R⟫ := fun k P R => by
    --> k : Fin 3;  P R : Pol  ⊢ ⟪(pg s) P, (pg s) (X k * R)⟫ = ⟪(pg s) (X (kb k) * P), (pg s) R⟫
    simp only [H.inner_def]; congr 1; ext x; /-> x : Space  ⊢ (starRingEnd ℂ) (((pg s) P) x) * ((pg s) (X k * R)) x = (starRingEnd ℂ) (((pg s) (X (kb k) * P)) x) * ((pg s) R) x -/ fin_cases k <;> simp [pg_apply, Sh.m] <;> ring
  have h := fun a b c R => (CD.pol s (WW σ ρ (a, b, c))).adj (CD.pol s R)
  --> h : ∀ (a b c : ℕ) (R : Pol) (i : Fin 3), ⟪(pg s) (WW σ ρ (a, b, c)), (pg s) (cP s.a s.c i R)⟫ = -⟪(pg s) (cP s.a s.c (kb i) (WW σ ρ (a, b, c))), (pg s) R⟫
  simp only [cP, map_sub, map_smul, inner_sub_left, inner_sub_right, inner_smul_left, inner_smul_right, hx] at h
  --> h : ∀ (a b c : ℕ) (R : Pol) (i : Fin 3), ⟪(pg s) (WW σ ρ (a, b, c)), (pg s) ((pderiv i) R)⟫ - ↑(![s.a - 13 / 40, s.a + 13 / 40, 2 * s.c] i) * ⟪(pg s) (X (kb (kb i)) * WW σ ρ (a, b, c)), (pg s) R⟫ = -(⟪(pg s) ((pderiv (kb i)) (WW σ ρ (a, b, c))), (pg s) R⟫ - (starRingEnd ℂ) ↑(![s.a - 13 / 40, s.a + 13 / 40, 2 * s.c] (kb i)) * ⟪(pg s) (X (kb (kb i)) * WW σ ρ (a, b, c)), (pg s) R⟫)
  have r0 : ∀ a b c R, ⟪pg s (WW σ ρ (a+1, b, c)), pg s R⟫ = σ * ⟪pg s (WW σ ρ (a, b, c)), pg s (pderiv 0 R)⟫ := fun a b c R => by
    --> a b c : ℕ;  R : Pol
    --> ⊢ ⟪(pg s) (WW σ ρ (a + 1, b, c)), (pg s) R⟫ = ↑σ * ⟪(pg s) (WW σ ρ (a, b, c)), (pg s) ((pderiv 0) R)⟫
    have := h a b c R 0; simp [WW_x0, WW_d1, inner_add_left, inner_smul_left, map_ofNat] at this; /-> this : ⟪(pg s) (WW σ ρ (a, b, c)), (pg s) ((pderiv 0) R)⟫ - (↑s.a - 13 / 40) * (⟪(pg s) (WW σ ρ (a + 1, b, c)), (pg s) R⟫ + ↑σ * ↑b * ⟪(pg s) (WW σ ρ (a, b - 1, c)), (pg s) R⟫) = (↑s.a + 13 / 40) * (⟪(pg s) (WW σ ρ (a + 1, b, c)), (pg s) R⟫ + ↑σ * ↑b * ⟪(pg s) (WW σ ρ (a, b - 1, c)), (pg s) R⟫) - ↑b * ⟪(pg s) (WW σ ρ (a, b - 1, c)), (pg s) R⟫ -/ grind
  have r1 : ∀ a b c R, ⟪pg s (WW σ ρ (a, b+1, c)), pg s R⟫ = σ * ⟪pg s (WW σ ρ (a, b, c)), pg s (pderiv 1 R)⟫ := fun a b c R => by
    --> a b c : ℕ;  R : Pol
    --> ⊢ ⟪(pg s) (WW σ ρ (a, b + 1, c)), (pg s) R⟫ = ↑σ * ⟪(pg s) (WW σ ρ (a, b, c)), (pg s) ((pderiv 1) R)⟫
    have := h a b c R 1; simp [WW_x1, WW_d0, inner_add_left, inner_smul_left, map_ofNat] at this; /-> this : ⟪(pg s) (WW σ ρ (a, b, c)), (pg s) ((pderiv 1) R)⟫ - (↑s.a + 13 / 40) * (⟪(pg s) (WW σ ρ (a, b + 1, c)), (pg s) R⟫ + ↑σ * ↑a * ⟪(pg s) (WW σ ρ (a - 1, b, c)), (pg s) R⟫) = (↑s.a - 13 / 40) * (⟪(pg s) (WW σ ρ (a, b + 1, c)), (pg s) R⟫ + ↑σ * ↑a * ⟪(pg s) (WW σ ρ (a - 1, b, c)), (pg s) R⟫) - ↑a * ⟪(pg s) (WW σ ρ (a - 1, b, c)), (pg s) R⟫ -/ grind
  have r2 : ∀ a b c R, ⟪pg s (WW σ ρ (a, b, c+1)), pg s R⟫ = ρ * ⟪pg s (WW σ ρ (a, b, c)), pg s (pderiv 2 R)⟫ := fun a b c R => by
    --> a b c : ℕ;  R : Pol
    --> ⊢ ⟪(pg s) (WW σ ρ (a, b, c + 1)), (pg s) R⟫ = ↑ρ * ⟪(pg s) (WW σ ρ (a, b, c)), (pg s) ((pderiv 2) R)⟫
    have := h a b c R 2; simp [WW_x2, WW_d2, inner_add_left, inner_smul_left, map_ofNat] at this; /-> this : ⟪(pg s) (WW σ ρ (a, b, c)), (pg s) ((pderiv 2) R)⟫ - 2 * ↑s.c * (⟪(pg s) (WW σ ρ (a, b, c + 1)), (pg s) R⟫ + ↑ρ * ↑c * ⟪(pg s) (WW σ ρ (a, b, c - 1)), (pg s) R⟫) = 2 * ↑s.c * (⟪(pg s) (WW σ ρ (a, b, c + 1)), (pg s) R⟫ + ↑ρ * ↑c * ⟪(pg s) (WW σ ρ (a, b, c - 1)), (pg s) R⟫) - ↑c * ⟪(pg s) (WW σ ρ (a, b, c - 1)), (pg s) R⟫ -/ grind
  obtain ⟨a, b, c⟩ := n; obtain ⟨A, B, D⟩ := n'
  --> a b c A B D : ℕ
  --> ⊢ ⟪(pg s) (WW σ ρ (a, b, c)), (pg s) (WW σ ρ (A, B, D))⟫ = if (a, b, c) = (A, B, D) then ↑(WN p q (a, b, c)) else 0
  simp only [WN, hσ, hρ]
  --> ⊢ … = if (a, b, c) = (A, B, D) then ↑(vol p q * (↑a.factorial * σ ^ a * (↑b.factorial * σ ^ b) * (↑c.factorial * ρ ^ c))) else 0
  induction a generalizing A with
  --> ih : ∀ (A : ℕ), ⟪(pg s) (WW σ ρ (a, b, c)), (pg s) (WW σ ρ (A, B, D))⟫ = if (a, b, c) = (A, B, D) then ↑(vol p q * (↑a.factorial * σ ^ a * (↑b.factorial * σ ^ b) * (↑c.factorial * ρ ^ c))) else 0
  --> ⊢ ⟪(pg s) (WW σ ρ (a + 1, b, c)), (pg s) (WW σ ρ (A, B, D))⟫ = if (a + 1, b, c) = (A, B, D) then ↑(vol p q * (↑(a + 1).factorial * σ ^ (a + 1) * (↑b.factorial * σ ^ b) * (↑c.factorial * ρ ^ c))) else 0
  | succ a ih => rw [r0, WW_d0, map_smul, inner_smul_right, ih]; cases A <;> simp [Nat.factorial_succ]; split_ifs with h; rw [h.1]; ring; /-> h : ¬(a = n✝ ∧ b = B ∧ c = D)  ⊢ 0 = 0 -/ rfl
  | zero =>
  --> ⊢ ⟪(pg s) (WW σ ρ (0, b, c)), (pg s) (WW σ ρ (A, B, D))⟫ = if (0, b, c) = (A, B, D) then ↑(vol p q * (↑(Nat.factorial 0) * σ ^ 0 * (↑b.factorial * σ ^ b) * (↑c.factorial * ρ ^ c))) else 0
  induction b generalizing B with
  --> ih : ∀ (B : ℕ), ⟪(pg s) (WW σ ρ (0, b, c)), (pg s) (WW σ ρ (A, B, D))⟫ = if (0, b, c) = (A, B, D) then ↑(vol p q * (↑(Nat.factorial 0) * σ ^ 0 * (↑b.factorial * σ ^ b) * (↑c.factorial * ρ ^ c))) else 0
  --> ⊢ ⟪(pg s) (WW σ ρ (0, b + 1, c)), (pg s) (WW σ ρ (A, B, D))⟫ = if (0, b + 1, c) = (A, B, D) then ↑(vol p q * (↑(Nat.factorial 0) * σ ^ 0 * (↑(b + 1).factorial * σ ^ (b + 1)) * (↑c.factorial * ρ ^ c))) else 0
  | succ b ih => rw [r1, WW_d1, map_smul, inner_smul_right, ih]; cases B <;> simp [Nat.factorial_succ]; split_ifs with h; rw [h.2.1]; ring; /-> h : ¬(0 = A ∧ b = n✝ ∧ c = D)  ⊢ 0 = 0 -/ rfl
  | zero =>
  --> ⊢ ⟪(pg s) (WW σ ρ (0, 0, c)), (pg s) (WW σ ρ (A, B, D))⟫ = if (0, 0, c) = (A, B, D) then ↑(vol p q * (↑(Nat.factorial 0) * σ ^ 0 * (↑(Nat.factorial 0) * σ ^ 0) * (↑c.factorial * ρ ^ c))) else 0
  induction c generalizing D with
  --> ih : ∀ (D : ℕ), ⟪(pg s) (WW σ ρ (0, 0, c)), (pg s) (WW σ ρ (A, B, D))⟫ = if (0, 0, c) = (A, B, D) then ↑(vol p q * (↑(Nat.factorial 0) * σ ^ 0 * (↑(Nat.factorial 0) * σ ^ 0) * (↑c.factorial * ρ ^ c))) else 0
  --> ⊢ ⟪(pg s) (WW σ ρ (0, 0, c + 1)), (pg s) (WW σ ρ (A, B, D))⟫ = if (0, 0, c + 1) = (A, B, D) then ↑(vol p q * (… * (↑(c + 1).factorial * ρ ^ (c + 1)))) else 0
  | succ c ih => rw [r2, WW_d2, map_smul, inner_smul_right, ih]; cases D <;> simp [Nat.factorial_succ]; split_ifs with h; rw [h.2.2]; ring; /-> h : ¬(0 = A ∧ 0 = B ∧ c = n✝)  ⊢ 0 = 0 -/ rfl
  | zero =>
    --> ⊢ ⟪(pg s) (WW σ ρ (0, 0, 0)), (pg s) (WW σ ρ (A, B, D))⟫ = if (0, 0, 0) = (A, B, D) then ↑(vol p q * (… * (↑(Nat.factorial 0) * ρ ^ 0))) else 0
    have := gauss_wick p0 q0 s.m (-s.X) (-s.X) 1 (-σ) 0 1 (-ρ) A B D
    --> this : ∫ (x : Space), W2 (-↑s.X + 1 * co 0 x) (-↑s.X + 1 * co 1 x) (-↑σ) A B * W1 (0 + 1 * co 2 x) (-↑ρ) D * gc p q s.m x = ↑(vol p q) * (W2 (-↑s.X + 1 * s.m 0) (-↑s.X + 1 * s.m 1) (-↑σ + 1 ^ 2 * (1 / ↑p)) A B * W1 (0 + 1 * s.m 2) (-↑ρ + 1 ^ 2 * (1 / (2 * ↑q))) D)
    rw [H.inner_def]; convert this using 1
    --> ⊢ ∫ (x : Space), (starRingEnd ℂ) (((pg s) (WW σ ρ (0, 0, 0))) x) * ((pg s) (WW σ ρ (A, B, D))) x = ∫ (x : Space), W2 (-↑s.X + 1 * co 0 x) (-↑s.X + 1 * co 1 x) (-↑σ) A B * W1 (0 + 1 * co 2 x) (-↑ρ) D * gc p q s.m x
    · congr 1; ext x
      --> x : Space
      --> ⊢ (starRingEnd ℂ) (((pg s) (WW σ ρ (0, 0, 0))) x) * ((pg s) (WW σ ρ (A, B, D))) x = W2 (-↑s.X + 1 * co 0 x) (-↑s.X + 1 * co 1 x) (-↑σ) A B * W1 (0 + 1 * co 2 x) (-↑ρ) D * gc p q s.m x
      have : gc p q s.m x = conj (gz s x) * gz s x := by
        simp only [gc, gz, ← Complex.exp_conj, ← Complex.exp_add]; congr 1; simp [hp, hq, Sh.m, map_ofNat]; /-> ⊢ -(2 * ↑s.a * ((co 0 x - ↑s.X) * (co 1 x - ↑s.X))) - 2 * ↑s.c * co 2 x ^ 2 = -(↑s.a * ((co 1 x - ↑s.X) * (co 0 x - ↑s.X))) - ↑s.c * co 2 x ^ 2 - 13 / 40 * ↑s.X * (co 1 x - co 0 x) + (-(↑s.a * ((co 0 x - ↑s.X) * (co 1 x - ↑s.X))) - ↑s.c * co 2 x ^ 2 - 13 / 40 * ↑s.X * (co 0 x - co 1 x)) -/ ring
      rw [this]; simp [pg_apply, WW, W2_map, W1_map, W2, W1, Sh.m, neg_add_eq_sub]; /-> ⊢ (starRingEnd ℂ) (gz s x) * (W2 (co 0 x - ↑s.X) (co 1 x - ↑s.X) (-↑σ) A B * W1 (co 2 x) (-↑ρ) D * gz s x) = W2 (co 0 x - ↑s.X) (co 1 x - ↑s.X) (-↑σ) A B * W1 (co 2 x) (-↑ρ) D * ((starRingEnd ℂ) (gz s x) * gz s x) -/ ring
    --> ⊢ (if (0, 0, 0) = (A, B, D) then … else 0) = ↑(vol p q) * (W2 (-↑s.X + 1 * s.m 0) (-↑s.X + 1 * s.m 1) (-↑σ + 1 ^ 2 * (1 / ↑p)) A B * W1 (0 + 1 * s.m 2) (-↑ρ + 1 ^ 2 * (1 / (2 * ↑q))) D)
    · subst hσ hρ; simp [Sh.m, W2_zero, W1_zero]; cases A <;> cases B <;> cases D <;> simp

def lev (α γ g : ℝ) (n : ℕ × ℕ × ℕ) : ℝ := (2 * α + 2 * g + 13 / 20) * n.1 + (2 * α - 13 / 20) * (n.2.1 + 1) + (2 * γ + g) * n.2.2 + γ
lemma WW_eig (α γ g σ ρ : ℝ) (e1 : (σ * (2 * α + g) : ℂ) = 1) (e2 : (ρ * (2 * (2 * γ + g)) : ℂ) = 1) (n) :
    LP α γ g (WW σ ρ n) = (lev α γ g n : ℂ) • WW σ ρ n - ((2 * α - 13 / 20) * (2 * α + 2 * g + 13 / 20) / 2 : ℂ) • (X 0 * (X 1 * WW σ ρ n)) - (2 * γ * (γ + g) : ℂ) • (X 2 * (X 2 * WW σ ρ n)) := by
  obtain ⟨a, b, c⟩ := n
  --> a b c : ℕ
  --> ⊢ LP α γ g (WW σ ρ (a, b, c)) = ↑(lev α γ g (a, b, c)) • WW σ ρ (a, b, c) - … • (X 0 * (X 1 * WW σ ρ (a, b, c))) - (2 * ↑γ * (↑γ + ↑g)) • (X 2 * (X 2 * WW σ ρ (a, b, c)))
  have h0 : X 0 * pderiv 0 (WW σ ρ (a, b, c)) = (a:ℂ) • WW σ ρ (a, b, c) + (σ:ℂ) • pderiv 1 (pderiv 0 (WW σ ρ (a, b, c))) := by
    simp only [WW_d0, WW_d1, Derivation.map_smul, mul_smul_comm, WW_x0]; /-> ⊢ ↑a • (WW σ ρ (a - 1 + 1, b, c) + (↑σ * ↑b) • WW σ ρ (a - 1, b - 1, c)) = ↑a • WW σ ρ (a, b, c) + ↑σ • ↑a • ↑b • WW σ ρ (a - 1, b - 1, c) -/ cases a <;> (try simp only [Nat.add_sub_cancel]) <;> module
  have h1 : X 1 * pderiv 1 (WW σ ρ (a, b, c)) = (b:ℂ) • WW σ ρ (a, b, c) + (σ:ℂ) • pderiv 1 (pderiv 0 (WW σ ρ (a, b, c))) := by
    simp only [WW_d0, WW_d1, Derivation.map_smul, mul_smul_comm, WW_x1]; /-> ⊢ ↑b • (WW σ ρ (a, b - 1 + 1, c) + (↑σ * ↑a) • WW σ ρ (a - 1, b - 1, c)) = ↑b • WW σ ρ (a, b, c) + ↑σ • ↑a • ↑b • WW σ ρ (a - 1, b - 1, c) -/ cases b <;> (try simp only [Nat.add_sub_cancel]) <;> module
  have h2 : X 2 * pderiv 2 (WW σ ρ (a, b, c)) = (c:ℂ) • WW σ ρ (a, b, c) + (ρ:ℂ) • pderiv 2 (pderiv 2 (WW σ ρ (a, b, c))) := by
    simp only [WW_d2, Derivation.map_smul, mul_smul_comm, WW_x2]; /-> ⊢ ↑c • (WW σ ρ (a, b, c - 1 + 1) + (↑ρ * ↑(c - 1)) • WW σ ρ (a, b, c - 1 - 1)) = ↑c • WW σ ρ (a, b, c) + ↑ρ • ↑c • ↑(c - 1) • WW σ ρ (a, b, c - 1 - 1) -/ cases c <;> (try simp only [Nat.add_sub_cancel]) <;> module
  generalize WW σ ρ (a, b, c) = P at *
  --> P : Pol;  h0 : X 0 * (pderiv 0) P = ↑a • P + ↑σ • (pderiv 1) ((pderiv 0) P)
  --> h1 : X 1 * (pderiv 1) P = ↑b • P + ↑σ • (pderiv 1) ((pderiv 0) P)
  --> h2 : X 2 * (pderiv 2) P = ↑c • P + ↑ρ • (pderiv 2) ((pderiv 2) P)
  --> ⊢ LP α γ g P = ↑(lev α γ g (a, b, c)) • P - … • (X 0 * (X 1 * P)) - (2 * ↑γ * (↑γ + ↑g)) • (X 2 * (X 2 * P))
  simp only [LP, cP, Matrix.cons_val, kb0, kb1, kb2, map_sub, Derivation.map_smul, pderiv_mul, pderiv_X_self, one_mul, mul_sub (X _ : Pol), mul_smul_comm, h0, h1, h2, lev]
  match_scalars <;> first | ring1 | linear_combination 2 * e1 | linear_combination e2 / 2

def rhoM (Y : ℝ) : RM := ⟨rho2 Y, by
  --> ⊢ rho2 Y ∈ RM
  have := Tm.pol ![Y, Y, 0] (X 0 * X 1); simp [← rho2_eq] at this; /-> this : Tm fun x => ↑(rho2 Y x) -/ exact this⟩
def zM : RM := ⟨fun x => x 2, Tm.coord 2⟩
def r2M (Y : ℝ) : RM := rhoM Y + zM * zM

/-- The spectrum of an oscillator in the field, with a Gaussian weight. -/
theorem zone (s : Sh) {g α γ c G : ℝ} (E : ℝ) (hg : 0 ≤ g) (ha : s.a = α + g) (hc : s.c = γ + g) (hα : 13 / 20 ≤ 2 * α) (hγ : 0 < γ) (c0 : 0 ≤ c)
    (G1 : (2 * α - 13 / 20) * (2 * α + 2 * g + 13 / 20) / 2 ≤ G) (G2 : 2 * γ * (γ + g) ≤ G) (low : Finset (ℕ × ℕ × ℕ)) (hl : ∀ n, lev α γ g n < E → n ∈ low) {ψ} (hψ : ψ ∈ Dom) :
    0 ≤ Q (c • gaM s.X g g hg hg) (c • gaM s.X g g hg hg * (G • r2M s.X - E • 1)) ψ +
      ∑ n ∈ low, ‖⟪(√(c * (E - lev α γ g n) / WN (2 * α + g) (2 * γ + g) n) : ℂ) • pg s (WW (1 / (2 * α + g)) (1 / (2 * (2 * γ + g))) n), ψ.1⟫‖ ^ 2 := by
  have a0 : 0 < α := by linarith
  let s0 : Sh := ⟨s.X, α, γ, a0, hγ⟩
  let s1 : Sh := ⟨s.X, α + g / 2, γ + g / 2, by positivity, by positivity⟩
  have orth := WW_orth s1 (p := 2 * α + g) (q := 2 * γ + g) (by simp only [s1]; ring) (by simp only [s1]; ring) rfl rfl
  --> orth : ∀ (n n' : ℕ × ℕ × ℕ), ⟪(pg s1) (WW (1 / (2 * α + g)) (1 / (2 * (2 * γ + g))) n), (pg s1) (WW (1 / (2 * α + g)) (1 / (2 * (2 * γ + g))) n')⟫ = if n = n' then ↑(WN (2 * α + g) (2 * γ + g) n) else 0
  have eig := WW_eig α γ g (1 / (2 * α + g)) (1 / (2 * (2 * γ + g))) (by norm_cast; field_simp) (by norm_cast; /-> ⊢ 1 / (2 * (2 * γ + g)) * (2 * (2 * γ + g)) = 1 -/ field_simp)
  --> eig : ∀ (n : ℕ × ℕ × ℕ), LP α γ g (WW (1 / (2 * α + g)) (1 / (2 * (2 * γ + g))) n) = ↑(lev α γ g n) • WW (1 / (2 * α + g)) (1 / (2 * (2 * γ + g))) n - ((2 * ↑α - 13 / 20) * (2 * ↑α + 2 * ↑g + 13 / 20) / 2) • (X 0 * (X 1 * WW (1 / (2 * α + g)) (1 / (2 * (2 * γ + g))) n)) - (2 * ↑γ * (↑γ + ↑g)) • (X 2 * (X 2 * WW (1 / (2 * α + g)) (1 / (2 * (2 * γ + g))) n))
  have N0 : ∀ n, 0 < WN (2 * α + g) (2 * γ + g) n := fun n => by unfold WN vol; /-> n : ℕ × ℕ × ℕ  ⊢ 0 < Real.pi / (2 * α + g) * √(Real.pi / (2 * γ + g)) * (↑n.1.factorial * (1 / (2 * α + g)) ^ n.1 * (↑n.2.1.factorial * (1 / (2 * α + g)) ^ n.2.1) * (↑n.2.2.factorial * (1 / (2 * (2 * γ + g))) ^ n.2.2)) -/ positivity
  generalize WN (2 * α + g) (2 * γ + g) = N at *
  --> N : ℕ × ℕ × ℕ → ℝ;  orth : ∀ (n n' : ℕ × ℕ × ℕ), … = if n = n' then ↑(N n) else 0
  --> N0 : ∀ (n : ℕ × ℕ × ℕ), 0 < N n
  --> ⊢ 0 ≤ … + ∑ n ∈ low, ‖⟪↑√(c * (E - lev α γ g n) / N n) • …, ψ.1⟫‖ ^ 2
  generalize 1 / (2 * α + g) = σ at *
  --> σ : ℝ
  --> eig : ∀ (n : ℕ × ℕ × ℕ), LP α γ g (WW σ (1 / (2 * (2 * γ + g))) n) = ↑(lev α γ g n) • WW σ (1 / (2 * (2 * γ + g))) n - … • (X 0 * (X 1 * WW σ (1 / (2 * (2 * γ + g))) n)) - (2 * ↑γ * (↑γ + ↑g)) • (X 2 * (X 2 * WW σ (1 / (2 * (2 * γ + g))) n))
  --> orth : ∀ (n n' : ℕ × ℕ × ℕ), ⟪(pg s1) (WW σ (1 / (2 * (2 * γ + g))) n), (pg s1) (WW σ (1 / (2 * (2 * γ + g))) n')⟫ = if n = n' then ↑(N n) else 0
  --> ⊢ 0 ≤ … + ∑ n ∈ low, ‖⟪↑√(c * (E - lev α γ g n) / N n) • (pg s) (WW σ (1 / (2 * (2 * γ + g))) n), ψ.1⟫‖ ^ 2
  generalize 1 / (2 * (2 * γ + g)) = ρ at *
  --> ρ : ℝ
  --> eig : ∀ (n : ℕ × ℕ × ℕ), LP α γ g (WW σ ρ n) = ↑(lev α γ g n) • WW σ ρ n - … • (X 0 * (X 1 * WW σ ρ n)) - (2 * ↑γ * (↑γ + ↑g)) • (X 2 * (X 2 * WW σ ρ n))
  --> orth : ∀ (n n' : ℕ × ℕ × ℕ), ⟪(pg s1) (WW σ ρ n), (pg s1) (WW σ ρ n')⟫ = if n = n' then ↑(N n) else 0
  --> ⊢ 0 ≤ … + ∑ n ∈ low, ‖⟪↑√(c * (E - lev α γ g n) / N n) • (pg s) (WW σ ρ n), ψ.1⟫‖ ^ 2
  let e n : Pol := ((√(N n))⁻¹ : ℂ) • WW σ ρ n
  have on : Orthonormal ℂ fun n => pg s1 (e n) := orthonormal_iff_ite.2 fun n k => by
    --> n k : ℕ × ℕ × ℕ  ⊢ ⟪(pg s1) (e n), (pg s1) (e k)⟫ = if n = k then 1 else 0
    simp only [e, map_smul, inner_smul_left, inner_smul_right, orth]; split_ifs with h
    --> h : n = k  ⊢ (↑√(N k))⁻¹ * ((starRingEnd ℂ) (↑√(N n))⁻¹ * ↑(N n)) = 1
    · subst h; have := N0 n; simp; norm_cast; field_simp; /-> this : 0 < N n  ⊢ N n = √(N n) ^ 2 -/ rw [Real.sq_sqrt this.le]
    --> h : ¬n = k  ⊢ (↑√(N k))⁻¹ * ((starRingEnd ℂ) (↑√(N n))⁻¹ * 0) = 0
    · simp
  let z n := ⟪pg s (e n), ψ.1⟫
  have g2 : 0 ≤ g / 2 := by positivity
  have sh1 := pg_shift s1 s (g / 2) rfl (by simp only [s1]; linarith) (by simp only [s1]; /-> ⊢ s.c = γ + g / 2 + g / 2 -/ linarith)
  --> sh1 : ∀ (P : Pol) (x : Space), ((pg s) P) x = ↑(ga s1.X (g / 2) (g / 2) x) * ((pg s1) P) x
  have par : HasSum (fun n => ‖z n‖ ^ 2) (wn ψ.1 (gaM s.X g g hg hg)) := by
    have on' : Orthonormal ℂ fun n => toL (pg s1 (e n)) := on
    let B := HilbertBasis.mkOfOrthogonalEqBot on' (by
      --> ⊢ (Submodule.span ℂ (Set.range fun n => toL ((pg s1) (e n))))ᗮ = ⊥
      rw [Submodule.eq_bot_iff]; refine fun f hf => pg_dense s1 f fun P => hf _ ?_
      --> f : ↥(Lp ℂ 2 volume);  hf : f ∈ (Submodule.span ℂ (Set.range fun n => toL ((pg s1) (e n))))ᗮ;  P : Pol
      --> ⊢ toL ((pg s1) P) ∈ Submodule.span ℂ (Set.range fun n => toL ((pg s1) (e n)))
      have m : ∀ n, WW σ ρ n ∈ Submodule.span ℂ (Set.range (WW σ ρ)) := fun n => Submodule.subset_span ⟨n, rfl⟩
      have : P ∈ Submodule.span ℂ (Set.range (WW σ ρ)) := by
        induction P using MvPolynomial.induction_on with
        --> c0 : 0 ≤ c✝;  c : ℂ  ⊢ C c ∈ Submodule.span ℂ (Set.range (WW σ ρ))
        | C c => rw [C_eq_smul_one]; /-> ⊢ c • 1 ∈ Submodule.span ℂ (Set.range (WW σ ρ)) -/ exact Submodule.smul_mem _ _ (by convert m (0, 0, 0); /-> ⊢ 1 = WW σ ρ (0, 0, 0) -/ simp [WW, W2, W1])
        --> P Q : MvPolynomial (Fin 3) ℂ;  h : P ∈ Submodule.span ℂ (Set.range (WW σ ρ))
        --> k : Q ∈ Submodule.span ℂ (Set.range (WW σ ρ))  ⊢ P + Q ∈ Submodule.span ℂ (Set.range (WW σ ρ))
        | add P Q h k => exact add_mem h k
        | mul_X P l h =>
          --> P : MvPolynomial (Fin 3) ℂ;  l : Fin 3;  h : P ∈ Submodule.span ℂ (Set.range (WW σ ρ))
          --> ⊢ P * X l ∈ Submodule.span ℂ (Set.range (WW σ ρ))
          rw [mul_comm]; refine (Submodule.span_le (p := (Submodule.span ℂ _).comap (LinearMap.mulLeft ℂ (X l : Pol)))).2 ?_ h
          --> ⊢ Set.range (WW σ ρ) ⊆ ↑(Submodule.comap (LinearMap.mulLeft ℂ (X l)) (Submodule.span ℂ (Set.range (WW σ ρ))))
          rintro _ ⟨⟨a, b, c⟩, rfl⟩
          --> c0 : 0 ≤ c✝;  a b c : ℕ
          --> ⊢ WW σ ρ (a, b, c) ∈ ↑(Submodule.comap (LinearMap.mulLeft ℂ (X l)) (Submodule.span ℂ (Set.range (WW σ ρ))))
          fin_cases l <;> simp [WW_x0, WW_x1, WW_x2] <;> exact add_mem (m _) (Submodule.smul_mem _ _ (m _))
      refine (Submodule.span_le (p := (Submodule.span ℂ _).comap (toL ∘ₗ pg s1))).2 ?_ this
      --> ⊢ Set.range (WW σ ρ) ⊆ ↑(Submodule.comap (toL ∘ₗ pg s1) (Submodule.span ℂ …))
      rintro _ ⟨n, rfl⟩
      --> n : ℕ × ℕ × ℕ
      --> ⊢ WW σ ρ n ∈ ↑(Submodule.comap (toL ∘ₗ pg s1) (Submodule.span ℂ (Set.range fun n => toL ((pg s1) (e n)))))
      exact (Submodule.smul_mem_iff _ (s := ((√(N n))⁻¹ : ℂ)) (by simpa using (Real.sqrt_pos.2 (N0 n)).ne')).1 (Submodule.mem_comap.2 (Submodule.subset_span ⟨n, rfl⟩)))
    let f := mul (gaM s.X (g / 2) (g / 2) g2 g2) ψ.1
    have hz : ∀ n, ⟪B n, toL f⟫ = z n := fun n => by
      --> n : ℕ × ℕ × ℕ  ⊢ ⟪B n, toL f⟫ = z n
      rw [HilbertBasis.coe_mkOfOrthogonalEqBot]; change ⟪pg s1 (e n), f⟫ = _
      --> ⊢ ⟪(pg s1) (e n), f⟫ = z n
      rw [← mul_adj]; congr 1; ext x; /-> x : Space  ⊢ ((mul (gaM s.X (g / 2) (g / 2) g2 g2)) ((pg s1) (e n))) x = ((pg s) (e n)) x -/ exact (sh1 _ x).symm
    convert Complex.hasSum_re (B.hasSum_inner_mul_inner (toL f) (toL f)) using 1
    --> ⊢ (fun n => ‖z n‖ ^ 2) = fun x => (⟪toL f, B x⟫ * ⟪B x, toL f⟫).re
    · ext n; rw [← inner_conj_symm (toL f), hz, Complex.conj_mul']; /-> n : ℕ × ℕ × ℕ  ⊢ ‖z n‖ ^ 2 = (↑‖z n‖ ^ 2).re -/ norm_cast
    --> ⊢ (wn ψ.1) (gaM s.X g g hg hg) = ⟪toL f, toL f⟫.re
    · change _ = ⟪f, f⟫.re
      --> ⊢ (wn ψ.1) (gaM s.X g g hg hg) = ⟪f, f⟫.re
      rw [mul_adj]; refine (mul_re _ _).symm.trans ?_; congr 2; ext x
      --> x : Space  ⊢ ((mul (gaM s.X g g hg hg)) ψ.1) x = ((mul (gaM s.X (g / 2) (g / 2) g2 g2)) f) x
      simp only [f, mul_apply, gaM, ga_eq, ← mul_assoc, ← Complex.exp_add]; congr 2; push_cast; /-> ⊢ -↑g * (co 0 x - ↑s.X) * (co 1 x - ↑s.X) - ↑g * co 2 x ^ 2 = -(↑g / 2) * (co 0 x - ↑s.X) * (co 1 x - ↑s.X) - ↑g / 2 * co 2 x ^ 2 + (-(↑g / 2) * (co 0 x - ↑s.X) * (co 1 x - ↑s.X) - ↑g / 2 * co 2 x ^ 2) -/ ring
  let m : RM := c • gaM s.X g g hg hg
  have mx : ∀ x, m.1 x = c * ga s.X g g x := fun _ => rfl
  have m0 : ∀ x, 0 ≤ m.1 x := fun x => mul_nonneg c0 (ga_pos _ _ _ _).le
  let V : RM := m * (((2 * α - 13 / 20) * (2 * α + 2 * g + 13 / 20) / 2) • rhoM s.X + (2 * γ * (γ + g)) • (zM * zM))
  have Vx : ∀ x, V.1 x = m.1 x * ((2 * α - 13 / 20) * (2 * α + 2 * g + 13 / 20) / 2 * rho2 s.X x + 2 * γ * (γ + g) * x 2 ^ 2) := fun _ => by rw [sq]; /-> x✝ : Space  ⊢ ↑V x✝ = ↑m x✝ * ((2 * α - 13 / 20) * (2 * α + 2 * g + 13 / 20) / 2 * rho2 s.X x✝ + 2 * γ * (γ + g) * (x✝.ofLp 2 * x✝.ofLp 2)) -/ rfl
  have r0 : ∀ x, 0 ≤ rho2 s.X x := fun x => by unfold rho2; /-> x : Space  ⊢ 0 ≤ (x.ofLp 0 - s.X) ^ 2 + x.ofLp 1 ^ 2 -/ positivity
  have gr : ∀ n, (pg s0 (e n), ((c * lev α γ g n : ℝ) : ℂ) • pg s (e n)) ∈ Gr m V := fun n => by
    --> n : ℕ × ℕ × ℕ  ⊢ ((pg s0) (e n), ↑(c * lev α γ g n) • (pg s) (e n)) ∈ Gr m V
    convert (Gr m V).smul_mem ((√(N n))⁻¹ : ℂ) (Gr_pg s0 hg c m V mx (WW σ ρ n)) using 1
    --> ⊢ … = (↑√(N n))⁻¹ • ((pg s0) (WW σ ρ n), (mul m) ((pg s0) (LP s0.a s0.c g (WW σ ρ n))) + (mul V) ((pg s0) (WW σ ρ n)))
    refine Prod.ext (map_smul _ _ _) (H.ext fun x => ?_)
    --> x : Space  ⊢ ….2 x = ((↑√(N n))⁻¹ • …).2 x
    simp only [Prod.smul_snd, H.smul_apply, H.add_apply, mul_apply, Vx, mx, pg_shift s0 s g rfl ha hc]
    --> ⊢ ↑(c * lev α γ g n) * (↑(ga s0.X g g x) * ((pg s0) (e n)) x) = (↑√(N n))⁻¹ * (↑(c * ga s.X g g x) * … x + ↑(c * ga s.X g g x * ((2 * α - 13 / 20) * (2 * α + 2 * g + 13 / 20) / 2 * rho2 s.X x + 2 * γ * (γ + g) * x.ofLp 2 ^ 2)) * ((pg s0) (WW σ ρ n)) x)
    simp [s0, eig, e, pg_apply, rho2_eq, co2, Sh.m]; ring
  have bes : ∀ t : Finset _, ∑ n ∈ t, c * lev α γ g n * ‖z n‖ ^ 2 ≤ Q m V ψ := fun t => by
    --> t : Finset (ℕ × ℕ × ℕ)  ⊢ ∑ n ∈ t, c * lev α γ g n * ‖z n‖ ^ 2 ≤ Q m V ψ
    obtain ⟨χ, -, -, h⟩ := Gr_expand (Gr_sum t z _ _ fun n _ => gr n) hψ
    --> χ : Jet
    --> h : Q m V ψ = Q m V χ + 2 * ⟪∑ i ∈ t, z i • ↑(c * lev α γ g i) • (pg s) (e i), ψ.1⟫.re - ⟪∑ i ∈ t, z i • ↑(c * lev α γ g i) • (pg s) (e i), ∑ i ∈ t, z i • (pg s0) (e i)⟫.re
    have p : Q 0 0 χ ≤ Q m V χ := Q_mono m0 (fun x => by
      --> x : Space  ⊢ ↑0 x ≤ ↑V x
      rw [Vx]; have := r0 x; have := sub_nonneg.2 hα; exact mul_nonneg (m0 x) (by positivity)) χ
    have k : ∀ f : H, (∀ n ∈ t, ⟪pg s (e n), f⟫ = z n) → ⟪∑ n ∈ t, z n • ((c * lev α γ g n : ℝ) : ℂ) • pg s (e n), f⟫.re = ∑ n ∈ t, c * lev α γ g n * ‖z n‖ ^ 2 := fun f hf => by
      --> f : H;  hf : ∀ n ∈ t, ⟪(pg s) (e n), f⟫ = z n
      --> ⊢ ⟪∑ n ∈ t, z n • ↑(c * lev α γ g n) • (pg s) (e n), f⟫.re = ∑ n ∈ t, c * lev α γ g n * ‖z n‖ ^ 2
      rw [sum_inner, Complex.re_sum]; /-> ⊢ ∑ i ∈ t, ⟪z i • ↑(c * lev α γ g i) • (pg s) (e i), f⟫.re = ∑ n ∈ t, c * lev α γ g n * ‖z n‖ ^ 2 -/ exact sum_congr rfl fun n hn => by rw [inner_smul_left, inner_smul_left, hf n hn, Complex.conj_ofReal, re_sq]
    have o : ∀ n k, ⟪pg s (e n), pg s0 (e k)⟫ = if n = k then 1 else 0 := fun n k => by
      --> n k : ℕ × ℕ × ℕ  ⊢ ⟪(pg s) (e n), (pg s0) (e k)⟫ = if n = k then 1 else 0
      rw [← orthonormal_iff_ite.1 on]; simp only [H.inner_def, sh1, pg_shift s0 s1 (g / 2) rfl rfl rfl]; congr 1; ext x; simp [s0, s1]; /-> x : Space  ⊢ (long) -/ ring
    rw [k ψ.1 fun _ _ => rfl, k _ fun n hn => by simp [inner_sum, inner_smul_right, o, hn]] at h
    --> h : Q m V ψ = Q m V χ + 2 * ∑ n ∈ t, c * lev α γ g n * ‖z n‖ ^ 2 - ∑ n ∈ t, c * lev α γ g n * ‖z n‖ ^ 2
    rw [Q] at p; simp only [map_zero] at p; /-> p : 2 * 0 + 1 / 2 * 0 + 0 ≤ Q m V χ -/ linarith
  --> bes : ∀ (t : Finset (ℕ × ℕ × ℕ)), ∑ n ∈ t, c * lev α γ g n * ‖z n‖ ^ 2 ≤ Q m V ψ
  have mono : Q m V ψ ≤ Q m (m * (G • r2M s.X - E • 1) + (c * E) • gaM s.X g g hg hg) ψ := Q_mono (fun _ => le_rfl) (fun x => by
    --> x : Space  ⊢ ↑V x ≤ ↑(m * (G • r2M s.X - E • 1) + (c * E) • gaM s.X g g hg hg) x
    rw [Vx]; change _ ≤ m.1 x * (G * (rho2 s.X x + x 2 * x 2) - E * 1) + c * E * ga s.X g g x
    --> ⊢ ↑m x * ((2 * α - 13 / 20) * (2 * α + 2 * g + 13 / 20) / 2 * rho2 s.X x + 2 * γ * (γ + g) * x.ofLp 2 ^ 2) ≤ ↑m x * (G * (rho2 s.X x + x.ofLp 2 * x.ofLp 2) - E * 1) + c * E * ga s.X g g x
    have := m0 x; have := r0 x
    --> this✝ : 0 ≤ ↑m x;  this : 0 ≤ rho2 s.X x
    linear_combination m.1 x * rho2 s.X x * G1 + m.1 x * x 2 ^ 2 * G2 + E * mx x) ψ
  have fin : c * E * wn ψ.1 (gaM s.X g g hg hg) ≤ Q m V ψ + ∑ n ∈ low, ‖⟪(√(c * (E - lev α γ g n) / N n) : ℂ) • pg s (WW σ ρ n), ψ.1⟫‖ ^ 2 := by
    refine hasSum_le_of_sum_le (par.mul_left (c * E)) fun t => le_trans ?_ (add_le_add (bes t) (sum_le_sum_of_subset_of_nonneg (inter_subset_right (s₁ := t)) fun _ _ _ => sq_nonneg _))
    --> t : Finset (ℕ × ℕ × ℕ)
    --> ⊢ ∑ i ∈ t, c * E * ‖z i‖ ^ 2 ≤ ∑ n ∈ t, c * lev α γ g n * ‖z n‖ ^ 2 + ∑ i ∈ t ∩ low, ‖⟪↑√(c * (E - lev α γ g i) / N i) • (pg s) (WW σ ρ i), ψ.1⟫‖ ^ 2
    rw [← sum_ite_mem, ← sum_add_distrib]; refine sum_le_sum fun n _ => ?_
    --> n : ℕ × ℕ × ℕ;  x✝ : n ∈ t
    --> ⊢ c * E * ‖z n‖ ^ 2 ≤ c * lev α γ g n * ‖z n‖ ^ 2 + if n ∈ low then ‖⟪↑√(c * (E - lev α γ g n) / N n) • (pg s) (WW σ ρ n), ψ.1⟫‖ ^ 2 else 0
    split_ifs with h
    --> h : n ∈ low  ⊢ c * E * ‖z n‖ ^ 2 ≤ c * lev α γ g n * ‖z n‖ ^ 2 + …
    · rw [Real.sqrt_div' _ (N0 n).le, Complex.ofReal_div, div_eq_mul_inv, mul_smul, ← map_smul, inner_smul_left, norm_mul, mul_pow, Complex.norm_conj, Complex.norm_real, Real.norm_eq_abs, sq_abs, Real.sq_sqrt']
      --> ⊢ c * E * ‖z n‖ ^ 2 ≤ c * lev α γ g n * ‖z n‖ ^ 2 + max (c * (E - lev α γ g n)) 0 * ‖⟪(pg s) ((↑√(N n))⁻¹ • WW σ ρ n), ψ.1⟫‖ ^ 2
      change _ ≤ _ + _ * ‖z n‖ ^ 2
      --> ⊢ c * E * ‖z n‖ ^ 2 ≤ c * lev α γ g n * ‖z n‖ ^ 2 + max (c * (E - lev α γ g n)) 0 * ‖z n‖ ^ 2
      linear_combination ‖z n‖ ^ 2 * le_max_left (c * (E - lev α γ g n)) 0
    --> h : n ∉ low  ⊢ c * E * ‖z n‖ ^ 2 ≤ c * lev α γ g n * ‖z n‖ ^ 2 + 0
    · linear_combination c * ‖z n‖ ^ 2 * not_lt.1 (mt (hl n) h)
  change 0 ≤ Q m (m * _) ψ + _
  --> ⊢ 0 ≤ Q m (m * (G • r2M s.X - E • 1)) ψ + …
  simp only [Q, map_add, (wn ψ.1).map_smul, smul_eq_mul] at mono fin ⊢; /-> fin : … ≤ 2 * (wn (ψ.2 0)) m + 1 / 2 * (wn (ψ.2 2)) m + (wn ψ.1) V + …;  mono : 2 * (wn (ψ.2 0)) m + 1 / 2 * (wn (ψ.2 2)) m + (wn ψ.1) V ≤ 2 * (wn (ψ.2 0)) m + 1 / 2 * (wn (ψ.2 2)) m + ((wn ψ.1) (m * (G • r2M s.X - E • 1)) + c * E * (wn ψ.1) (gaM s.X g g hg hg))  ⊢ 0 ≤ 2 * (wn (ψ.2 0)) m + 1 / 2 * (wn (ψ.2 2)) m + (wn ψ.1) (m * (G • r2M s.X - E • 1)) + … -/ linarith

/-- Lehmann's method, in orthogonal sectors. -/
theorem lehmann {m V Y ω : RM} (hY : ∀ x, 0 < ω.1 x ∧ 1 ≤ ω.1 x * Y.1 x) (nb : ℕ) (ns nc : ℕ → ℕ) (S v u h r : ℕ → ℕ → H) (Eb : ℕ → Submodule ℂ H)
    (ho : ∀ b < nb, ∀ c < nb, b ≠ c → ∀ f ∈ Eb b, ∀ g ∈ Eb c, ⟪f, g⟫ = 0 ∧ ⟪f, mul ω g⟫ = 0)
    (hE : ∀ b < nb, ∀ j, S b j ∈ Eb b ∧ v b j ∈ Eb b ∧ u b j ∈ Eb b ∧ r b j ∈ Eb b) (hg : ∀ b < nb, ∀ j, (u b j, h b j) ∈ Gr m V)
    (hr : ∀ b < nb, ∀ j, r b j = v b j - ∑ s ∈ range (ns b), ⟪S b s, u b j⟫ • S b s - h b j) (G : ℕ → ℕ → ℕ → ℝ)
    (hG : ∀ b < nb, ∀ i j, ⟪r b i, mul ω (r b j)⟫ + ⟪v b i + r b i, u b j⟫ = G b i j)
    (hp : ∀ b < nb, Numerics.psd (nc b) fun i j => (if i = j then 1 else 0) - G b i j)
    (hyp : ∀ ψ ∈ Dom, wn ψ.1 Y ≤ Q m V ψ + ∑ b ∈ range nb, ∑ s ∈ range (ns b), ‖⟪S b s, ψ.1⟫‖ ^ 2) {ψ} (hψ : ψ ∈ Dom) :
    ∑ b ∈ range nb, ∑ j ∈ range (nc b), ‖⟪v b j, ψ.1⟫‖ ^ 2 ≤ Q m V ψ + ∑ b ∈ range nb, ∑ s ∈ range (ns b), ‖⟪S b s, ψ.1⟫‖ ^ 2 := by
  let z b j := ⟪v b j, ψ.1⟫
  let L (f : ℕ → ℕ → H) := ∑ b ∈ range nb, ∑ j ∈ range (nc b), z b j • f b j
  have g : (L u, L h) ∈ Gr m V := by rw [prod_mk_sum]; /-> ⊢ ∑ x ∈ range nb, (∑ j ∈ range (nc x), z x j • u x j, ∑ j ∈ range (nc x), z x j • h x j) ∈ Gr m V -/ exact sum_mem fun b hb => Gr_sum _ _ _ _ fun j _ => hg b (mem_range.1 hb) j
  obtain ⟨χ, hχ, e, k⟩ := Gr_expand g hψ
  --> χ : Jet;  hχ : χ ∈ Dom;  e : χ.1 = ψ.1 - L u
  --> k : Q m V ψ = Q m V χ + 2 * ⟪L h, ψ.1⟫.re - ⟪L h, L u⟫.re
  let T : H →ₗ[ℂ] H := ∑ b ∈ range nb, ∑ s ∈ range (ns b), (innerₛₗ ℂ (S b s)).smulRight (S b s)
  have Tx : ∀ f, T f = ∑ b ∈ range nb, ∑ s ∈ range (ns b), ⟪S b s, f⟫ • S b s := fun f => by simp [T]
  have e1 : L h = L v - T (L u) - L r := by
    simp only [L, map_sum, map_smul, ← sum_sub_distrib]; refine sumc fun b hb => sumc fun j _ => ?_
    --> b : ℕ;  hb : b < nb;  j : ℕ;  x✝ : j < nc b
    --> ⊢ z b j • h b j = z b j • v b j - z b j • T (u b j) - z b j • r b j
    rw [hr b hb, Tx, sum_eq_single_of_mem b (mem_range.2 hb)]; /-> ⊢ z b j • h b j = z b j • v b j - z b j • ∑ s ∈ range (ns b), ⟪S b s, u b j⟫ • S b s - z b j • (v b j - ∑ s ∈ range (ns b), ⟪S b s, u b j⟫ • S b s - h b j) -/ · module
    --> ⊢ ∀ b_1 ∈ range nb, b_1 ≠ b → ∑ s ∈ range (ns b_1), ⟪S b_1 s, u b j⟫ • S b_1 s = 0
    exact fun c hc n => sumz fun s _ => by rw [(ho c (mem_range.1 hc) b hb n _ (hE c (mem_range.1 hc) s).1 _ (hE b hb j).2.2.1).1, zero_smul]
  have e2 : ∑ b ∈ range nb, ∑ s ∈ range (ns b), ‖⟪S b s, χ.1⟫‖ ^ 2 = ∑ b ∈ range nb, ∑ s ∈ range (ns b), ‖⟪S b s, ψ.1⟫‖ ^ 2 - 2 * ⟪T (L u), ψ.1⟫.re + ⟪T (L u), L u⟫.re := by
    simp only [Tx, sum_inner, Complex.re_sum, mul_sum, ← sum_sub_distrib, ← sum_add_distrib, e, inner_sub_right, inner_smul_left]
    --> ⊢ ∑ x ∈ range nb, ∑ x_1 ∈ range (ns x), ‖⟪S x x_1, ψ.1⟫ - ⟪S x x_1, L u⟫‖ ^ 2 = ∑ x ∈ range nb, ∑ x_1 ∈ range (ns x), (‖⟪S x x_1, ψ.1⟫‖ ^ 2 - 2 * ((starRingEnd ℂ) ⟪S x x_1, L u⟫ * ⟪S x x_1, ψ.1⟫).re + ((starRingEnd ℂ) ⟪S x x_1, L u⟫ * ⟪S x x_1, L u⟫).re)
    exact sumc fun b _ => sumc fun s _ => by simp only [Complex.sq_norm, Complex.normSq_apply, Complex.mul_re, Complex.sub_re, Complex.sub_im, Complex.conj_re, Complex.conj_im]; ring
  have e3 : 2 * ⟪L r, χ.1⟫.re ≤ wn χ.1 Y + ⟪L r, mul ω (L r)⟫.re := by
    generalize L r = f
    --> f : H  ⊢ 2 * ⟪f, χ.1⟫.re ≤ (wn χ.1) Y + ⟪f, (mul ω) f⟫.re
    rw [mul_re, H.inner_def]; change 2 * RCLike.re (K := ℂ) _ ≤ (∫ _, _) + _
    --> ⊢ 2 * RCLike.re (∫ (x : Space), (starRingEnd ℂ) (f x) * χ.1 x) ≤ (∫ (x : Space), ↑Y x * ‖χ.1 x‖ ^ 2) + ∫ (x : Space), ↑ω x * ‖f x‖ ^ 2
    rw [← integral_re (H.int _ _), ← integral_const_mul, ← integral_add (mul_int _ _) (mul_int _ _)]
    --> ⊢ ∫ (a : Space), 2 * RCLike.re ((starRingEnd ℂ) (f a) * χ.1 a) ≤ ∫ (a : Space), ↑Y a * ‖χ.1 a‖ ^ 2 + ↑ω a * ‖f a‖ ^ 2
    refine integral_mono ((H.int _ _).re.const_mul _) ((mul_int _ _).add (mul_int _ _)) fun x => ?_
    --> x : Space  ⊢ 2 * RCLike.re ((starRingEnd ℂ) (f x) * χ.1 x) ≤ ↑Y x * ‖χ.1 x‖ ^ 2 + ↑ω x * ‖f x‖ ^ 2
    have a := RCLike.re_le_norm (conj (f x) * χ.1 x); rw [norm_mul, Complex.norm_conj] at a
    --> a : RCLike.re ((starRingEnd ℂ) (f x) * χ.1 x) ≤ ‖f x‖ * ‖χ.1 x‖
    obtain ⟨w, y⟩ := hY x
    --> w : 0 < ↑ω x;  y : 1 ≤ ↑ω x * ↑Y x
    refine le_of_mul_le_mul_left ?_ w
    --> ⊢ ↑ω x * (2 * RCLike.re ((starRingEnd ℂ) (f x) * χ.1 x)) ≤ ↑ω x * (↑Y x * ‖χ.1 x‖ ^ 2 + ↑ω x * ‖f x‖ ^ 2)
    linear_combination 2 * ω.1 x * a + ‖χ.1 x‖ ^ 2 * y + sq_nonneg (‖χ.1 x‖ - ω.1 x * ‖f x‖)
  have e4 : ⟪L v, ψ.1⟫.re = ∑ b ∈ range nb, ∑ j ∈ range (nc b), ‖z b j‖ ^ 2 := by
    simp only [L, sum_inner, inner_smul_left, Complex.re_sum, z, Complex.conj_mul']; /-> ⊢ ∑ x ∈ range nb, ∑ i ∈ range (nc x), (↑‖⟪v x i, ψ.1⟫‖ ^ 2).re = ∑ x ∈ range nb, ∑ x_1 ∈ range (nc x), ‖⟪v x x_1, ψ.1⟫‖ ^ 2 -/ norm_cast
  have e5 : (⟪L r, mul ω (L r)⟫ + (⟪L v, L u⟫ + ⟪L r, L u⟫)).re ≤ ∑ b ∈ range nb, ∑ j ∈ range (nc b), ‖z b j‖ ^ 2 := by
    have : ⟪L r, mul ω (L r)⟫ + (⟪L v, L u⟫ + ⟪L r, L u⟫) = ∑ b ∈ range nb, ∑ i ∈ range (nc b), conj (z b i) * ∑ j ∈ range (nc b), z b j * G b i j := by
      simp only [L, sum_inner, inner_smul_left, ← sum_add_distrib, ← mul_add]; refine sumc fun b hb => sumc fun i _ => ?_
      --> b : ℕ;  hb : b < nb;  i : ℕ;  x✝ : i < nc b
      --> ⊢ (starRingEnd ℂ) (z b i) * (⟪r b i, (mul ω) (∑ b ∈ range nb, ∑ j ∈ range (nc b), z b j • r b j)⟫ + (⟪v b i, ∑ b ∈ range nb, ∑ j ∈ range (nc b), z b j • u b j⟫ + ⟪r b i, ∑ b ∈ range nb, ∑ j ∈ range (nc b), z b j • u b j⟫)) = …
      congr 1; rw [← inner_add_left]; simp only [map_sum, map_smul, inner_sum, inner_smul_right, ← sum_add_distrib, ← mul_add]
      --> ⊢ ∑ x ∈ range nb, ∑ x_1 ∈ range (nc x), z x x_1 * (⟪r b i, (mul ω) (r x x_1)⟫ + ⟪v b i + r b i, u x x_1⟫) = …
      rw [sum_eq_single_of_mem b (mem_range.2 hb)]; /-> ⊢ ∑ x ∈ range (nc b), z b x * (⟪r b i, (mul ω) (r b x)⟫ + ⟪v b i + r b i, u b x⟫) = … -/ · simp only [hG b hb]
      --> ⊢ ∀ b_1 ∈ range nb, b_1 ≠ b → ∑ x ∈ range (nc b_1), z b_1 x * (⟪r b i, (mul ω) (r b_1 x)⟫ + ⟪v b i + r b i, u b_1 x⟫) = 0
      refine fun c hc n => sumz fun j _ => ?_
      --> c : ℕ;  hc : c ∈ range nb;  n : c ≠ b;  j : ℕ;  x✝ : j < nc c
      --> ⊢ z c j * (⟪r b i, (mul ω) (r c j)⟫ + ⟪v b i + r b i, u c j⟫) = 0
      have o := ho b hb c (mem_range.1 hc) n.symm
      --> o : ∀ f ∈ Eb b, ∀ g ∈ Eb c, ⟪f, g⟫ = 0 ∧ ⟪f, (mul ω) g⟫ = 0
      obtain ⟨-, a1, -, a2⟩ := hE b hb i; obtain ⟨-, -, a3, a4⟩ := hE c (mem_range.1 hc) j
      --> a1 : v b i ∈ Eb b;  a2 : r b i ∈ Eb b;  a3 : u c j ∈ Eb c;  a4 : r c j ∈ Eb c
      rw [(o _ a2 _ a4).2, (o _ (add_mem a1 a2) _ a3).1]; /-> ⊢ z c j * (0 + 0) = 0 -/ simp
    rw [this, Complex.re_sum]; refine suml fun b hb => ?_
    --> b : ℕ;  hb : b < nb
    --> ⊢ (∑ i ∈ range (nc b), (starRingEnd ℂ) (z b i) * ∑ j ∈ range (nc b), z b j * ↑(G b i j)).re ≤ ∑ j ∈ range (nc b), ‖z b j‖ ^ 2
    rw [← sub_nonneg]; refine (psd_inner (hp b hb) (z b)).trans_eq ?_
    --> ⊢ ∑ i ∈ range (nc b), ∑ j ∈ range (nc b), ((if i = j then 1 else 0) - G b i j) * inner ℝ (z b i) (z b j) = ∑ j ∈ range (nc b), ‖z b j‖ ^ 2 - …
    simp only [sub_mul, sum_sub_distrib, mul_sum, Complex.re_sum]; congr 1
    --> ⊢ ∑ x ∈ range (nc b), ∑ x_1 ∈ range (nc b), (if x = x_1 then 1 else 0) * inner ℝ (z b x) (z b x_1) = ∑ j ∈ range (nc b), ‖z b j‖ ^ 2
    · exact sumc fun i hi => by simp only [ite_mul, one_mul, zero_mul, sum_ite_eq, mem_range, hi, if_true, real_inner_self_eq_norm_sq]
    --> ⊢ ∑ x ∈ range (nc b), ∑ x_1 ∈ range (nc b), G b x x_1 * inner ℝ (z b x) (z b x_1) = ∑ x ∈ range (nc b), ∑ i ∈ range (nc b), ((starRingEnd ℂ) (z b x) * (z b i * ↑(G b x i))).re
    · exact sumc fun i _ => sumc fun j _ => by simp; /-> i : ℕ;  x✝¹ : i < nc b;  j : ℕ;  x✝ : j < nc b  ⊢ G b i j * ((z b j).re * (z b i).re + (z b j).im * (z b i).im) = (z b i).re * ((z b j).re * G b i j) + (z b i).im * ((z b j).im * G b i j) -/ ring
  have e6 := hyp χ hχ
  --> e6 : (wn χ.1) Y ≤ Q m V χ + ∑ b ∈ range nb, ∑ s ∈ range (ns b), ‖⟪S b s, χ.1⟫‖ ^ 2
  rw [e2] at e6; nth_rw 1 [e] at e3
  --> e3 : 2 * ⟪L r, ψ.1 - L u⟫.re ≤ (wn χ.1) Y + ⟪L r, (mul ω) (L r)⟫.re
  --> e6 : (wn χ.1) Y ≤ Q m V χ + (∑ b ∈ range nb, ∑ s ∈ range (ns b), ‖⟪S b s, ψ.1⟫‖ ^ 2 - 2 * ⟪T (L u), ψ.1⟫.re + ⟪T (L u), L u⟫.re)
  simp only [e1, inner_sub_left, inner_sub_right, Complex.sub_re, Complex.add_re] at k e3 e5
  --> e5 : ⟪L r, (mul ω) (L r)⟫.re + (⟪L v, L u⟫.re + ⟪L r, L u⟫.re) ≤ ∑ b ∈ range nb, ∑ j ∈ range (nc b), ‖z b j‖ ^ 2
  --> k : Q m V ψ = Q m V χ + 2 * (⟪L v, ψ.1⟫.re - ⟪T (L u), ψ.1⟫.re - ⟪L r, ψ.1⟫.re) - (⟪L v, L u⟫.re - ⟪T (L u), L u⟫.re - ⟪L r, L u⟫.re)
  --> e3 : 2 * (⟪L r, ψ.1⟫.re - ⟪L r, L u⟫.re) ≤ (wn χ.1) Y + ⟪L r, (mul ω) (L r)⟫.re
  change ∑ b ∈ range nb, ∑ j ∈ range (nc b), ‖z b j‖ ^ 2 ≤ _
  --> ⊢ ∑ b ∈ range nb, ∑ j ∈ range (nc b), ‖z b j‖ ^ 2 ≤ …
  linarith

def Af (r : Space) : Space := !₂[-1.3 * r 1 / 2, 1.3 * r 0 / 2, 0]
def kd (f : Space → ℂ) (x : Space) : ℝ := ∑ k, ‖fderiv ℝ f x (ev3 k) + Complex.I * (Af x k : ℝ) * f x‖ ^ 2 / 2
def Test {E : Type} [NormedAddCommGroup E] [NormedSpace ℝ E] (f : E → ℂ) := ContDiff ℝ (⊤ : ℕ∞) f ∧ HasCompactSupport f
lemma Test.der {f : Space → ℂ} (h : Test f) (k) : Test (dd k f) :=
  ⟨ContDiff.sum fun j _ => contDiff_const.mul ((h.1.fderiv_right (by simp)).clm_apply contDiff_const),
    (h.2.fderiv ℝ).mono fun x hx e => hx (by simp [dd, e])⟩
lemma Test.hd {f : Space → ℂ} (h : Test f) : HD f fun k => dd k f := ⟨h.1.differentiable (by simp), fun _ _ => rfl⟩
lemma Test.dec {f : Space → ℂ} (h : Test f) : Dec f := .cpt h.1.continuous h.2
theorem pauli {f : Space → ℂ} (h : Test f) : ∃ ψ ∈ Dom, ⇑ψ.1 = f ∧ Integrable (kd f) ∧ ∫ x, kd f x = Q 1 ((13 / 20 : ℝ) • 1) ψ := by
  have sym : ∀ x, dd 0 (dd 1 f) x = dd 1 (dd 0 f) x := fun x => by
    --> x : Space  ⊢ dd 0 (dd 1 f) x = dd 1 (dd 0 f) x
    have d : DifferentiableAt ℝ (fderiv ℝ f) x := (h.1.fderiv_right (m := (⊤ : ℕ∞)) (by simp)).differentiable (by simp) x
    have e : ∀ k v, fderiv ℝ (dd k f) x v = ∑ j, cw k j * fderiv ℝ (fderiv ℝ f) x v (ev3 j) := fun k v => by
      --> k : Fin 3;  v : Space
      --> ⊢ (fderiv ℝ (dd k f) x) v = ∑ j, cw k j * ((fderiv ℝ (fderiv ℝ f) x) v) (ev3 j)
      have := HasFDerivAt.fun_sum (u := univ) fun j _ => (d.hasFDerivAt.clm_apply (hasFDerivAt_const (ev3 j) x)).const_mul (cw k j)
      --> this : HasFDerivAt (fun y => ∑ i, cw k i * (fderiv ℝ f y) (ev3 i)) (∑ i, cw k i • (fderiv ℝ f x ∘SL 0 + (fderiv ℝ (fderiv ℝ f) x).flip (ev3 i))) x
      unfold dd; rw [this.fderiv]; /-> ⊢ (∑ i, cw k i • (fderiv ℝ f x ∘SL 0 + (fderiv ℝ (fderiv ℝ f) x).flip (ev3 i))) v = … -/ simp
    have s := (h.1.contDiffAt (x := x)).isSymmSndFDerivAt (by simp; /-> ⊢ 2 ≤ ↑⊤ -/ exact WithTop.coe_le_coe.2 le_top)
    --> s : IsSymmSndFDerivAt ℝ f x
    rw [dd, dd]; simp only [e, mul_sum]; rw [sum_comm]; /-> ⊢ ∑ y, ∑ x_1, cw 0 x_1 * (cw 1 y * ((fderiv ℝ (fderiv ℝ f) x) (ev3 x_1)) (ev3 y)) = ∑ x_1, ∑ i, cw 1 x_1 * (cw 0 i * ((fderiv ℝ (fderiv ℝ f) x) (ev3 x_1)) (ev3 i)) -/ exact sum_congr rfl fun i _ => sum_congr rfl fun j _ => by rw [s]; /-> i : Fin 3;  x✝¹ : i ∈ univ;  j : Fin 3;  x✝ : j ∈ univ  ⊢ cw 0 j * (cw 1 i * ((fderiv ℝ (fderiv ℝ f) x) (ev3 i)) (ev3 j)) = cw 1 i * (cw 0 j * ((fderiv ℝ (fderiv ℝ f) x) (ev3 i)) (ev3 j)) -/ ring
  let F := H.mk f h.dec
  let G k := H.mk _ ((h.der k).dec.add (Tm.pol 0 (av k) f h.dec))
  let K k l := H.mk _ ((((h.der k).der l).dec.add ((Tm.pol 0 (pderiv l (av k)) f h.dec).add (Tm.pol 0 (av k) _ (h.der l).dec))).add (Tm.pol 0 (av l) _ (G k).dec))
  have c1 : CD F G := h.hd.congr (fun _ => rfl) (by simp [F, G])
  have c2 : ∀ k, CD (G k) (K k) := fun k => ((h.der k).hd.add ((HD.pol 0 (av k)).mul h.hd)).congr (fun _ => rfl) (by simp [K])
  have e : K 1 0 = K 0 1 - mul ((13 / 20 : ℝ) • 1) F := by ext x; simp [K, G, F, sym, av, pderiv_X]; /-> x : Space  ⊢ dd 1 (dd 0 f) x + (-(13 / 40 * f x) + -(13 / 40 * co 0 x * dd 0 f x)) + 13 / 40 * co 1 x * (dd 1 f x + -(13 / 40 * co 0 x * f x)) = dd 1 (dd 0 f) x + (13 / 40 * f x + 13 / 40 * co 1 x * dd 1 f x) + -(13 / 40 * co 0 x * (dd 0 f x + 13 / 40 * co 1 x * f x)) - 13 / 20 * f x -/ ring
  have n : wn (G 1) 1 = wn (G 0) 1 + wn F ((13 / 20 : ℝ) • 1) := by
    have a := c1.adj (c2 1) 0; rw [e, inner_sub_right, c1.adj (c2 0) 1] at a
    --> a : -⟪G (kb 1), G 0⟫ - ⟪F, (mul ((13 / 20) • 1)) F⟫ = -⟪G (kb 0), G 1⟫
    have o : ∀ f, mul 1 f = f := fun f => by ext; /-> h : Test f✝;  sym : ∀ (x : Space), dd 0 (dd 1 f✝) x = dd 1 (dd 0 f✝) x;  f : H;  x✝ : Space  ⊢ ((mul 1) f) x✝ = f x✝ -/ simp
    have w : ∀ f g, wn f g = ⟪f, mul g f⟫.re := fun f g => (mul_re g f).symm
    simp only [w, o, ← Complex.add_re]; congr 1; simp only [kb0, kb1] at a; /-> a : -⟪G 0, G 0⟫ - ⟪F, (mul ((13 / 20) • 1)) F⟫ = -⟪G 1, G 1⟫  ⊢ ⟪G 1, G 1⟫ = ⟪G 0, G 0⟫ + ⟪F, (mul ((13 / 20) • 1)) F⟫ -/ linear_combination a
  have k : kd f = fun x => (1 : RM).1 x * ‖G 0 x‖ ^ 2 + (1 : RM).1 x * ‖G 1 x‖ ^ 2 + 1 / 2 * ((1 : RM).1 x * ‖G 2 x‖ ^ 2) := by
    ext x; simp only [kd, Complex.sq_norm, Complex.normSq_apply]; simp [G, dd, Fin.sum_univ_three, cw, av, co, Af]; ring
  have i1 := (mul_int 1 (G 0)).fun_add (mul_int 1 (G 1)); have i2 := (mul_int 1 (G 2)).const_mul (1 / 2)
  --> i1 : Integrable (fun i => ↑1 i * ‖(G 0) i‖ ^ 2 + ↑1 i * ‖(G 1) i‖ ^ 2) volume
  --> i2 : Integrable (fun x => 1 / 2 * (↑1 x * ‖(G 2) x‖ ^ 2)) volume
  refine ⟨(F, G), c1, rfl, k ▸ i1.add i2, ?_⟩
  --> ⊢ ∫ (x : Space), kd f x = Q 1 ((13 / 20) • 1) (F, G)
  rw [k, integral_add i1 i2, integral_add (mul_int _ _) (mul_int _ _), integral_const_mul]
  --> ⊢ ((∫ (a : Space), ↑1 a * ‖(G 0) a‖ ^ 2) + ∫ (a : Space), ↑1 a * ‖(G 1) a‖ ^ 2) + 1 / 2 * ∫ (a : Space), ↑1 a * ‖(G 2) a‖ ^ 2 = Q 1 ((13 / 20) • 1) (F, G)
  change wn (G 0) 1 + wn (G 1) 1 + 1 / 2 * wn (G 2) 1 = _
  --> ⊢ (wn (G 0)) 1 + (wn (G 1)) 1 + 1 / 2 * (wn (G 2)) 1 = Q 1 ((13 / 20) • 1) (F, G)
  rw [n, Q]; /-> ⊢ (wn (G 0)) 1 + ((wn (G 0)) 1 + (wn F) ((13 / 20) • 1)) + 1 / 2 * (wn (G 2)) 1 = 2 * (wn ((F, G).2 0)) 1 + 1 / 2 * (wn ((F, G).2 2)) 1 + (wn (F, G).1) ((13 / 20) • 1) -/ ring
end Be
end

noncomputable section
namespace Be
open Finset MeasureTheory

/-! # Inequalities that follow from the anticommutation relations -/
section car
variable {E : Type*} [SeminormedAddCommGroup E] [InnerProductSpace ℝ E]
local notation "⟪" x ", " y "⟫" => inner ℝ x y

structure CAR (E : Type*) [SeminormedAddCommGroup E] [InnerProductSpace ℝ E] (M : ℕ) where
  a : ℕ → E →ₗ[ℝ] E
  c : ℕ → E →ₗ[ℝ] E
  adj : ∀ p u v, inner ℝ (c p u) v = inner ℝ u (a p v)
  aa : ∀ p q v, a p (a q v) = -a q (a p v)
  cc : ∀ p q v, c p (c q v) = -c q (c p v)
  ac : ∀ p < M, ∀ q < M, ∀ v, a p (c q v) = (if p = q then v else 0) - c q (a p v)

def L2 (n : ℕ) (g F : ℕ → ℕ → ℝ) : ℝ := ∑ i ∈ range n, ∑ j ∈ range n, F i j * g i j
def L4 (n : ℕ) (g F : ℕ → ℕ → ℕ → ℕ → ℝ) : ℝ :=
  ∑ i ∈ range n, ∑ j ∈ range n, ∑ k ∈ range n, ∑ l ∈ range n, F i j k l * g i j k l
lemma L2_add (n g) (F G : ℕ → ℕ → ℝ) : L2 n g (fun i j => F i j + G i j) = L2 n g F + L2 n g G := by
  simp only [L2, add_mul, sum_add_distrib]
lemma L2_sub (n g) (F G : ℕ → ℕ → ℝ) : L2 n g (fun i j => F i j - G i j) = L2 n g F - L2 n g G := by
  simp only [L2, sub_mul, sum_sub_distrib]
lemma L2_mul (n g) (c : ℝ) (F : ℕ → ℕ → ℝ) : L2 n g (fun i j => c * F i j) = c * L2 n g F := by
  simp only [L2, mul_sum, mul_assoc]
lemma L2_sum (n g m) (F : ℕ → ℕ → ℕ → ℝ) : L2 n g (fun i j => ∑ x ∈ range m, F x i j) = ∑ x ∈ range m, L2 n g (F x) := by
  induction m with
  --> ⊢ (L2 n g fun i j => ∑ x ∈ range 0, F x i j) = ∑ x ∈ range 0, L2 n g (F x)
  | zero => simp [L2]
  --> ih : (L2 n g fun i j => ∑ x ∈ range m, F x i j) = ∑ x ∈ range m, L2 n g (F x)
  --> ⊢ (L2 n g fun i j => ∑ x ∈ range (m + 1), F x i j) = ∑ x ∈ range (m + 1), L2 n g (F x)
  | succ m ih => simp only [sum_range_succ, L2_add, ih]
lemma L2_diag (n g) (F : ℕ → ℝ) : L2 n g (fun i j => if i = j then F i else 0) = ∑ i ∈ range n, F i * g i i :=
  sumc fun i hi => by simp [hi]
lemma L2_lt {a n} (h : a ≤ n) (g) (F : ℕ → ℕ → ℝ) : L2 n g (fun i j => if i < a ∧ j < a then F i j else 0) = L2 a g F := by
  simp only [L2, ite_and, ite_mul, zero_mul, sum_ite_irrel, sum_const_zero, sum_lt h]
lemma L4_add (n g) (F G : ℕ → ℕ → ℕ → ℕ → ℝ) : L4 n g (fun i j k l => F i j k l + G i j k l) = L4 n g F + L4 n g G := by
  simp only [L4, add_mul, sum_add_distrib]
lemma L4_sub (n g) (F G : ℕ → ℕ → ℕ → ℕ → ℝ) : L4 n g (fun i j k l => F i j k l - G i j k l) = L4 n g F - L4 n g G := by
  simp only [L4, sub_mul, sum_sub_distrib]
lemma L4_mul (n g) (c : ℝ) (F : ℕ → ℕ → ℕ → ℕ → ℝ) : L4 n g (fun i j k l => c * F i j k l) = c * L4 n g F := by
  simp only [L4, mul_sum, mul_assoc]
lemma L4_sum (n g m) (F : ℕ → ℕ → ℕ → ℕ → ℕ → ℝ) : L4 n g (fun i j k l => ∑ x ∈ range m, F x i j k l) = ∑ x ∈ range m, L4 n g (F x) := by
  induction m with
  --> ⊢ (L4 n g fun i j k l => ∑ x ∈ range 0, F x i j k l) = ∑ x ∈ range 0, L4 n g (F x)
  | zero => simp [L4]
  --> ih : (L4 n g fun i j k l => ∑ x ∈ range m, F x i j k l) = ∑ x ∈ range m, L4 n g (F x)
  --> ⊢ (L4 n g fun i j k l => ∑ x ∈ range (m + 1), F x i j k l) = ∑ x ∈ range (m + 1), L4 n g (F x)
  | succ m ih => simp only [sum_range_succ, L4_add, ih]
lemma L4_comm (n g F) : L4 n g F = L4 n F g := by simp only [L4, mul_comm]
lemma L4_congr {n} {g h : ℕ → ℕ → ℕ → ℕ → ℝ} (F) (e : ∀ i < n, ∀ j < n, ∀ k < n, ∀ l < n, g i j k l = h i j k l) : L4 n g F = L4 n h F :=
  sumc fun i hi => sumc fun j hj => sumc fun k hk => sumc fun l hl => by rw [e i hi j hj k hk l hl]
def gr (u : ℕ → ℕ → E) (i j k l : ℕ) : ℝ := ⟪u i j, u k l⟫
lemma L4_sq (n) (u : ℕ → ℕ → E) (t : ℕ → ℕ → ℝ) :
    ‖∑ i ∈ range n, ∑ j ∈ range n, t i j • u i j‖ ^ 2 = L4 n (gr u) fun i j k l => t i j * t k l := by
  rw [← real_inner_self_eq_norm_sq]; simp only [sum_inner]
  --> ⊢ ∑ x ∈ range n, ∑ i ∈ range n, ⟪t x i • u x i, …⟫ = …
  simp only [inner_sum, real_inner_smul_left]; /-> ⊢ ∑ x ∈ range n, ∑ x_1 ∈ range n, ∑ x_2 ∈ range n, ∑ x_3 ∈ range n, t x x_1 * ⟪u x x_1, t x_2 x_3 • u x_2 x_3⟫ = … -/ simp only [real_inner_smul_right, L4, gr, mul_assoc]
lemma sum_divmod (m n : ℕ) (f : ℕ → ℕ → ℝ) : ∑ p ∈ range (m * n), f (p / n) (p % n) = ∑ i ∈ range m, ∑ j ∈ range n, f i j := by
  induction m with
  | zero => simp
  | succ m ih =>
    rw [Nat.succ_mul, sum_range_add, ih, sum_range_succ]; congr 1
    exact sumc fun j hj => by rw [add_comm, Nat.add_mul_div_right _ _ (by omega), Nat.add_mul_mod_self_right, Nat.div_eq_of_lt hj, Nat.mod_eq_of_lt hj, zero_add]
def psd4 (n : ℕ) (F : ℕ → ℕ → ℕ → ℕ → ℝ) := Numerics.psd (n * n) fun p q => F (p / n) (p % n) (q / n) (q % n)
lemma L4_psd {n F} (h : psd4 n F) (u : ℕ → ℕ → E) : 0 ≤ L4 n (gr u) F := by
  refine (psd_inner h fun p => u (p / n) (p % n)).trans_eq ?_
  --> ⊢ ∑ i ∈ range (n * n), ∑ j ∈ range (n * n), F (i / n) (i % n) (j / n) (j % n) * ⟪u (i / n) (i % n), u (j / n) (j % n)⟫ = L4 n (gr u) F
  rw [L4, ← sum_divmod n n]; /-> ⊢ … = ∑ p ∈ range (n * n), ∑ k ∈ range n, ∑ l ∈ range n, F (p / n) (p % n) k l * gr u (p / n) (p % n) k l -/ exact sumc fun p _ => by rw [← sum_divmod n n]; /-> p : ℕ;  x✝ : p < n * n  ⊢ ∑ j ∈ range (n * n), F (p / n) (p % n) (j / n) (j % n) * ⟪u (p / n) (p % n), u (j / n) (j % n)⟫ = ∑ p_1 ∈ range (n * n), F (p / n) (p % n) (p_1 / n) (p_1 % n) * gr u (p / n) (p % n) (p_1 / n) (p_1 % n) -/ rfl
def asy (W : ℕ → ℕ → ℕ → ℕ → ℝ) (i j k l : ℕ) := W i j k l - W j i k l - W i j l k + W j i l k
lemma L4_s1 (n) {u : ℕ → ℕ → E} (h : ∀ i j, u i j = -u j i) (W : ℕ → ℕ → ℕ → ℕ → ℝ) : L4 n (gr u) (fun i j k l => W j i k l) = -L4 n (gr u) W := by
  rw [L4, sum_comm]; simp only [L4, ← sum_neg_distrib]
  --> ⊢ ∑ y ∈ range n, ∑ x ∈ range n, ∑ k ∈ range n, ∑ l ∈ range n, W y x k l * gr u x y k l = ∑ x ∈ range n, ∑ x_1 ∈ range n, ∑ x_2 ∈ range n, ∑ x_3 ∈ range n, -(W x x_1 x_2 x_3 * gr u x x_1 x_2 x_3)
  exact sumc fun i _ => sumc fun j _ => sumc fun k _ => sumc fun l _ => by rw [gr, h j i]; /-> i : ℕ;  x✝³ : i < n;  j : ℕ;  x✝² : j < n;  k : ℕ;  x✝¹ : k < n;  l : ℕ;  x✝ : l < n  ⊢ W i j k l * ⟪-u i j, u k l⟫ = -(W i j k l * gr u i j k l) -/ simp [gr]
lemma L4_s2 (n) {u : ℕ → ℕ → E} (h : ∀ i j, u i j = -u j i) (W : ℕ → ℕ → ℕ → ℕ → ℝ) : L4 n (gr u) (fun i j k l => W i j l k) = -L4 n (gr u) W := by
  simp only [L4, ← sum_neg_distrib]
  --> ⊢ ∑ x ∈ range n, ∑ x_1 ∈ range n, ∑ x_2 ∈ range n, ∑ x_3 ∈ range n, W x x_1 x_3 x_2 * gr u x x_1 x_2 x_3 = ∑ x ∈ range n, ∑ x_1 ∈ range n, ∑ x_2 ∈ range n, ∑ x_3 ∈ range n, -(W x x_1 x_2 x_3 * gr u x x_1 x_2 x_3)
  refine sumc fun i _ => sumc fun j _ => ?_
  --> i : ℕ;  x✝¹ : i < n;  j : ℕ;  x✝ : j < n
  --> ⊢ ∑ x ∈ range n, ∑ x_1 ∈ range n, W i j x_1 x * gr u i j x x_1 = ∑ x ∈ range n, ∑ x_1 ∈ range n, -(W i j x x_1 * gr u i j x x_1)
  rw [sum_comm]; /-> ⊢ ∑ y ∈ range n, ∑ x ∈ range n, W i j y x * gr u i j x y = … -/ exact sumc fun k _ => sumc fun l _ => by rw [gr, h l k]; /-> k : ℕ;  x✝¹ : k < n;  l : ℕ;  x✝ : l < n  ⊢ W i j k l * ⟪u i j, -u k l⟫ = -(W i j k l * gr u i j k l) -/ simp [gr]
def symP (i j k l : ℕ) : ℝ := if (i = k ∧ j = l) ∨ (i = l ∧ j = k) then 1 else 0
lemma L4_asy {n W} (hW : psd4 n fun i j k l => asy W i j k l + symP i j k l) {u : ℕ → ℕ → E} (h : ∀ i j, u i j = -u j i) : 0 ≤ L4 n (gr u) W := by
  have h1 := L4_psd hW u
  --> h1 : 0 ≤ L4 n (gr u) fun i j k l => asy W i j k l + symP i j k l
  simp only [asy, L4_add, L4_sub] at h1
  --> h1 : 0 ≤ (((L4 n (gr u) W - L4 n (gr u) fun i j => W j i) - L4 n (gr u) fun i j k l => W i j l k) + L4 n (gr u) fun i j k l => W j i l k) + L4 n (gr u) symP
  have h2 := L4_s2 n h symP
  --> h2 : (L4 n (gr u) fun i j k l => symP i j l k) = -L4 n (gr u) symP
  rw [show (fun i j k l => symP i j l k) = symP by ext; simp only [symP, or_comm]] at h2
  --> h2 : L4 n (gr u) symP = -L4 n (gr u) symP
  linarith [L4_s1 n h W, L4_s2 n h W, L4_s1 n h fun i j k l => W i j l k]
lemma norm_split (u v : E) {d : ℝ} (hd : 0 < d) : ‖u + v‖ ^ 2 ≤ (1 + d) * ‖u‖ ^ 2 + (1 + 1 / d) * ‖v‖ ^ 2 := by
  have : 0 ≤ (d * ‖u‖ - ‖v‖) ^ 2 / d := by positivity
  rw [show (d * ‖u‖ - ‖v‖) ^ 2 / d = d * ‖u‖ ^ 2 + 1 / d * ‖v‖ ^ 2 - 2 * (‖u‖ * ‖v‖) by field_simp; ring] at this
  --> this : 0 ≤ d * ‖u‖ ^ 2 + 1 / d * ‖v‖ ^ 2 - 2 * (‖u‖ * ‖v‖)
  rw [norm_add_sq_real]; /-> ⊢ ‖u‖ ^ 2 + 2 * ⟪u, v⟫ + ‖v‖ ^ 2 ≤ (1 + d) * ‖u‖ ^ 2 + (1 + 1 / d) * ‖v‖ ^ 2 -/ linarith [real_inner_le_norm u v]
lemma inner_ite (p : Prop) [Decidable p] (u v : E) : ⟪u, if p then v else 0⟫ = if p then ⟪u, v⟫ else 0 := by split_ifs <;> simp
lemma ite_inner (p : Prop) [Decidable p] (u v : E) : ⟪if p then v else 0, u⟫ = if p then ⟪v, u⟫ else 0 := by split_ifs <;> simp
lemma map_ite0 (p : Prop) [Decidable p] (f : E →ₗ[ℝ] E) (v : E) : f (if p then v else 0) = if p then f v else 0 := by split_ifs <;> simp
lemma inner_sums (m n) (u v : ℕ → E) : ⟪∑ i ∈ range m, u i, ∑ j ∈ range n, v j⟫ = ∑ i ∈ range m, ∑ j ∈ range n, ⟪u i, v j⟫ := by
  rw [sum_inner]; /-> ⊢ ∑ i ∈ range m, ⟪u i, ∑ j ∈ range n, v j⟫ = ∑ i ∈ range m, ∑ j ∈ range n, ⟪u i, v j⟫ -/ simp only [inner_sum]

namespace CAR
variable {M A : ℕ} (S : CAR E M)
lemma adj' (p u v) : ⟪u, S.c p v⟫ = ⟪S.a p u, v⟫ := by rw [real_inner_comm, S.adj, real_inner_comm]
lemma icc {p q} (hp : p < M) (hq : q < M) (u v) : ⟪S.c p u, S.c q v⟫ = (if p = q then ⟪u, v⟫ else 0) - ⟪S.a q u, S.a p v⟫ := by
  rw [S.adj, S.ac p hp q hq, inner_sub_right, S.adj', inner_ite]
def An (A : ℕ) (f : ℕ → ℝ) (v : E) := ∑ j ∈ range A, f j • S.a j v
def Cr (A : ℕ) (f : ℕ → ℝ) (v : E) := ∑ j ∈ range A, f j • S.c j v
lemma iCC (hA : A ≤ M) (f g u v) : ⟪S.Cr A f u, S.Cr A g v⟫ + ⟪S.An A f v, S.An A g u⟫ = (∑ j ∈ range A, f j * g j) * ⟪u, v⟫ := by
  simp only [Cr, An, inner_sums, ← sum_add_distrib, sum_mul]
  --> ⊢ ∑ x ∈ range A, ∑ x_1 ∈ range A, (⟪f x • (S.c x) u, g x_1 • (S.c x_1) v⟫ + ⟪f x • (S.a x) v, g x_1 • (S.a x_1) u⟫) = ∑ i ∈ range A, f i * g i * ⟪u, v⟫
  refine sumc fun i hi => ?_
  --> i : ℕ;  hi : i < A
  --> ⊢ ∑ x ∈ range A, (⟪f i • (S.c i) u, g x • (S.c x) v⟫ + ⟪f i • (S.a i) v, g x • (S.a x) u⟫) = f i * g i * ⟪u, v⟫
  rw [sumc (g := fun j => if i = j then f i * g j * ⟪u, v⟫ else 0)]
  --> ⊢ (∑ i_1 ∈ range A, if i = i_1 then f i * g i_1 * ⟪u, v⟫ else 0) = f i * g i * ⟪u, v⟫
  · simp [hi]
  --> ⊢ ∀ i_1 < A, ⟪f i • (S.c i) u, g i_1 • (S.c i_1) v⟫ + ⟪f i • (S.a i) v, g i_1 • (S.a i_1) u⟫ = if i = i_1 then f i * g i_1 * ⟪u, v⟫ else 0
  intro j hj
  --> j : ℕ;  hj : j < A
  --> ⊢ ⟪f i • (S.c i) u, g j • (S.c j) v⟫ + ⟪f i • (S.a i) v, g j • (S.a j) u⟫ = if i = j then f i * g j * ⟪u, v⟫ else 0
  simp only [real_inner_smul_left, real_inner_smul_right, S.icc (hi.trans_le hA) (hj.trans_le hA), real_inner_comm (S.a i v)]
  --> ⊢ g j * (f i * ((if i = j then ⟪u, v⟫ else 0) - ⟪(S.a i) v, (S.a j) u⟫)) + g j * (f i * ⟪(S.a i) v, (S.a j) u⟫) = …
  split_ifs <;> ring
lemma nCA (hA : A ≤ M) (f v) : ‖S.Cr A f v‖ ^ 2 + ‖S.An A f v‖ ^ 2 = (∑ j ∈ range A, f j ^ 2) * ‖v‖ ^ 2 := by
  simpa only [real_inner_self_eq_norm_sq, ← sq] using S.iCC hA f f v v
def X (A : ℕ) (t : ℕ → ℕ → ℝ) : E →ₗ[ℝ] E := ∑ i ∈ range A, ∑ j ∈ range A, t i j • (S.a j ∘ₗ S.a i)
def Xd (A : ℕ) (t : ℕ → ℕ → ℝ) (v : E) : E := ∑ i ∈ range A, ∑ j ∈ range A, t i j • S.c i (S.c j v)
lemma X_apply (t v) : S.X A t v = ∑ i ∈ range A, ∑ j ∈ range A, t i j • S.a j (S.a i v) := by simp [X]
lemma X_adj (t u v) : ⟪S.Xd A t u, v⟫ = ⟪u, S.X A t v⟫ := by
  simp only [X_apply, Xd, sum_inner, inner_sum, real_inner_smul_left, real_inner_smul_right, S.adj]
lemma X_a (t p v) : S.a p (S.X A t v) = S.X A t (S.a p v) := by
  simp only [X_apply, map_sum, map_smul]
  --> ⊢ ∑ x ∈ range A, ∑ x_1 ∈ range A, t x x_1 • (S.a p) ((S.a x_1) ((S.a x) v)) = ∑ i ∈ range A, ∑ j ∈ range A, t i j • (S.a j) ((S.a i) ((S.a p) v))
  exact sumc fun i _ => sumc fun j _ => by rw [S.aa p j, S.aa p i]; /-> i : ℕ;  x✝¹ : i < A;  j : ℕ;  x✝ : j < A  ⊢ t i j • -(S.a j) (-(S.a i) ((S.a p) v)) = t i j • (S.a j) ((S.a i) ((S.a p) v)) -/ simp
lemma X_c (hA : A ≤ M) {t : ℕ → ℕ → ℝ} (ht : ∀ i j, t i j = -t j i) {k} (hk : k < A) (v) :
    S.X A t (S.c k v) = S.c k (S.X A t v) + (2:ℝ) • S.An A (t k) v := by
  have : S.X A t (S.c k v) = ∑ i ∈ range A, ∑ j ∈ range A, (t i j • S.c k (S.a j (S.a i v)) + ((if i = k then t i j • S.a j v else 0) + (if j = k then t j i • S.a i v else 0))) := by
    rw [X_apply]; refine sumc fun i hi => sumc fun j hj => ?_
    --> i : ℕ;  hi : i < A;  j : ℕ;  hj : j < A  ⊢ t i j • (S.a j) ((S.a i) ((S.c k) v)) = … + …
    rw [S.ac i (by omega) k (by omega), map_sub, S.ac j (by omega) k (by omega), ht j i, map_ite0]
    --> ⊢ t i j • ((if i = k then (S.a j) v else 0) - ((if j = k then (S.a i) v else 0) - (S.c k) ((S.a j) ((S.a i) v)))) = … + (… + if j = k then -t i j • (S.a i) v else 0)
    split_ifs <;> module
  rw [this]; /-> ⊢ ∑ i ∈ range A, ∑ j ∈ range A, (t i j • (S.c k) ((S.a j) ((S.a i) v)) + ((if i = k then t i j • (S.a j) v else 0) + if j = k then t j i • (S.a i) v else 0)) = … -/ simp [sum_add_distrib, hk, X_apply, An, two_smul]
lemma XX (hA : A ≤ M) {t s : ℕ → ℕ → ℝ} (ht : ∀ i j, t i j = -t j i) (hs : ∀ i j, s i j = -s j i) (v w) :
    ⟪S.Xd A t v, S.Xd A s w⟫ = ⟪S.X A s v, S.X A t w⟫ - 2 * ((∑ i ∈ range A, ∑ j ∈ range A, t i j * s i j) * ⟪v, w⟫)
      + 4 * ∑ i ∈ range A, ⟪S.Cr A (t i) v, S.Cr A (s i) w⟫ := by
  have h1 : ⟪S.Xd A t v, S.Xd A s w⟫ = ⟪S.X A s v, S.X A t w⟫ + 2 * ∑ i ∈ range A, ∑ j ∈ range A, s i j * ⟪S.a i v, S.An A (t j) w⟫
      + 2 * ∑ i ∈ range A, ⟪S.Cr A (t i) v, ∑ j ∈ range A, s i j • S.c j w⟫ := by
    have hc : ∀ f u, ⟪S.Cr A f v, u⟫ = ⟪v, S.An A f u⟫ := fun f u => by
      --> f : ℕ → ℝ;  u : E  ⊢ ⟪S.Cr A f v, u⟫ = ⟪v, S.An A f u⟫
      simp only [Cr, An, sum_inner, inner_sum, real_inner_smul_left, real_inner_smul_right, S.adj]
    rw [X_adj, X_apply S s]; simp only [Xd, map_sum, map_smul, inner_sum, sum_inner, mul_sum, ← sum_add_distrib, real_inner_smul_right]
    --> ⊢ ∑ x ∈ range A, ∑ x_1 ∈ range A, s x x_1 * ⟪v, (S.X A t) ((S.c x) ((S.c x_1) w))⟫ = ∑ x ∈ range A, ∑ x_1 ∈ range A, (⟪s x x_1 • (S.a x_1) ((S.a x) v), (S.X A t) w⟫ + 2 * (s x x_1 * ⟪(S.a x) v, S.An A (t x_1) w⟫) + 2 * (s x x_1 * ⟪S.Cr A (t x) v, (S.c x_1) w⟫))
    refine sumc fun i hi => sumc fun j hj => ?_
    --> i : ℕ;  hi : i < A;  j : ℕ;  hj : j < A
    --> ⊢ s i j * ⟪v, (S.X A t) ((S.c i) ((S.c j) w))⟫ = ⟪s i j • (S.a j) ((S.a i) v), (S.X A t) w⟫ + 2 * (s i j * ⟪(S.a i) v, S.An A (t j) w⟫) + 2 * (s i j * ⟪S.Cr A (t i) v, (S.c j) w⟫)
    simp only [S.X_c hA ht hi, S.X_c hA ht hj, hc]; simp only [inner_add_right, S.adj', real_inner_smul_left, real_inner_smul_right]; /-> ⊢ s i j * (⟪(S.a j) ((S.a i) v), (S.X A t) w⟫ + 2 * ⟪(S.a i) v, S.An A (t j) w⟫ + 2 * ⟪v, S.An A (t i) ((S.c j) w)⟫) = s i j * ⟪(S.a j) ((S.a i) v), (S.X A t) w⟫ + … + 2 * (s i j * ⟪v, S.An A (t i) ((S.c j) w)⟫) -/ ring
  have h2 : ∑ i ∈ range A, ∑ j ∈ range A, s i j * ⟪S.a i v, S.An A (t j) w⟫ = ∑ i ∈ range A, (⟪S.Cr A (t i) v, S.Cr A (s i) w⟫ - (∑ j ∈ range A, t i j * s i j) * ⟪v, w⟫) := by
    rw [sum_comm]; refine sumc fun i _ => ?_
    --> i : ℕ;  x✝ : i < A
    --> ⊢ ∑ x ∈ range A, s x i * ⟪(S.a x) v, S.An A (t i) w⟫ = ⟪S.Cr A (t i) v, S.Cr A (s i) w⟫ - …
    rw [← S.iCC hA, sub_add_cancel_left, An.eq_1 S A (s i), inner_sum, ← sum_neg_distrib]
    --> ⊢ ∑ x ∈ range A, s x i * ⟪(S.a x) v, S.An A (t i) w⟫ = ∑ x ∈ range A, -⟪S.An A (t i) w, s i x • (S.a x) v⟫
    exact sumc fun j _ => by rw [hs j i, real_inner_smul_right, real_inner_comm]; /-> j : ℕ;  x✝ : j < A  ⊢ -s i j * ⟪S.An A (t i) w, (S.a j) v⟫ = -(s i j * ⟪S.An A (t i) w, (S.a j) v⟫) -/ ring
  rw [h1, h2, sum_sub_distrib, ← sum_mul]; simp only [Cr]; /-> ⊢ ⟪(S.X A s) v, (S.X A t) w⟫ + 2 * (∑ x ∈ range A, ⟪∑ j ∈ range A, t x j • (S.c j) v, ∑ j ∈ range A, s x j • (S.c j) w⟫ - … * ⟪v, w⟫) + 2 * ∑ x ∈ range A, ⟪∑ j ∈ range A, t x j • (S.c j) v, ∑ j ∈ range A, s x j • (S.c j) w⟫ = ⟪(S.X A s) v, (S.X A t) w⟫ - 2 * ((∑ i ∈ range A, ∑ j ∈ range A, t i j * s i j) * ⟪v, w⟫) + 4 * ∑ x ∈ range A, ⟪∑ j ∈ range A, t x j • (S.c j) v, ∑ j ∈ range A, s x j • (S.c j) w⟫ -/ ring

/-- The T2 condition. -/
lemma T2 (hA : A ≤ M) (t : ℕ → ℕ → ℕ → ℝ) (ht : ∀ b i j, t b i j = -t b j i) (g : ℕ → ℝ) (ψ : E) :
    ‖∑ b ∈ range M, S.c b (S.X A (t b) ψ) - (2:ℝ) • S.An A g ψ‖ ^ 2 ≤ ∑ b ∈ range M, ‖S.X A (t b) ψ‖ ^ 2
      - 2 * L2 M (fun b c => ⟪S.a b ψ, S.a c ψ⟫) (fun b c => ∑ i ∈ range A, ∑ j ∈ range A, t b i j * t c i j)
      + 4 * ∑ i ∈ range A, ‖∑ b ∈ range M, S.Cr A (t b i) (S.a b ψ) - g i • ψ‖ ^ 2 := by
  have h0 := sq_nonneg ‖∑ b ∈ range M, S.Xd A (t b) (S.a b ψ) - (2:ℝ) • S.Cr A g ψ‖
  --> h0 : 0 ≤ ‖∑ b ∈ range M, S.Xd A (t b) ((S.a b) ψ) - 2 • S.Cr A g ψ‖ ^ 2
  have h1 : ‖∑ b ∈ range M, S.c b (S.X A (t b) ψ)‖ ^ 2 = ∑ b ∈ range M, ‖S.X A (t b) ψ‖ ^ 2 - ∑ b ∈ range M, ∑ c ∈ range M, ⟪S.X A (t c) (S.a b ψ), S.X A (t b) (S.a c ψ)⟫ := by
    rw [← real_inner_self_eq_norm_sq, inner_sums, ← sum_sub_distrib]; refine sumc fun b hb => ?_
    --> b : ℕ;  hb : b < M
    --> ⊢ ∑ j ∈ range M, ⟪(S.c b) ((S.X A (t b)) ψ), (S.c j) ((S.X A (t j)) ψ)⟫ = ‖(S.X A (t b)) ψ‖ ^ 2 - …
    rw [sumc fun c hc => S.icc hb hc _ _]; /-> ⊢ ∑ i ∈ range M, ((if b = i then ⟪(S.X A (t b)) ψ, (S.X A (t i)) ψ⟫ else 0) - ⟪(S.a i) ((S.X A (t b)) ψ), (S.a b) ((S.X A (t i)) ψ)⟫) = … -/ simp [hb, X_a, real_inner_comm]
  have h2 := inner_sums M M (fun b => S.Xd A (t b) (S.a b ψ)) (fun b => S.Xd A (t b) (S.a b ψ))
  --> h2 : ⟪∑ i ∈ range M, S.Xd A (t i) ((S.a i) ψ), ∑ j ∈ range M, S.Xd A (t j) ((S.a j) ψ)⟫ = ∑ i ∈ range M, ∑ j ∈ range M, ⟪S.Xd A (t i) ((S.a i) ψ), S.Xd A (t j) ((S.a j) ψ)⟫
  simp only [S.XX hA (ht _) (ht _), sum_add_distrib, sum_sub_distrib, ← mul_sum, real_inner_self_eq_norm_sq] at h2
  --> h2 : ‖…‖ ^ 2 = ∑ x ∈ range M, ∑ x_1 ∈ range M, ⟪(S.X A (t x_1)) ((S.a x) ψ), (S.X A (t x)) ((S.a x_1) ψ)⟫ - 2 * ∑ i ∈ range M, ∑ i_1 ∈ range M, (∑ i_2 ∈ range A, ∑ j ∈ range A, t i i_2 j * t i_1 i_2 j) * ⟪(S.a i) ψ, (S.a i_1) ψ⟫ + 4 * ∑ i ∈ range M, ∑ i_1 ∈ range M, ∑ i_2 ∈ range A, ⟪S.Cr A (t i i_2) ((S.a i) ψ), S.Cr A (t i_1 i_2) ((S.a i_1) ψ)⟫
  have h3 : ∑ i ∈ range A, ‖∑ b ∈ range M, S.Cr A (t b i) (S.a b ψ)‖ ^ 2 = ∑ b ∈ range M, ∑ c ∈ range M, ∑ i ∈ range A, ⟪S.Cr A (t b i) (S.a b ψ), S.Cr A (t c i) (S.a c ψ)⟫ := by
    simp only [← real_inner_self_eq_norm_sq, inner_sums]; rw [sum_comm]; /-> ⊢ ∑ y ∈ range M, ∑ x ∈ range A, ∑ j ∈ range M, ⟪S.Cr A (t y x) ((S.a y) ψ), S.Cr A (t j x) ((S.a j) ψ)⟫ = … -/ exact sumc fun b _ => sum_comm
  have h4 : ⟪∑ b ∈ range M, S.c b (S.X A (t b) ψ), S.An A g ψ⟫ + ⟪∑ b ∈ range M, S.Xd A (t b) (S.a b ψ), S.Cr A g ψ⟫ = 2 * ∑ i ∈ range A, ⟪∑ b ∈ range M, S.Cr A (t b i) (S.a b ψ), g i • ψ⟫ := by
    rw [An, Cr, inner_sum, inner_sum, ← sum_add_distrib, mul_sum]; refine sumc fun i hi => ?_
    --> i : ℕ;  hi : i < A  ⊢ ⟪…, g i • (S.a i) ψ⟫ + ⟪…, g i • (S.c i) ψ⟫ = 2 * …
    simp only [sum_inner, ← sum_add_distrib, mul_sum]; refine sumc fun b _ => ?_
    --> b : ℕ;  x✝ : b < M
    --> ⊢ ⟪(S.c b) ((S.X A (t b)) ψ), g i • (S.a i) ψ⟫ + ⟪S.Xd A (t b) ((S.a b) ψ), g i • (S.c i) ψ⟫ = 2 * ⟪S.Cr A (t b i) ((S.a b) ψ), g i • ψ⟫
    have : ⟪S.Cr A (t b i) (S.a b ψ), ψ⟫ = ⟪S.a b ψ, S.An A (t b i) ψ⟫ := by
      simp only [Cr, An, sum_inner, inner_sum, real_inner_smul_left, real_inner_smul_right, S.adj]
    simp only [real_inner_smul_right, this]
    --> ⊢ g i * ⟪(S.c b) ((S.X A (t b)) ψ), (S.a i) ψ⟫ + g i * ⟪S.Xd A (t b) ((S.a b) ψ), (S.c i) ψ⟫ = 2 * (g i * ⟪(S.a b) ψ, S.An A (t b i) ψ⟫)
    rw [X_adj, S.X_c hA (ht b) hi, S.adj, S.aa b i, inner_add_right, S.adj', inner_neg_right, real_inner_smul_right, real_inner_comm]; /-> ⊢ g i * -⟪(S.a i) ((S.a b) ψ), (S.X A (t b)) ψ⟫ + g i * (⟪(S.a i) ((S.a b) ψ), (S.X A (t b)) ψ⟫ + 2 * ⟪(S.a b) ψ, S.An A (t b i) ψ⟫) = … -/ ring
  have h5 := S.nCA hA g ψ
  --> h5 : ‖S.Cr A g ψ‖ ^ 2 + ‖S.An A g ψ‖ ^ 2 = (∑ j ∈ range A, g j ^ 2) * ‖ψ‖ ^ 2
  simp only [norm_sub_sq_real, norm_smul, mul_pow, Real.norm_eq_abs, sq_abs, sum_add_distrib, sum_sub_distrib, ← mul_sum, real_inner_smul_right, L2] at h0 h4 ⊢
  --> h0 : 0 ≤ ‖…‖ ^ 2 - 2 * (2 * ⟪∑ b ∈ range M, S.Xd A (t b) ((S.a b) ψ), S.Cr A g ψ⟫) + 2 ^ 2 * ‖S.Cr A g ψ‖ ^ 2
  --> h4 : … = 2 * ∑ x ∈ range A, g x * ⟪∑ b ∈ range M, S.Cr A (t b x) ((S.a b) ψ), ψ⟫
  --> ⊢ ‖…‖ ^ 2 - 2 * (2 * ⟪∑ b ∈ range M, (S.c b) ((S.X A (t b)) ψ), S.An A g ψ⟫) + 2 ^ 2 * ‖S.An A g ψ‖ ^ 2 ≤ … - 2 * ∑ x ∈ range M, ∑ x_1 ∈ range M, (∑ i ∈ range A, ∑ j ∈ range A, t x i j * t x_1 i j) * ⟪(S.a x) ψ, (S.a x_1) ψ⟫ + 4 * (∑ x ∈ range A, ‖∑ b ∈ range M, S.Cr A (t b x) ((S.a b) ψ)‖ ^ 2 - 2 * ∑ i ∈ range A, g i * ⟪…, ψ⟫ + ∑ x ∈ range A, g x ^ 2 * ‖ψ‖ ^ 2)
  rw [sum_mul] at h5; /-> h5 : ‖S.Cr A g ψ‖ ^ 2 + ‖S.An A g ψ‖ ^ 2 = ∑ i ∈ range A, g i ^ 2 * ‖ψ‖ ^ 2 -/ linarith

lemma payer (hA : A ≤ M) (t : ℕ → ℕ → ℝ) (ht : ∀ b < A, ∀ j, t b j = 0) (la mu : ℕ → ℝ) (hl : ∀ j, 0 < la j) (hm : ∀ b, 0 ≤ mu b) (ψ : E) :
    ‖∑ b ∈ range M, S.Cr A (t b) (S.a b ψ)‖ ^ 2 ≤ (∑ b ∈ range M, ∑ j ∈ range A, t b j * t b j / (la j + mu b)) *
      (∑ j ∈ range A, la j * ‖S.c j ψ‖ ^ 2 + ∑ b ∈ range M, mu b * ‖S.a b ψ‖ ^ 2) := by
  let s b j := t b j / (la j + mu b)
  have hp : ∀ j b, la j + mu b ≠ 0 := fun j b => (add_pos_of_pos_of_nonneg (hl j) (hm b)).ne'
  let u : ℕ ⊕ ℕ → E := Sum.elim (fun j => (-la j) • S.An M (s · j) (S.c j ψ)) (fun b => mu b • S.Cr A (s b) (S.a b ψ))
  have h1 : ∑ b ∈ range M, S.Cr A (t b) (S.a b ψ) = ∑ k ∈ (range A).disjSum (range M), u k := by
    simp only [u, sum_disjSum, Sum.elim_inl, Sum.elim_inr, An, Cr, smul_sum]
    --> ⊢ ∑ b ∈ range M, ∑ j ∈ range A, t b j • (S.c j) ((S.a b) ψ) = ∑ j ∈ range A, ∑ x ∈ range M, -la j • s x j • (S.a x) ((S.c j) ψ) + ∑ b ∈ range M, ∑ x ∈ range A, mu b • s b x • (S.c x) ((S.a b) ψ)
    rw [sum_comm (s := range A)]; simp only [← sum_add_distrib]
    --> ⊢ … = ∑ x ∈ range M, ∑ x_1 ∈ range A, (-la x_1 • s x x_1 • (S.a x) ((S.c x_1) ψ) + mu x • s x x_1 • (S.c x_1) ((S.a x) ψ))
    refine sumc fun b hb => sumc fun j hj => ?_
    --> b : ℕ;  hb : b < M;  j : ℕ;  hj : j < A
    --> ⊢ t b j • (S.c j) ((S.a b) ψ) = -la j • s b j • (S.a b) ((S.c j) ψ) + mu b • s b j • (S.c j) ((S.a b) ψ)
    rw [S.ac b hb j (by omega)]; split_ifs with h
    --> h : b = j
    --> ⊢ t b j • (S.c j) ((S.a b) ψ) = -la j • s b j • (ψ - (S.c j) ((S.a b) ψ)) + mu b • s b j • (S.c j) ((S.a b) ψ)
    · simp [s, ht b (by omega)]
    --> h : ¬b = j
    --> ⊢ t b j • (S.c j) ((S.a b) ψ) = -la j • s b j • (0 - (S.c j) ((S.a b) ψ)) + mu b • s b j • (S.c j) ((S.a b) ψ)
    · rw [show t b j = (la j + mu b) * s b j by have := hp j b; simp only [s]; field_simp]; /-> ⊢ ((la j + mu b) * s b j) • (S.c j) ((S.a b) ψ) = … -/ module
  have h2 := sum_sq_le_sum_mul_sum_of_sq_le_mul ((range A).disjSum (range M)) (r := fun k => ‖u k‖)
    (f := Sum.elim (fun j => la j * ∑ b ∈ range M, s b j ^ 2) (fun b => mu b * ∑ j ∈ range A, s b j ^ 2))
    (g := Sum.elim (fun j => la j * ‖S.c j ψ‖ ^ 2) (fun b => mu b * ‖S.a b ψ‖ ^ 2))
    (by rintro (j | j) _ <;> have := hl j <;> have := hm j <;> dsimp <;> positivity)
    (by rintro (j | j) _ <;> have := hl j <;> have := hm j <;> dsimp <;> positivity)
    (by
      --> ⊢ ∀ i ∈ (range A).disjSum (range M), ‖u i‖ ^ 2 ≤ Sum.elim (fun j => la j * ∑ b ∈ range M, s b j ^ 2) (fun b => mu b * ∑ j ∈ range A, s b j ^ 2) i * Sum.elim (fun j => la j * ‖(S.c j) ψ‖ ^ 2) (fun b => mu b * ‖(S.a b) ψ‖ ^ 2) i
      rintro (j | j) _ <;> simp only [u, Sum.elim_inl, Sum.elim_inr, norm_smul, mul_pow, Real.norm_eq_abs, sq_abs]
      --> j : ℕ;  a✝ : Sum.inl j ∈ (range A).disjSum (range M)
      --> ⊢ (-la j) ^ 2 * ‖S.An M (fun x => s x j) ((S.c j) ψ)‖ ^ 2 ≤ (la j * ∑ b ∈ range M, s b j ^ 2) * (la j * ‖(S.c j) ψ‖ ^ 2)
      · linear_combination la j ^ 2 * S.nCA le_rfl (s · j) (S.c j ψ) + sq_nonneg (la j * ‖S.Cr M (s · j) (S.c j ψ)‖)
      --> j : ℕ;  a✝ : Sum.inr j ∈ (range A).disjSum (range M)
      --> ⊢ mu j ^ 2 * ‖S.Cr A (s j) ((S.a j) ψ)‖ ^ 2 ≤ (mu j * ∑ j_1 ∈ range A, s j j_1 ^ 2) * (mu j * ‖(S.a j) ψ‖ ^ 2)
      · linear_combination mu j ^ 2 * S.nCA hA (s j) (S.a j ψ) + sq_nonneg (mu j * ‖S.An A (s j) (S.a j ψ)‖))
  --> h2 : (∑ i ∈ (range A).disjSum (range M), ‖u i‖) ^ 2 ≤ (∑ i ∈ (range A).disjSum (range M), Sum.elim (fun j => la j * ∑ b ∈ range M, s b j ^ 2) (fun b => mu b * ∑ j ∈ range A, s b j ^ 2) i) * ∑ i ∈ (range A).disjSum (range M), Sum.elim (fun j => la j * ‖(S.c j) ψ‖ ^ 2) (fun b => mu b * ‖(S.a b) ψ‖ ^ 2) i
  rw [h1]; refine (pow_le_pow_left₀ (norm_nonneg _) (norm_sum_le _ _) 2).trans (h2.trans_eq ?_)
  --> ⊢ (∑ i ∈ (range A).disjSum (range M), Sum.elim (fun j => la j * ∑ b ∈ range M, s b j ^ 2) (fun b => mu b * ∑ j ∈ range A, s b j ^ 2) i) * ∑ i ∈ (range A).disjSum (range M), Sum.elim (fun j => la j * ‖(S.c j) ψ‖ ^ 2) (fun b => mu b * ‖(S.a b) ψ‖ ^ 2) i = …
  simp only [sum_disjSum, Sum.elim_inl, Sum.elim_inr]; congr 1
  --> ⊢ ∑ j ∈ range A, la j * ∑ b ∈ range M, s b j ^ 2 + ∑ b ∈ range M, mu b * ∑ j ∈ range A, s b j ^ 2 = ∑ b ∈ range M, …
  simp only [mul_sum]; rw [sum_comm (s := range A)]; simp only [← sum_add_distrib]
  --> ⊢ ∑ x ∈ range M, ∑ x_1 ∈ range A, (la x_1 * s x x_1 ^ 2 + mu x * s x x_1 ^ 2) = …
  exact sumc fun b _ => sumc fun j _ => by have := hp j b; simp only [s]; /-> b : ℕ;  x✝¹ : b < M;  j : ℕ;  x✝ : j < A;  this : la j + mu b ≠ 0  ⊢ la j * (t b j / (la j + mu b)) ^ 2 + mu b * (t b j / (la j + mu b)) ^ 2 = t b j * t b j / (la j + mu b) -/ field_simp

variable (ψ : E)
def g1 (p q : ℕ) : ℝ := ⟪S.a p ψ, S.a q ψ⟫
def P (p q : ℕ) : E := S.a q (S.a p ψ)
def Ex (n : ℕ → ℝ) (b j : ℕ) : E := S.c j (S.a b ψ) - if b = j then n j • ψ else 0
lemma Qcond (hA : A ≤ M) {W} (hW : psd4 A fun i j k l => asy W i j k l + symP i j k l) :
    L2 A (S.g1 ψ) (fun j l => ∑ i ∈ range A, asy W i j i l) - (∑ i ∈ range A, ∑ j ∈ range A, (W i j i j - W i j j i)) * ‖ψ‖ ^ 2 ≤ L4 A (gr (S.P ψ)) W := by
  have h := L4_asy hW (u := fun i j => S.c i (S.c j ψ)) fun i j => S.cc i j ψ
  --> h : 0 ≤ L4 A (gr fun i j => (S.c i) ((S.c j) ψ)) W
  rw [L4_congr (h := fun i j k l => (if i = k then if j = l then ‖ψ‖ ^ 2 else 0 else 0) - (if j = k then if i = l then ‖ψ‖ ^ 2 else 0 else 0)
    - (if i = k then S.g1 ψ j l else 0) - (if j = l then S.g1 ψ i k else 0) + (if i = l then S.g1 ψ j k else 0) + (if j = k then S.g1 ψ i l else 0) + gr (S.P ψ) i j k l)] at h
  --> h : 0 ≤ L4 A (fun i j k l => ((((((if i = k then if j = l then ‖ψ‖ ^ 2 else 0 else 0) - if j = k then if i = l then ‖ψ‖ ^ 2 else 0 else 0) - if i = k then S.g1 ψ j l else 0) - if j = l then S.g1 ψ i k else 0) + if i = l then S.g1 ψ j k else 0) + if j = k then S.g1 ψ i l else 0) + gr (S.P ψ) i j k l) W
  · simp only [L2_sum]
    --> ⊢ (∑ x ∈ range A, L2 A (S.g1 ψ) fun i => asy W x i x) - … ≤ L4 A (gr (S.P ψ)) W
    simp only [L4, L2, asy, sum_range, Fin.val_inj, mul_add, mul_sub, add_mul, sub_mul, sum_mul, sum_add_distrib, sum_sub_distrib, mul_ite, mul_zero, sum_ite_irrel, sum_const_zero, sum_ite_eq, mem_univ, mem_range, Fin.is_lt, if_true] at h ⊢
    --> h : 0 ≤ ∑ x, ∑ x_1, W ↑x ↑x_1 ↑x ↑x_1 * ‖ψ‖ ^ 2 - ∑ x, ∑ x_1, W ↑x ↑x_1 ↑x_1 ↑x * ‖ψ‖ ^ 2 - ∑ x, ∑ i, ∑ i_1, W ↑x ↑i ↑x ↑i_1 * S.g1 ψ ↑i ↑i_1 - ∑ i, ∑ x, ∑ i_1, W ↑i ↑x ↑i_1 ↑x * S.g1 ψ ↑i ↑i_1 + ∑ x, ∑ i, ∑ i_1, W ↑x ↑i ↑i_1 ↑x * S.g1 ψ ↑i ↑i_1 + ∑ i, ∑ x, ∑ i_1, W ↑i ↑x ↑x ↑i_1 * S.g1 ψ ↑i ↑i_1 + ∑ i, ∑ i_1, ∑ i_2, ∑ i_3, W ↑i ↑i_1 ↑i_2 ↑i_3 * gr (S.P ψ) ↑i ↑i_1 ↑i_2 ↑i_3
    --> ⊢ ∑ i, ∑ i_1, ∑ i_2, W ↑i ↑i_1 ↑i ↑i_2 * S.g1 ψ ↑i_1 ↑i_2 - ∑ i, ∑ i_1, ∑ i_2, W ↑i_1 ↑i ↑i ↑i_2 * S.g1 ψ ↑i_1 ↑i_2 - ∑ i, ∑ i_1, ∑ i_2, W ↑i ↑i_1 ↑i_2 ↑i * S.g1 ψ ↑i_1 ↑i_2 + ∑ i, ∑ i_1, ∑ i_2, W ↑i_1 ↑i ↑i_2 ↑i * S.g1 ψ ↑i_1 ↑i_2 - (∑ x, ∑ i, W ↑x ↑i ↑x ↑i * ‖ψ‖ ^ 2 - ∑ x, ∑ i, W ↑x ↑i ↑i ↑x * ‖ψ‖ ^ 2) ≤ ∑ i, ∑ i_1, ∑ i_2, ∑ i_3, W ↑i ↑i_1 ↑i_2 ↑i_3 * gr (S.P ψ) ↑i ↑i_1 ↑i_2 ↑i_3
    rw [sum_comm (f := fun i j : Fin A => ∑ l : Fin A, W j i i l * S.g1 ψ j l), sum_comm (f := fun i j : Fin A => ∑ l : Fin A, W j i l i * S.g1 ψ j l)]
    --> ⊢ … - ∑ y, ∑ x, ∑ l, W ↑y ↑x ↑x ↑l * S.g1 ψ ↑y ↑l - … + ∑ y, ∑ x, ∑ l, W ↑y ↑x ↑l ↑x * S.g1 ψ ↑y ↑l - … ≤ …
    linarith
  --> ⊢ ∀ i < A, ∀ j < A, ∀ k < A, ∀ l < A, gr (fun i j => (S.c i) ((S.c j) ψ)) i j k l = ((((((if i = k then if j = l then ‖ψ‖ ^ 2 else 0 else 0) - if j = k then if i = l then ‖ψ‖ ^ 2 else 0 else 0) - if i = k then S.g1 ψ j l else 0) - if j = l then S.g1 ψ i k else 0) + if i = l then S.g1 ψ j k else 0) + if j = k then S.g1 ψ i l else 0) + gr (S.P ψ) i j k l
  intro i hi j hj k hk l hl
  --> i : ℕ;  hi : i < A;  j : ℕ;  hj : j < A;  k : ℕ;  hk : k < A;  l : ℕ;  hl : l < A
  rw [gr, gr, real_inner_comm, real_inner_comm (S.P ψ k l), S.icc (by omega) (by omega), S.ac i (by omega) l (by omega), S.ac k (by omega) j (by omega)]
  --> ⊢ (if k = i then ⟪(S.c l) ψ, (S.c j) ψ⟫ else 0) - ⟪(if i = l then ψ else 0) - (S.c l) ((S.a i) ψ), (if k = j then ψ else 0) - (S.c j) ((S.a k) ψ)⟫ = … + ⟪S.P ψ k l, S.P ψ i j⟫
  simp only [inner_sub_left, inner_sub_right, S.icc (hl.trans_le hA) (hj.trans_le hA), inner_ite, ite_inner]
  --> ⊢ (if k = i then (if l = j then ⟪ψ, ψ⟫ else 0) - ⟪(S.a j) ψ, (S.a l) ψ⟫ else 0) - (((if k = j then if i = l then ⟪ψ, ψ⟫ else 0 else 0) - if k = j then ⟪(S.c l) ((S.a i) ψ), ψ⟫ else 0) - ((if i = l then ⟪ψ, (S.c j) ((S.a k) ψ)⟫ else 0) - ((if l = j then ⟪(S.a i) ψ, (S.a k) ψ⟫ else 0) - ⟪(S.a j) ((S.a i) ψ), (S.a l) ((S.a k) ψ)⟫))) = …
  simp only [S.adj, S.adj', g1, P, real_inner_self_eq_norm_sq, S.aa l k, S.aa j i, inner_neg_neg, eq_comm (a := k), eq_comm (a := l)]
  split_ifs <;> simp only [real_inner_comm] <;> ring
lemma Gcond (hA : A ≤ M) (n : ℕ → ℝ) (Y) : L4 A (gr (S.Ex ψ n)) Y =
    L2 A (S.g1 ψ) (fun p q => ∑ j ∈ range A, (Y p j q j - (Y p q j j + Y j j p q) * n j))
      + (∑ j ∈ range A, ∑ l ∈ range A, Y j j l l * (n j * n l)) * ‖ψ‖ ^ 2 - L4 A (gr (S.P ψ)) (fun i j k l => Y i l k j) := by
  have e : L4 A (gr (S.P ψ)) (fun i j k l => Y i l k j) = L4 A (fun i j k l => gr (S.P ψ) i l k j) Y := by
    refine sumc fun i _ => ?_
    --> i : ℕ;  x✝ : i < A
    --> ⊢ ∑ j ∈ range A, ∑ k ∈ range A, ∑ l ∈ range A, (fun i j k l => Y i l k j) i j k l * gr (S.P ψ) i j k l = ∑ j ∈ range A, ∑ k ∈ range A, ∑ l ∈ range A, Y i j k l * (fun i j k l => gr (S.P ψ) i l k j) i j k l
    rw [sum_comm]; conv_rhs => rw [sum_comm]
    --> ⊢ ∑ y ∈ range A, ∑ x ∈ range A, ∑ l ∈ range A, (fun i j k l => Y i l k j) i x y l * gr (S.P ψ) i x y l = ∑ y ∈ range A, ∑ x ∈ range A, ∑ l ∈ range A, Y i x y l * (fun i j k l => gr (S.P ψ) i l k j) i x y l
    exact sumc fun k _ => sum_comm
  rw [e, L4_congr (h := fun i j k l => (if j = l then S.g1 ψ i k else 0) - (if k = l then n l * S.g1 ψ i j else 0) - (if i = j then n j * S.g1 ψ k l else 0)
    + (if i = j then if k = l then n j * n l * ‖ψ‖ ^ 2 else 0 else 0) - gr (S.P ψ) i l k j)]
  --> ⊢ L4 A (fun i j k l => ((((if j = l then S.g1 ψ i k else 0) - if k = l then n l * S.g1 ψ i j else 0) - if i = j then n j * S.g1 ψ k l else 0) + if i = j then if k = l then n j * n l * ‖ψ‖ ^ 2 else 0 else 0) - gr (S.P ψ) i l k j) Y = … - L4 A (fun i j k l => gr (S.P ψ) i l k j) Y
  · simp only [L2_sum]
    --> ⊢ … = (∑ x ∈ range A, L2 A (S.g1 ψ) fun i j => Y i x j x - (Y i j x x + Y x x i j) * n x) + … - …
    simp only [L4, L2, sum_range, Fin.val_inj, mul_add, mul_sub, add_mul, sub_mul, sum_mul, sum_add_distrib, sum_sub_distrib, mul_ite, mul_zero, sum_ite_irrel, sum_const_zero, sum_ite_eq, mem_univ, mem_range, Fin.is_lt, if_true, mul_assoc]
    rw [sum_comm (f := fun j p : Fin A => ∑ q : Fin A, Y p j q j * S.g1 ψ p q), sum_comm (f := fun j p : Fin A => ∑ q : Fin A, Y p q j j * (n j * S.g1 ψ p q)),
      sum_congr rfl fun (p : Fin A) _ => sum_comm (f := fun j q : Fin A => Y p q j j * (n j * S.g1 ψ p q))]
    ring
  --> ⊢ ∀ i < A, ∀ j < A, ∀ k < A, ∀ l < A, gr (S.Ex ψ n) i j k l = ((((if j = l then S.g1 ψ i k else 0) - if k = l then n l * S.g1 ψ i j else 0) - if i = j then n j * S.g1 ψ k l else 0) + if i = j then if k = l then n j * n l * ‖ψ‖ ^ 2 else 0 else 0) - gr (S.P ψ) i l k j
  intro i hi j hj k hk l hl
  --> i : ℕ;  hi : i < A;  j : ℕ;  hj : j < A;  k : ℕ;  hk : k < A;  l : ℕ;  hl : l < A
  simp only [gr, Ex, inner_sub_left, inner_sub_right, S.icc (hj.trans_le hA) (hl.trans_le hA), inner_ite, ite_inner, real_inner_smul_left, real_inner_smul_right]
  --> ⊢ ((if j = l then ⟪(S.a i) ψ, (S.a k) ψ⟫ else 0) - ⟪(S.a l) ((S.a i) ψ), (S.a j) ((S.a k) ψ)⟫ - if i = j then n j * ⟪ψ, (S.c l) ((S.a k) ψ)⟫ else 0) - ((if k = l then n l * ⟪(S.c j) ((S.a i) ψ), ψ⟫ else 0) - if k = l then n l * if i = j then n j * ⟪ψ, ψ⟫ else 0 else 0) = … - ⟪S.P ψ i l, S.P ψ k j⟫
  simp only [S.adj, S.adj', g1, P, real_inner_self_eq_norm_sq]
  --> ⊢ (… - if i = j then n j * ⟪(S.a l) ψ, (S.a k) ψ⟫ else 0) - ((if k = l then n l * ⟪(S.a i) ψ, (S.a j) ψ⟫ else 0) - if k = l then n l * if i = j then n j * ‖ψ‖ ^ 2 else 0 else 0) = ((((if j = l then ⟪(S.a i) ψ, (S.a k) ψ⟫ else 0) - if k = l then n l * ⟪(S.a i) ψ, (S.a j) ψ⟫ else 0) - if i = j then n j * ⟪(S.a k) ψ, (S.a l) ψ⟫ else 0) + …) - ⟪(S.a l) ((S.a i) ψ), (S.a j) ((S.a k) ψ)⟫
  split_ifs <;> simp only [real_inner_comm] <;> ring

lemma leader (hA : A ≤ M) (t : ℕ → ℕ → ℕ → ℝ) (ht : ∀ b i j, t b i j = -t b j i) (n la mu : ℕ → ℝ) (hl : ∀ j, 0 < la j) (hm : ∀ b, 0 ≤ mu b) {d : ℝ} (hd : 0 < d) (x) :
    2 * ∑ i ∈ range A, (∑ j ∈ range A, t j i j * n j) * S.g1 ψ x i - S.g1 ψ x x - 1 / 4 * L4 A (gr (S.P ψ)) (fun i j k l => ∑ b ∈ range M, t b i j * t b k l)
      + 1 / 2 * L2 M (S.g1 ψ) (fun b c => ∑ i ∈ range A, ∑ j ∈ range A, t b i j * t c i j)
      - (1 + d) * L4 A (gr (S.Ex ψ n)) (fun b j c l => ∑ i ∈ range A, t b i j * t c i l)
      - (1 + 1 / d) * ((∑ i ∈ range A, ∑ b ∈ range M, ∑ j ∈ range A, (if b < A then 0 else 1 / (la j + mu b)) * (t b i j * t b i j)) *
        (∑ j ∈ range A, la j * ‖S.c j ψ‖ ^ 2 + ∑ b ∈ range M, mu b * ‖S.a b ψ‖ ^ 2))
      ≤ ∑ b ∈ range M, L2 A (gr (S.P ψ) x b) (t b) := by
  have h1 := S.T2 hA t ht (fun i => ∑ j ∈ range A, t j i j * n j) ψ
  --> h1 : ‖∑ b ∈ range M, (S.c b) ((S.X A (t b)) ψ) - 2 • S.An A (fun i => ∑ j ∈ range A, t j i j * n j) ψ‖ ^ 2 ≤ (∑ b ∈ range M, ‖(S.X A (t b)) ψ‖ ^ 2 - 2 * L2 M (fun b c => ⟪(S.a b) ψ, (S.a c) ψ⟫) fun b c => ∑ i ∈ range A, ∑ j ∈ range A, t b i j * t c i j) + 4 * ∑ i ∈ range A, ‖∑ b ∈ range M, S.Cr A (t b i) ((S.a b) ψ) - (∑ j ∈ range A, t j i j * n j) • ψ‖ ^ 2
  have h2 := sq_nonneg ‖(2:ℝ) • S.a x ψ + (∑ b ∈ range M, S.c b (S.X A (t b) ψ) - (2:ℝ) • S.An A (fun i => ∑ j ∈ range A, t j i j * n j) ψ)‖
  --> h2 : 0 ≤ ‖2 • (S.a x) ψ + (∑ b ∈ range M, (S.c b) ((S.X A (t b)) ψ) - 2 • S.An A (fun i => ∑ j ∈ range A, t j i j * n j) ψ)‖ ^ 2
  rw [norm_add_sq_real, real_inner_smul_left, inner_sub_right, real_inner_smul_right, norm_smul, mul_pow, Real.norm_two] at h2
  --> h2 : 0 ≤ 2 ^ 2 * ‖(S.a x) ψ‖ ^ 2 + 2 * (2 * (⟪(S.a x) ψ, …⟫ - 2 * ⟪(S.a x) ψ, …⟫)) + ‖∑ b ∈ range M, (S.c b) ((S.X A (t b)) ψ) - 2 • S.An A (fun i => ∑ j ∈ range A, t j i j * n j) ψ‖ ^ 2
  have h3 : ⟪S.a x ψ, ∑ b ∈ range M, S.c b (S.X A (t b) ψ)⟫ = ∑ b ∈ range M, L2 A (gr (S.P ψ) x b) (t b) := by
    simp only [inner_sum, S.adj', X_apply, real_inner_smul_right, L2, gr, P]
  have h4 : ∀ g, ⟪S.a x ψ, S.An A g ψ⟫ = ∑ i ∈ range A, g i * S.g1 ψ x i := fun g => by
    --> g : ℕ → ℝ  ⊢ ⟪(S.a x) ψ, S.An A g ψ⟫ = ∑ i ∈ range A, g i * S.g1 ψ x i
    simp only [An, inner_sum, real_inner_smul_right, g1]
  rw [h3, h4, ← real_inner_self_eq_norm_sq (S.a x ψ)] at h2
  --> h2 : 0 ≤ 2 ^ 2 * ⟪(S.a x) ψ, (S.a x) ψ⟫ + 2 * (2 * (∑ b ∈ range M, L2 A (gr (S.P ψ) x b) (t b) - 2 * ∑ i ∈ range A, (∑ j ∈ range A, t j i j * n j) * S.g1 ψ x i)) + …
  have h5 : ∑ b ∈ range M, ‖S.X A (t b) ψ‖ ^ 2 = L4 A (gr (S.P ψ)) (fun i j k l => ∑ b ∈ range M, t b i j * t b k l) := by
    simp only [X_apply, L4_sq, L4_sum]; /-> ⊢ (∑ x ∈ range M, L4 A (gr fun i j => (S.a j) ((S.a i) ψ)) fun i j k l => t x i j * t x k l) = ∑ x ∈ range M, L4 A (gr (S.P ψ)) fun i j k l => t x i j * t x k l -/ rfl
  have h6 : ∑ i ∈ range A, ‖∑ b ∈ range M, S.Cr A (t b i) (S.a b ψ) - (∑ j ∈ range A, t j i j * n j) • ψ‖ ^ 2 ≤
      (1 + d) * L4 A (gr (S.Ex ψ n)) (fun b j c l => ∑ i ∈ range A, t b i j * t c i l)
      + (1 + 1 / d) * ((∑ i ∈ range A, ∑ b ∈ range M, ∑ j ∈ range A, (if b < A then 0 else 1 / (la j + mu b)) * (t b i j * t b i j)) *
        (∑ j ∈ range A, la j * ‖S.c j ψ‖ ^ 2 + ∑ b ∈ range M, mu b * ‖S.a b ψ‖ ^ 2)) := by
    rw [L4_sum, mul_sum, sum_mul, mul_sum, ← sum_add_distrib]; refine suml fun i _ => ?_
    --> i : ℕ;  x✝ : i < A
    --> ⊢ … ≤ ((1 + d) * L4 A (gr (S.Ex ψ n)) fun b j c l => t b i j * t c i l) + (1 + 1 / d) * ((∑ b ∈ range M, …) * …)
    have e : ∑ b ∈ range M, S.Cr A (t b i) (S.a b ψ) - (∑ j ∈ range A, t j i j * n j) • ψ = ∑ b ∈ range A, ∑ j ∈ range A, t b i j • S.Ex ψ n b j
        + ∑ b ∈ range M, S.Cr A (fun j => if b < A then 0 else t b i j) (S.a b ψ) := by
      rw [sum_smul, ← sum_lt hA, ← sum_lt hA (fun b => ∑ j ∈ range A, _), ← sum_sub_distrib, ← sum_add_distrib]
      --> ⊢ ∑ x ∈ range M, (S.Cr A (t x i) ((S.a x) ψ) - if x < A then (t x i x * n x) • ψ else 0) = ∑ x ∈ range M, ((if x < A then ∑ j ∈ range A, t x i j • S.Ex ψ n x j else 0) + S.Cr A (fun j => if x < A then 0 else t x i j) ((S.a x) ψ))
      refine sumc fun b _ => ?_
      --> b : ℕ;  x✝ : b < M
      --> ⊢ (S.Cr A (t b i) ((S.a b) ψ) - if b < A then (t b i b * n b) • ψ else 0) = (if b < A then ∑ j ∈ range A, t b i j • S.Ex ψ n b j else 0) + S.Cr A (fun j => if b < A then 0 else t b i j) ((S.a b) ψ)
      by_cases h : b < A <;> simp [h, Cr, Ex, smul_sub, mul_smul]
    rw [e, ← L4_sq]; refine (norm_split _ _ hd).trans ?_
    --> ⊢ (1 + d) * ‖∑ b ∈ range A, ∑ j ∈ range A, t b i j • S.Ex ψ n b j‖ ^ 2 + (1 + 1 / d) * ‖∑ b ∈ range M, S.Cr A (fun j => if b < A then 0 else t b i j) ((S.a b) ψ)‖ ^ 2 ≤ (1 + d) * ‖∑ i_1 ∈ range A, ∑ j ∈ range A, t i_1 i j • S.Ex ψ n i_1 j‖ ^ 2 + …
    gcongr _ + _ * ?_
    --> ⊢ ‖∑ b ∈ range M, S.Cr A (fun j => if b < A then 0 else t b i j) ((S.a b) ψ)‖ ^ 2 ≤ (∑ b ∈ range M, ∑ j ∈ range A, (if b < A then 0 else 1 / (la j + mu b)) * (t b i j * t b i j)) * (∑ j ∈ range A, la j * ‖(S.c j) ψ‖ ^ 2 + ∑ b ∈ range M, mu b * ‖(S.a b) ψ‖ ^ 2)
    refine (S.payer hA _ (fun b hb j => if_pos hb) la mu hl hm ψ).trans_eq ?_
    --> ⊢ (∑ b ∈ range M, ∑ j ∈ range A, ((if b < A then 0 else t b i j) * if b < A then 0 else t b i j) / (la j + mu b)) * … = (∑ b ∈ range M, ∑ j ∈ range A, (if b < A then 0 else 1 / (la j + mu b)) * (t b i j * t b i j)) * (∑ j ∈ range A, la j * ‖(S.c j) ψ‖ ^ 2 + ∑ b ∈ range M, mu b * ‖(S.a b) ψ‖ ^ 2)
    congr 1; /-> ⊢ ∑ b ∈ range M, … = ∑ b ∈ range M, … -/ exact sumc fun b _ => sumc fun j _ => by split_ifs <;> ring
  change _ ≤ _ - 2 * L2 M (S.g1 ψ) _ + _ at h1
  --> h1 : … ≤ (… - 2 * L2 M (S.g1 ψ) …) + …
  rw [g1.eq_1 S ψ x x]; /-> ⊢ (((… - ⟪(S.a x) ψ, (S.a x) ψ⟫ - …) + …) - …) - … ≤ … -/ linarith
end CAR

/-- The finite certificate for one atom. -/
structure Cert where
  (M A : ℕ)
  (t G Gm Pm : ℕ → ℕ → ℕ → ℕ → ℝ)
  (eD : ℕ → ℕ → ℝ)
  (ep n la mu : ℕ → ℝ)
  d : ℝ
namespace Cert
variable (C : Cert)
def SX (b i j c k l : ℕ) := ∑ x ∈ range C.M, C.ep x * (C.t x b i j * C.t x c k l)
def Y (b j c l : ℕ) := (1 + C.d) * ∑ i ∈ range C.A, C.SX b i j c i l + C.Gm b j c l
def W (i j k l : ℕ) := 1 / 2 * (C.eD i j * C.t i j k l) - C.G i j k l - 1 / 4 * ∑ b ∈ range C.M, C.SX b i j b k l + C.Y i l k j - C.Pm i j k l
def kap := (1 + 1 / C.d) * ∑ i ∈ range C.A, ∑ b ∈ range C.M, ∑ j ∈ range C.A, (if b < C.A then 0 else 1 / (C.la j + C.mu b)) * C.SX b i j b i j
def N (p q : ℕ) := (if q < C.A then 2 * C.ep p * ∑ j ∈ range C.A, C.t p j q j * C.n j else 0) + 1 / 2 * ∑ i ∈ range C.A, ∑ j ∈ range C.A, C.SX p i j q i j
  + (if p < C.A ∧ q < C.A then ∑ i ∈ range C.A, asy C.W i p i q - ∑ j ∈ range C.A, (C.Y p j q j - (C.Y p q j j + C.Y j j p q) * C.n j) else 0)
  + (if p = q then C.kap * ((if p < C.A then C.la p else 0) - C.mu p) - C.ep p else 0)
def cost := ∑ i ∈ range C.A, ∑ j ∈ range C.A, (C.W i j i j - C.W i j j i) + ∑ j ∈ range C.A, ∑ l ∈ range C.A, C.Y j j l l * (C.n j * C.n l) + C.kap * ∑ j ∈ range C.A, C.la j

lemma pull (m n) (e : ℕ → ℝ) (f : ℕ → ℕ → ℝ) : ∑ i ∈ range n, ∑ x ∈ range m, e x * f x i = ∑ x ∈ range m, e x * ∑ i ∈ range n, f x i := by
  rw [sum_comm]; /-> ⊢ ∑ y ∈ range m, ∑ x ∈ range n, e y * f y x = ∑ x ∈ range m, e x * ∑ i ∈ range n, f x i -/ simp only [mul_sum]

theorem bound (S : CAR E C.M) (ψ : E) (hA : C.A ≤ C.M) (z : ℕ → ℕ → ℕ → ℕ → ℝ) (D : ℕ → ℕ → ℝ)
    (hD : ∀ x b, D x b = C.ep x + C.ep b + if x < C.A ∧ b < C.A then C.eD x b else 0) (hs : ∀ x b, D x b = D b x) (hp : ∀ x b, D x b ≠ 0)
    (ht : ∀ x b i j, C.t x b i j = asy z x b i j / (2 * D x b))
    (he : ∀ x, 0 ≤ C.ep x) (hl : ∀ j, 0 < C.la j) (hm : ∀ b, 0 ≤ C.mu b) (hd : 0 < C.d)
    (hG : psd4 C.A C.Gm) (hP : psd4 C.A C.Pm) (hQ : psd4 C.A fun i j k l => asy C.W i j k l + symP i j k l) :
    L2 C.M (S.g1 ψ) C.N - C.cost * ‖ψ‖ ^ 2 ≤ ∑ x ∈ range C.M, ∑ b ∈ range C.M, L2 C.A (gr (S.P ψ) x b) (z x b) - L4 C.A (gr (S.P ψ)) C.G := by
  have t2 : ∀ x b i j, C.t x b i j = -C.t x b j i := fun x b i j => by simp only [ht, asy]; /-> x b i j : ℕ  ⊢ (z x b i j - z b x i j - z x b j i + z b x j i) / (2 * D x b) = -((z x b j i - z b x j i - z x b i j + z b x i j) / (2 * D x b)) -/ ring
  have t1 : ∀ x b, C.t x b = fun i j => -1 * C.t b x i j := fun x b => by ext i j; simp only [ht, asy, hs x b]; /-> x b i j : ℕ  ⊢ (z x b i j - z b x i j - z x b j i + z b x j i) / (2 * D b x) = -1 * ((z b x i j - z x b i j - z b x j i + z x b j i) / (2 * D b x)) -/ ring
  have s1 : ∀ x b F, L2 C.A (gr (S.P ψ) x b) F = -L2 C.A (gr (S.P ψ) b x) F := fun x b F => by
    --> x b : ℕ;  F : ℕ → ℕ → ℝ  ⊢ L2 C.A (gr (S.P ψ) x b) F = -L2 C.A (gr (S.P ψ) b x) F
    simp [L2, gr, CAR.P, S.aa b x]
  have s2 : ∀ x b (F : ℕ → ℕ → ℝ), L2 C.A (gr (S.P ψ) x b) (fun i j => F j i) = -L2 C.A (gr (S.P ψ) x b) F := fun x b F => by
    --> x b : ℕ;  F : ℕ → ℕ → ℝ  ⊢ (L2 C.A (gr (S.P ψ) x b) fun i j => F j i) = -L2 C.A (gr (S.P ψ) x b) F
    rw [L2, sum_comm]; simp only [L2, ← sum_neg_distrib]
    --> ⊢ ∑ y ∈ range C.A, ∑ x_1 ∈ range C.A, F y x_1 * gr (S.P ψ) x b x_1 y = ∑ x_1 ∈ range C.A, ∑ x_2 ∈ range C.A, -(F x_1 x_2 * gr (S.P ψ) x b x_1 x_2)
    exact sumc fun i _ => sumc fun j _ => by simp [gr, CAR.P, S.aa i j]
  have h0 : ∑ x ∈ range C.M, ∑ b ∈ range C.M, L2 C.A (gr (S.P ψ) x b) (z x b) = ∑ x ∈ range C.M, C.ep x * ∑ b ∈ range C.M, L2 C.A (gr (S.P ψ) x b) (C.t x b)
      + 1 / 2 * L4 C.A (gr (S.P ψ)) (fun i j k l => C.eD i j * C.t i j k l) := by
    have e : L4 C.A (gr (S.P ψ)) (fun i j k l => C.eD i j * C.t i j k l) = L2 C.A (fun x b => L2 C.A (gr (S.P ψ) x b) (C.t x b)) C.eD := by
      simp only [L4, L2, mul_sum, mul_assoc]
    rw [e, ← L2_lt hA _ C.eD, L2.eq_1 C.M]; simp only [mul_sum, ← sum_add_distrib]
    --> ⊢ … = ∑ x ∈ range C.M, ∑ x_1 ∈ range C.M, (C.ep x * L2 C.A (gr (S.P ψ) x x_1) (C.t x x_1) + 1 / 2 * ((if x < C.A ∧ x_1 < C.A then C.eD x x_1 else 0) * L2 C.A (gr (S.P ψ) x x_1) (C.t x x_1)))
    have sy : ∀ f g : ℕ → ℕ → ℝ, (∀ i j, f i j + f j i = g i j + g j i) → ∑ i ∈ range C.M, ∑ j ∈ range C.M, f i j = ∑ i ∈ range C.M, ∑ j ∈ range C.M, g i j := fun f g h => by
      --> f g : ℕ → ℕ → ℝ;  h : ∀ (i j : ℕ), f i j + f j i = g i j + g j i
      --> ⊢ ∑ i ∈ range C.M, ∑ j ∈ range C.M, f i j = ∑ i ∈ range C.M, ∑ j ∈ range C.M, g i j
      have := sumc (n := C.M) fun i _ => sumc (n := C.M) fun j _ => h i j
      --> this : ∑ i ∈ range C.M, ∑ i_1 ∈ range C.M, (f i i_1 + f i_1 i) = ∑ i ∈ range C.M, ∑ i_1 ∈ range C.M, (g i i_1 + g i_1 i)
      simp only [sum_add_distrib] at this
      --> this : ∑ x ∈ range C.M, ∑ x_1 ∈ range C.M, f x x_1 + ∑ x ∈ range C.M, ∑ x_1 ∈ range C.M, f x_1 x = ∑ x ∈ range C.M, ∑ x_1 ∈ range C.M, g x x_1 + ∑ x ∈ range C.M, ∑ x_1 ∈ range C.M, g x_1 x
      rw [sum_comm (f := fun i j => f j i), sum_comm (f := fun i j => g j i)] at this; /-> this : … + ∑ y ∈ range C.M, ∑ x ∈ range C.M, f y x = … + ∑ y ∈ range C.M, ∑ x ∈ range C.M, g y x -/ linarith
    refine sy _ _ fun x b => ?_
    --> x b : ℕ
    --> ⊢ L2 C.A (gr (S.P ψ) x b) (z x b) + L2 C.A (gr (S.P ψ) b x) (z b x) = C.ep x * L2 C.A (gr (S.P ψ) x b) (C.t x b) + 1 / 2 * ((if x < C.A ∧ b < C.A then C.eD x b else 0) * L2 C.A (gr (S.P ψ) x b) (C.t x b)) + (C.ep b * L2 C.A (gr (S.P ψ) b x) (C.t b x) + 1 / 2 * ((if b < C.A ∧ x < C.A then C.eD b x else 0) * L2 C.A (gr (S.P ψ) b x) (C.t b x)))
    have k : 2 * D x b * L2 C.A (gr (S.P ψ) x b) (C.t x b) = L2 C.A (gr (S.P ψ) x b) (fun i j => asy z x b i j) := by
      rw [← L2_mul]; congr 1; ext i j; rw [ht]; have := hp x b; /-> i j : ℕ;  this : D x b ≠ 0  ⊢ 2 * D x b * (asy z x b i j / (2 * D x b)) = asy z x b i j -/ field_simp
    simp only [asy, L2_add, L2_sub] at k; rw [s2 x b (z x b), s2 x b (z b x)] at k
    --> k : … = L2 C.A (gr (S.P ψ) x b) (z x b) - L2 C.A (gr (S.P ψ) x b) (z b x) - -L2 C.A (gr (S.P ψ) x b) (z x b) + -L2 C.A (gr (S.P ψ) x b) (z b x)
    rw [s1 b x, s1 b x, t1 b x, L2_mul]
    --> ⊢ L2 C.A (gr (S.P ψ) x b) (z x b) + -L2 C.A (gr (S.P ψ) x b) (z b x) = … + (C.ep b * -(-1 * L2 C.A (gr (S.P ψ) x b) (C.t x b)) + 1 / 2 * (… * -(-1 * L2 C.A (gr (S.P ψ) x b) (C.t x b))))
    linear_combination (-1/2) * k + L2 C.A (gr (S.P ψ) x b) (C.t x b) / 2 * (hD x b + hD b x + hs x b)
  have h1 := suml (n := C.M) fun x _ => mul_le_mul_of_nonneg_left (S.leader ψ hA (C.t x) (t2 x) C.n C.la C.mu hl hm hd x) (he x)
  have h2 := S.Qcond ψ hA hQ
  --> h2 : (L2 C.A (S.g1 ψ) fun j l => ∑ i ∈ range C.A, asy C.W i j i l) - (∑ i ∈ range C.A, ∑ j ∈ range C.A, (C.W i j i j - C.W i j j i)) * ‖ψ‖ ^ 2 ≤ L4 C.A (gr (S.P ψ)) C.W
  have h3 := S.Gcond ψ hA C.n C.Y
  --> h3 : L4 C.A (gr (S.Ex ψ C.n)) C.Y = (L2 C.A (S.g1 ψ) fun p q => ∑ j ∈ range C.A, (C.Y p j q j - (C.Y p q j j + C.Y j j p q) * C.n j)) + (∑ j ∈ range C.A, ∑ l ∈ range C.A, C.Y j j l l * (C.n j * C.n l)) * ‖ψ‖ ^ 2 - L4 C.A (gr (S.P ψ)) fun i j k l => C.Y i l k j
  have h4 := L4_psd hG (S.Ex ψ C.n)
  --> h4 : 0 ≤ L4 C.A (gr (S.Ex ψ C.n)) C.Gm
  have h5 := L4_psd hP (S.P ψ)
  --> h5 : 0 ≤ L4 C.A (gr (S.P ψ)) C.Pm
  have hpay : ∑ j ∈ range C.A, C.la j * ‖S.c j ψ‖ ^ 2 + ∑ b ∈ range C.M, C.mu b * ‖S.a b ψ‖ ^ 2 = (∑ j ∈ range C.A, C.la j) * ‖ψ‖ ^ 2 - ∑ p ∈ range C.M, ((if p < C.A then C.la p else 0) - C.mu p) * S.g1 ψ p p := by
    rw [sum_mul, ← sum_lt hA, ← sum_lt hA, ← sum_add_distrib, ← sum_sub_distrib]; refine sumc fun p hp => ?_
    --> p : ℕ;  hp : p < C.M
    --> ⊢ (if p < C.A then C.la p * ‖(S.c p) ψ‖ ^ 2 else 0) + C.mu p * ‖(S.a p) ψ‖ ^ 2 = (if p < C.A then C.la p * ‖ψ‖ ^ 2 else 0) - …
    simp only [← real_inner_self_eq_norm_sq, S.icc hp hp, CAR.g1, if_true]; /-> ⊢ (if p < C.A then C.la p * (⟪ψ, ψ⟫ - ⟪(S.a p) ψ, (S.a p) ψ⟫) else 0) + C.mu p * ⟪(S.a p) ψ, (S.a p) ψ⟫ = (if p < C.A then C.la p * ⟪ψ, ψ⟫ else 0) - … * ⟪(S.a p) ψ, (S.a p) ψ⟫ -/ split_ifs <;> ring
  generalize ∑ j ∈ range C.A, C.la j * ‖S.c j ψ‖ ^ 2 + ∑ b ∈ range C.M, C.mu b * ‖S.a b ψ‖ ^ 2 = pay at h1 hpay
  --> pay : ℝ
  --> hpay : pay = (∑ j ∈ range C.A, C.la j) * ‖ψ‖ ^ 2 - ∑ p ∈ range C.M, ((if p < C.A then C.la p else 0) - C.mu p) * S.g1 ψ p p
  have hk : C.kap = (1 + 1 / C.d) * ∑ x ∈ range C.M, C.ep x * ∑ i ∈ range C.A, ∑ b ∈ range C.M, ∑ j ∈ range C.A, (if b < C.A then 0 else 1 / (C.la j + C.mu b)) * (C.t x b i j * C.t x b i j) := by
    rw [kap, ← pull]; congr 1; refine sumc fun i _ => ?_
    --> i : ℕ;  x✝ : i < C.A
    --> ⊢ ∑ b ∈ range C.M, ∑ j ∈ range C.A, … * C.SX b i j b i j = ∑ x ∈ range C.M, C.ep x * ∑ b ∈ range C.M, ∑ j ∈ range C.A, (if b < C.A then 0 else 1 / (C.la j + C.mu b)) * (C.t x b i j * C.t x b i j)
    rw [← pull]; refine sumc fun b _ => ?_
    --> b : ℕ;  x✝ : b < C.M  ⊢ … = ∑ x ∈ range C.M, C.ep x * …
    rw [← pull]; refine sumc fun j _ => ?_
    --> j : ℕ;  x✝ : j < C.A  ⊢ … = ∑ x ∈ range C.M, C.ep x * (… * (C.t x b i j * C.t x b i j))
    rw [SX, mul_sum]; /-> ⊢ ∑ i_1 ∈ range C.M, … * (C.ep i_1 * (C.t i_1 b i j * C.t i_1 b i j)) = … -/ exact sumc fun x _ => by ring
  have m1 : ∀ (c : ℝ) (f : ℕ → ℝ), ∑ x ∈ range C.M, C.ep x * (c * f x) = c * ∑ x ∈ range C.M, C.ep x * f x := fun c f => by
    --> c : ℝ;  f : ℕ → ℝ  ⊢ ∑ x ∈ range C.M, C.ep x * (c * f x) = c * ∑ x ∈ range C.M, C.ep x * f x
    rw [mul_sum]; /-> ⊢ ∑ x ∈ range C.M, C.ep x * (c * f x) = ∑ i ∈ range C.M, c * (C.ep i * f i) -/ exact sumc fun x _ => by ring
  have m2 : ∀ (f : ℕ → ℝ), ∑ x ∈ range C.M, C.ep x * (f x * pay) = pay * ∑ x ∈ range C.M, C.ep x * f x := fun f => by
    --> f : ℕ → ℝ  ⊢ ∑ x ∈ range C.M, C.ep x * (f x * pay) = pay * ∑ x ∈ range C.M, C.ep x * f x
    rw [mul_sum]; /-> ⊢ ∑ x ∈ range C.M, C.ep x * (f x * pay) = ∑ i ∈ range C.M, pay * (C.ep i * f i) -/ exact sumc fun x _ => by ring
  simp only [mul_sub, mul_add, sum_add_distrib, sum_sub_distrib, m1, m2] at h1
  conv_rhs at h2 => unfold W; simp only [L4_add, L4_sub, L4_mul, SX, pull]; rw [L4_sum]; simp only [L4_mul]
  --> h2 : … ≤ (((1 / 2 * L4 C.A (gr (S.P ψ)) fun i j k l => C.eD i j * C.t i j k l) - L4 C.A (gr (S.P ψ)) C.G - 1 / 4 * ∑ x ∈ range C.M, C.ep x * L4 C.A (gr (S.P ψ)) fun i j k l => ∑ i_1 ∈ range C.M, C.t x i_1 i j * C.t x i_1 k l) + L4 C.A (gr (S.P ψ)) fun i j k l => C.Y i l k j) - L4 C.A (gr (S.P ψ)) C.Pm
  conv_lhs at h3 => unfold Y; simp only [L4_add, L4_sub, L4_mul, SX, pull]; rw [L4_sum]; simp only [L4_mul]
  --> h3 : ((1 + C.d) * ∑ x ∈ range C.M, C.ep x * L4 C.A (gr (S.Ex ψ C.n)) fun i j k l => ∑ i_1 ∈ range C.A, C.t x i i_1 j * C.t x k i_1 l) + L4 C.A (gr (S.Ex ψ C.n)) C.Gm = …
  have n1 : L2 C.M (S.g1 ψ) (fun p q => if q < C.A then 2 * C.ep p * ∑ j ∈ range C.A, C.t p j q j * C.n j else 0) = 2 * ∑ x ∈ range C.M, C.ep x * ∑ i ∈ range C.A, (∑ j ∈ range C.A, C.t x j i j * C.n j) * S.g1 ψ x i := by
    rw [mul_sum]; refine sumc fun x _ => ?_
    --> x : ℕ;  x✝ : x < C.M  ⊢ ∑ j ∈ range C.M, (fun p q => …) x j * S.g1 ψ x j = 2 * (C.ep x * …)
    simp only [ite_mul, zero_mul, sum_lt hA, mul_assoc, ← mul_sum]
  have n2 : L2 C.M (S.g1 ψ) (fun p q => ∑ i ∈ range C.A, ∑ j ∈ range C.A, C.SX p i j q i j) = ∑ x ∈ range C.M, C.ep x * L2 C.M (S.g1 ψ) (fun b c => ∑ i ∈ range C.A, ∑ j ∈ range C.A, C.t x b i j * C.t x c i j) := by
    simp only [SX, pull]; rw [L2_sum]; /-> ⊢ (∑ x ∈ range C.M, L2 C.M (S.g1 ψ) fun p q => C.ep x * ∑ i ∈ range C.A, ∑ i_1 ∈ range C.A, C.t x p i i_1 * C.t x q i i_1) = … -/ simp only [L2_mul]
  have n3 : ∑ p ∈ range C.M, (C.kap * ((if p < C.A then C.la p else 0) - C.mu p) - C.ep p) * S.g1 ψ p p = C.kap * ∑ p ∈ range C.M, ((if p < C.A then C.la p else 0) - C.mu p) * S.g1 ψ p p - ∑ p ∈ range C.M, C.ep p * S.g1 ψ p p := by
    rw [mul_sum, ← sum_sub_distrib]; /-> ⊢ … = ∑ x ∈ range C.M, (C.kap * (((if x < C.A then C.la x else 0) - C.mu x) * S.g1 ψ x x) - C.ep x * S.g1 ψ x x) -/ exact sumc fun x _ => by ring
  unfold N cost
  rw [L2_add, L2_add, L2_add, L2_lt hA, L2_sub, L2_mul, L2_diag, n1, n2, n3, h0]
  linear_combination h1 + h2 + h3 + h4 + h5 + C.kap * hpay - pay * hk
end Cert
end car
end Be
end

noncomputable section
namespace Be
open Finset MeasureTheory ComplexConjugate

/-! # Fock space -/

instance : MeasureSpace Bool := ⟨Measure.count⟩
instance : IsFiniteMeasure (volume : Measure Bool) := inferInstanceAs (IsFiniteMeasure Measure.count)
abbrev XS := Space × Bool
instance : SigmaFinite (volume : Measure XS) := inferInstanceAs (SigmaFinite (Measure.prod _ _))
instance (n) : SigmaFinite (volume : Measure (Fin n → XS)) := inferInstanceAs (SigmaFinite (Measure.pi _))
abbrev Fn (n : ℕ) := (Fin n → XS) → ℂ
abbrev Raw := ∀ n, Fn n
abbrev cns {n} (x : XS) (l : Fin n → XS) : Fin (n+1) → XS := Fin.cons x l

def Bd {α : Type} [MeasurableSpace α] (w : α → ℝ) : Submodule ℂ (α → ℂ) where
  carrier := {f | Measurable f ∧ ∃ C, ∀ x, ‖f x‖ ≤ C * w x}
  add_mem' := fun {f g} ⟨a, b, c⟩ ⟨d, e, h⟩ => ⟨a.add d, b + e, fun x => (norm_add_le (f x) (g x)).trans (by linarith [c x, h x])⟩
  zero_mem' := ⟨measurable_const, 0, by simp⟩
  smul_mem' := fun z f ⟨a, b, c⟩ => ⟨a.const_mul z, ‖z‖ * b, fun x => by rw [Pi.smul_apply, norm_smul, mul_assoc]; gcongr; /-> ⊢ ‖f x‖ ≤ b * w x -/ exact c x⟩
def w1 (x : XS) : ℝ := wt x.1
def wN {n} (l : Fin n → XS) : ℝ := ∏ i, w1 (l i)
lemma w1_pos (x) : 0 < w1 x := by unfold w1 wt; /-> ⊢ 0 < (Real.exp (4 * ‖x.1‖))⁻¹ -/ positivity
lemma w1_le (x) : w1 x ≤ 1 := inv_le_one_of_one_le₀ (Real.one_le_exp (by positivity))
lemma w1_int : Integrable w1 := wt_int.comp_fst volume
lemma wN_pos {n} (l : Fin n → XS) : 0 < wN l := prod_pos fun _ _ => w1_pos _
lemma wN_le {n} (l : Fin n → XS) : wN l ≤ 1 := prod_le_one (fun _ _ => (w1_pos _).le) fun _ _ => w1_le _
lemma wN_cons {n} (x) (l : Fin n → XS) : wN (cns x l) = w1 x * wN l := by simp [wN, Fin.prod_univ_succ]
lemma Bd_mul {α : Type} [MeasurableSpace α] {w v u : α → ℝ} {f g} (h : f ∈ Bd w) (k : g ∈ Bd v) (e : ∀ x, u x = w x * v x) : (fun x => f x * g x) ∈ Bd u := by
  obtain ⟨a, b, c⟩ := h; obtain ⟨d, b', c'⟩ := k
  --> a : Measurable f;  b : ℝ;  c : ∀ (x : α), ‖f x‖ ≤ b * w x;  d : Measurable g;  b' : ℝ
  --> c' : ∀ (x : α), ‖g x‖ ≤ b' * v x
  exact ⟨a.mul d, b * b', fun x => (norm_mul_le_of_le (c x) (c' x)).trans_eq (by rw [e]; /-> x : α  ⊢ b * w x * (b' * v x) = b * b' * (w x * v x) -/ ring)⟩
lemma Bd_comp {α β : Type} [MeasurableSpace α] [MeasurableSpace β] {w : α → ℝ} {f} (h : f ∈ Bd w) {g : β → α} (k : Measurable g) : (fun x => f (g x)) ∈ Bd fun x => w (g x) :=
  ⟨h.1.comp k, h.2.imp fun _ c _ => c _⟩
lemma Bd_int {α : Type} [MeasureSpace α] {w : α → ℝ} (hw : Integrable w) (h0 : ∀ x, 0 < w x) (h1 : ∀ x, w x ≤ 1) {f g} (h : f ∈ Bd w) (k : g ∈ Bd w) :
    Integrable fun x => conj (f x) * g x := by
  obtain ⟨a, b, c⟩ := h; obtain ⟨d, b', c'⟩ := k
  --> a : Measurable f;  b : ℝ;  c : ∀ (x : α), ‖f x‖ ≤ b * w x;  d : Measurable g;  b' : ℝ
  --> c' : ∀ (x : α), ‖g x‖ ≤ b' * w x
  refine ((hw.const_mul b').mono' d.aestronglyMeasurable (.of_forall c')).bdd_mul (c := |b|) (Complex.continuous_conj.measurable.comp a).aestronglyMeasurable (.of_forall fun x => ?_)
  --> x : α  ⊢ ‖(starRingEnd ℂ) (f x)‖ ≤ |b|
  rw [Complex.norm_conj]; have := h0 x; /-> this : 0 < w x  ⊢ ‖f x‖ ≤ |b| -/ linear_combination c x + w x * le_abs_self b + |b| * h1 x
lemma wN_int {n} : Integrable (wN (n := n)) := Integrable.fintype_prod fun _ => w1_int
lemma int1 {f g} (h : f ∈ Bd w1) (k : g ∈ Bd w1) : Integrable fun x => conj (f x) * g x := Bd_int w1_int w1_pos w1_le h k
lemma intN {n} {f g : Fn n} (h : f ∈ Bd wN) (k : g ∈ Bd wN) : Integrable fun x => conj (f x) * g x := Bd_int wN_int wN_pos wN_le h k

section split
variable {α : Type} [MeasureSpace α] [SigmaFinite (volume : Measure α)] {E : Type} [NormedAddCommGroup E] [NormedSpace ℝ E] {n : ℕ}
lemma int_ins (i : Fin (n+1)) (f : (Fin (n+1) → α) → E) : ∫ l, f l = ∫ p : α × (Fin n → α), f (Fin.insertNth i p.1 p.2) :=
  ((volume_preserving_piFinSuccAbove (fun _ => α) i).symm.integral_comp' f).symm
lemma ins_int (i : Fin (n+1)) (f : (Fin (n+1) → α) → E) : Integrable f ↔ Integrable fun p : α × (Fin n → α) => f (Fin.insertNth i p.1 p.2) :=
  ((volume_preserving_piFinSuccAbove (fun _ => α) i).symm.integrable_comp_emb (MeasurableEquiv.measurableEmbedding _)).symm
lemma int_cns (f : (Fin (n+1) → XS) → E) : ∫ l, f l = ∫ p : XS × (Fin n → XS), f (cns p.1 p.2) ∂(volume.prod volume) := by
  rw [int_ins 0 f]; simp only [Fin.insertNth_zero']; /-> ⊢ ∫ (p : XS × (Fin n → XS)), f (Fin.cons p.1 p.2) = … -/ rfl
lemma cns_int (f : (Fin (n+1) → XS) → E) : Integrable f ↔ Integrable (fun p : XS × (Fin n → XS) => f (cns p.1 p.2)) (volume.prod volume) := by
  rw [ins_int 0 f]; simp only [Fin.insertNth_zero']; /-> ⊢ Integrable (fun p => f (Fin.cons p.1 p.2)) volume ↔ Integrable (fun p => f (cns p.1 p.2)) (volume.prod volume) -/ rfl
end split
lemma cns_meas {n} : Measurable fun p : XS × (Fin n → XS) => cns p.1 p.2 :=
  measurable_pi_iff.2 fun i => by cases i using Fin.cases <;> simp <;> fun_prop
lemma Bd_sl {n} {F : Fn (n+1)} (h : F ∈ Bd wN) (x) : (fun l => F (cns x l)) ∈ Bd wN := by
  obtain ⟨a, b, c⟩ := h
  --> a : Measurable F;  b : ℝ;  c : ∀ (x : Fin (n + 1) → XS), ‖F x‖ ≤ b * wN x
  exact ⟨a.comp (cns_meas.comp measurable_prodMk_left), b * w1 x, fun l => (c _).trans_eq (by rw [wN_cons]; /-> l : Fin n → XS  ⊢ b * (w1 x * wN l) = b * w1 x * wN l -/ ring)⟩
lemma Bd_sr {n} {F : Fn (n+1)} (h : F ∈ Bd wN) (l) : (fun x => F (cns x l)) ∈ Bd w1 := by
  obtain ⟨a, b, c⟩ := h
  --> a : Measurable F;  b : ℝ;  c : ∀ (x : Fin (n + 1) → XS), ‖F x‖ ≤ b * wN x
  exact ⟨a.comp (cns_meas.comp measurable_prodMk_right), b * wN l, fun l => (c _).trans_eq (by rw [wN_cons]; /-> l : XS  ⊢ b * (w1 l * wN l✝) = b * wN l✝ * w1 l -/ ring)⟩
def an {n} (f : XS → ℂ) (F : Fn (n+1)) : Fn n := fun l => ∫ x, conj (f x) * F (cns x l)
lemma Bd_an {n f} {F : Fn (n+1)} (k : f ∈ Bd w1) (h : F ∈ Bd wN) : an f F ∈ Bd wN := by
  obtain ⟨a, b, c⟩ := h; obtain ⟨d, b', c'⟩ := k
  --> a : Measurable F;  b : ℝ;  c : ∀ (x : Fin (n + 1) → XS), ‖F x‖ ≤ b * wN x;  d : Measurable f;  b' : ℝ
  --> c' : ∀ (x : XS), ‖f x‖ ≤ b' * w1 x
  have m : Measurable fun p : XS × (Fin n → XS) => conj (f p.1) * F (cns p.1 p.2) := ((Complex.continuous_conj.measurable.comp d).comp measurable_fst).mul (a.comp cns_meas)
  refine ⟨m.stronglyMeasurable.integral_prod_left'.measurable, ∫ x, |b'| * b * w1 x, fun l => ?_⟩
  --> l : Fin n → XS  ⊢ ‖an f F l‖ ≤ (∫ (x : XS), |b'| * b * w1 x) * wN l
  rw [← integral_mul_const]; refine norm_integral_le_of_norm_le ((w1_int.const_mul _).mul_const _) (.of_forall fun x => ?_)
  --> x : XS  ⊢ ‖(starRingEnd ℂ) (f x) * F (cns x l)‖ ≤ |b'| * b * w1 x * wN l
  have : ‖conj (f x)‖ ≤ |b'| := by rw [Complex.norm_conj]; have := w1_pos x; /-> this : 0 < w1 x  ⊢ ‖f x‖ ≤ |b'| -/ linear_combination c' x + w1 x * le_abs_self b' + |b'| * w1_le x
  exact (norm_mul_le_of_le this (c _)).trans_eq (by rw [wN_cons]; /-> ⊢ |b'| * (b * (w1 x * wN l)) = |b'| * b * w1 x * wN l -/ ring)
lemma Bd_cr {n f} {F : Fn n} (k : f ∈ Bd w1) (h : F ∈ Bd wN) (i : Fin (n+1)) : (fun l : Fin (n+1) → XS => f (l i) * F (i.removeNth l)) ∈ Bd wN :=
  Bd_mul (Bd_comp k (measurable_pi_apply i)) (Bd_comp h (g := fun l : Fin (n+1) → XS => i.removeNth l) (measurable_pi_iff.2 fun _ => measurable_pi_apply _)) fun _ => Fin.prod_univ_succAbove _ i

def Sl (x : XS) : Raw →ₗ[ℂ] Raw := ⟨⟨fun F n l => F (n+1) (cns x l), fun _ _ => rfl⟩, fun _ _ => rfl⟩
def Cr (f : XS → ℂ) : Raw →ₗ[ℂ] Raw where
  toFun F n := match n with
    | 0 => 0
    | n+1 => fun l => ∑ i : Fin (n+1), (-1) ^ i.1 * (f (l i) * F n (i.removeNth l))
  map_add' F G := by ext n l; /-> n : ℕ;  l : Fin n → XS  ⊢ (match n with | 0 => 0 | n.succ => fun l => ∑ i, (-1) ^ ↑i * (f (l i) * (F + G) n (i.removeNth l))) l = ((fun n => match n with | 0 => 0 | n.succ => fun l => ∑ i, (-1) ^ ↑i * (f (l i) * F n (i.removeNth l))) + fun n => match n with | 0 => 0 | n.succ => fun l => ∑ i, (-1) ^ ↑i * (f (l i) * G n (i.removeNth l))) n l -/ cases n <;> simp [mul_add, sum_add_distrib]
  map_smul' c F := by ext n l; /-> n : ℕ;  l : Fin n → XS  ⊢ (match n with | 0 => 0 | n.succ => fun l => ∑ i, (-1) ^ ↑i * (f (l i) * (c • F) n (i.removeNth l))) l = ((RingHom.id ℂ) c • fun n => match n with | 0 => 0 | n.succ => fun l => ∑ i, (-1) ^ ↑i * (f (l i) * F n (i.removeNth l))) n l -/ cases n <;> simp [mul_sum, mul_left_comm _ c]
def An (f : XS → ℂ) (F : Raw) : Raw := fun n => an f (F (n+1))
lemma Sl_apply (x F n l) : Sl x F n l = F (n+1) (cns x l) := rfl
lemma Cr_zero (f F l) : Cr f F 0 l = 0 := rfl
lemma Cr_succ (f F n l) : Cr f F (n+1) l = ∑ i : Fin (n+1), (-1) ^ i.1 * (f (l i) * F n (i.removeNth l)) := rfl
lemma Sl_Cr (x f F) : Sl x (Cr f F) = f x • F - Cr f (Sl x F) := by
  ext n l; rw [Sl_apply, Cr_succ, Fin.sum_univ_succ]
  --> n : ℕ;  l : Fin n → XS
  --> ⊢ (-1) ^ ↑0 * (f (cns x l 0) * F n (Fin.removeNth 0 (cns x l))) + ∑ i, (-1) ^ ↑i.succ * (f (cns x l i.succ) * F n (i.succ.removeNth (cns x l))) = (f x • F - (Cr f) ((Sl x) F)) n l
  cases n with
  --> l : Fin 0 → XS
  --> ⊢ (-1) ^ ↑0 * (f (cns x l 0) * F 0 (Fin.removeNth 0 (cns x l))) + ∑ i, (-1) ^ ↑i.succ * (f (cns x l i.succ) * F 0 (i.succ.removeNth (cns x l))) = (f x • F - (Cr f) ((Sl x) F)) 0 l
  | zero => simp [Cr_zero]
  | succ n =>
    --> l : Fin (n + 1) → XS
    --> ⊢ (-1) ^ ↑0 * (f (cns x l 0) * F (n + 1) (Fin.removeNth 0 (cns x l))) + ∑ i, (-1) ^ ↑i.succ * (f (cns x l i.succ) * F (n + 1) (i.succ.removeNth (cns x l))) = (f x • F - (Cr f) ((Sl x) F)) (n + 1) l
    have : ∀ i : Fin (n+1), i.succ.removeNth (cns x l) = cns x (i.removeNth l) := fun i => by
      --> i : Fin (n + 1)  ⊢ i.succ.removeNth (cns x l) = cns x (i.removeNth l)
      funext j; /-> j : Fin (n + 1)  ⊢ i.succ.removeNth (cns x l) j = cns x (i.removeNth l) j -/ cases j using Fin.cases <;> simp [Fin.removeNth]
    simp [this, Cr_succ, Sl_apply, pow_succ, sub_eq_add_neg]
lemma Cr_Cr (f g F) : Cr f (Cr g F) = -Cr g (Cr f F) := by
  funext n; induction n generalizing F with
  --> ⊢ (Cr f) ((Cr g) F) 0 = (-(Cr g) ((Cr f) F)) 0
  | zero => ext; /-> x✝ : Fin 0 → XS  ⊢ (Cr f) ((Cr g) F) 0 x✝ = (-(Cr g) ((Cr f) F)) 0 x✝ -/ simp [Cr_zero]
  | succ n ih =>
    --> n : ℕ;  ih : ∀ (F : Raw), (Cr f) ((Cr g) F) n = (-(Cr g) ((Cr f) F)) n
    --> ⊢ (Cr f) ((Cr g) F) (n + 1) = (-(Cr g) ((Cr f) F)) (n + 1)
    ext l; rw [← Fin.cons_self_tail l, ← Sl_apply _ (Cr f _), ← Sl_apply _ (-Cr g _)]
    --> l : Fin (n + 1) → XS
    --> ⊢ (Sl (l 0)) ((Cr f) ((Cr g) F)) n (Fin.tail l) = (Sl (l 0)) (-(Cr g) ((Cr f) F)) n (Fin.tail l)
    simp [Sl_Cr, ih]; /-> ⊢ f (l 0) * (Cr g) F n (Fin.tail l) - (g (l 0) * (Cr f) F n (Fin.tail l) + (Cr g) ((Cr f) ((Sl (l 0)) F)) n (Fin.tail l)) = f (l 0) * (Cr g) F n (Fin.tail l) - (Cr g) ((Cr f) ((Sl (l 0)) F)) n (Fin.tail l) - g (l 0) * (Cr f) F n (Fin.tail l) -/ ring
def Anti {n} (F : Fn n) := ∀ i j : Fin n, i ≠ j → ∀ l, F (l ∘ Equiv.swap i j) = -F l
def SA (F : Raw) := ∀ n, Anti (F n)
lemma cns_swap {n} (x) (l : Fin n → XS) (i j : Fin n) : cns x l ∘ Equiv.swap i.succ j.succ = cns x (l ∘ Equiv.swap i j) := by
  funext k; cases k using Fin.cases
  --> ⊢ (cns x l ∘ ⇑(Equiv.swap i.succ j.succ)) 0 = cns x (l ∘ ⇑(Equiv.swap i j)) 0
  · simp [Equiv.swap_apply_of_ne_of_ne (Fin.succ_ne_zero i).symm (Fin.succ_ne_zero j).symm]
  --> ⊢ (cns x l ∘ ⇑(Equiv.swap i.succ j.succ)) i✝.succ = cns x (l ∘ ⇑(Equiv.swap i j)) i✝.succ
  · simp [(Fin.succ_injective n).swap_apply]
lemma cns_01 {n} (x y) (l : Fin n → XS) : cns x (cns y l) ∘ Equiv.swap 0 1 = cns y (cns x l) := by
  funext k; cases k using Fin.cases with
  --> ⊢ (cns x (cns y l) ∘ ⇑(Equiv.swap 0 1)) 0 = cns y (cns x l) 0
  | zero => simp
  --> k : Fin (n + 1)  ⊢ (cns x (cns y l) ∘ ⇑(Equiv.swap 0 1)) k.succ = cns y (cns x l) k.succ
  | succ k => cases k using Fin.cases with
    --> ⊢ (cns x (cns y l) ∘ ⇑(Equiv.swap 0 1)) (Fin.succ 0) = cns y (cns x l) (Fin.succ 0)
    | zero => simp
    --> k : Fin n  ⊢ (cns x (cns y l) ∘ ⇑(Equiv.swap 0 1)) k.succ.succ = cns y (cns x l) k.succ.succ
    | succ k => simp [Equiv.swap_apply_of_ne_of_ne (Fin.succ_ne_zero _) (Fin.succ_succ_ne_one k)]
lemma Anti.sw {n} {F : Fn (n+2)} (h : Anti F) (x y l) : F (cns x (cns y l)) = -F (cns y (cns x l)) := by
  rw [← h 0 1 (by simp), cns_01]
lemma SA.sl {F} (h : SA F) (x) : SA (Sl x F) := fun n i j e l => by
  --> ⊢ (Sl x) F n (l ∘ ⇑(Equiv.swap i j)) = -(Sl x) F n l
  rw [Sl_apply, ← cns_swap]; /-> ⊢ F (n + 1) (cns x l ∘ ⇑(Equiv.swap i.succ j.succ)) = -(Sl x) F n l -/ exact h _ _ _ (by simpa) _
lemma SA.sw {F} (h : SA F) (x y) : Sl y (Sl x F) = -Sl x (Sl y F) := by ext n l; /-> n : ℕ;  l : Fin n → XS  ⊢ (Sl y) ((Sl x) F) n l = (-(Sl x) ((Sl y) F)) n l -/ exact (h _).sw x y l
lemma SA.cr {F} (h : SA F) (f) : SA (Cr f F) := by
  intro n; induction n generalizing F with
  --> ⊢ Anti ((Cr f) F 0)
  | zero => exact fun i => i.elim0
  | succ n ih =>
    --> n : ℕ;  ih : ∀ {F : Raw}, SA F → Anti ((Cr f) F n)  ⊢ Anti ((Cr f) F (n + 1))
    have a : ∀ i j : Fin n, i ≠ j → ∀ l, Cr f F (n+1) (l ∘ Equiv.swap i.succ j.succ) = -Cr f F (n+1) l := fun i j e l => by
      --> i j : Fin n;  e : i ≠ j;  l : Fin (n + 1) → XS
      --> ⊢ (Cr f) F (n + 1) (l ∘ ⇑(Equiv.swap i.succ j.succ)) = -(Cr f) F (n + 1) l
      rw [← Fin.cons_self_tail l, cns_swap, ← Sl_apply _ (Cr f F), ← Sl_apply _ (Cr f F)]
      --> ⊢ (Sl (l 0)) ((Cr f) F) n (Fin.tail l ∘ ⇑(Equiv.swap i j)) = -(Sl (l 0)) ((Cr f) F) n (Fin.tail l)
      simp [Sl_Cr, ih (h.sl _) i j e, h n i j e]; /-> ⊢ -(f (l 0) * F n (Fin.tail l)) + (Cr f) ((Sl (l 0)) F) n (Fin.tail l) = (Cr f) ((Sl (l 0)) F) n (Fin.tail l) - f (l 0) * F n (Fin.tail l) -/ ring
    have b : ∀ j : Fin n, ∀ l, Cr f F (n+1) (l ∘ Equiv.swap 0 j.succ) = -Cr f F (n+1) l := fun j => by
      --> j : Fin n
      --> ⊢ ∀ (l : Fin (n + 1) → XS), (Cr f) F (n + 1) (l ∘ ⇑(Equiv.swap 0 j.succ)) = -(Cr f) F (n + 1) l
      rcases n with _ | n
      --> ih : ∀ {F : Raw}, SA F → Anti ((Cr f) F 0)
      --> a : ∀ (i j : Fin 0), i ≠ j → ∀ (l : Fin (0 + 1) → XS), (Cr f) F (0 + 1) (l ∘ ⇑(Equiv.swap i.succ j.succ)) = -(Cr f) F (0 + 1) l
      --> j : Fin 0
      --> ⊢ ∀ (l : Fin (0 + 1) → XS), (Cr f) F (0 + 1) (l ∘ ⇑(Equiv.swap 0 j.succ)) = -(Cr f) F (0 + 1) l
      · exact j.elim0
      --> ih : ∀ {F : Raw}, SA F → Anti ((Cr f) F (n + 1))
      --> a : ∀ (i j : Fin (n + 1)), i ≠ j → ∀ (l : Fin (n + 1 + 1) → XS), (Cr f) F (n + 1 + 1) (l ∘ ⇑(Equiv.swap i.succ j.succ)) = -(Cr f) F (n + 1 + 1) l
      --> j : Fin (n + 1)
      --> ⊢ ∀ (l : Fin (n + 1 + 1) → XS), (Cr f) F (n + 1 + 1) (l ∘ ⇑(Equiv.swap 0 j.succ)) = -(Cr f) F (n + 1 + 1) l
      have c : ∀ l, Cr f F (n+2) (l ∘ Equiv.swap 0 1) = -Cr f F (n+2) l := fun l => by
        --> l : Fin (n + 2) → XS  ⊢ (Cr f) F (n + 2) (l ∘ ⇑(Equiv.swap 0 1)) = -(Cr f) F (n + 2) l
        rw [← Fin.cons_self_tail l, ← Fin.cons_self_tail (Fin.tail l), cns_01]
        --> ⊢ (Cr f) F (n + 2) (cns (Fin.tail l 0) (cns (l 0) (Fin.tail (Fin.tail l)))) = -(Cr f) F (n + 2) (Fin.cons (l 0) (Fin.cons (Fin.tail l 0) (Fin.tail (Fin.tail l))))
        change Sl (l 0) (Sl (Fin.tail l 0) (Cr f F)) n (Fin.tail (Fin.tail l)) = -Sl (Fin.tail l 0) (Sl (l 0) (Cr f F)) n (Fin.tail (Fin.tail l))
        simp [Sl_Cr, h.sw (l 0) (Fin.tail l 0)]; /-> ⊢ f (Fin.tail l 0) * (Sl (l 0)) F n (Fin.tail (Fin.tail l)) - (f (l 0) * (Sl (Fin.tail l 0)) F n (Fin.tail (Fin.tail l)) - (Cr f) ((Sl (l 0)) ((Sl (Fin.tail l 0)) F)) n (Fin.tail (Fin.tail l))) = f (Fin.tail l 0) * (Sl (l 0)) F n (Fin.tail (Fin.tail l)) + (Cr f) ((Sl (l 0)) ((Sl (Fin.tail l 0)) F)) n (Fin.tail (Fin.tail l)) - f (l 0) * (Sl (Fin.tail l 0)) F n (Fin.tail (Fin.tail l)) -/ ring
      by_cases e : j = 0
      --> e : j = 0
      · subst e; /-> ⊢ ∀ (l : Fin (n + 1 + 1) → XS), (Cr f) F (n + 1 + 1) (l ∘ ⇑(Equiv.swap 0 (Fin.succ 0))) = -(Cr f) F (n + 1 + 1) l -/ exact c
      --> e : ¬j = 0
      intro l
      --> l : Fin (n + 1 + 1) → XS
      rw [Equiv.swap_comm, ← Equiv.swap_mul_swap_mul_swap (y := Fin.succ 0) (Fin.succ_ne_zero _).symm (Fin.succ_ne_zero _).symm]
      --> ⊢ (Cr f) F (n + 1 + 1) (l ∘ ⇑(Equiv.swap (Fin.succ 0) j.succ * Equiv.swap 0 (Fin.succ 0) * Equiv.swap (Fin.succ 0) j.succ)) = -(Cr f) F (n + 1 + 1) l
      simp only [Equiv.Perm.coe_mul, ← Function.comp_assoc]
      --> ⊢ (Cr f) F (n + 1 + 1) (((l ∘ ⇑(Equiv.swap (Fin.succ 0) j.succ)) ∘ ⇑(Equiv.swap 0 (Fin.succ 0))) ∘ ⇑(Equiv.swap (Fin.succ 0) j.succ)) = -(Cr f) F (n + 1 + 1) l
      rw [a 0 j (Ne.symm e)]; refine congrArg _ ((c _).trans ?_); /-> ⊢ -(Cr f) F (n + 2) (l ∘ ⇑(Equiv.swap (Fin.succ 0) j.succ)) = (Cr f) F (n + 1 + 1) l -/ rw [a 0 j (Ne.symm e), neg_neg]
    intro i j e; cases i using Fin.cases <;> cases j using Fin.cases
    --> e : 0 ≠ 0  ⊢ ∀ (l : Fin (n + 1) → XS), (Cr f) F (n + 1) (l ∘ ⇑(Equiv.swap 0 0)) = -(Cr f) F (n + 1) l
    exacts [(e rfl).elim, b _, by rw [Equiv.swap_comm]; exact b _, a _ _ (by simpa using e)]
lemma SA.ins {F} (h : SA F) {n} (i : Fin (n+1)) (x l) : F (n+1) (Fin.insertNth i x l) = (-1) ^ i.1 * F (n+1) (cns x l) := by
  induction n generalizing F with
  --> i : Fin (0 + 1);  l : Fin 0 → XS  ⊢ F (0 + 1) (i.insertNth x l) = (-1) ^ ↑i * F (0 + 1) (cns x l)
  | zero => obtain rfl : i = 0 := Fin.ext (by omega); rw [Fin.insertNth_zero']; /-> ⊢ F (0 + 1) (Fin.cons x l) = (-1) ^ ↑0 * F (0 + 1) (cns x l) -/ simp
  | succ n ih =>
    --> ih : ∀ {F : Raw}, SA F → ∀ (i : Fin (n + 1)) (l : Fin n → XS), F (n + 1) (i.insertNth x l) = (-1) ^ ↑i * F (n + 1) (cns x l)
    --> i : Fin (n + 1 + 1);  l : Fin (n + 1) → XS
    --> ⊢ F (n + 1 + 1) (i.insertNth x l) = (-1) ^ ↑i * F (n + 1 + 1) (cns x l)
    cases i using Fin.cases with
    --> ⊢ F (n + 1 + 1) (Fin.insertNth 0 x l) = (-1) ^ ↑0 * F (n + 1 + 1) (cns x l)
    | zero => simp
    | succ i =>
      --> i : Fin (n + 1)  ⊢ F (n + 1 + 1) (i.succ.insertNth x l) = (-1) ^ ↑i.succ * F (n + 1 + 1) (cns x l)
      rw [← Fin.cons_self_tail l, Fin.insertNth_succ_cons, (h _).sw x]; refine (ih (h.sl (l 0)) i _).trans ?_
      --> ⊢ (-1) ^ ↑i * (Sl (l 0)) F (n + 1) (cns x (Fin.tail l)) = (-1) ^ ↑i.succ * -F (n + 2) (cns (l 0) (cns x (Fin.tail l)))
      simp [Sl_apply, pow_succ]

def FS : Submodule ℂ Raw where
  carrier := {F | (∀ n, F n ∈ Bd wN) ∧ SA F ∧ ∃ N, ∀ n ≥ N, F n = 0}
  add_mem' := fun ⟨a, b, N, c⟩ ⟨d, e, K, f⟩ => ⟨fun n => add_mem (a n) (d n), fun n i j h l => by simp [b n i j h, e n i j h, add_comm], N + K, fun n h => by simp [c n (by omega), f n (by omega)]⟩
  zero_mem' := ⟨fun _ => zero_mem _, by simp [SA, Anti], 0, by simp⟩
  smul_mem' := fun z _ ⟨a, b, N, c⟩ => ⟨fun n => Submodule.smul_mem _ z (a n), fun n i j h l => by simp [b n i j h], N, fun n h => by simp [c n h]⟩
def Fock : Type := FS
instance : AddCommGroup Fock := inferInstanceAs (AddCommGroup FS)
instance : Module ℂ Fock := inferInstanceAs (Module ℂ FS)
def raw : Fock →ₗ[ℂ] Raw := FS.subtype
lemma raw_inj {F G : Fock} (h : raw F = raw G) : F = G := Subtype.ext h
lemma Fock.bd (F : Fock) (n) : raw F n ∈ Bd wN := (Subtype.property F).1 n
lemma Fock.sa (F : Fock) : SA (raw F) := (Subtype.property F).2.1
lemma Fock.fin (F : Fock) : ∃ N, ∀ n ≥ N, raw F n = 0 := (Subtype.property F).2.2
def ipn (F G : Fock) (n : ℕ) : ℂ := (∫ l, conj (raw F n l) * raw G n l) / n.factorial
lemma ipn_sum (F G) : Summable (ipn F G) := by
  obtain ⟨N, h⟩ := F.fin; /-> N : ℕ;  h : ∀ n ≥ N, raw F n = 0 -/ exact summable_of_ne_finset_zero (s := range N) fun n hn => by simp [ipn, h n (by simpa using hn)]
@[reducible] def fockCore : PreInnerProductSpace.Core ℂ Fock where
  inner F G := ∑' n, ipn F G n
  conj_inner_symm F G := by rw [Complex.conj_tsum]; /-> ⊢ ∑' (a : ℕ), (starRingEnd ℂ) (ipn G F a) = ∑' (n : ℕ), ipn F G n -/ simp [ipn, ← integral_conj, mul_comm]
  re_inner_nonneg F := by
    --> ⊢ 0 ≤ RCLike.re (∑' (n : ℕ), ipn F F n)
    rw [RCLike.re_tsum _ (ipn_sum F F)]; refine tsum_nonneg fun n => ?_
    --> n : ℕ  ⊢ 0 ≤ RCLike.re (ipn F F n)
    simp only [ipn, Complex.conj_mul', ← Complex.ofReal_pow, integral_complex_ofReal]; simp; /-> ⊢ 0 ≤ (∫ (x : Fin n → XS), ‖raw F n x‖ ^ 2) / ↑n.factorial -/ positivity
  add_left F G K := by
    --> ⊢ ∑' (n : ℕ), ipn (F + G) K n = ∑' (n : ℕ), ipn F K n + ∑' (n : ℕ), ipn G K n
    rw [← (ipn_sum _ _).tsum_add (ipn_sum _ _)]; refine tsum_congr fun n => ?_
    --> n : ℕ  ⊢ ipn (F + G) K n = ipn F K n + ipn G K n
    simp [ipn, add_mul, integral_add (intN (F.bd n) (K.bd n)) (intN (G.bd n) (K.bd n)), add_div]
  smul_left F G z := by simp [ipn, mul_assoc, integral_const_mul, mul_div_assoc, tsum_mul_left]
instance : SeminormedAddCommGroup Fock := InnerProductSpace.Core.toSeminormedAddCommGroup (c := fockCore)
instance : InnerProductSpace ℂ Fock := InnerProductSpace.ofCore fockCore
instance : InnerProductSpace ℝ Fock := InnerProductSpace.complexToReal
lemma Fock.inner_def (F G : Fock) : inner ℂ F G = ∑' n, ipn F G n := rfl

abbrev Orb := Bd w1
def aF (f : Orb) : Fock →ₗ[ℂ] Fock where
  toFun F := (⟨An f.1 (raw F), fun n => Bd_an f.2 (F.bd _), fun n i j h l => by
    --> ⊢ An (↑f) (raw F) n (l ∘ ⇑(Equiv.swap i j)) = -An (↑f) (raw F) n l
    simp only [An, an, ← Sl_apply, F.sa.sl _ n i j h, mul_neg, integral_neg], F.fin.imp fun N h n hn => by ext; simp [An, an, h (n+1) (by omega)]⟩ : FS)
  map_add' F G := raw_inj <| funext₂ fun n l => (integral_congr_ae (.of_forall fun _ => mul_add _ _ _)).trans (integral_add (int1 f.2 (Bd_sr (F.bd _) l)) (int1 f.2 (Bd_sr (G.bd _) l)))
  map_smul' z F := raw_inj <| funext₂ fun n l => (integral_congr_ae (.of_forall fun x => mul_left_comm (conj (f.1 x)) z (raw F (n+1) (cns x l)))).trans (integral_const_mul _ _)
def cF (f : Orb) : Fock →ₗ[ℂ] Fock := (Cr f.1).restrict (p := FS) (q := FS) fun F ⟨a, b, N, c⟩ => ⟨fun n => by
  --> ⊢ (Cr ↑f) F n ∈ Bd wN
  rcases n with _ | n
  --> ⊢ (Cr ↑f) F 0 ∈ Bd wN
  · exact zero_mem _
  --> ⊢ (Cr ↑f) F (n + 1) ∈ Bd wN
  convert sum_mem fun (i : Fin (n+1)) (_ : i ∈ univ) => Submodule.smul_mem _ ((-1 : ℂ) ^ i.1) (Bd_cr f.2 (a n) i)
  --> ⊢ (Cr ↑f) F (n + 1) = ∑ c, (-1) ^ ↑c • fun l => ↑f (l c) * F n (c.removeNth l)
  ext; simp [Cr_succ], b.cr _, N + 1, fun n h => by
  --> ⊢ (Cr ↑f) F n = 0
  rcases n with _ | n
  --> h : 0 ≥ N + 1  ⊢ (Cr ↑f) F 0 = 0
  · rfl
  --> h : n + 1 ≥ N + 1  ⊢ (Cr ↑f) F (n + 1) = 0
  ext; /-> x✝ : Fin (n + 1) → XS  ⊢ (Cr ↑f) F (n + 1) x✝ = 0 x✝ -/ simp [Cr_succ, c n (by omega)]⟩
lemma raw_a (f F) : raw (aF f F) = An f.1 (raw F) := rfl
lemma raw_c (f F) : raw (cF f F) = Cr f.1 (raw F) := rfl
lemma cF_cF (f g F) : cF f (cF g F) = -cF g (cF f F) := raw_inj (Cr_Cr _ _ _)
lemma aF_cF (f g : Orb) (F) : aF f (cF g F) = (∫ x, conj (f.1 x) * g.1 x) • F - cF g (aF f F) := by
  refine raw_inj (funext₂ fun n l => ?_)
  --> n : ℕ;  l : Fin n → XS
  --> ⊢ raw ((aF f) ((cF g) F)) n l = raw ((∫ (x : XS), (starRingEnd ℂ) (↑f x) * ↑g x) • F - (cF g) ((aF f) F)) n l
  have : Integrable (fun x => conj (f.1 x) * Cr g.1 (Sl x (raw F)) n l) ∧ ∫ x, conj (f.1 x) * Cr g.1 (Sl x (raw F)) n l = Cr g.1 (An f.1 (raw F)) n l := by
    rcases n with _ | n
    --> l : Fin 0 → XS
    --> ⊢ Integrable (fun x => (starRingEnd ℂ) (↑f x) * (Cr ↑g) ((Sl x) (raw F)) 0 l) volume ∧ ∫ (x : XS), (starRingEnd ℂ) (↑f x) * (Cr ↑g) ((Sl x) (raw F)) 0 l = (Cr ↑g) (An (↑f) (raw F)) 0 l
    · simp [Cr_zero]
    --> l : Fin (n + 1) → XS
    --> ⊢ Integrable (fun x => (starRingEnd ℂ) (↑f x) * (Cr ↑g) ((Sl x) (raw F)) (n + 1) l) volume ∧ ∫ (x : XS), (starRingEnd ℂ) (↑f x) * (Cr ↑g) ((Sl x) (raw F)) (n + 1) l = (Cr ↑g) (An (↑f) (raw F)) (n + 1) l
    simp only [Cr_succ, mul_sum, mul_left_comm (conj (f.1 _)), Sl_apply]
    --> ⊢ Integrable (fun x => ∑ x_1, (-1) ^ ↑x_1 * (↑g (l x_1) * ((starRingEnd ℂ) (↑f x) * raw F (n + 1) (cns x (x_1.removeNth l))))) volume ∧ ∫ (x : XS), ∑ x_1, (-1) ^ ↑x_1 * (↑g (l x_1) * ((starRingEnd ℂ) (↑f x) * raw F (n + 1) (cns x (x_1.removeNth l)))) = ∑ i, (-1) ^ ↑i * (↑g (l i) * An (↑f) (raw F) n (i.removeNth l))
    have := fun (i : Fin (n+1)) (_ : i ∈ univ) => ((int1 f.2 (Bd_sr (F.bd _) (i.removeNth l))).const_mul (g.1 (l i))).const_mul ((-1) ^ i.1)
    --> this : ∀ i ∈ univ, Integrable (fun x => (-1) ^ ↑i * (↑g (l i) * ((starRingEnd ℂ) (↑f x) * raw F (n + 1) (cns x (i.removeNth l))))) volume
    exact ⟨integrable_finsetSum _ this, by rw [integral_finsetSum _ this]; /-> ⊢ ∑ i, ∫ (a : XS), (-1) ^ ↑i * (↑g (l i) * ((starRingEnd ℂ) (↑f a) * raw F (n + 1) (cns a (i.removeNth l)))) = … -/ simp only [integral_const_mul, An, an]⟩
  change ∫ x, conj (f.1 x) * Sl x (Cr g.1 (raw F)) n l = _ * raw F n l - Cr g.1 (An f.1 (raw F)) n l
  --> ⊢ ∫ (x : XS), (starRingEnd ℂ) (↑f x) * (Sl x) ((Cr ↑g) (raw F)) n l = … * raw F n l - (Cr ↑g) (An (↑f) (raw F)) n l
  rw [← this.2, ← integral_mul_const, ← integral_sub ((int1 f.2 g.2).mul_const _) this.1]
  --> ⊢ … = ∫ (a : XS), (starRingEnd ℂ) (↑f a) * ↑g a * raw F n l - (starRingEnd ℂ) (↑f a) * (Cr ↑g) ((Sl a) (raw F)) n l
  simp [Sl_Cr, mul_sub, mul_assoc]
def w2 (p : XS × XS) : ℝ := w1 p.1 * w1 p.2
lemma int2 {n f g} {F : Fn (n+2)} (a : f ∈ Bd w1) (b : g ∈ Bd w1) (h : F ∈ Bd wN) (l) :
    Integrable (fun p : XS × XS => conj (f p.1 * g p.2) * F (cns p.1 (cns p.2 l))) (volume.prod volume) := by
  obtain ⟨m, C, c⟩ := h
  --> m : Measurable F;  C : ℝ;  c : ∀ (x : Fin (n + 2) → XS), ‖F x‖ ≤ C * wN x
  exact Bd_int (w := w2) (w1_int.mul_prod w1_int) (fun _ => mul_pos (w1_pos _) (w1_pos _)) (fun _ => mul_le_one₀ (w1_le _) (w1_pos _).le (w1_le _))
    (Bd_mul (Bd_comp a measurable_fst) (Bd_comp b measurable_snd) fun _ => rfl)
    ⟨m.comp (cns_meas.comp (measurable_fst.prodMk (cns_meas.comp (measurable_snd.prodMk measurable_const)))), C * wN l, fun p => (c _).trans_eq (by rw [wN_cons, wN_cons, w2]; /-> p : XS × XS  ⊢ C * (w1 p.1 * (w1 p.2 * wN l)) = C * wN l * (w1 p.1 * w1 p.2) -/ ring)⟩
lemma aF_aF (f g F) : aF f (aF g F) = -aF g (aF f F) := by
  refine raw_inj (funext₂ fun n l => ?_)
  --> n : ℕ;  l : Fin n → XS  ⊢ raw ((aF f) ((aF g) F)) n l = raw (-(aF g) ((aF f) F)) n l
  have := integral_integral_swap (f := fun x y => conj (g.1 x * f.1 y) * raw F (n+2) (cns x (cns y l))) (int2 g.2 f.2 (F.bd _) l)
  --> this : ∫ (x : XS), ∫ (y : XS), (starRingEnd ℂ) (↑g x * ↑f y) * raw F (n + 2) (cns x (cns y l)) ∂volume ∂volume = ∫ (y : XS), ∫ (x : XS), (starRingEnd ℂ) (↑g x * ↑f y) * raw F (n + 2) (cns x (cns y l)) ∂volume ∂volume
  simp only [map_neg, raw_a, Pi.neg_apply, An, an, ← integral_const_mul, ← integral_neg]
  --> ⊢ ∫ (x : XS) (a : XS), (starRingEnd ℂ) (↑f x) * ((starRingEnd ℂ) (↑g a) * raw F (n + 1 + 1) (cns a (cns x l))) = ∫ (a : XS) (a_1 : XS), -((starRingEnd ℂ) (↑g a) * ((starRingEnd ℂ) (↑f a_1) * raw F (n + 1 + 1) (cns a_1 (cns a l))))
  refine Eq.trans ?_ (this.symm.trans ?_) <;> congr 1 <;> ext x <;> congr 1 <;> ext y
  --> x y : XS
  --> ⊢ (starRingEnd ℂ) (↑f x) * ((starRingEnd ℂ) (↑g y) * raw F (n + 1 + 1) (cns y (cns x l))) = (starRingEnd ℂ) (↑g y * ↑f x) * raw F (n + 2) (cns y (cns x l))
  · rw [map_mul]; /-> ⊢ … = (starRingEnd ℂ) (↑g y) * (starRingEnd ℂ) (↑f x) * raw F (n + 2) (cns y (cns x l)) -/ ring
  --> x y : XS
  --> ⊢ (starRingEnd ℂ) (↑g x * ↑f y) * raw F (n + 2) (cns x (cns y l)) = -((starRingEnd ℂ) (↑g x) * ((starRingEnd ℂ) (↑f y) * raw F (n + 1 + 1) (cns y (cns x l))))
  · rw [map_mul, (F.sa _).sw x]; /-> ⊢ (starRingEnd ℂ) (↑g x) * (starRingEnd ℂ) (↑f y) * -raw F (n + 2) (cns y (cns x l)) = … -/ ring
lemma cF_adj (f F G) : inner ℂ (cF f F) G = inner ℂ F (aF f G) := by
  rw [Fock.inner_def, (ipn_sum _ _).tsum_eq_zero_add, show ipn (cF f F) G 0 = 0 by simp [ipn, raw_c, Cr_zero], zero_add]
  --> ⊢ ∑' (b : ℕ), ipn ((cF f) F) G (b + 1) = inner ℂ F ((aF f) G)
  refine tsum_congr fun n => ?_
  --> n : ℕ  ⊢ ipn ((cF f) F) G (n + 1) = ipn F ((aF f) G) n
  have k := fun i => intN (Bd_cr f.2 (F.bd n) i) (G.bd _)
  --> k : ∀ (i : Fin (n + 1)), Integrable (fun x => (starRingEnd ℂ) (↑f (x i) * raw F n (i.removeNth x)) * raw G (n + 1) x) volume
  have : ∀ i : Fin (n+1), ∫ l : Fin (n+1) → XS, (-1) ^ i.1 * (conj (f.1 (l i) * raw F n (i.removeNth l)) * raw G (n+1) l) = ∫ l, conj (raw F n l) * raw (aF f G) n l := fun i => by
    --> i : Fin (n + 1)
    --> ⊢ ∫ (l : Fin (n + 1) → XS), (-1) ^ ↑i * ((starRingEnd ℂ) (↑f (l i) * raw F n (i.removeNth l)) * raw G (n + 1) l) = ∫ (l : Fin n → XS), (starRingEnd ℂ) (raw F n l) * raw ((aF f) G) n l
    rw [int_ins i, Measure.volume_eq_prod, integral_prod_symm _ ((ins_int i _).1 ((k i).const_mul _))]
    --> ⊢ ∫ (y : Fin n → XS) (x : XS), (-1) ^ ↑i * ((starRingEnd ℂ) (↑f (i.insertNth (x, y).1 (x, y).2 i) * raw F n (i.removeNth (i.insertNth (x, y).1 (x, y).2))) * raw G (n + 1) (i.insertNth (x, y).1 (x, y).2)) = …
    congr 1; ext l; rw [raw_a, An, an, ← integral_const_mul]; congr 1; ext x
    --> l : Fin n → XS;  x : XS
    --> ⊢ (-1) ^ ↑i * ((starRingEnd ℂ) (↑f (i.insertNth (x, l).1 (x, l).2 i) * raw F n (i.removeNth (i.insertNth (x, l).1 (x, l).2))) * raw G (n + 1) (i.insertNth (x, l).1 (x, l).2)) = (starRingEnd ℂ) (raw F n l) * ((starRingEnd ℂ) (↑f x) * raw G (n + 1) (cns x l))
    simp only [Fin.insertNth_apply_same, Fin.removeNth_insertNth, G.sa.ins, map_mul]
    --> ⊢ (-1) ^ ↑i * ((starRingEnd ℂ) (↑f x) * (starRingEnd ℂ) (raw F n l) * ((-1) ^ ↑i * raw G (n + 1) (cns x l))) = …
    rcases neg_one_pow_eq_or ℂ i.1 with h | h <;> rw [h] <;> ring
  rw [ipn, ipn]; simp only [raw_c, Cr_succ, map_sum, sum_mul, map_mul _ ((-1 : ℂ) ^ _), map_pow, map_neg, map_one, mul_assoc]
  --> ⊢ (∫ (l : Fin (n + 1) → XS), ∑ x, (-1) ^ ↑x * ((starRingEnd ℂ) (↑f (l x) * raw F n (x.removeNth l)) * raw G (n + 1) l)) / ↑(n + 1).factorial = (∫ (l : Fin n → XS), (starRingEnd ℂ) (raw F n l) * raw ((aF f) G) n l) / ↑n.factorial
  rw [integral_finsetSum _ fun i _ => (k i).const_mul _]; simp only [this, sum_const, card_univ, Fintype.card_fin, nsmul_eq_mul, Nat.factorial_succ, Nat.cast_mul]
  --> ⊢ (↑(n + 1) * ∫ (l : Fin n → XS), …) / (↑(n + 1) * ↑n.factorial) = (∫ (l : Fin n → XS), (starRingEnd ℂ) (raw F n l) * raw ((aF f) G) n l) / ↑n.factorial
  exact mul_div_mul_left _ _ (by norm_cast)
def Pure (n : ℕ) (F : Fock) := ∀ k ≠ n, raw F k = 0
lemma Pure.a {n F} (h : Pure (n+1) F) (f) : Pure n (aF f F) := fun k e => by ext; /-> x✝ : Fin k → XS  ⊢ raw ((aF f) F) k x✝ = 0 x✝ -/ simp [raw_a, An, an, h (k+1) (by omega)]
lemma Pure.c {n F} (h : Pure n F) (f) : Pure (n+1) (cF f F) := fun k e => by
  --> ⊢ raw ((cF f) F) k = 0
  rcases k with _ | k
  --> e : 0 ≠ n + 1  ⊢ raw ((cF f) F) 0 = 0
  · rfl
  --> e : k + 1 ≠ n + 1  ⊢ raw ((cF f) F) (k + 1) = 0
  ext; /-> x✝ : Fin (k + 1) → XS  ⊢ raw ((cF f) F) (k + 1) x✝ = 0 x✝ -/ simp [raw_c, Cr_succ, h k (by omega)]
lemma Pure.ip {n F} (h : Pure n F) (G) : ∫ l, conj (raw F n l) * raw G n l = n.factorial * inner ℂ F G := by
  rw [Fock.inner_def, tsum_eq_single n fun k e => by simp [ipn, h k e], ipn, mul_div_cancel₀ _ (by simp [Nat.factorial_ne_zero])]
lemma exists_pure {n} {F : Fn n} (h : F ∈ Bd wN) (a : Anti F) : ∃ G, Pure n G ∧ raw G n = F := by
  refine ⟨(⟨Pi.single n F, fun k => ?_, fun k => ?_, n + 1, fun k e => Pi.single_eq_of_ne (by omega) _⟩ : FS), fun k e => Pi.single_eq_of_ne (M := Fn) e _, Pi.single_eq_same (M := Fn) _ _⟩ <;>
  · by_cases e : k = n
    · subst e; simpa
    · simp [e, Anti]

lemma int_spin {E : Type} [NormedAddCommGroup E] [NormedSpace ℝ E] [CompleteSpace E] {f : XS → E} (h : Integrable f) : ∫ x, f x = ∑ s, ∫ x, f (x, s) := by
  rw [Measure.volume_eq_prod, integral_prod_symm _ h]; exact integral_count _
def so (f : H) (s : Bool) : Orb := ⟨fun x => if x.2 = s then f x.1 else 0,
  Measurable.ite (measurable_snd (measurableSet_singleton s)) (f.dec.1.measurable.comp measurable_fst) measurable_const,
  f.dec.le.imp fun C h x => le_trans (by dsimp; split_ifs <;> simp) (h x.1)⟩
lemma so_int (f s) {g} (h : g ∈ Bd w1) : ∫ x, conj ((so f s).1 x) * g x = ∫ x, conj (f x) * g (x, s) := by
  rw [int_spin (int1 (so f s).2 h)]; /-> ⊢ ∑ s_1, ∫ (x : Space), (starRingEnd ℂ) (↑(so f s) (x, s_1)) * g (x, s_1) = … -/ cases s <;> simp [so]
lemma so_so (f g s t) : ∫ x, conj ((so f s).1 x) * (so g t).1 x = if s = t then inner ℂ f g else 0 := by
  rw [so_int f s (so g t).2, H.inner_def]; /-> ⊢ ∫ (x : Space), (starRingEnd ℂ) (f x) * ↑(so g t) (x, s) = if s = t then ∫ (x : Space), (starRingEnd ℂ) (f x) * g x else 0 -/ split_ifs with h <;> simp [so, h]
def ON (M : ℕ) (f : ℕ → Orb) := ∀ p < M, ∀ q < M, ∫ x, conj ((f p).1 x) * (f q).1 x = if p = q then 1 else 0
def car {M f} (h : ON M f) : CAR Fock M where
  a p := (aF (f p)).restrictScalars ℝ
  c p := (cF (f p)).restrictScalars ℝ
  adj p u v := congrArg Complex.re (cF_adj _ _ _)
  aa _ _ _ := aF_aF _ _ _
  cc _ _ _ := cF_cF _ _ _
  ac p hp q hq v := (aF_cF _ _ _).trans (by rw [h p hp q hq]; /-> ⊢ (if p = q then 1 else 0) • v - (cF (f q)) ((aF (f p)) v) = (if p = q then v else 0) - (↑ℝ (cF (f q))) ((↑ℝ (aF (f p))) v) -/ split_ifs <;> simp)

/-- Slater determinants. -/
theorem slater {M f} (h : ON M f) (sp : ℕ → Bool) (hs : ∀ p x, (f p).1 x ≠ 0 → x.2 = sp p) (hd : ∀ p s, ContDiff ℝ (⊤ : ℕ∞) fun x => (f p).1 (x, s)) (n) (hn : n ≤ M) :
    ∃ F, Pure n F ∧ inner ℂ F F = 1 ∧ (∀ p < n, cF (f p) F = 0) ∧ (∀ p ≥ n, p < M → aF (f p) F = 0) ∧
      (∀ x, Sl x (raw F) = ∑ p ∈ range M, (f p).1 x • raw (aF (f p) F)) ∧
      (∀ l, raw F n l ≠ 0 → ∑ i, (l i).2.toNat = ∑ p ∈ range n, (sp p).toNat) ∧
      ∀ s : Fin n → Bool, ContDiff ℝ (⊤ : ℕ∞) fun x : Fin n → Space => raw F n fun i => (x i, s i) := by
  induction n with
  | zero =>
    --> hn : 0 ≤ M
    --> ⊢ ∃ F, Pure 0 F ∧ inner ℂ F F = 1 ∧ (∀ p < 0, (cF (f p)) F = 0) ∧ (∀ p ≥ 0, p < M → (aF (f p)) F = 0) ∧ … ∧ (∀ (l : Fin 0 → XS), raw F 0 l ≠ 0 → ∑ i, (l i).2.toNat = ∑ p ∈ range 0, (sp p).toNat) ∧ ∀ (s : Fin 0 → Bool), ContDiff ℝ ↑⊤ fun x => raw F 0 fun i => (x i, s i)
    obtain ⟨F, p, e⟩ := exists_pure (n := 0) (F := fun _ => 1) ⟨measurable_const, 1, by simp [wN]⟩ fun i => i.elim0
    --> F : Fock;  p : Pure 0 F;  e : raw F 0 = fun x => 1
    have a : ∀ f, aF f F = 0 := fun f => raw_inj (by ext k l; /-> h : ON M f✝;  hs : ∀ (p : ℕ) (x : XS), ↑(f✝ p) x ≠ 0 → x.2 = sp p;  hd : ∀ (p : ℕ) (s : Bool), ContDiff ℝ ↑⊤ fun x => ↑(f✝ p) (x, s);  f : ↥Orb;  k : ℕ;  l : Fin k → XS  ⊢ raw ((aF f) F) k l = raw 0 k l -/ simp [raw_a, An, an, p (k+1) (by omega)])
    refine ⟨F, p, ?_, by simp, fun _ _ _ => a _, fun x => ?_, by simp, by simp [e, contDiff_const]⟩
    --> ⊢ inner ℂ F F = 1
    · have := (p.ip F).symm; /-> this : ↑(Nat.factorial 0) * inner ℂ F F = ∫ (l : Fin 0 → XS), (starRingEnd ℂ) (raw F 0 l) * raw F 0 l -/ simpa [e, Measure.real, volume_pi] using this
    --> x : XS  ⊢ (Sl x) (raw F) = ∑ p ∈ range M, ↑(f p) x • raw ((aF (f p)) F)
    · ext k l; /-> k : ℕ;  l : Fin k → XS  ⊢ (Sl x) (raw F) k l = (∑ p ∈ range M, ↑(f p) x • raw ((aF (f p)) F)) k l -/ simp [a, Sl_apply, p (k+1) (by omega)]
  | succ n ih =>
    --> ih : n ≤ M → ∃ F, Pure n F ∧ inner ℂ F F = 1 ∧ (∀ p < n, (cF (f p)) F = 0) ∧ (∀ p ≥ n, p < M → (aF (f p)) F = 0) ∧ (∀ (x : XS), (Sl x) (raw F) = ∑ p ∈ range M, ↑(f p) x • raw ((aF (f p)) F)) ∧ (∀ (l : Fin n → XS), raw F n l ≠ 0 → ∑ i, (l i).2.toNat = ∑ p ∈ range n, (sp p).toNat) ∧ ∀ (s : Fin n → Bool), ContDiff ℝ ↑⊤ fun x => raw F n fun i => (x i, s i)
    --> hn : n + 1 ≤ M
    --> ⊢ ∃ F, Pure (n + 1) F ∧ inner ℂ F F = 1 ∧ (∀ p < n + 1, (cF (f p)) F = 0) ∧ (∀ p ≥ n + 1, p < M → (aF (f p)) F = 0) ∧ … ∧ (∀ (l : Fin (n + 1) → XS), raw F (n + 1) l ≠ 0 → ∑ i, (l i).2.toNat = ∑ p ∈ range (n + 1), (sp p).toNat) ∧ ∀ (s : Fin (n + 1) → Bool), ContDiff ℝ ↑⊤ fun x => raw F (n + 1) fun i => (x i, s i)
    obtain ⟨F, a, b, c, d, e, g, k⟩ := ih (by omega)
    --> F : Fock;  a : Pure n F;  b : inner ℂ F F = 1;  c : ∀ p < n, (cF (f p)) F = 0
    --> d : ∀ p ≥ n, p < M → (aF (f p)) F = 0
    --> e : ∀ (x : XS), (Sl x) (raw F) = ∑ p ∈ range M, ↑(f p) x • raw ((aF (f p)) F)
    --> g : ∀ (l : Fin n → XS), raw F n l ≠ 0 → ∑ i, (l i).2.toNat = ∑ p ∈ range n, (sp p).toNat
    --> k : ∀ (s : Fin n → Bool), ContDiff ℝ ↑⊤ fun x => raw F n fun i => (x i, s i)
    refine ⟨cF (f n) F, a.c _, ?_, fun p hp => ?_, fun p hp hq => ?_, fun x => ?_, fun l hl => ?_, fun s => ?_⟩
    --> ⊢ inner ℂ ((cF (f n)) F) ((cF (f n)) F) = 1
    · rw [cF_adj, aF_cF, h n hn n hn, d n le_rfl hn, if_pos rfl, one_smul, map_zero, sub_zero, b]
    --> p : ℕ;  hp : p < n + 1  ⊢ (cF (f p)) ((cF (f n)) F) = 0
    · rcases Nat.lt_succ_iff_lt_or_eq.1 hp with q | rfl
      --> q : p < n
      · rw [cF_cF, c p q]; /-> ⊢ -(cF (f n)) 0 = 0 -/ simp
      --> ih : p ≤ M → ∃ F, Pure p F ∧ inner ℂ F F = 1 ∧ (∀ p_1 < p, (cF (f p_1)) F = 0) ∧ (∀ p_1 ≥ p, p_1 < M → (aF (f p_1)) F = 0) ∧ … ∧ (∀ (l : Fin p → XS), raw F p l ≠ 0 → ∑ i, (l i).2.toNat = ∑ p ∈ range p, (sp p).toNat) ∧ ∀ (s : Fin p → Bool), ContDiff ℝ ↑⊤ fun x => raw F p fun i => (x i, s i)
      --> hn : p + 1 ≤ M;  a : Pure p F;  c : ∀ p_1 < p, (cF (f p_1)) F = 0
      --> d : ∀ p_1 ≥ p, p_1 < M → (aF (f p_1)) F = 0
      --> g : ∀ (l : Fin p → XS), raw F p l ≠ 0 → ∑ i, (l i).2.toNat = ∑ p ∈ range p, (sp p).toNat
      --> k : ∀ (s : Fin p → Bool), ContDiff ℝ ↑⊤ fun x => raw F p fun i => (x i, s i);  hp : p < p + 1
      --> ⊢ (cF (f p)) ((cF (f p)) F) = 0
      · linear_combination (norm := module) (1/2 : ℂ) • cF_cF (f p) (f p) F
    --> p : ℕ;  hp : p ≥ n + 1;  hq : p < M  ⊢ (aF (f p)) ((cF (f n)) F) = 0
    · rw [aF_cF, h p hq n hn, d p (by omega) hq, if_neg (by omega)]; /-> ⊢ 0 • F - (cF (f n)) 0 = 0 -/ simp
    --> x : XS  ⊢ (Sl x) (raw ((cF (f n)) F)) = ∑ p ∈ range M, ↑(f p) x • raw ((aF (f p)) ((cF (f n)) F))
    · rw [sumc fun p hp => by rw [aF_cF, h p hp n hn], raw_c, Sl_Cr, e]
      --> ⊢ ↑(f n) x • raw F - (Cr ↑(f n)) (∑ p ∈ range M, ↑(f p) x • raw ((aF (f p)) F)) = ∑ i ∈ range M, ↑(f i) x • raw ((if i = n then 1 else 0) • F - (cF (f n)) ((aF (f i)) F))
      simp [smul_sub, raw_c, apply_ite raw, show n < M from hn]
    --> l : Fin (n + 1) → XS;  hl : raw ((cF (f n)) F) (n + 1) l ≠ 0
    --> ⊢ ∑ i, (l i).2.toNat = ∑ p ∈ range (n + 1), (sp p).toNat
    · obtain ⟨i, -, hi⟩ := exists_ne_zero_of_sum_ne_zero (Cr_succ (f n).1 (raw F) n l ▸ hl)
      --> i : Fin (n + 1);  hi : (-1) ^ ↑i * (↑(f n) (l i) * raw F n (i.removeNth l)) ≠ 0
      obtain ⟨u, v⟩ := mul_ne_zero_iff.1 (right_ne_zero_of_mul hi)
      --> u : ↑(f n) (l i) ≠ 0;  v : raw F n (i.removeNth l) ≠ 0
      rw [Fin.sum_univ_succAbove _ i, sum_range_succ, ← g _ v, hs _ _ u, add_comm]; /-> ⊢ ∑ i_1, (l (i.succAbove i_1)).2.toNat + (sp n).toNat = ∑ i_1, (i.removeNth l i_1).2.toNat + (sp n).toNat -/ rfl
    --> s : Fin (n + 1) → Bool  ⊢ ContDiff ℝ ↑⊤ fun x => raw ((cF (f n)) F) (n + 1) fun i => (x i, s i)
    · simp only [raw_c, Cr_succ]
      --> ⊢ ContDiff ℝ ↑⊤ fun x => ∑ i, (-1) ^ ↑i * (↑(f n) (x i, s i) * raw F n (i.removeNth fun i => (x i, s i)))
      exact ContDiff.sum fun i _ => contDiff_const.mul (((hd n (s i)).comp (contDiff_apply ℝ Space i)).mul ((k fun j => s (i.succAbove j)).comp (f := fun (x : Fin (n+1) → Space) j => x (i.succAbove j)) (by fun_prop)))
end Be
end

noncomputable section
namespace Be
open Finset MeasureTheory ComplexConjugate Filter Topology

/-! # From wave functions to Fock space, and back -/

def HasI {α : Type} [MeasureSpace α] (f : α → ℝ) (v : ℝ) := Integrable f ∧ ∫ x, f x = v
section
variable {α : Type} [MeasureSpace α] {f g : α → ℝ} {u v : ℝ}
lemma HasI.add (h : HasI f u) (k : HasI g v) : HasI (fun x => f x + g x) (u + v) := ⟨h.1.add k.1, by rw [integral_add h.1 k.1, h.2, k.2]⟩
lemma HasI.sub (h : HasI f u) (k : HasI g v) : HasI (fun x => f x - g x) (u - v) := ⟨h.1.sub k.1, by rw [integral_sub h.1 k.1, h.2, k.2]⟩
lemma HasI.mul (c : ℝ) (h : HasI f u) : HasI (fun x => c * f x) (c * u) := ⟨h.1.const_mul c, by rw [integral_const_mul, h.2]⟩
lemma HasI.sum {ι} {s : Finset ι} {f : ι → α → ℝ} {u : ι → ℝ} (h : ∀ i ∈ s, HasI (f i) (u i)) : HasI (fun x => ∑ i ∈ s, f i x) (∑ i ∈ s, u i) := …  -- left out, as it's much like another proof
lemma HasI.congr (h : HasI f u) (e : ∀ x, g x = f x) (k : v = u) : HasI g v := by rwa [funext e, k]
lemma HasI.le_ae (h : HasI f u) (k : HasI g v) (e : ∀ᵐ x, f x ≤ g x) : u ≤ v := h.2 ▸ k.2 ▸ integral_mono_ae h.1 k.1 e
lemma HasI.le (h : HasI f u) (k : HasI g v) (e : ∀ x, f x ≤ g x) : u ≤ v := h.le_ae k (.of_forall e)
lemma HasI.re {f : α → ℂ} (h : Integrable f) : HasI (fun x => (f x).re) (∫ x, f x).re := ⟨h.re, integral_re h⟩
lemma HasI.comp {β : Type} [MeasureSpace β] (h : HasI f u) {e : β → α} (k : MeasurePreserving e) : HasI (fun x => f (e x)) u :=
  ⟨k.integrable_comp_of_integrable h.1, by rw [← integral_map k.aemeasurable (k.map_eq.symm ▸ h.1.1), k.map_eq, h.2]⟩
def Bm (V : α → ℝ) := Measurable V ∧ ∃ C, ∀ x, ‖V x‖ ≤ C
lemma Bm.int (h : Bm f) (k : Integrable g) : HasI (fun x => f x * g x) (∫ x, f x * g x) :=
  h.2.elim fun _ c => ⟨k.bdd_mul h.1.aestronglyMeasurable (.of_forall c), rfl⟩
lemma Bm.intC (h : Bm f) {g : α → ℂ} (k : Integrable g) : Integrable fun x => f x * g x :=
  h.2.elim fun C c => k.bdd_mul (c := C) h.1.complex_ofReal.aestronglyMeasurable (.of_forall fun x => by simpa using c x)
lemma Bm.comp {β : Type} [MeasureSpace β] (h : Bm f) (e : β → α) (k : Measurable e) : Bm fun x => f (e x) := ⟨h.1.comp k, h.2.imp fun _ c _ => c _⟩
lemma Bm.const (c : ℝ) : Bm fun _ : α => c := ⟨measurable_const, _, fun _ => le_rfl⟩
lemma Bm.add : Bm f → Bm g → Bm fun x => f x + g x := fun ⟨a, _, b⟩ ⟨c, _, d⟩ => ⟨a.add c, _, fun x => norm_add_le_of_le (b x) (d x)⟩
lemma Bm.mul : Bm f → Bm g → Bm fun x => f x * g x := fun ⟨a, _, b⟩ ⟨c, _, d⟩ => ⟨a.mul c, _, fun x => norm_mul_le_of_le (b x) (d x)⟩
lemma Bm.sum {ι} (s : Finset ι) {f : ι → α → ℝ} (h : ∀ i, Bm (f i)) : Bm fun x => ∑ i ∈ s, f i x := …  -- left out, as it's much like another proof
end
lemma Pure.hasI {n F} (h : Pure n F) (G) : HasI (fun l => inner ℝ (raw F n l) (raw G n l)) (n.factorial * inner ℝ F G) :=
  (HasI.re (intN (F.bd n) (G.bd n))).congr (fun _ => by simp [mul_comm]) (by rw [h.ip]; simp; left; /-> ⊢ inner ℝ F G = (inner ℂ F G).re -/ rfl)
lemma sqN {n} {F : Fn n} (h : F ∈ Bd wN) : Integrable fun l => ‖F l‖ ^ 2 := by simpa [sq] using (intN h h).norm
lemma HasI.lift1 {n} {f : (Fin (n+1) → XS) → ℝ} {v} (h : HasI f v) : HasI (fun l => ∑ s, ∫ x, f (cns (x, s) l)) v := by
  have i := (cns_int f).1 h.1
  --> i : Integrable (fun p => f (cns p.1 p.2)) (volume.prod volume)
  have e := i.prod_left_ae.mono fun l hl => int_spin hl
  --> e : ∀ᵐ (x : Fin n → XS), ∫ (x_1 : XS), f (cns (x_1, x).1 (x_1, x).2) = ∑ s, ∫ (x_1 : Space), f (cns ((x_1, s), x).1 ((x_1, s), x).2)
  exact ⟨i.integral_prod_right.congr e, by rw [← integral_congr_ae e, ← h.2, int_cns f, integral_prod_symm _ i]⟩
lemma cns_pres {n} : MeasurePreserving fun p : XS × (Fin n → XS) => cns p.1 p.2 := by
  convert (volume_preserving_piFinSuccAbove (fun _ : Fin (n+1) => XS) 0).symm using 1
  --> ⊢ (fun p => cns p.1 p.2) = ⇑(MeasurableEquiv.piFinSuccAbove (fun x => XS) 0).symm
  funext p; /-> p : XS × (Fin n → XS)  ⊢ cns p.1 p.2 = (MeasurableEquiv.piFinSuccAbove (fun x => XS) 0).symm p -/ exact (Fin.insertNth_zero' _ _).symm
lemma HasI.cns2 {n} {f : (Fin (n+2) → XS) → ℝ} {v} (h : HasI f v) : HasI (fun q : (XS × XS) × (Fin n → XS) => f (cns q.1.1 (cns q.1.2 q.2))) v :=
  h.comp (cns_pres.comp (((MeasurePreserving.id volume).prod cns_pres).comp (measurePreserving_prodAssoc volume volume volume)))
lemma int_spin2 {E : Type} [NormedAddCommGroup E] [NormedSpace ℝ E] [CompleteSpace E] {f : XS × XS → E} (h : Integrable f) :
    ∫ x, f x = ∑ s, ∑ t, ∫ p : Space × Space, f ((p.1, s), (p.2, t)) := by
  have e : (volume : Measure XS) = Measure.sum fun s : Bool => (volume : Measure Space).map (·, s) := by
    change Measure.prod _ (Measure.sum Measure.dirac) = _; /-> ⊢ volume.prod (Measure.sum Measure.dirac) = Measure.sum fun s => Measure.map (fun x => (x, s)) volume -/ simp only [Measure.prod_sum_right, Measure.prod_dirac]
  rw [Measure.volume_eq_prod, e, Measure.prod_sum] at h ⊢
  --> h : Integrable f (Measure.sum fun p => (Measure.map (fun x => (x, p.1)) volume).prod (Measure.map (fun x => (x, p.2)) volume))
  --> ⊢ (∫ (x : XS × XS), f x ∂Measure.sum fun p => (Measure.map (fun x => (x, p.1)) volume).prod (Measure.map (fun x => (x, p.2)) volume)) = …
  rw [integral_sum_measure h, tsum_fintype, Fintype.sum_prod_type]
  --> ⊢ ∑ x, ∑ y, ∫ (x : XS × XS), f x ∂(Measure.map (fun x_1 => (x_1, (x, y).1)) volume).prod (Measure.map (fun x_1 => (x_1, (x, y).2)) volume) = …
  refine sum_congr rfl fun s _ => sum_congr rfl fun t _ => ?_
  --> s : Bool;  x✝¹ : s ∈ univ;  t : Bool;  x✝ : t ∈ univ
  --> ⊢ ∫ (x : XS × XS), f x ∂(Measure.map (fun x => (x, (s, t).1)) volume).prod (Measure.map (fun x => (x, (s, t).2)) volume) = …
  rw [Measure.map_prod_map _ _ (by fun_prop) (by fun_prop)]
  --> ⊢ ∫ (x : XS × XS), f x ∂Measure.map (Prod.map (fun x => (x, (s, t).1)) fun x => (x, (s, t).2)) (volume.prod volume) = …
  exact ((measurableEmbedding_prod_mk_right s).prodMap (measurableEmbedding_prod_mk_right t)).integral_map _
lemma HasI.lift2 {n} {f : (Fin (n+2) → XS) → ℝ} {v} (h : HasI f v) : HasI (fun l => ∑ s, ∑ t, ∫ p : Space × Space, f (cns (p.1, s) (cns (p.2, t) l))) v := by
  have i : Integrable _ (Measure.prod _ _) := h.cns2.1
  --> i : Integrable (fun q => f (cns q.1.1 (cns q.1.2 q.2))) (volume.prod volume)
  have e := i.prod_left_ae.mono fun l hl => int_spin2 hl
  --> e : ∀ᵐ (x : Fin n → XS), ∫ (x_1 : XS × XS), f (cns (x_1, x).1.1 (cns (x_1, x).1.2 (x_1, x).2)) = ∑ s, ∑ t, ∫ (p : Space × Space), f (cns (((p.1, s), p.2, t), x).1.1 (cns (((p.1, s), p.2, t), x).1.2 (((p.1, s), p.2, t), x).2))
  exact ⟨i.integral_prod_right.congr e, (integral_congr_ae e).symm.trans ((integral_prod_symm _ i).symm.trans h.cns2.2)⟩
def amp (θ : Space × Space → ℂ) (f g : H) : ℂ := ∫ p : Space × Space, conj (f p.1 * g p.2) * θ p
lemma amp1 (f s F n l) : raw (aF (so f s) F) n l = ∫ x, conj (f x) * raw F (n+1) (cns (x, s) l) := so_int f s (Bd_sr (F.bd _) l)
lemma amp2 (f s g t F n l) : raw (aF (so g t) (aF (so f s) F)) n l = amp (fun p => raw F (n+2) (cns (p.1, s) (cns (p.2, t) l))) f g := by
  have i := int2 (so f s).2 (so g t).2 (F.bd (n+2)) l
  --> i : Integrable (fun p => (starRingEnd ℂ) (↑(so f s) p.1 * ↑(so g t) p.2) * raw F (n + 2) (cns p.1 (cns p.2 l))) (volume.prod volume)
  refine Eq.trans ?_ (((integral_prod_symm _ i).symm.trans (int_spin2 i)).trans ?_)
  --> ⊢ … = ∫ (y : XS) (x : XS), (starRingEnd ℂ) (↑(so f s) (x, y).1 * ↑(so g t) (x, y).2) * raw F (n + 2) (cns (x, y).1 (cns (x, y).2 l))
  · simp only [raw_a, An, an, ← integral_const_mul, map_mul]; congr 1; ext x; congr 1; ext y; /-> x y : XS  ⊢ (starRingEnd ℂ) (↑(so g t) x) * ((starRingEnd ℂ) (↑(so f s) y) * raw F (n + 1 + 1) (cns y (cns x l))) = (starRingEnd ℂ) (↑(so f s) y) * (starRingEnd ℂ) (↑(so g t) x) * raw F (n + 2) (cns y (cns x l)) -/ ring
  --> ⊢ ∑ s_1, ∑ t_1, ∫ (p : Space × Space), (starRingEnd ℂ) (↑(so f s) ((p.1, s_1), p.2, t_1).1 * ↑(so g t) ((p.1, s_1), p.2, t_1).2) * raw F (n + 2) (cns ((p.1, s_1), p.2, t_1).1 (cns ((p.1, s_1), p.2, t_1).2 l)) = …
  · cases s <;> cases t <;> simp [so, amp]

abbrev Cfg (N : ℕ) := Fin N → Space
variable {N : ℕ}
def DN (ψ : Cfg N → ℂ) (i : Fin N) (k : Fin 3) (x : Cfg N) : ℂ := fderiv ℝ ψ x (Pi.single i (ev3 k)) + Complex.I * (Af (x i) k : ℝ) * ψ x
def kinN (ψ : Cfg N → ℂ) (i : Fin N) (x : Cfg N) : ℝ := ∑ k, ‖DN ψ i k x‖ ^ 2 / 2
lemma DN_cont {ψ : Cfg N → ℂ} (h : ContDiff ℝ (⊤ : ℕ∞) ψ) (i k) : Continuous (DN ψ i k) := by
  have := h.continuous_fderiv (by simp); have := h.continuous
  unfold DN; fin_cases k <;> simp [Af] <;> fun_prop
lemma Test.int {ψ : Cfg N → ℂ} (h : Test ψ) {f : Cfg N → ℝ} (c : Continuous f) (z : ∀ x, ψ x = 0 → fderiv ℝ ψ x = 0 → f x = 0) : HasI f (∫ x, f x) :=
  ⟨c.integrable_of_hasCompactSupport (.intro h.2 fun x hx => z x (image_eq_zero_of_notMem_tsupport hx) (fderiv_of_notMem_tsupport ℝ hx)), rfl⟩
lemma Test.kin {ψ : Cfg N → ℂ} (h : Test ψ) (i) : HasI (kinN ψ i) (∫ x, kinN ψ i x) :=
  h.int (by have := DN_cont h.1; unfold kinN; fun_prop) fun x a b => by simp [kinN, DN, a, b]

lemma ae_ne (i : Fin N) (L : Cfg N →L[ℝ] Space) (hL : ∀ v, L (Pi.single i v) = v) (R : Space) : ∀ᵐ x : Cfg N, 0 < ‖L x - R‖ := by
  have := Measure.addHaar_submodule volume L.ker fun e => by
    --> e : (↑L).ker = ⊤  ⊢ False
    have : Pi.single i (ev3 0) ∈ L.ker := e ▸ trivial
    simp [hL, ev3] at this
  --> this : volume ↑(↑L).ker = 0
  rw [← measure_preimage_add volume (-Pi.single i R)] at this
  --> this : volume ((fun h => -Pi.single i R + h) ⁻¹' ↑(↑L).ker) = 0
  refine measure_mono_null (fun x hx => ?_) this
  --> x : Cfg N;  hx : x ∈ {x | (fun x => 0 < ‖L x - R‖) x}ᶜ
  --> ⊢ x ∈ (fun h => -Pi.single i R + h) ⁻¹' ↑(↑L).ker
  simpa [hL, neg_add_eq_sub] using hx

/-- Hardy's inequality in a field. -/
theorem hardy {ψ : Cfg N → ℂ} (h : Test ψ) (i : Fin N) (L : Cfg N →L[ℝ] Space) (hL : ∀ v, L (Pi.single i v) = v) (R : Space) :
    ∃ v, HasI (fun x => ‖ψ x‖ ^ 2 / ‖L x - R‖ ^ 2) v ∧ v ≤ 8 * ∫ x, kinN ψ i x := by
  have c := h.1.continuous
  --> c : Continuous ψ
  have I : ∀ d : ℝ, 0 < d → HasI (fun x => ‖ψ x‖ ^ 2 / (‖L x - R‖ ^ 2 + d)) _ := fun d hd =>
    h.int (Continuous.div (by fun_prop) (by fun_prop) fun _ => by positivity) fun x a _ => by simp [a]
  --> I : ∀ (d : ℝ), 0 < d → HasI (fun x => ‖ψ x‖ ^ 2 / (‖L x - R‖ ^ 2 + d)) (∫ (x : Cfg N), ‖ψ x‖ ^ 2 / (‖L x - R‖ ^ 2 + d))
  have key : ∀ d : ℝ, 0 < d → ∫ x, ‖ψ x‖ ^ 2 / (‖L x - R‖ ^ 2 + d) ≤ 8 * ∫ x, kinN ψ i x := fun d hd => by
    --> d : ℝ;  hd : 0 < d  ⊢ ∫ (x : Cfg N), ‖ψ x‖ ^ 2 / (‖L x - R‖ ^ 2 + d) ≤ 8 * ∫ (x : Cfg N), kinN ψ i x
    have q : ∀ x, 0 < ‖L x - R‖ ^ 2 + d := fun x => by positivity
    let F (k : Fin 3) (x : Cfg N) : ℝ := inner ℝ (ev3 k) (L x - R) * (‖L x - R‖ ^ 2 + d)⁻¹ * ‖ψ x‖ ^ 2
    have y : ContDiff ℝ (⊤ : ℕ∞) fun x => L x - R := by fun_prop
    have z : ∀ k, HasI (fun x => fderiv ℝ (F k) x (Pi.single i (ev3 k))) 0 := fun k => by
      --> k : Fin 3  ⊢ HasI (fun x => (fderiv ℝ (F k) x) (Pi.single i (ev3 k))) 0
      have a : ContDiff ℝ (⊤ : ℕ∞) (F k) := ((contDiff_const.inner ℝ y).mul (((y.norm_sq ℝ).add contDiff_const).inv fun x => (q x).ne')).mul (h.1.norm_sq ℝ)
      have b : HasCompactSupport (F k) := h.2.mono fun x hx e => hx (by simp [F, e])
      have j : Integrable fun x => fderiv ℝ (F k) x (Pi.single i (ev3 k)) := ((a.continuous_fderiv (by simp)).clm_apply continuous_const).integrable_of_hasCompactSupport (b.fderiv_apply ℝ _)
      refine ⟨j, ?_⟩
      --> ⊢ ∫ (x : Cfg N), (fun x => (fderiv ℝ (F k) x) (Pi.single i (ev3 k))) x = 0
      simpa using integral_mul_fderiv_eq_neg_fderiv_mul_of_integrable (f := fun _ => (1:ℝ)) (by simp) (j.const_mul 1) ((a.continuous.integrable_of_hasCompactSupport b).const_mul 1) (by simp) fun x _ => a.differentiable (by simp) x
    refine ((I d hd).le (((h.kin i).mul 8).add ((HasI.sum (s := univ) fun k _ => z k).mul 2)) fun x => ?_).trans_eq (by simp)
    --> x : Cfg N
    --> ⊢ ‖ψ x‖ ^ 2 / (‖L x - R‖ ^ 2 + d) ≤ 8 * kinN ψ i x + 2 * ∑ i_1, (fderiv ℝ (F i_1) x) (Pi.single i (ev3 i_1))
    have y' := (L.hasFDerivAt (x := x)).sub_const R
    --> y' : HasFDerivAt (fun x => L x - R) L x
    have D : ∀ k, fderiv ℝ (F k) x (Pi.single i (ev3 k)) = (L x - R) k * (‖L x - R‖ ^ 2 + d)⁻¹ * (2 * inner ℝ (ψ x) (DN ψ i k x)) + ((‖L x - R‖ ^ 2 + d)⁻¹ - 2 * ((L x - R) k * (‖L x - R‖ ^ 2 + d)⁻¹) ^ 2) * ‖ψ x‖ ^ 2 := fun k => by
      --> k : Fin 3
      --> ⊢ (fderiv ℝ (F k) x) (Pi.single i (ev3 k)) = (L x - R).ofLp k * (‖L x - R‖ ^ 2 + d)⁻¹ * (2 * inner ℝ (ψ x) (DN ψ i k x)) + ((‖L x - R‖ ^ 2 + d)⁻¹ - 2 * ((L x - R).ofLp k * (‖L x - R‖ ^ 2 + d)⁻¹) ^ 2) * ‖ψ x‖ ^ 2
      have : HasFDerivAt (F k) _ x := (((hasFDerivAt_const (ev3 k) x).inner ℝ y').mul ((hasDerivAt_inv (q x).ne').comp_hasFDerivAt x (y'.norm_sq.add_const d))).mul (h.1.differentiable (by simp) x).hasFDerivAt.norm_sq
      --> this : HasFDerivAt (F k) (((fun t => inner ℝ (ev3 k) (L t - R)) * Inv.inv ∘ fun x => ‖L x - R‖ ^ 2 + d) x • 2 • (innerSL ℝ) (ψ x) ∘SL fderiv ℝ ψ x + ‖ψ x‖ ^ 2 • (inner ℝ (ev3 k) (L x - R) • -((‖L x - R‖ ^ 2 + d) ^ 2)⁻¹ • 2 • (innerSL ℝ) (L x - R) ∘SL L + (Inv.inv ∘ fun x => ‖L x - R‖ ^ 2 + d) x • fderivInnerCLM ℝ (ev3 k, L x - R) ∘SL ContinuousLinearMap.prod 0 L)) x
      rw [this.fderiv]; simp [hL, ev3, DN, EuclideanSpace.inner_single_left, EuclideanSpace.inner_single_right, ← inv_pow]; ring
    simp only [D, kinN]
    --> ⊢ ‖ψ x‖ ^ 2 / (‖L x - R‖ ^ 2 + d) ≤ 8 * ∑ k, ‖DN ψ i k x‖ ^ 2 / 2 + 2 * ∑ x_1, ((L x - R).ofLp x_1 * (‖L x - R‖ ^ 2 + d)⁻¹ * (2 * inner ℝ (ψ x) (DN ψ i x_1 x)) + ((‖L x - R‖ ^ 2 + d)⁻¹ - 2 * ((L x - R).ofLp x_1 * (‖L x - R‖ ^ 2 + d)⁻¹) ^ 2) * ‖ψ x‖ ^ 2)
    have e := mul_inv_cancel₀ (q x).ne'; have p := inv_pos.2 (q x); have n := norm_sq3 (L x - R)
    --> e : (‖L x - R‖ ^ 2 + d) * (‖L x - R‖ ^ 2 + d)⁻¹ = 1;  p : 0 < (‖L x - R‖ ^ 2 + d)⁻¹
    --> n : ‖L x - R‖ ^ 2 = (L x - R).ofLp 0 ^ 2 + (L x - R).ofLp 1 ^ 2 + (L x - R).ofLp 2 ^ 2
    rw [div_eq_mul_inv]; generalize (‖L x - R‖ ^ 2 + d)⁻¹ = w at e p; generalize L x - R = r at e n
    --> w : ℝ;  p : 0 < w;  r : Space;  e : (‖r‖ ^ 2 + d) * w = 1
    --> n : ‖r‖ ^ 2 = r.ofLp 0 ^ 2 + r.ofLp 1 ^ 2 + r.ofLp 2 ^ 2
    --> ⊢ ‖ψ x‖ ^ 2 * w ≤ 8 * ∑ k, ‖DN ψ i k x‖ ^ 2 / 2 + 2 * ∑ x_1, (r.ofLp x_1 * w * (2 * inner ℝ (ψ x) (DN ψ i x_1 x)) + (w - 2 * (r.ofLp x_1 * w) ^ 2) * ‖ψ x‖ ^ 2)
    have s := fun k => sq_nonneg ‖(r k * w) • ψ x + (2:ℝ) • DN ψ i k x‖
    --> s : ∀ (k : Fin 3), 0 ≤ ‖(r.ofLp k * w) • ψ x + 2 • DN ψ i k x‖ ^ 2
    simp only [norm_add_sq_real, norm_smul, mul_pow, Real.norm_eq_abs, sq_abs, real_inner_smul_left, real_inner_smul_right] at s
    --> s : ∀ (k : Fin 3), 0 ≤ r.ofLp k ^ 2 * w ^ 2 * ‖ψ x‖ ^ 2 + 2 * (2 * (r.ofLp k * w * inner ℝ (ψ x) (DN ψ i k x))) + 2 ^ 2 * ‖DN ψ i k x‖ ^ 2
    simp only [Fin.sum_univ_three]; rw [n] at e
    --> e : (r.ofLp 0 ^ 2 + r.ofLp 1 ^ 2 + r.ofLp 2 ^ 2 + d) * w = 1
    --> ⊢ ‖ψ x‖ ^ 2 * w ≤ 8 * (‖DN ψ i 0 x‖ ^ 2 / 2 + ‖DN ψ i 1 x‖ ^ 2 / 2 + ‖DN ψ i 2 x‖ ^ 2 / 2) + 2 * (r.ofLp 0 * w * (2 * inner ℝ (ψ x) (DN ψ i 0 x)) + (w - 2 * (r.ofLp 0 * w) ^ 2) * ‖ψ x‖ ^ 2 + (r.ofLp 1 * w * (2 * inner ℝ (ψ x) (DN ψ i 1 x)) + (w - 2 * (r.ofLp 1 * w) ^ 2) * ‖ψ x‖ ^ 2) + (r.ofLp 2 * w * (2 * inner ℝ (ψ x) (DN ψ i 2 x)) + (w - 2 * (r.ofLp 2 * w) ^ 2) * ‖ψ x‖ ^ 2))
    linear_combination s 0 + s 1 + s 2 + 5 * w * ‖ψ x‖ ^ 2 * e + 5 * w ^ 2 * ‖ψ x‖ ^ 2 * hd.le
  have l : ∫⁻ x, ENNReal.ofReal (‖ψ x‖ ^ 2 / ‖L x - R‖ ^ 2) ≤ ENNReal.ofReal (8 * ∫ x, kinN ψ i x) := by
    refine le_of_tendsto' (lintegral_tendsto_of_tendsto_of_monotone (f := fun n x => ENNReal.ofReal (‖ψ x‖ ^ 2 / (‖L x - R‖ ^ 2 + 1 / (n + 1)))) (fun n => by fun_prop)
      (.of_forall fun x a b e => by dsimp; gcongr) ((ae_ne i L hL R).mono fun x hx => ?_)) fun n => ?_
    --> x : Cfg N;  hx : 0 < ‖L x - R‖
    --> ⊢ Tendsto (fun n => ENNReal.ofReal (‖ψ x‖ ^ 2 / (‖L x - R‖ ^ 2 + 1 / (↑n + 1)))) atTop (𝓝 (ENNReal.ofReal (‖ψ x‖ ^ 2 / ‖L x - R‖ ^ 2)))
    · exact ENNReal.tendsto_ofReal (tendsto_const_nhds.div (by simpa using tendsto_one_div_add_atTop_nhds_zero_nat.const_add (‖L x - R‖ ^ 2)) (by positivity))
    --> n : ℕ  ⊢ ∫⁻ (x : Cfg N), ENNReal.ofReal (‖ψ x‖ ^ 2 / (‖L x - R‖ ^ 2 + 1 / (↑n + 1))) ≤ …
    · rw [← ofReal_integral_eq_lintegral_ofReal (I _ (by positivity)).1 (.of_forall fun x => by dsimp; /-> x : Cfg N  ⊢ 0 ≤ ‖ψ x‖ ^ 2 / (‖L x - R‖ ^ 2 + 1 / (↑n + 1)) -/ positivity)]
      --> ⊢ ENNReal.ofReal (∫ (x : Cfg N), ‖ψ x‖ ^ 2 / (‖L x - R‖ ^ 2 + 1 / (↑n + 1))) ≤ …
      exact ENNReal.ofReal_le_ofReal (key _ (by positivity))
  have p : 0 ≤ᵐ[volume] fun x => ‖ψ x‖ ^ 2 / ‖L x - R‖ ^ 2 := .of_forall fun x => by dsimp; /-> x : Cfg N  ⊢ 0 ≤ ‖ψ x‖ ^ 2 / ‖L x - R‖ ^ 2 -/ positivity
  have m : AEStronglyMeasurable (fun x => ‖ψ x‖ ^ 2 / ‖L x - R‖ ^ 2) volume := Measurable.aestronglyMeasurable (by fun_prop)
  refine ⟨_, ⟨⟨m, (hasFiniteIntegral_iff_ofReal p).2 (l.trans_lt ENNReal.ofReal_lt_top)⟩, integral_eq_lintegral_of_nonneg_ae p m⟩, ENNReal.toReal_le_of_le_ofReal (by unfold kinN; positivity) l⟩

def zp (s : Fin N → Bool) (x : Cfg N) : Fin N → XS := fun i => (x i, s i)
def ups (s : Fin N → Bool) : ℕ := ∑ i, (s i).toNat
def kinS (Ψ : Fn N) (i : Fin N) (l : Fin N → XS) : ℝ := kd (fun y => Ψ (Function.update l i (y, (l i).2))) (l i).1
lemma kinS_cns (Ψ : Fn (N+1)) (x l) : kinS Ψ 0 (cns x l) = kd (fun y => Ψ (cns (y, x.2) l)) x.1 := by simp [kinS]
lemma kinS_zp {Ψ : Fn N} {s} (h : ContDiff ℝ (⊤ : ℕ∞) fun x => Ψ (zp s x)) (i x) : kinS Ψ i (zp s x) = kinN (fun x => Ψ (zp s x)) i x := by
  have e : ∀ y, Function.update (zp s x) i (y, (zp s x i).2) = zp s (Function.update x i y) := fun y => by
    --> y : Space  ⊢ Function.update (zp s x) i (y, (zp s x i).2) = zp s (Function.update x i y)
    funext j; /-> j : Fin N  ⊢ Function.update (zp s x) i (y, (zp s x i).2) j = zp s (Function.update x i y) j -/ by_cases k : j = i <;> simp [zp, k]
  have : HasFDerivAt (fun y => Ψ (zp s (Function.update x i y))) _ (zp s x i).1 := (h.differentiable (by simp) _).hasFDerivAt.comp (x i) (hasFDerivAt_update (𝕜 := ℝ) x (i := i) (x i))
  --> this : HasFDerivAt (fun y => Ψ (zp s (Function.update x i y))) (fderiv ℝ (fun x => Ψ (zp s x)) (Function.update x i (x i)) ∘SL ContinuousLinearMap.pi (Pi.single i (ContinuousLinearMap.id ℝ Space))) (zp s x i).1
  simp only [kinS, e, kd, this.fderiv, kinN, DN]; simp only [zp.eq_1 s x i, Function.update_eq_self, ContinuousLinearMap.comp_apply]
  --> ⊢ ∑ x_1, ‖(fderiv ℝ (fun x => Ψ (zp s x)) x) ((ContinuousLinearMap.pi (Pi.single i (ContinuousLinearMap.id ℝ Space))) (ev3 x_1)) + Complex.I * ↑((Af (x i)).ofLp x_1) * Ψ (zp s x)‖ ^ 2 / 2 = ∑ k, ‖(fderiv ℝ (fun x => Ψ (zp s x)) x) (Pi.single i (ev3 k)) + Complex.I * ↑((Af (x i)).ofLp k) * Ψ (zp s x)‖ ^ 2 / 2
  congr! 6 with k; funext j; by_cases k : j = i
  --> k✝ : Fin 3;  a✝ : k✝ ∈ univ;  j : Fin N;  k : j = i
  --> ⊢ (ContinuousLinearMap.pi (Pi.single i (ContinuousLinearMap.id ℝ Space))) (ev3 k✝) j = Pi.single i (ev3 k✝) j
  · subst k; simp
  --> k✝ : Fin 3;  a✝ : k✝ ∈ univ;  j : Fin N;  k : ¬j = i
  --> ⊢ (ContinuousLinearMap.pi (Pi.single i (ContinuousLinearMap.id ℝ Space))) (ev3 k✝) j = Pi.single i (ev3 k✝) j
  · simp [k]
lemma HasI.perm {α : Type} [MeasureSpace α] [SigmaFinite (volume : Measure α)] {f : (Fin N → α) → ℝ} {v} (h : HasI f v) (σ : Equiv.Perm (Fin N)) : HasI (fun l => f (l ∘ σ)) v :=
  h.comp (volume_preserving_arrowCongr' σ.symm (MeasurableEquiv.refl α) (.id _))
lemma Anti.perm {Ψ : Fn N} (h : Anti Ψ) (σ : Equiv.Perm (Fin N)) : (∀ l, Ψ (l ∘ σ) = Ψ l) ∨ ∀ l, Ψ (l ∘ σ) = -Ψ l := by
  induction σ using Equiv.Perm.swap_induction_on with
  --> ⊢ (∀ (l : Fin N → XS), Ψ (l ∘ ⇑1) = Ψ l) ∨ ∀ (l : Fin N → XS), Ψ (l ∘ ⇑1) = -Ψ l
  | one => exact .inl fun _ => rfl
  --> f : Equiv.Perm (Fin N);  x y : Fin N;  e : x ≠ y
  --> k : (∀ (l : Fin N → XS), Ψ (l ∘ ⇑f) = Ψ l) ∨ ∀ (l : Fin N → XS), Ψ (l ∘ ⇑f) = -Ψ l
  --> ⊢ (∀ (l : Fin N → XS), Ψ (l ∘ ⇑(Equiv.swap x y * f)) = Ψ l) ∨ ∀ (l : Fin N → XS), Ψ (l ∘ ⇑(Equiv.swap x y * f)) = -Ψ l
  | swap_mul f x y e k => rcases k with k | k <;> simp [← Function.comp_assoc, k, h x y e]
lemma Anti.norm {Ψ : Fn N} (h : Anti Ψ) (σ : Equiv.Perm (Fin N)) (l) : ‖Ψ (l ∘ σ)‖ = ‖Ψ l‖ := by rcases h.perm σ with k | k <;> simp [k]
lemma Anti.kin {Ψ : Fn N} (h : Anti Ψ) (σ : Equiv.Perm (Fin N)) (i l) : kinS Ψ i (l ∘ σ) = kinS Ψ (σ i) l := by
  simp only [kinS, ← Function.update_comp_eq_of_injective _ σ.injective]
  --> ⊢ kd (fun y => Ψ (Function.update l (σ i) (y, ((l ∘ ⇑σ) i).2) ∘ ⇑σ)) ((l ∘ ⇑σ) i).1 = kd (fun y => Ψ (Function.update l (σ i) (y, (l (σ i)).2))) (l (σ i)).1
  rcases h.perm σ with k | k <;> simp only [k, Function.comp_apply]
  --> k : ∀ (l : Fin N → XS), Ψ (l ∘ ⇑σ) = -Ψ l
  --> ⊢ kd (fun y => -…) (l (σ i)).1 = kd (fun y => Ψ (Function.update l (σ i) (y, (l (σ i)).2))) (l (σ i)).1
  simp only [kd, fderiv_fun_neg, mul_neg]; congr! 3; rw [← norm_neg]; /-> x✝ : Fin 3;  a✝ : x✝ ∈ univ  ⊢ ‖-((-fderiv ℝ … (l (σ i)).1) (ev3 x✝) + -(Complex.I * ↑((Af (l (σ i)).1).ofLp x✝) * Ψ (Function.update l (σ i) ((l (σ i)).1, (l (σ i)).2))))‖ = ‖(fderiv ℝ (fun y => Ψ (Function.update l (σ i) (y, (l (σ i)).2))) (l (σ i)).1) (ev3 x✝) + Complex.I * ↑((Af (l (σ i)).1).ofLp x✝) * Ψ (Function.update l (σ i) ((l (σ i)).1, (l (σ i)).2))‖ -/ simp [add_comm]
lemma zp_pres : MeasurePreserving (MeasurableEquiv.arrowProdEquivProdArrow Space Bool (Fin N)).symm :=
  (volume_measurePreserving_arrowProdEquivProdArrow Space Bool (Fin N)).symm
lemma orbit (s : Fin N → Bool) : ∃ c : ℝ, 0 < c ∧ ∀ (f : (Fin N → XS) → ℝ) v, (∀ (σ : Equiv.Perm (Fin N)) l, f (l ∘ σ) = f l) →
    (∀ l, ups (fun i => (l i).2) ≠ ups s → f l = 0) → HasI f v → HasI (fun x => f (zp s x)) (c * v) := by
  have one : ∀ t : Fin N → Bool, volume {t} = 1 := fun t => by
    --> t : Fin N → Bool  ⊢ volume {t} = 1
    rw [volume_pi, Measure.pi_singleton]; /-> ⊢ ∏ i, volume {t i} = 1 -/ exact prod_eq_one fun i _ => Measure.count_singleton _
  have p : 0 < ((univ.filter fun t : Fin N → Bool => ups t = ups s).card : ℝ) := Nat.cast_pos.2 (card_pos.2 ⟨s, by simp⟩)
  refine ⟨_, inv_pos.2 p, fun f v a b h => ?_⟩
  --> f : (Fin N → XS) → ℝ;  v : ℝ;  a : ∀ (σ : Equiv.Perm (Fin N)) (l : Fin N → XS), f (l ∘ ⇑σ) = f l
  --> b : ∀ (l : Fin N → XS), (ups fun i => (l i).2) ≠ ups s → f l = 0;  h : HasI f v
  --> ⊢ HasI (fun x => f (zp s x)) ((↑(#{t | ups t = ups s}))⁻¹ * v)
  obtain ⟨i, e⟩ : HasI (fun p : Cfg N × (Fin N → Bool) => f (zp p.2 p.1)) v := h.comp zp_pres
  have j : Integrable fun x => f (zp s x) := ae_iff_of_countable.1 (Integrable.prod_left_ae i) s (by simp [one])
  rw [Measure.volume_eq_prod, integral_prod_symm _ i, integral_fintype (Integrable.of_finite)] at e
  --> e : ∑ x, volume.real {x} • ∫ (x_1 : Cfg N), f (zp (x_1, x).2 (x_1, x).1) = v
  refine ⟨j, ?_⟩
  --> ⊢ ∫ (x : Cfg N), (fun x => f (zp s x)) x = (↑(#{t | ups t = ups s}))⁻¹ * v
  rw [eq_inv_mul_iff_mul_eq₀ p.ne', ← e, ← nsmul_eq_mul, ← sum_const, sum_filter]
  --> ⊢ (∑ a, if ups a = ups s then … else 0) = ∑ x, volume.real {x} • ∫ (x_1 : Cfg N), f (zp (x_1, x).2 (x_1, x).1)
  refine sum_congr rfl fun t _ => ?_
  --> t : Fin N → Bool;  x✝ : t ∈ univ
  --> ⊢ (if ups t = ups s then … else 0) = volume.real {t} • ∫ (x : Cfg N), f (zp (x, t).2 (x, t).1)
  simp only [Measure.real, one, ENNReal.toReal_one, one_smul]; split_ifs with k
  --> k : ups t = ups s  ⊢ ∫ (x : Cfg N), f (zp s x) = ∫ (x : Cfg N), f (zp t x)
  · have c1 : ∀ t : Fin N → Bool, Fintype.card {i // t i = true} = ups t := fun t => by
      --> x✝ : t✝ ∈ univ;  k : ups t✝ = ups s  ⊢ Fintype.card { i // t i = true } = ups t
      rw [Fintype.card_subtype, card_filter]; /-> ⊢ (∑ i, if t i = true then 1 else 0) = ups t -/ exact sum_congr rfl fun i _ => by cases t i <;> rfl
    have c2 : ∀ b, Fintype.card {i // t i = b} = Fintype.card {i // s i = b} := fun b => by
      --> b : Bool  ⊢ Fintype.card { i // t i = b } = Fintype.card { i // s i = b }
      cases b
      --> b : ∀ (l : Fin N → XS), (ups fun i => (l i).2) ≠ ups s → f l = 0
      --> ⊢ Fintype.card { i // t i = false } = Fintype.card { i // s i = false }
      · simp only [← Bool.not_eq_true, Fintype.card_subtype_compl, c1, k]
      --> b : ∀ (l : Fin N → XS), (ups fun i => (l i).2) ≠ ups s → f l = 0
      --> ⊢ Fintype.card { i // t i = true } = Fintype.card { i // s i = true }
      · rw [c1, c1, k]
    let σ := Equiv.ofFiberEquiv fun b => Fintype.equivOfCardEq (c2 b)
    rw [← (HasI.perm ⟨j, rfl⟩ σ.symm).2]; congr 1; ext x; refine (a σ _).symm.trans (congrArg f ?_); funext i
    --> x : Fin N → Space;  i : Fin N  ⊢ (zp s (x ∘ ⇑σ.symm) ∘ ⇑σ) i = zp t x i
    exact Prod.ext (by simp [zp]) (Equiv.ofFiberEquiv_map _ i)
  --> k : ¬ups t = ups s  ⊢ 0 = ∫ (x : Cfg N), f (zp t x)
  · simp [b (zp t _) k]

def pot (V : Space → ℝ) (k : Space → Space → ℝ) (x : Cfg N) : ℝ := ∑ i, (V (x i) + ∑ j ∈ Iio i, k (x i) (x j))
lemma sum_pairs (k : Fin N → Fin N → ℝ) (h : ∀ i j, k i j = k j i) : ∑ i, ∑ j ∈ Iio i, k i j = (∑ i, ∑ j, k i j - ∑ i, k i i) / 2 := …  -- left out, as it's proved elsewhere
structure Nice (V : Space → ℝ) (k : Space → Space → ℝ) : Prop where
  one : Bm V
  two : Bm fun p : Space × Space => k p.1 p.2
  sym : ∀ x y, k x y = k y x
lemma Nice.bm {V k} (h : Nice V k) : Bm (pot (N := N) V k) :=
  Bm.sum _ fun i => (h.one.comp (fun x : Cfg N => x i) (by fun_prop)).add (Bm.sum _ fun j => h.two.comp (fun x : Cfg N => (x i, x j)) (by fun_prop))
/-- The norm, kinetic energy and potential energies of a spinor. -/
structure Parts (V : Space → ℝ) (k : Space → Space → ℝ) (Ψ : Fn (N+2)) (ν t u w : ℝ) : Prop where
  n : HasI (fun l => ‖Ψ l‖ ^ 2) ((N+2).factorial * ν)
  t : HasI (kinS Ψ 0) ((N+1).factorial * t)
  u : HasI (fun l => V (l 0).1 * ‖Ψ l‖ ^ 2) ((N+1).factorial * u)
  w : HasI (fun l => k (l 0).1 (l 1).1 * ‖Ψ l‖ ^ 2) (N.factorial * w)
lemma Anti.one {Ψ : Fn (N+1)} (a : Anti Ψ) {V : XS → ℝ} {u} (h : HasI (fun l => V (l 0) * ‖Ψ l‖ ^ 2) u) (i) : HasI (fun l => V (l i) * ‖Ψ l‖ ^ 2) u := by
  simpa [a.norm] using h.perm (Equiv.swap 0 i)
lemma Parts.scalar {V k} {Ψ : Fn (N+2)} {ν t u w} (h : Parts V k Ψ ν t u w) (hk : ∀ x y, k x y = k y x) (a : Anti Ψ) (s : Fin (N+2) → Bool)
    (z : ∀ l, ups (fun i => (l i).2) ≠ ups s → Ψ l = 0) {ψ} (e : ∀ x, Ψ (zp s x) = ψ x) (d : ContDiff ℝ (⊤ : ℕ∞) ψ) :
    ∃ c : ℝ, 0 < c ∧ HasI (fun x => ‖ψ x‖ ^ 2) (c * ν) ∧ HasI (fun x => ∑ i, kinN ψ i x) (c * t) ∧ HasI (fun x => pot V k x * ‖ψ x‖ ^ 2) (c * (u + w / 2)) := by
  obtain rfl := funext e
  --> e : ∀ (x : Cfg (N + 2)), Ψ (zp s x) = (fun x => Ψ (zp s x)) x;  d : ContDiff ℝ ↑⊤ fun x => Ψ (zp s x)
  --> ⊢ ∃ c, 0 < c ∧ HasI (fun x => ‖(fun x => Ψ (zp s x)) x‖ ^ 2) (c * ν) ∧ HasI (fun x => ∑ i, kinN (fun x => Ψ (zp s x)) i x) (c * t) ∧ HasI (fun x => pot V k x * ‖(fun x => Ψ (zp s x)) x‖ ^ 2) (c * (u + w / 2))
  obtain ⟨c, p, o⟩ := orbit s
  --> c : ℝ;  p : 0 < c
  --> o : ∀ (f : (Fin (N + 2) → XS) → ℝ) (v : ℝ), (∀ (σ : Equiv.Perm (Fin (N + 2))) (l : Fin (N + 2) → XS), f (l ∘ ⇑σ) = f l) → (∀ (l : Fin (N + 2) → XS), (ups fun i => (l i).2) ≠ ups s → f l = 0) → HasI f v → HasI (fun x => f (zp s x)) (c * v)
  refine ⟨c * (N+2).factorial, by positivity, (o _ _ (by simp [a.norm]) (fun l e => by simp [z l e]) h.n).congr (fun _ => rfl) (by ring), ?_, ?_⟩
  --> ⊢ HasI (fun x => ∑ i, kinN (fun x => Ψ (zp s x)) i x) (c * ↑(N + 2).factorial * t)
  · have := HasI.sum (s := univ) fun i _ => h.t.perm (Equiv.swap 0 i)
    --> this : HasI (fun x => ∑ i, kinS Ψ 0 (x ∘ ⇑(Equiv.swap 0 i))) (∑ i, ↑(N + 1).factorial * t)
    simp only [a.kin, Equiv.swap_apply_left] at this
    --> this : HasI (fun x => ∑ x_1, kinS Ψ x_1 x) (∑ i, ↑(N + 1).factorial * t)
    refine (o _ _ (fun σ l => by simp only [a.kin]; exact Equiv.sum_comp σ (kinS Ψ · l)) (fun l e => sum_eq_zero fun i _ => ?_) this).congr (by simp [kinS_zp d]) (by simp [Nat.factorial_succ (N+1)]; /-> ⊢ c * ((↑N + 1 + 1) * ↑(N + 1).factorial) * t = c * ((↑N + 2) * (↑(N + 1).factorial * t)) -/ ring)
    --> l : Fin (N + 2) → XS;  e : (ups fun i => (l i).2) ≠ ups s;  i : Fin (N + 2);  x✝ : i ∈ univ
    --> ⊢ kinS Ψ i l = 0
    have : ∀ y, Ψ (Function.update l i (y, (l i).2)) = 0 := fun y => z _ (by convert e using 3 with j; /-> y : Space;  j : Fin (N + 2)  ⊢ (Function.update l i (y, (l i).2) j).2 = (l j).2 -/ by_cases k : j = i <;> simp [k])
    rw [kinS, funext this]; /-> ⊢ kd (fun x => 0) (l i).1 = 0 -/ simp [kd]
  --> ⊢ HasI (fun x => pot V k x * ‖(fun x => Ψ (zp s x)) x‖ ^ 2) (c * ↑(N + 2).factorial * (u + w / 2))
  · have two : ∀ i j, j < i → HasI (fun l => k (l i).1 (l j).1 * ‖Ψ l‖ ^ 2) (N.factorial * w) := fun i j e => by
      --> i j : Fin (N + 2);  e : j < i  ⊢ HasI (fun l => k (l i).1 (l j).1 * ‖Ψ l‖ ^ 2) (↑N.factorial * w)
      refine (h.w.perm (Equiv.swap 0 j * Equiv.swap 1 i)).congr (fun l => ?_) rfl
      --> l : Fin (N + 2) → XS
      --> ⊢ k (l i).1 (l j).1 * ‖Ψ l‖ ^ 2 = k ((l ∘ ⇑(Equiv.swap 0 j * Equiv.swap 1 i)) 0).1 ((l ∘ ⇑(Equiv.swap 0 j * Equiv.swap 1 i)) 1).1 * ‖Ψ (l ∘ ⇑(Equiv.swap 0 j * Equiv.swap 1 i))‖ ^ 2
      have : i ≠ 0 := ((Fin.zero_le j).trans_lt e).ne'
      rw [a.norm, hk]; /-> ⊢ k (l j).1 (l i).1 * ‖Ψ l‖ ^ 2 = … * ‖Ψ l‖ ^ 2 -/ simp [Equiv.swap_apply_of_ne_of_ne, this, this.symm, e.ne']
    have := HasI.sum (s := univ) fun i _ => (a.one (V := fun x => V x.1) h.u i).add (HasI.sum fun j hj => two i j (mem_Iio.1 hj))
    --> this : HasI (fun x => ∑ i, (V (x i).1 * ‖Ψ x‖ ^ 2 + ∑ i_1 < i, k (x i).1 (x i_1).1 * ‖Ψ x‖ ^ 2)) (∑ i, (↑(N + 1).factorial * u + ∑ i < i, ↑N.factorial * w))
    simp only [← sum_mul, ← add_mul] at this
    --> this : HasI (fun x => (∑ i, (V (x i).1 + ∑ i_1 < i, k (x i).1 (x i_1).1)) * ‖Ψ x‖ ^ 2) (∑ x, (↑(N + 1).factorial * u + (∑ i < x, ↑N.factorial) * w))
    refine (o (fun l => pot V k (fun i => (l i).1) * ‖Ψ l‖ ^ 2) _ (fun σ l => ?_) (fun l e => by simp [z l e]) this).congr (fun _ => rfl) ?_
    --> σ : Equiv.Perm (Fin (N + 2));  l : Fin (N + 2) → XS
    --> ⊢ (pot V k fun i => ((l ∘ ⇑σ) i).1) * ‖Ψ (l ∘ ⇑σ)‖ ^ 2 = (pot V k fun i => (l i).1) * ‖Ψ l‖ ^ 2
    · rw [a.norm, pot, pot, sum_add_distrib, sum_add_distrib, sum_pairs _ fun _ _ => hk _ _, sum_pairs _ fun _ _ => hk _ _]
      --> ⊢ (∑ x, V ((l ∘ ⇑σ) x).1 + (∑ i, ∑ j, k ((l ∘ ⇑σ) i).1 ((l ∘ ⇑σ) j).1 - ∑ i, k ((l ∘ ⇑σ) i).1 ((l ∘ ⇑σ) i).1) / 2) * ‖Ψ l‖ ^ 2 = (∑ x, V (l x).1 + (∑ i, ∑ j, k (l i).1 (l j).1 - ∑ i, k (l i).1 (l i).1) / 2) * ‖Ψ l‖ ^ 2
      congr 2; /-> ⊢ ∑ x, V ((l ∘ ⇑σ) x).1 = ∑ x, V (l x).1 -/ exact Fintype.sum_equiv σ _ _ fun _ => rfl
      --> ⊢ (∑ i, ∑ j, k ((l ∘ ⇑σ) i).1 ((l ∘ ⇑σ) j).1 - ∑ i, k ((l ∘ ⇑σ) i).1 ((l ∘ ⇑σ) i).1) / 2 = (∑ i, ∑ j, k (l i).1 (l j).1 - ∑ i, k (l i).1 (l i).1) / 2
      congr 2; /-> ⊢ ∑ i, ∑ j, k ((l ∘ ⇑σ) i).1 ((l ∘ ⇑σ) j).1 = ∑ i, ∑ j, k (l i).1 (l j).1 -/ exacts [Fintype.sum_equiv σ _ _ fun _ => Fintype.sum_equiv σ _ _ fun _ => rfl, Fintype.sum_equiv σ _ _ fun _ => rfl]
    --> ⊢ c * ↑(N + 2).factorial * (u + w / 2) = c * ∑ x, (↑(N + 1).factorial * u + (∑ i < x, ↑N.factorial) * w)
    · rw [sum_add_distrib, ← sum_mul _ _ w, sum_pairs _ fun _ _ => rfl]; simp [Nat.factorial_succ]; /-> ⊢ c * ((↑N + 1 + 1) * ((↑N + 1) * ↑N.factorial)) * (u + w / 2) = c * ((↑N + 1 + 1) * ((↑N + 1) * ↑N.factorial * u) + ((↑N + 1 + 1) * ((↑N + 1 + 1) * ↑N.factorial) - (↑N + 1 + 1) * ↑N.factorial) / 2 * w) -/ ring

def PauliC (s : Fin N → Bool) (ψ : Cfg N → ℂ) := ∀ i j, i ≠ j → s i = s j → ∀ x, ψ (x ∘ Equiv.swap i j) = -ψ x
lemma PauliC.perm {s} {ψ : Cfg N → ℂ} (h : PauliC s ψ) (σ : Equiv.Perm (Fin N)) (e : s ∘ σ = s) (x) : (σ.sign : ℂ) * ψ (x ∘ σ) = ψ x := by
  induction hn : σ.support.card using Nat.strong_induction_on generalizing σ x with | _ n ih =>
  --> n : ℕ
  --> ih : ∀ m < n, ∀ (σ : Equiv.Perm (Fin N)), s ∘ ⇑σ = s → ∀ (x : Fin N → Space), #σ.support = m → ↑↑(Equiv.Perm.sign σ) * ψ (x ∘ ⇑σ) = ψ x
  --> hn : #σ.support = n
  by_cases k : ∀ i, σ i = i
  --> k : ∀ (i : Fin N), σ i = i
  · obtain rfl : σ = 1 := Equiv.ext k; /-> ⊢ ↑↑(Equiv.Perm.sign 1) * ψ (x ∘ ⇑1) = ψ x -/ simp
  --> k : ¬∀ (i : Fin N), σ i = i
  obtain ⟨i, k⟩ := not_forall.1 k
  --> i : Fin N;  k : ¬σ i = i
  have si : s i = s (σ i) := (congrFun e i).symm
  have := ih _ (hn ▸ Equiv.Perm.card_support_swap_mul k) (Equiv.swap i (σ i) * σ) (funext fun j => (Equiv.apply_swap_eq_self si (σ j)).trans (congrFun e j)) (x ∘ Equiv.swap i (σ i)) rfl
  --> this : ↑↑(Equiv.Perm.sign (Equiv.swap i (σ i) * σ)) * ψ ((x ∘ ⇑(Equiv.swap i (σ i))) ∘ ⇑(Equiv.swap i (σ i) * σ)) = ψ (x ∘ ⇑(Equiv.swap i (σ i)))
  rw [h _ _ (Ne.symm k) si] at this
  --> this : ↑↑(Equiv.Perm.sign (Equiv.swap i (σ i) * σ)) * ψ ((x ∘ ⇑(Equiv.swap i (σ i))) ∘ ⇑(Equiv.swap i (σ i) * σ)) = -ψ x
  simpa [Ne.symm k, Function.comp_def] using this
lemma spinor {s} {ψ : Cfg N → ℂ} (h : PauliC s ψ) (t : Test ψ) : ∃ Ψ : Fn N, Ψ ∈ Bd wN ∧ Anti Ψ ∧ (∀ l, ups (fun i => (l i).2) ≠ ups s → Ψ l = 0) ∧
    (∀ x, Ψ (zp s x) = ψ x) ∧ ∀ s, Test fun x => Ψ (zp s x) := by
  let c : ℂ := (univ.filter fun σ : Equiv.Perm (Fin N) => s ∘ σ = s).card
  have c0 : c ≠ 0 := Nat.cast_ne_zero.2 (card_pos.2 ⟨1, by simp⟩).ne'
  let f : Fn N := fun l => (if (fun i => (l i).2) = s then c⁻¹ else 0) * ψ fun i => (l i).1
  refine ⟨fun l => ∑ σ : Equiv.Perm (Fin N), (σ.sign : ℂ) * f (l ∘ σ), ?_, fun i j e l => ?_, fun l e => sum_eq_zero fun σ _ => ?_, fun x => ?_, fun r => ⟨?_, ?_⟩⟩
  --> ⊢ (fun l => ∑ σ, ↑↑(Equiv.Perm.sign σ) * f (l ∘ ⇑σ)) ∈ Bd wN
  · have cc := t.1.continuous
    --> cc : Continuous ψ
    obtain ⟨C, b⟩ := (show Continuous fun x : Cfg N => ‖ψ x‖ * ∏ i, Real.exp (4 * ‖x i‖) by fun_prop).bounded_above_of_compact_support t.2.norm.mul_right
    --> C : ℝ;  b : ∀ (x : Cfg N), ‖‖ψ x‖ * ∏ i, Real.exp (4 * ‖x i‖)‖ ≤ C
    have : f ∈ Bd wN := Bd_mul (w := fun _ => 1) (v := wN) ⟨Measurable.ite (measurableSet_eq_fun (by fun_prop) measurable_const) measurable_const measurable_const, ‖c⁻¹‖, fun l => by dsimp only; /-> l : Fin N → XS  ⊢ ‖if (fun i => (l i).2) = s then c⁻¹ else 0‖ ≤ ‖c⁻¹‖ * 1 -/ split_ifs <;> simp⟩
      ⟨by fun_prop, C, fun l => by simp only [wN, w1, wt, prod_inv_distrib]; exact (le_mul_inv_iff₀ (by positivity)).2 ((le_abs_self _).trans (b _))⟩ (by simp)
    convert sum_mem fun (σ : Equiv.Perm (Fin N)) (_ : σ ∈ univ) => (Bd wN).smul_mem (σ.sign : ℂ) (x := fun l => f (l ∘ σ)) ?_
    --> x✝ : Fin N → XS
    --> ⊢ ∑ σ, ↑↑(Equiv.Perm.sign σ) * f (x✝ ∘ ⇑σ) = (∑ c, ↑↑(Equiv.Perm.sign c) • fun l => f (l ∘ ⇑c)) x✝
    · simp
    --> σ : Equiv.Perm (Fin N);  x✝ : σ ∈ univ  ⊢ (fun l => f (l ∘ ⇑σ)) ∈ Bd wN
    convert Bd_comp this (g := fun l : Fin N → XS => l ∘ σ) (by fun_prop) using 2
    --> ⊢ wN = fun x => wN (x ∘ ⇑σ)
    ext l; /-> l : Fin N → XS  ⊢ wN l = wN (l ∘ ⇑σ) -/ exact (Equiv.prod_comp σ _).symm
  --> i j : Fin N;  e : i ≠ j;  l : Fin N → XS
  --> ⊢ (fun l => ∑ σ, ↑↑(Equiv.Perm.sign σ) * f (l ∘ ⇑σ)) (l ∘ ⇑(Equiv.swap i j)) = -(fun l => ∑ σ, ↑↑(Equiv.Perm.sign σ) * f (l ∘ ⇑σ)) l
  · rw [← sum_neg_distrib]; /-> ⊢ … = ∑ x, -(↑↑(Equiv.Perm.sign x) * f (l ∘ ⇑x)) -/ exact Fintype.sum_equiv (Equiv.mulLeft (Equiv.swap i j)) _ _ fun σ => by simp [e, Function.comp_assoc]
  --> l : Fin N → XS;  e : (ups fun i => (l i).2) ≠ ups s;  σ : Equiv.Perm (Fin N);  x✝ : σ ∈ univ
  --> ⊢ ↑↑(Equiv.Perm.sign σ) * f (l ∘ ⇑σ) = 0
  · simp only [f]; rw [if_neg fun k => e (by rw [← k]; exact (Equiv.sum_comp σ _).symm)]; /-> ⊢ ↑↑(Equiv.Perm.sign σ) * (0 * ψ fun i => ((l ∘ ⇑σ) i).1) = 0 -/ simp
  --> x : Cfg N  ⊢ (fun l => ∑ σ, ↑↑(Equiv.Perm.sign σ) * f (l ∘ ⇑σ)) (zp s x) = ψ x
  · rw [← mul_inv_cancel_left₀ c0 (ψ x)]; conv_rhs => rw [← nsmul_eq_mul, ← sum_const, sum_filter]
    --> ⊢ (fun l => ∑ σ, ↑↑(Equiv.Perm.sign σ) * f (l ∘ ⇑σ)) (zp s x) = ∑ a, if s ∘ ⇑a = s then c⁻¹ * ψ x else 0
    refine sum_congr rfl fun σ _ => ?_
    --> σ : Equiv.Perm (Fin N);  x✝ : σ ∈ univ
    --> ⊢ ↑↑(Equiv.Perm.sign σ) * f (zp s x ∘ ⇑σ) = if s ∘ ⇑σ = s then c⁻¹ * ψ x else 0
    change _ * ((if s ∘ σ = s then _ else _) * ψ (x ∘ σ)) = _
    --> ⊢ ↑↑(Equiv.Perm.sign σ) * ((if s ∘ ⇑σ = s then c⁻¹ else 0) * ψ (x ∘ ⇑σ)) = if s ∘ ⇑σ = s then c⁻¹ * ψ x else 0
    split_ifs with k
    --> k : s ∘ ⇑σ = s  ⊢ ↑↑(Equiv.Perm.sign σ) * (c⁻¹ * ψ (x ∘ ⇑σ)) = c⁻¹ * ψ x
    · rw [mul_left_comm, h.perm σ k]
    --> k : ¬s ∘ ⇑σ = s  ⊢ ↑↑(Equiv.Perm.sign σ) * (0 * ψ (x ∘ ⇑σ)) = 0
    · simp
  --> r : Fin N → Bool
  --> ⊢ ContDiff ℝ ↑⊤ fun x => (fun l => ∑ σ, ↑↑(Equiv.Perm.sign σ) * f (l ∘ ⇑σ)) (zp r x)
  · exact ContDiff.sum fun σ _ => contDiff_const.mul ((contDiff_const (c := if r ∘ σ = s then c⁻¹ else 0)).mul (t.1.comp (f := fun (x : Cfg N) i => x (σ i)) (by fun_prop)))
  --> r : Fin N → Bool
  --> ⊢ HasCompactSupport fun x => (fun l => ∑ σ, ↑↑(Equiv.Perm.sign σ) * f (l ∘ ⇑σ)) (zp r x)
  · refine .intro (isCompact_iUnion fun σ : Equiv.Perm (Fin N) => t.2.image (f := fun (x : Cfg N) i => x (σ.symm i)) (by fun_prop)) fun x hx => sum_eq_zero fun σ _ => ?_
    --> x : Cfg N;  hx : x ∉ ⋃ i, (fun x i_1 => x ((Equiv.symm i) i_1)) '' tsupport ψ;  σ : Equiv.Perm (Fin N)
    --> x✝ : σ ∈ univ  ⊢ ↑↑(Equiv.Perm.sign σ) * f (zp r x ∘ ⇑σ) = 0
    have : ψ (fun i => x (σ i)) = 0 := image_eq_zero_of_notMem_tsupport fun k => hx (Set.mem_iUnion.2 ⟨σ, _, k, by simp⟩)
    simp [f, zp, this]

/-- Every state of the problem is a vector of Fock space. -/
theorem toFock {s} {ψ : Cfg (N+2) → ℂ} (h : PauliC s ψ) (ts : Test ψ) {V k} (nk : Nice V k) : ∃ F t u w c, Pure (N+2) F ∧ Parts V k (raw F (N+2)) (‖F‖ ^ 2) t u w ∧
    (∀ r l, Test fun x => raw F (N+2) (cns (x, r) l)) ∧ HasI (fun l => ((l 0).2.toNat : ℝ) * ‖raw F (N+2) l‖ ^ 2) ((N+1).factorial * (ups s * ‖F‖ ^ 2)) ∧
    0 < c ∧ HasI (fun x => ‖ψ x‖ ^ 2) (c * ‖F‖ ^ 2) ∧ HasI (fun x => ∑ i, kinN ψ i x) (c * t) ∧ HasI (fun x => pot V k x * ‖ψ x‖ ^ 2) (c * (u + w / 2)) := by
  obtain ⟨Ψ, b, a, z, e, T⟩ := spinor h ts
  --> Ψ : Fn (N + 2);  b : Ψ ∈ Bd wN;  a : Anti Ψ
  --> z : ∀ (l : Fin (N + 2) → XS), (ups fun i => (l i).2) ≠ ups s → Ψ l = 0
  --> e : ∀ (x : Cfg (N + 2)), Ψ (zp s x) = ψ x;  T : ∀ (s : Fin (N + 2) → Bool), Test fun x => Ψ (zp s x)
  obtain ⟨F, p, rfl⟩ := exists_pure b a
  --> F : Fock;  p : Pure (N + 2) F;  b : raw F (N + 2) ∈ Bd wN;  a : Anti (raw F (N + 2))
  --> z : ∀ (l : Fin (N + 2) → XS), (ups fun i => (l i).2) ≠ ups s → raw F (N + 2) l = 0
  --> e : ∀ (x : Cfg (N + 2)), raw F (N + 2) (zp s x) = ψ x
  --> T : ∀ (s : Fin (N + 2) → Bool), Test fun x => raw F (N + 2) (zp s x)
  have sc : ∀ (n : ℕ) {f : (Fin (N+2) → XS) → ℝ}, Integrable f → HasI f (n.factorial * ((∫ x, f x) / n.factorial)) := fun n f i => ⟨i, by field_simp⟩
  have ki : Integrable (kinS (raw F (N+2)) 0) := by
    refine (zp_pres.integrable_comp_emb (MeasurableEquiv.measurableEmbedding _)).1 ((integrable_finsetSum univ fun r _ => ((T r).kin 0).1.mul_prod (Integrable.of_finite (f := fun q : Fin (N+2) → Bool => if q = r then (1:ℝ) else 0))).congr (.of_forall fun q => ?_))
    --> q : Cfg (N + 2) × (Fin (N + 2) → Bool)
    --> ⊢ (fun a => ∑ i, kinN (fun x => raw F (N + 2) (zp i x)) 0 a.1 * if a.2 = i then 1 else 0) q = (kinS (raw F (N + 2)) 0 ∘ ⇑(MeasurableEquiv.arrowProdEquivProdArrow Space Bool (Fin (N + 2))).symm) q
    simp only [mul_ite, mul_one, mul_zero, sum_ite_eq, mem_univ, if_true]; /-> ⊢ kinN (fun x => raw F (N + 2) (zp q.2 x)) 0 q.1 = … -/ exact (kinS_zp (T q.2).1 0 q.1).symm
  have P : Parts V k (raw F (N+2)) (‖F‖ ^ 2) _ _ _ := ⟨by simpa only [real_inner_self_eq_norm_sq] using p.hasI F, sc _ ki,
    sc _ ((nk.one.comp (fun l : Fin (N+2) → XS => (l 0).1) (by fun_prop)).int (sqN b)).1, sc _ ((nk.two.comp (fun l : Fin (N+2) → XS => ((l 0).1, (l 1).1)) (by fun_prop)).int (sqN b)).1⟩
  --> P : Parts V k (raw F (N + 2)) (‖F‖ ^ 2) ((∫ (x : Fin (N + 2) → XS), kinS (raw F (N + 2)) 0 x) / ↑(N + 1).factorial) ((∫ (x : Fin (N + 2) → XS), V (x 0).1 * ‖raw F (N + 2) x‖ ^ 2) / ↑(N + 1).factorial) ((∫ (x : Fin (N + 2) → XS), k (x 0).1 (x 1).1 * ‖raw F (N + 2) x‖ ^ 2) / ↑N.factorial)
  obtain ⟨c, hc⟩ := P.scalar nk.sym a s z e ts.1
  --> c : ℝ
  --> hc : 0 < c ∧ HasI (fun x => ‖ψ x‖ ^ 2) (c * ‖F‖ ^ 2) ∧ HasI (fun x => ∑ i, kinN ψ i x) (c * ((∫ (x : Fin (N + 2) → XS), kinS (raw F (N + 2)) 0 x) / ↑(N + 1).factorial)) ∧ HasI (fun x => pot V k x * ‖ψ x‖ ^ 2) (c * ((∫ (x : Fin (N + 2) → XS), V (x 0).1 * ‖raw F (N + 2) x‖ ^ 2) / ↑(N + 1).factorial + (∫ (x : Fin (N + 2) → XS), k (x 0).1 (x 1).1 * ‖raw F (N + 2) x‖ ^ 2) / ↑N.factorial / 2))
  refine ⟨F, _, _, _, c, p, P, fun r l => ?_, ?_, hc⟩
  --> r : Bool;  l : Fin (N + 1) → XS  ⊢ Test fun x => raw F (N + 2) (cns (x, r) l)
  · have t := T (Fin.cons r fun i => (l i).2)
    --> t : Test fun x => raw F (N + 2) (zp (Fin.cons r fun i => (l i).2) x)
    have q : ∀ x, cns (x, r) l = zp (Fin.cons r fun i => (l i).2) (Fin.cons x fun i => (l i).1) := fun x => by funext i; /-> x : Space;  i : Fin (N + 1 + 1)  ⊢ cns (x, r) l i = zp (Fin.cons r fun i => (l i).2) (Fin.cons x fun i => (l i).1) i -/ cases i using Fin.cases <;> rfl
    simp only [q]
    --> ⊢ Test fun x => raw F (N + 2) (zp (Fin.cons r fun i => (l i).2) (Fin.cons x fun i => (l i).1))
    exact ⟨t.1.comp (contDiff_pi.2 fun i => by cases i using Fin.cases <;> simp <;> fun_prop), .intro (t.2.image (continuous_apply 0)) fun x hx => image_eq_zero_of_notMem_tsupport (f := fun x => raw F (N+2) (zp _ x)) fun k => hx ⟨_, k, rfl⟩⟩
  --> ⊢ HasI (fun l => ↑(l 0).2.toNat * ‖raw F (N + 2) l‖ ^ 2) (↑(N + 1).factorial * (↑(ups s) * ‖F‖ ^ 2))
  · have i := Bm.int (f := fun l : Fin (N+2) → XS => ((l 0).2.toNat : ℝ)) ⟨by fun_prop, 1, fun l => by simp [Bool.toNat_le]⟩ (sqN b)
    --> i : HasI (fun x => ↑(x 0).2.toNat * ‖raw F (N + 2) x‖ ^ 2) (∫ (x : Fin (N + 2) → XS), ↑(x 0).2.toNat * ‖raw F (N + 2) x‖ ^ 2)
    have j := (HasI.sum (s := univ) fun j _ => a.one (V := fun x => x.2.toNat) i j).2.symm.trans ((P.n.mul (ups s)).congr (fun l => by
      --> l : Fin (N + 2) → XS
      --> ⊢ ∑ i, ↑(l i).2.toNat * ‖raw F (N + 2) l‖ ^ 2 = ↑(ups s) * ‖raw F (N + 2) l‖ ^ 2
      by_cases k : ups (fun i => (l i).2) = ups s
      --> nk : Nice V k✝
      --> P : Parts V k✝ (raw F (N + 2)) (‖F‖ ^ 2) … … ((∫ (x : Fin (N + 2) → XS), k✝ (x 0).1 (x 1).1 * ‖raw F (N + 2) x‖ ^ 2) / ↑N.factorial)
      --> hc : 0 < c ∧ … ∧ … ∧ HasI (fun x => pot V k✝ x * ‖ψ x‖ ^ 2) (c * (… + (∫ (x : Fin (N + 2) → XS), k✝ (x 0).1 (x 1).1 * ‖raw F (N + 2) x‖ ^ 2) / ↑N.factorial / 2))
      --> k : (ups fun i => (l i).2) = ups s
      · rw [← k, ups, Nat.cast_sum, sum_mul]
      --> nk : Nice V k✝
      --> P : Parts V k✝ (raw F (N + 2)) (‖F‖ ^ 2) … … ((∫ (x : Fin (N + 2) → XS), k✝ (x 0).1 (x 1).1 * ‖raw F (N + 2) x‖ ^ 2) / ↑N.factorial)
      --> hc : 0 < c ∧ … ∧ … ∧ HasI (fun x => pot V k✝ x * ‖ψ x‖ ^ 2) (c * (… + (∫ (x : Fin (N + 2) → XS), k✝ (x 0).1 (x 1).1 * ‖raw F (N + 2) x‖ ^ 2) / ↑N.factorial / 2))
      --> k : ¬(ups fun i => (l i).2) = ups s
      · simp [z l k]) rfl).2
    --> j : ∑ i, ∫ (x : Fin (N + 2) → XS), ↑(x 0).2.toNat * ‖raw F (N + 2) x‖ ^ 2 = ↑(ups s) * (↑(N + 2).factorial * ‖F‖ ^ 2)
    refine ⟨i.1, mul_left_cancel₀ (a := (N + 2 : ℝ)) (by positivity) ?_⟩
    --> ⊢ (↑N + 2) * ∫ (x : Fin (N + 2) → XS), … x = (↑N + 2) * …
    simp only [sum_const, card_univ, Fintype.card_fin, nsmul_eq_mul, Nat.factorial_succ (N+1)] at j; push_cast at j; /-> j : (↑N + 1 + 1) * … = ↑(ups s) * ((↑N + 1 + 1) * ↑(N + 1).factorial * ‖F‖ ^ 2) -/ linear_combination j

/-- A bound for states of compact support holds for all smooth states. -/
theorem cutoff {s : Fin N → Bool} {U : Cfg N → ℝ} (hU : Bm U) {κ B : ℝ} (hκ : 0 ≤ κ)
    (hyp : ∀ ψ, Test ψ → PauliC s ψ → ∫ x, ‖ψ x‖ ^ 2 = 1 → B ≤ ∫ x, (κ * ∑ i, kinN ψ i x + U x * ‖ψ x‖ ^ 2))
    {ψ : Cfg N → ℂ} (d : ContDiff ℝ (⊤ : ℕ∞) ψ) (p : PauliC s ψ) {ν t u} (h0 : 0 < ν) (h1 : HasI (fun x => ‖ψ x‖ ^ 2) ν) (h2 : HasI (fun x => ∑ i, kinN ψ i x) t)
    (h3 : HasI (fun x => U x * ‖ψ x‖ ^ 2) u) : B ≤ ν⁻¹ * (κ * t + u) := by
  obtain ⟨χ, tχ, z, sy⟩ : ∃ χ : Cfg N → ℂ, Test χ ∧ χ 0 = 1 ∧ ∀ (σ : Equiv.Perm (Fin N)) x, χ (x ∘ σ) = χ x := by
    let b : ContDiffBump (0 : Space) := ⟨1, 2, one_pos, one_lt_two⟩
    refine ⟨fun x => ∏ i, (b (x i) : ℂ), ⟨contDiff_prod fun i _ => Complex.ofRealCLM.contDiff.comp (b.contDiff.comp (contDiff_apply ℝ Space i)), ?_⟩, by simp [b.one_of_mem_closedBall (x := 0) (by simp [b])], fun σ x => Fintype.prod_equiv σ _ _ fun _ => rfl⟩
    --> ⊢ HasCompactSupport fun x => ∏ i, ↑(↑b (x i))
    refine .intro (isCompact_univ_pi fun _ => b.hasCompactSupport) fun x hx => ?_
    --> x : Cfg N;  hx : x ∉ Set.univ.pi fun x => tsupport ↑b  ⊢ ∏ i, ↑(↑b (x i)) = 0
    obtain ⟨i, hi⟩ := not_forall.1 (Set.mem_univ_pi.not.1 hx)
    --> i : Fin N;  hi : x i ∉ tsupport ↑b
    exact prod_eq_zero (mem_univ i) (by simp [image_eq_zero_of_notMem_tsupport hi])
  have c1 := tχ.1.continuous; have c2 := tχ.1.continuous_fderiv (by simp); have c3 := d.continuous; have c4 := DN_cont d
  --> c1 : Continuous χ;  c2 : Continuous (fderiv ℝ χ);  c3 : Continuous ψ
  --> c4 : ∀ (i : Fin N) (k : Fin 3), Continuous (DN ψ i k)
  obtain ⟨C, b1⟩ := c1.bounded_above_of_compact_support tχ.2
  --> C : ℝ;  b1 : ∀ (x : Cfg N), ‖χ x‖ ≤ C
  obtain ⟨D, b2⟩ := c2.bounded_above_of_compact_support (tχ.2.fderiv ℝ)
  --> D : ℝ;  b2 : ∀ (x : Cfg N), ‖fderiv ℝ χ x‖ ≤ D
  let e (κ : ℝ) (U : Cfg N → ℝ) (r : ℝ) (x : Cfg N) : ℝ := κ * ∑ i, ∑ k, ‖χ (r • x) * DN ψ i k x + r * fderiv ℝ χ (r • x) (Pi.single i (ev3 k)) * ψ x‖ ^ 2 / 2 + U x * ‖χ (r • x) * ψ x‖ ^ 2
  have lim : ∀ κ U, 0 ≤ κ → Bm U → Tendsto (fun r => ∫ x, e κ U r x) (𝓝[>] 0) (𝓝 (∫ x, (κ * ∑ i, kinN ψ i x + U x * ‖ψ x‖ ^ 2))) := fun κ U hκ ⟨m, K, b⟩ => by
    --> hU : Bm U✝;  hκ✝ : 0 ≤ κ✝
    --> hyp : ∀ (ψ : Cfg N → ℂ), Test ψ → PauliC s ψ → ∫ (x : Cfg N), ‖ψ x‖ ^ 2 = 1 → B ≤ ∫ (x : Cfg N), κ✝ * ∑ i, kinN ψ i x + U✝ x * ‖ψ x‖ ^ 2
    --> h3 : HasI (fun x => U✝ x * ‖ψ x‖ ^ 2) u;  m : Measurable U;  K : ℝ;  b : ∀ (x : Cfg N), ‖U x‖ ≤ K
    --> ⊢ Tendsto (fun r => ∫ (x : Cfg N), e κ U r x) (𝓝[>] 0) (𝓝 (∫ (x : Cfg N), κ * ∑ i, kinN ψ i x + U x * ‖ψ x‖ ^ 2))
    refine tendsto_integral_filter_of_dominated_convergence (fun x => κ * (2 * C ^ 2 * ∑ i, kinN ψ i x + (∑ i : Fin N, ∑ k : Fin 3, D ^ 2) * ‖ψ x‖ ^ 2) + K * (C ^ 2 * ‖ψ x‖ ^ 2))
      (.of_forall fun r => (Continuous.aestronglyMeasurable (by fun_prop)).add (m.aestronglyMeasurable.mul (Continuous.aestronglyMeasurable (by fun_prop)))) ?_ ((((h2.mul _).add (h1.mul _)).mul _).add ((h1.mul _).mul _)).1 (.of_forall fun x => ?_)
    --> ⊢ ∀ᶠ (n : ℝ) in 𝓝[>] 0, ∀ᵐ (a : Cfg N), ‖e κ U n a‖ ≤ κ * (2 * C ^ 2 * ∑ i, kinN ψ i a + (∑ i, ∑ k, D ^ 2) * ‖ψ a‖ ^ 2) + K * (C ^ 2 * ‖ψ a‖ ^ 2)
    · filter_upwards [Ioo_mem_nhdsGT one_pos] with r hr
      --> r : ℝ;  hr : r ∈ Set.Ioo 0 1  ⊢ ∀ᵐ (a : Cfg N), ‖e κ U r a‖ ≤ …
      refine .of_forall fun x => norm_add_le_of_le ?_ (norm_mul_le_of_le (b x) (by rw [norm_pow, norm_norm, norm_mul, mul_pow]; gcongr; /-> x : Cfg N  ⊢ ‖χ (r • x)‖ ≤ C -/ exact b1 _))
      --> x : Cfg N
      --> ⊢ ‖κ * ∑ i, ∑ k, ‖χ (r • x) * DN ψ i k x + ↑r * (fderiv ℝ χ (r • x)) (Pi.single i (ev3 k)) * ψ x‖ ^ 2 / 2‖ ≤ κ * (2 * C ^ 2 * ∑ i, kinN ψ i x + (∑ i, ∑ k, D ^ 2) * ‖ψ x‖ ^ 2)
      rw [Real.norm_of_nonneg (by positivity)]; gcongr _ * ?_
      --> ⊢ … ≤ 2 * C ^ 2 * ∑ i, kinN ψ i x + (∑ i, ∑ k, D ^ 2) * ‖ψ x‖ ^ 2
      simp only [kinN, mul_sum, sum_mul, ← sum_add_distrib]; refine sum_le_sum fun i _ => sum_le_sum fun k _ => ?_
      --> i : Fin N;  x✝¹ : i ∈ univ;  k : Fin 3;  x✝ : k ∈ univ
      --> ⊢ … ≤ 2 * C ^ 2 * (‖DN ψ i k x‖ ^ 2 / 2) + D ^ 2 * ‖ψ x‖ ^ 2
      have q : ‖χ (r • x) * DN ψ i k x + r * fderiv ℝ χ (r • x) (Pi.single i (ev3 k)) * ψ x‖ ≤ C * ‖DN ψ i k x‖ + 1 * (D * 1) * ‖ψ x‖ :=
        norm_add_le_of_le (norm_mul_le_of_le (b1 _) le_rfl) (norm_mul_le_of_le (norm_mul_le_of_le (by simp [abs_of_pos hr.1, hr.2.le]) (ContinuousLinearMap.le_of_opNorm_le_of_le _ (b2 _) (by simp [Pi.norm_single, ev3]))) le_rfl)
      linear_combination pow_le_pow_left₀ (norm_nonneg _) q 2 / 2 + sq_nonneg (C * ‖DN ψ i k x‖ - D * ‖ψ x‖) / 2
    --> x : Cfg N  ⊢ Tendsto (fun n => e κ U n x) (𝓝[>] 0) (𝓝 (κ * ∑ i, kinN ψ i x + U x * ‖ψ x‖ ^ 2))
    · exact ((show Continuous fun r => e κ U r x by simp only [e]; fun_prop).tendsto' 0 _ (by simp [e, z, kinN])).mono_left nhdsWithin_le_nhds
  have l1 := lim 0 (fun _ => 1) le_rfl (.const 1); have l2 := lim κ U hκ hU
  --> l1 : Tendsto (fun r => ∫ (x : Cfg N), e 0 (fun x => 1) r x) (𝓝[>] 0) (𝓝 (∫ (x : Cfg N), 0 * ∑ i, kinN ψ i x + 1 * ‖ψ x‖ ^ 2))
  --> l2 : Tendsto (fun r => ∫ (x : Cfg N), e κ U r x) (𝓝[>] 0) (𝓝 (∫ (x : Cfg N), κ * ∑ i, kinN ψ i x + U x * ‖ψ x‖ ^ 2))
  rw [((h2.mul κ).add h3).2] at l2; simp only [zero_mul, zero_add, one_mul, h1.2] at l1
  --> l2 : Tendsto (fun r => ∫ (x : Cfg N), e κ U r x) (𝓝[>] 0) (𝓝 (κ * t + u))
  --> l1 : Tendsto (fun r => ∫ (x : Cfg N), e 0 (fun x => 1) r x) (𝓝[>] 0) (𝓝 ν)
  refine ge_of_tendsto ((l1.inv₀ h0.ne').mul l2) ?_
  --> ⊢ ∀ᶠ (c : ℝ) in 𝓝[>] 0, B ≤ (∫ (x : Cfg N), e 0 (fun x => 1) c x)⁻¹ * ∫ (x : Cfg N), e κ U c x
  filter_upwards [self_mem_nhdsWithin, l1.eventually (lt_mem_nhds h0)] with r (hr : 0 < r) hn
  --> r : ℝ;  hr : 0 < r;  hn : 0 < ∫ (x : Cfg N), e 0 (fun x => 1) r x
  --> ⊢ B ≤ (∫ (x : Cfg N), e 0 (fun x => 1) r x)⁻¹ * ∫ (x : Cfg N), e κ U r x
  obtain ⟨a, ha⟩ : ∃ a : ℂ, ‖a‖ ^ 2 = (∫ x, e 0 (fun _ => 1) r x)⁻¹ := ⟨(√_ : ℝ), by rw [Complex.norm_real, Real.norm_eq_abs, sq_abs, Real.sq_sqrt (inv_pos.2 hn).le]⟩
  --> a : ℂ;  ha : ‖a‖ ^ 2 = (∫ (x : Cfg N), e 0 (fun x => 1) r x)⁻¹
  refine (hyp (fun x => a * (χ (r • x) * ψ x)) ⟨contDiff_const.mul ((tχ.1.comp (contDiff_const_smul r)).mul d), (tχ.2.comp_smul hr.ne').mul_right.mul_left⟩ (fun i j n q x => ?_) ?_).trans_eq ?_
  --> i j : Fin N;  n : i ≠ j;  q : s i = s j;  x : Fin N → Space
  --> ⊢ (fun x => a * (χ (r • x) * ψ x)) (x ∘ ⇑(Equiv.swap i j)) = -(fun x => a * (χ (r • x) * ψ x)) x
  · change a * (χ ((r • x) ∘ Equiv.swap i j) * _) = _; rw [sy, p i j n q]; /-> ⊢ a * (χ (r • x) * -ψ x) = -(fun x => a * (χ (r • x) * ψ x)) x -/ ring
  --> ⊢ ∫ (x : Cfg N), ‖a * (χ (r • x) * ψ x)‖ ^ 2 = 1
  · rw [← inv_mul_cancel₀ hn.ne', ← ha, ← integral_const_mul]; congr 1; ext x; /-> x : Cfg N  ⊢ ‖a * (χ (r • x) * ψ x)‖ ^ 2 = ‖a‖ ^ 2 * e 0 (fun x => 1) r x -/ simp [e, mul_pow]
  --> ⊢ ∫ (x : Cfg N), κ * ∑ i, kinN (fun x => a * (χ (r • x) * ψ x)) i x + U x * ‖a * (χ (r • x) * ψ x)‖ ^ 2 = …
  · rw [← ha, ← integral_const_mul]; congr 1; ext x
    --> x : Cfg N
    --> ⊢ κ * ∑ i, kinN (fun x => a * (χ (r • x) * ψ x)) i x + U x * ‖a * (χ (r • x) * ψ x)‖ ^ 2 = ‖a‖ ^ 2 * e κ U r x
    have : HasFDerivAt (fun x => a * (χ (r • x) * ψ x)) _ x := (((tχ.1.differentiable (by simp) _).hasFDerivAt.comp x ((hasFDerivAt_id (𝕜 := ℝ) x).const_smul r)).mul (d.differentiable (by simp) x).hasFDerivAt).const_mul a
    --> this : HasFDerivAt (fun x => a * (χ (r • x) * ψ x)) (a • ((χ ∘ (r • id)) x • fderiv ℝ ψ x + ψ x • fderiv ℝ χ ((r • id) x) ∘SL (r • ContinuousLinearMap.id ℝ (Cfg N)))) x
    have q : ∀ i k, DN (fun x => a * (χ (r • x) * ψ x)) i k x = a * (χ (r • x) * DN ψ i k x + r * fderiv ℝ χ (r • x) (Pi.single i (ev3 k)) * ψ x) := fun i k => by
      --> i : Fin N;  k : Fin 3
      --> ⊢ DN (fun x => a * (χ (r • x) * ψ x)) i k x = a * (χ (r • x) * DN ψ i k x + ↑r * (fderiv ℝ χ (r • x)) (Pi.single i (ev3 k)) * ψ x)
      rw [DN, this.fderiv]; simp [DN]; /-> ⊢ a * (χ (r • x) * (fderiv ℝ ψ x) (Pi.single i (ev3 k))) + a * (ψ x * (↑r * …)) + Complex.I * ↑((Af (x i)).ofLp k) * (a * (χ (r • x) * ψ x)) = a * (χ (r • x) * ((fderiv ℝ ψ x) (Pi.single i (ev3 k)) + Complex.I * ↑((Af (x i)).ofLp k) * ψ x) + ↑r * (fderiv ℝ χ (r • x)) (Pi.single i (ev3 k)) * ψ x) -/ ring
    simp only [kinN, q, e, norm_mul a, mul_pow, mul_div_assoc, ← mul_sum]; /-> ⊢ κ * (‖a‖ ^ 2 * ∑ i, ∑ i_1, ‖χ (r • x) * DN ψ i i_1 x + ↑r * (fderiv ℝ χ (r • x)) (Pi.single i (ev3 i_1)) * ψ x‖ ^ 2 / 2) + U x * (‖a‖ ^ 2 * ‖χ (r • x) * ψ x‖ ^ 2) = ‖a‖ ^ 2 * (κ * ∑ i, ∑ k, ‖χ (r • x) * DN ψ i k x + ↑r * (fderiv ℝ χ (r • x)) (Pi.single i (ev3 k)) * ψ x‖ ^ 2 / 2 + U x * ‖χ (r • x) * ψ x‖ ^ 2) -/ ring

def two (k : Space → Space → ℝ) (f g f' g' : Space → ℂ) : ℂ := ∫ p : Space × Space, k p.1 p.2 * (conj (f p.1) * g p.1 * (conj (f' p.2) * g' p.2))

/-- The energy of a Slater determinant. -/
theorem slater_parts {V k} (nk : Nice V k) (φ : ℕ → H) (sp : ℕ → Bool) (on : ON (N+2) fun p => so (φ p) (sp p)) (sm : ∀ p, ContDiff ℝ (⊤ : ℕ∞) (φ p))
    (D : ℕ → Fin 3 → H) (hD : ∀ p j x, D p j x = fderiv ℝ (φ p) x (ev3 j) + Complex.I * (Af x j : ℝ) * φ p x) :
    ∃ Ψ : Fn (N+2), Anti Ψ ∧ (∀ l, ups (fun i => (l i).2) ≠ ∑ p ∈ range (N+2), (sp p).toNat → Ψ l = 0) ∧ (∀ s, ContDiff ℝ (⊤ : ℕ∞) fun x => Ψ (zp s x)) ∧
      Parts V k Ψ 1 (∑ p ∈ range (N+2), ∫ x, kd (φ p) x) (∑ p ∈ range (N+2), ∫ x, V x * ‖φ p x‖ ^ 2)
        (∑ p ∈ range (N+2), ∑ q ∈ range (N+2), ((two k (φ p) (φ p) (φ q) (φ q)).re - if sp p = sp q then (two k (φ p) (φ q) (φ q) (φ p)).re else 0)) := by
  have sm' : ∀ p s, ContDiff ℝ (⊤ : ℕ∞) fun x => (so (φ p) (sp p)).1 (x, s) := fun p s => by by_cases e : s = sp p <;> simp [so, e, contDiff_const]; /-> p : ℕ;  s : Bool;  e : s = sp p  ⊢ ContDiff ℝ ↑⊤ fun x => (φ p) x -/ exact sm p
  obtain ⟨F, pu, n1, c0, -, sl, su, di⟩ := slater on sp (fun p x h => by_contra fun e => h (if_neg e)) sm' (N+2) le_rfl
  --> F : Fock;  pu : Pure (N + 2) F;  n1 : inner ℂ F F = 1;  c0 : ∀ p < N + 2, (cF (so (φ p) (sp p))) F = 0
  --> sl : ∀ (x : XS), (Sl x) (raw F) = ∑ p ∈ range (N + 2), ↑(so (φ p) (sp p)) x • raw ((aF (so (φ p) (sp p))) F)
  --> su : ∀ (l : Fin (N + 2) → XS), raw F (N + 2) l ≠ 0 → ∑ i, (l i).2.toNat = ∑ p ∈ range (N + 2), (sp p).toNat
  --> di : ∀ (s : Fin (N + 2) → Bool), ContDiff ℝ ↑⊤ fun x => raw F (N + 2) fun i => (x i, s i)
  obtain ⟨f, hf⟩ : ∃ f : ℕ → Orb, ∀ p, so (φ p) (sp p) = f p := ⟨_, fun _ => rfl⟩
  simp only [hf] at on c0 sl
  --> on : ON (N + 2) fun p => f p;  c0 : ∀ p < N + 2, (cF (f p)) F = 0
  --> sl : ∀ (x : XS), (Sl x) (raw F) = ∑ x_1 ∈ range (N + 2), ↑(f x_1) x • raw ((aF (f x_1)) F)
  have ca : ∀ p < N + 2, ∀ q < N + 2, ∀ G, cF (f q) (aF (f p) G) = (if p = q then G else 0) - aF (f p) (cF (f q) G) := fun p hp q hq G => by rw [aF_cF, on p hp q hq]; /-> p : ℕ;  hp : p < N + 2;  q : ℕ;  hq : q < N + 2;  G : Fock  ⊢ (cF (f q)) ((aF (f p)) G) = (if p = q then G else 0) - ((if p = q then 1 else 0) • G - (cF (f q)) ((aF (f p)) G)) -/ simp
  have g1 : ∀ p < N + 2, ∀ q < N + 2, inner ℂ (aF (f p) F) (aF (f q) F) = if p = q then 1 else 0 := fun p hp q hq => by
    --> p : ℕ;  hp : p < N + 2;  q : ℕ;  hq : q < N + 2
    --> ⊢ inner ℂ ((aF (f p)) F) ((aF (f q)) F) = if p = q then 1 else 0
    rw [← cF_adj, ca p hp q hq, c0 q hq, map_zero, sub_zero]; split_ifs; /-> h✝ : p = q  ⊢ inner ℂ F F = 1 -/ exacts [n1, inner_zero_left _]
  have g2 : ∀ p < N + 2, ∀ q < N + 2, ∀ r < N + 2, ∀ s < N + 2, inner ℂ (aF (f q) (aF (f p) F)) (aF (f s) (aF (f r) F)) = (if q = s then if p = r then 1 else 0 else 0) - (if p = s then if q = r then 1 else 0 else 0) := fun p hp q hq r hr s hs => by
    --> p : ℕ;  hp : p < N + 2;  q : ℕ;  hq : q < N + 2;  r : ℕ;  hr : r < N + 2;  s : ℕ;  hs : s < N + 2
    --> ⊢ inner ℂ ((aF (f q)) ((aF (f p)) F)) ((aF (f s)) ((aF (f r)) F)) = (if q = s then if p = r then 1 else 0 else 0) - if p = s then if q = r then 1 else 0 else 0
    rw [← cF_adj, ca q hq s hs, ca p hp s hs, c0 s hs, inner_sub_left, ← g1 p hp r hr, ← g1 q hq r hr]; /-> ⊢ inner ℂ (if q = s then (aF (f p)) F else 0) ((aF (f r)) F) - inner ℂ ((aF (f q)) ((if p = s then F else 0) - (aF (f p)) 0)) ((aF (f r)) F) = (if q = s then inner ℂ ((aF (f p)) F) ((aF (f r)) F) else 0) - if p = s then inner ℂ ((aF (f q)) F) ((aF (f r)) F) else 0 -/ congr 1 <;> split_ifs <;> simp
  have sq : ∀ {n G}, Pure n G → ∫ l, ‖raw G n l‖ ^ 2 = n.factorial * (inner ℂ G G).re := fun {n G} h => by
    --> n : ℕ;  G : Fock;  h : Pure n G
    --> ⊢ ∫ (l : Fin n → XS), ‖raw G n l‖ ^ 2 = ↑n.factorial * (inner ℂ G G).re
    simp only [← real_inner_self_eq_norm_sq]; /-> ⊢ ∫ (l : Fin n → XS), inner ℝ (raw G n l) (raw G n l) = ↑n.factorial * (inner ℂ G G).re -/ exact (h.hasI G).2
  have ps : ∀ {n} {G : ℕ → Fock} (z : ℕ → ℂ), (∀ p, Pure n (G p)) → Pure n (∑ p ∈ range (N+2), z p • G p) := fun z h k e => by simp [h _ k e]
  have one : ∀ (z : ℕ → H) (V : Space → ℝ), Bm V → HasI (fun l : Fin (N+2) → XS => V (l 0).1 * ‖∑ p ∈ range (N+2), (so (z p) (sp p)).1 (l 0) * raw (aF (f p) F) (N+1) (Fin.tail l)‖ ^ 2) ((N+1).factorial * ∑ p ∈ range (N+2), ∫ x, V x * ‖z p x‖ ^ 2) := fun z V b => by
    --> nk : Nice V✝ k;  z : ℕ → H;  b : Bm V
    --> ⊢ HasI (fun l => V (l 0).1 * ‖∑ p ∈ range (N + 2), ↑(so (z p) (sp p)) (l 0) * raw ((aF (f p)) F) (N + 1) (Fin.tail l)‖ ^ 2) (↑(N + 1).factorial * ∑ p ∈ range (N + 2), ∫ (x : Space), V x * ‖(z p) x‖ ^ 2)
    have i := ((b.comp (fun l : Fin (N+2) → XS => (l 0).1) (by fun_prop)).int (sqN (sum_mem (t := range (N+2)) fun p _ => Bd_cr (so (z p) (sp p)).2 ((aF (f p) F).bd (N+1)) 0))).1
    --> i : Integrable (fun x => V (x 0).1 * ‖(∑ c ∈ range (N + 2), fun l => ↑(so (z c) (sp c)) (l 0) * raw ((aF (f c)) F) (N + 1) (Fin.removeNth 0 l)) x‖ ^ 2) volume
    simp only [Finset.sum_apply, Fin.removeNth_zero] at i
    --> i : Integrable (fun x => V (x 0).1 * ‖∑ c ∈ range (N + 2), ↑(so (z c) (sp c)) (x 0) * raw ((aF (f c)) F) (N + 1) (Fin.tail x)‖ ^ 2) volume
    refine ⟨i, ?_⟩
    --> ⊢ ∫ (x : Fin (N + 2) → XS), … x = ↑(N + 1).factorial * …
    have e : ∀ z : ℕ → ℂ, ∫ l, ‖∑ p ∈ range (N+2), z p * raw (aF (f p) F) (N+1) l‖ ^ 2 = (N+1).factorial * ∑ p ∈ range (N+2), ‖z p‖ ^ 2 := fun z => by
      --> i : Integrable (fun x => V (x 0).1 * ‖∑ c ∈ range (N + 2), ↑(so (z✝ c) (sp c)) (x 0) * …‖ ^ 2) volume
      --> z : ℕ → ℂ
      --> ⊢ ∫ (l : Fin (N + 1) → XS), ‖∑ p ∈ range (N + 2), z p * raw ((aF (f p)) F) (N + 1) l‖ ^ 2 = ↑(N + 1).factorial * ∑ p ∈ range (N + 2), ‖z p‖ ^ 2
      refine Eq.trans (by simp) ((sq (ps z fun p => pu.a (f p))).trans ?_)
      --> ⊢ ↑(N + 1).factorial * (inner ℂ (∑ p ∈ range (N + 2), z p • (aF (f p)) F) (∑ p ∈ range (N + 2), z p • (aF (f p)) F)).re = …
      rw [sum_inner, Complex.re_sum]; congr 1; refine sumc fun p hp => ?_
      --> p : ℕ;  hp : p < N + 2
      --> ⊢ (inner ℂ (z p • (aF (f p)) F) (∑ p ∈ range (N + 2), z p • (aF (f p)) F)).re = ‖z p‖ ^ 2
      rw [inner_sum, sumc fun q hq => by rw [inner_smul_left, inner_smul_right, g1 p hp q hq]]
      --> ⊢ (∑ i ∈ range (N + 2), (starRingEnd ℂ) (z p) * (z i * if p = i then 1 else 0)).re = ‖z p‖ ^ 2
      simp [hp, Complex.sq_norm, Complex.normSq_apply]
    have j : ∀ p, Integrable fun x : XS => V x.1 * ‖(so (z p) (sp p)).1 x‖ ^ 2 := fun p => ((b.comp Prod.fst measurable_fst).int (by simpa [_root_.sq] using (int1 (so (z p) (sp p)).2 (so (z p) (sp p)).2).norm)).1
    rw [int_cns, integral_prod _ ((cns_int _).1 i)]
    --> ⊢ ∫ (x : XS) (y : Fin (N + 1) → XS), V (cns (x, y).1 (x, y).2 0).1 * ‖∑ c ∈ range (N + 2), ↑(so (z c) (sp c)) (cns (x, y).1 (x, y).2 0) * raw ((aF (f c)) F) (N + 1) (Fin.tail (cns (x, y).1 (x, y).2))‖ ^ 2 = …
    simp only [Fin.cons_zero, Fin.tail_cons, integral_const_mul, e, mul_left_comm (V _)]; congr 1
    --> ⊢ ∫ (a : XS), V a.1 * ∑ p ∈ range (N + 2), ‖↑(so (z p) (sp p)) a‖ ^ 2 = …
    simp only [mul_sum]; rw [integral_finsetSum _ fun p _ => j p]
    --> ⊢ ∑ i ∈ range (N + 2), ∫ (a : XS), V a.1 * ‖↑(so (z i) (sp i)) a‖ ^ 2 ∂volume = …
    exact sumc fun p _ => by rw [int_spin (j p)]; /-> p : ℕ;  x✝ : p < N + 2  ⊢ ∑ s, ∫ (x : Space), V (x, s).1 * ‖↑(so (z p) (sp p)) (x, s)‖ ^ 2 = ∫ (x : Space), V x * ‖(z p) x‖ ^ 2 -/ cases sp p <;> simp [so]
  have ex : ∀ x l, raw F (N+2) (cns x l) = ∑ p ∈ range (N+2), (so (φ p) (sp p)).1 x * raw (aF (f p) F) (N+1) l := fun x l => by
    --> x : XS;  l : Fin (N + 1) → XS
    --> ⊢ raw F (N + 2) (cns x l) = ∑ p ∈ range (N + 2), ↑(so (φ p) (sp p)) x * raw ((aF (f p)) F) (N + 1) l
    change Sl x (raw F) (N+1) l = _; rw [sl]; /-> ⊢ (∑ x_1 ∈ range (N + 2), ↑(f x_1) x • raw ((aF (f x_1)) F)) (N + 1) l = … -/ simp [hf]
  refine ⟨raw F (N+2), F.sa _, fun l e => by_contra fun h => e (su l h), di, ⟨sqN (F.bd _), by rw [sq pu, n1]; rfl⟩, ?_, (one φ V nk.one).congr (fun l => by rw [← ex, cns, Fin.cons_self_tail]) rfl, ?_⟩
  --> ⊢ HasI (kinS (raw F (N + 2)) 0) (↑(N + 1).factorial * ∑ p ∈ range (N + 2), ∫ (x : Space), kd (⇑(φ p)) x)
  · refine (HasI.sum (s := univ) fun j _ => one (D · j) _ (.const (1/2))).congr (fun l => ?_) ?_
    --> l : Fin (N + 2) → XS
    --> ⊢ kinS (raw F (N + 2)) 0 l = ∑ i, 1 / 2 * ‖∑ p ∈ range (N + 2), ↑(so (D p i) (sp p)) (l 0) * raw ((aF (f p)) F) (N + 1) (Fin.tail l)‖ ^ 2
    · conv_lhs => rw [← Fin.cons_self_tail l, kinS_cns]
      --> ⊢ kd (fun y => raw F (N + 2) (cns (y, (l 0).2) (Fin.tail l))) (l 0).1 = …
      refine sum_congr rfl fun j _ => ?_
      --> j : Fin 3;  x✝ : j ∈ univ
      --> ⊢ ‖(fderiv ℝ … (l 0).1) (ev3 j) + Complex.I * ↑((Af (l 0).1).ofLp j) * (fun y => raw F (N + 2) (cns (y, (l 0).2) (Fin.tail l))) (l 0).1‖ ^ 2 / 2 = 1 / 2 * ‖∑ p ∈ range (N + 2), ↑(so (D p j) (sp p)) (l 0) * …‖ ^ 2
      rw [one_div_mul_eq_div]; congr 3; simp only [ex]
      --> ⊢ (fderiv ℝ (fun y => ∑ p ∈ range (N + 2), ↑(so (φ p) (sp p)) (y, (l 0).2) * …) (l 0).1) (ev3 j) + Complex.I * ↑((Af (l 0).1).ofLp j) * ∑ p ∈ range (N + 2), ↑(so (φ p) (sp p)) ((l 0).1, (l 0).2) * raw ((aF (f p)) F) (N + 1) (Fin.tail l) = ∑ p ∈ range (N + 2), ↑(so (D p j) (sp p)) (l 0) * raw ((aF (f p)) F) (N + 1) (Fin.tail l)
      rw [(HasFDerivAt.fun_sum fun p _ => ((sm' p (l 0).2).differentiable (by simp) _).hasFDerivAt.mul_const _).fderiv, ContinuousLinearMap.sum_apply, mul_sum, ← sum_add_distrib]
      --> ⊢ ∑ x ∈ range (N + 2), ((raw ((aF (f x)) F) (N + 1) (Fin.tail l) • fderiv ℝ (fun x_1 => ↑(so (φ x) (sp x)) (x_1, (l 0).2)) (l 0).1) (ev3 j) + Complex.I * ↑((Af (l 0).1).ofLp j) * (↑(so (φ x) (sp x)) ((l 0).1, (l 0).2) * raw ((aF (f x)) F) (N + 1) (Fin.tail l))) = …
      exact sumc fun p _ => by by_cases e : (l 0).2 = sp p <;> simp [so, e, hD]; /-> p : ℕ;  x✝ : p < N + 2;  e : (l 0).2 = sp p  ⊢ … * (fderiv ℝ (fun x => (φ p) x) (l 0).1) (ev3 j) + Complex.I * ↑((Af (l 0).1).ofLp j) * ((φ p) (l 0).1 * raw ((aF (f p)) F) (N + 1) (Fin.tail l)) = ((fderiv ℝ (⇑(φ p)) (l 0).1) (ev3 j) + Complex.I * ↑((Af (l 0).1).ofLp j) * (φ p) (l 0).1) * raw ((aF (f p)) F) (N + 1) (Fin.tail l) -/ ring
    --> ⊢ ↑(N + 1).factorial * … = ∑ i, ↑(N + 1).factorial * ∑ p ∈ range (N + 2), ∫ (x : Space), 1 / 2 * ‖(D p i) x‖ ^ 2
    · rw [← mul_sum, sum_comm]; congr 1; refine sumc fun p _ => ?_
      --> p : ℕ;  x✝ : p < N + 2
      --> ⊢ ∫ (x : Space), kd (⇑(φ p)) x = ∑ x, ∫ (x_1 : Space), 1 / 2 * ‖(D p x) x_1‖ ^ 2
      simp only [kd, ← hD, ← one_div_mul_eq_div (2:ℝ) (‖_‖ ^ 2)]
      --> ⊢ ∫ (x : Space), ∑ x_1, 1 / 2 * ‖(D p x_1) x‖ ^ 2 = ∑ x, ∫ (x_1 : Space), 1 / 2 * ‖(D p x) x_1‖ ^ 2
      exact integral_finsetSum _ fun j _ => (D p j).dec.l2.norm.integrable_sq.const_mul _
  --> ⊢ HasI (fun l => k (l 0).1 (l 1).1 * ‖raw F (N + 2) l‖ ^ 2) (↑N.factorial * ∑ p ∈ range (N + 2), …)
  · have i := (nk.two.comp (fun l : Fin (N+2) → XS => ((l 0).1, (l 1).1)) (by fun_prop)).int (sqN (F.bd (N+2)))
    --> i : HasI (fun x => k ((x 0).1, (x 1).1).1 ((x 0).1, (x 1).1).2 * ‖raw F (N + 2) x‖ ^ 2) (∫ (x : Fin (N + 2) → XS), k ((x 0).1, (x 1).1).1 ((x 0).1, (x 1).1).2 * ‖raw F (N + 2) x‖ ^ 2)
    refine ⟨i.1, i.cns2.2.symm.trans ((integral_prod _ i.cns2.1).trans ?_)⟩
    --> ⊢ ∫ (x : XS × XS) (y : Fin N → XS), k ((cns (x, y).1.1 (cns (x, y).1.2 (x, y).2) 0).1, (cns (x, y).1.1 (cns (x, y).1.2 (x, y).2) 1).1).1 ((cns (x, y).1.1 (cns (x, y).1.2 (x, y).2) 0).1, (cns (x, y).1.1 (cns (x, y).1.2 (x, y).2) 1).1).2 * ‖raw F (N + 2) (cns (x, y).1.1 (cns (x, y).1.2 (x, y).2))‖ ^ 2 = ↑N.factorial * …
    have j : ∀ p q r s, HasI (fun x : XS × XS => (k x.1.1 x.2.1 * (conj ((f p).1 x.1) * (f q).1 x.1 * (conj ((f r).1 x.2) * (f s).1 x.2))).re) (if sp p = sp q ∧ sp s = sp r then (two k (φ p) (φ q) (φ r) (φ s)).re else 0) := fun p q r s => by
      --> p q r s : ℕ
      --> ⊢ HasI (fun x => (↑(k x.1.1 x.2.1) * ((starRingEnd ℂ) (↑(f p) x.1) * ↑(f q) x.1 * ((starRingEnd ℂ) (↑(f r) x.2) * ↑(f s) x.2))).re) (if sp p = sp q ∧ sp s = sp r then (two k ⇑(φ p) ⇑(φ q) ⇑(φ r) ⇑(φ s)).re else 0)
      have i := (nk.two.comp (fun x : XS × XS => (x.1.1, x.2.1)) (by fun_prop)).intC ((int1 (f p).2 (f q).2).mul_prod (int1 (f r).2 (f s).2))
      --> i : Integrable (fun x => ↑(k (x.1.1, x.2.1).1 (x.1.1, x.2.1).2) * ((starRingEnd ℂ) (↑(f p) x.1) * ↑(f q) x.1 * ((starRingEnd ℂ) (↑(f r) x.2) * ↑(f s) x.2))) volume
      refine (HasI.re i).congr (fun _ => rfl) ?_
      --> ⊢ … = (∫ (x : XS × XS), ↑(k (x.1.1, x.2.1).1 (x.1.1, x.2.1).2) * ((starRingEnd ℂ) (↑(f p) x.1) * ↑(f q) x.1 * ((starRingEnd ℂ) (↑(f r) x.2) * ↑(f s) x.2))).re
      rw [int_spin2 i]; simp only [← hf]; /-> ⊢ … = (∑ x, ∑ x_1, ∫ (p_1 : Space × Space), ↑(k p_1.1 p_1.2) * ((starRingEnd ℂ) (↑(so (φ p) (sp p)) (p_1.1, x)) * ↑(so (φ q) (sp q)) (p_1.1, x) * ((starRingEnd ℂ) (↑(so (φ r) (sp r)) (p_1.2, x_1)) * ↑(so (φ s) (sp s)) (p_1.2, x_1)))).re -/ cases sp p <;> cases sp q <;> cases sp r <;> cases sp s <;> simp [so, two]
    refine (((HasI.sum (s := range (N+2)) fun p _ => HasI.sum (s := range (N+2)) fun q _ => (j p p q q).sub (j p q q p)).mul N.factorial).congr (fun ⟨x, y⟩ => ?_) (by simp only [and_self, if_true])).2
    --> x✝ : XS × XS;  x y : XS  ⊢ (long)
    have e : ∀ l, raw F (N+2) (cns x (cns y l)) = raw (∑ p ∈ range (N+2), (f p).1 x • ∑ q ∈ range (N+2), (f q).1 y • aF (f q) (aF (f p) F)) N l := fun l => by
      --> l : Fin N → XS
      --> ⊢ raw F (N + 2) (cns x (cns y l)) = raw (∑ p ∈ range (N + 2), ↑(f p) x • ∑ q ∈ range (N + 2), ↑(f q) y • (aF (f q)) ((aF (f p)) F)) N l
      rw [ex, map_sum]; simp only [Finset.sum_apply]; refine sumc fun p _ => ?_
      --> p : ℕ;  x✝ : p < N + 2
      --> ⊢ ↑(so (φ p) (sp p)) x * raw ((aF (f p)) F) (N + 1) (cns y l) = raw (↑(f p) x • …) N l
      rw [hf, map_smul]; refine congrArg ((f p).1 x * ·) ?_
      --> ⊢ raw ((aF (f p)) F) (N + 1) (cns y l) = raw (∑ q ∈ range (N + 2), ↑(f q) y • (aF (f q)) ((aF (f p)) F)) N l
      have : ∑ q ∈ range (N+2), (f q).1 y • aF (f q) (aF (f p) F) = -aF (f p) (∑ q ∈ range (N+2), (f q).1 y • aF (f q) F) := by
        rw [map_sum, ← sum_neg_distrib]; /-> ⊢ … = ∑ x ∈ range (N + 2), -(aF (f p)) (↑(f x) y • (aF (f x)) F) -/ exact sumc fun q _ => by rw [aF_aF]; /-> q : ℕ;  x✝ : q < N + 2  ⊢ ↑(f q) y • -(aF (f p)) ((aF (f q)) F) = -(aF (f p)) (↑(f q) y • (aF (f q)) F) -/ simp
      rw [this, map_neg, raw_a, raw_a, map_sum]; simp only [map_smul, ← sl, Pi.neg_apply, An, an, Sl_apply, ← integral_neg]
      --> ⊢ ∫ (x : XS), (starRingEnd ℂ) (↑(f p) x) * raw F (N + 1 + 1) (cns x (cns y l)) = ∫ (a : XS), -((starRingEnd ℂ) (↑(f p) a) * raw F (N + 1 + 1) (cns y (cns a l)))
      congr 1; ext z; rw [(F.sa _).sw z]; /-> z : XS  ⊢ (starRingEnd ℂ) (↑(f p) z) * -raw F (N + 2) (cns y (cns z l)) = -((starRingEnd ℂ) (↑(f p) z) * raw F (N + 1 + 1) (cns y (cns z l))) -/ ring
    simp only [Fin.cons_zero, Fin.cons_one, integral_const_mul, e]
    rw [sq (ps _ fun p => ps _ fun q => (pu.a _).a _), mul_left_comm]; congr 1
    simp only [sum_inner, inner_smul_left, mul_sum, Complex.re_sum]; refine sumc fun p hp => sumc fun q hq => ?_
    --> p : ℕ;  hp : p < N + 2;  q : ℕ;  hq : q < N + 2
    --> ⊢ k x.1 y.1 * ((starRingEnd ℂ) (↑(f p) x) * ((starRingEnd ℂ) (↑(f q) y) * inner ℂ ((aF (f q)) ((aF (f p)) F)) (∑ p ∈ range (N + 2), ↑(f p) x • ∑ p_1 ∈ range (N + 2), ↑(f p_1) y • (aF (f p_1)) ((aF (f p)) F)))).re = (↑(k x.1 y.1) * ((starRingEnd ℂ) (↑(f p) x) * ↑(f p) x * ((starRingEnd ℂ) (↑(f q) y) * ↑(f q) y))).re - (↑(k x.1 y.1) * ((starRingEnd ℂ) (↑(f p) x) * ↑(f q) x * ((starRingEnd ℂ) (↑(f q) y) * ↑(f p) y))).re
    simp only [inner_sum, inner_smul_right]
    --> ⊢ k x.1 y.1 * ((starRingEnd ℂ) (↑(f p) x) * ((starRingEnd ℂ) (↑(f q) y) * ∑ x_1 ∈ range (N + 2), ↑(f x_1) x * ∑ x ∈ range (N + 2), ↑(f x) y * inner ℂ ((aF (f q)) ((aF (f p)) F)) ((aF (f x)) ((aF (f x_1)) F)))).re = …
    rw [sumc fun r hr => by rw [sumc fun s hs => by rw [g2 p hp q hq r hr s hs]]]
    --> ⊢ k x.1 y.1 * ((starRingEnd ℂ) (↑(f p) x) * ((starRingEnd ℂ) (↑(f q) y) * ∑ i ∈ range (N + 2), ↑(f i) x * ∑ i_1 ∈ range (N + 2), ↑(f i_1) y * ((if q = i_1 then if p = i then 1 else 0 else 0) - if p = i_1 then if q = i then 1 else 0 else 0))).re = …
    simp only [mul_sub, mul_ite, mul_one, mul_zero, sum_sub_distrib, sum_ite_eq, mem_range, hp, hq, if_true, ← Complex.sub_re, ← Complex.re_ofReal_mul]
    --> ⊢ (↑(k x.1 y.1) * ((starRingEnd ℂ) (↑(f p) x) * ((starRingEnd ℂ) (↑(f q) y) * (↑(f p) x * ↑(f q) y))) - ↑(k x.1 y.1) * ((starRingEnd ℂ) (↑(f p) x) * ((starRingEnd ℂ) (↑(f q) y) * (↑(f q) x * ↑(f p) y)))).re = (↑(k x.1 y.1) * … - ↑(k x.1 y.1) * …).re
    congr 1; /-> ⊢ ↑(k x.1 y.1) * ((starRingEnd ℂ) (↑(f p) x) * ((starRingEnd ℂ) (↑(f q) y) * (↑(f p) x * ↑(f q) y))) - ↑(k x.1 y.1) * ((starRingEnd ℂ) (↑(f p) x) * ((starRingEnd ℂ) (↑(f q) y) * (↑(f q) x * ↑(f p) y))) = ↑(k x.1 y.1) * ((starRingEnd ℂ) (↑(f p) x) * ↑(f p) x * ((starRingEnd ℂ) (↑(f q) y) * ↑(f q) y)) - ↑(k x.1 y.1) * ((starRingEnd ℂ) (↑(f p) x) * ↑(f q) x * ((starRingEnd ℂ) (↑(f q) y) * ↑(f p) y)) -/ ring
end Be
end


namespace Be
open Numerics
/-! # The separate facts, and the caches -/
theorem f_unit (h : Facts) : type_of% h.1 := h.1
theorem f_gs (h : Facts) : type_of% h.2.1 := h.2.1
theorem f_usetup (h : Facts) : type_of% h.2.2.1 := h.2.2.1
theorem f_ur_ok (h : Facts) : type_of% h.2.2.2.1 := h.2.2.2.1
theorem f_upper (h : Facts) : type_of% h.2.2.2.2.1 := h.2.2.2.2.1
theorem f_probs (h : Facts) : type_of% h.2.2.2.2.2.1 := h.2.2.2.2.2.1
theorem f_zones (h : Facts) : type_of% h.2.2.2.2.2.2.1 := h.2.2.2.2.2.2.1
theorem f_blocks (h : Facts) : type_of% h.2.2.2.2.2.2.2.1 := h.2.2.2.2.2.2.2.1

-- Left out here: 21 repetitive declarations (f_lehmann, f_zr_ok, f_mr_ok, …, f_lower).
theorem mom_eq (x0 x1 x2 x3 x4 x5 x6 x7 : ℕ) : Numerics.mom x0 x1 x2 x3 x4 x5 x6 x7 = mom_d x0 x1 x2 x3 x4 x5 x6 x7 := by
  unfold Numerics.mom; extract_lets; refine ite_eq_right_iff.2 fun h => ?_
  --> h : n0✝ < nmom ∧ entW (momE n0✝) = x0 ∧ entA (momE n0✝) = x1 ∧ entB (momE n0✝) = x2 ∧ entG (momE n0✝) = x3 ∧ entH (momE n0✝) = x4 ∧ posI (entT (momE n0✝)) (n0✝ - entM (momE n0✝)) = x5 ∧ posJ (entT (momE n0✝)) (n0✝ - entM (momE n0✝)) = x6 ∧ posN (entT (momE n0✝)) (n0✝ - entM (momE n0✝)) = x7
  --> ⊢ mom_t n0✝ = mom_d x0 x1 x2 x3 x4 x5 x6 x7
  have h0 := h.2.1
  --> h0 : entW (momE n0✝) = x0
  have h1 := h.2.2.1
  --> h1 : entA (momE n0✝) = x1
  have h2 := h.2.2.2.1
  --> h2 : entB (momE n0✝) = x2
  have h3 := h.2.2.2.2.1
  --> h3 : entG (momE n0✝) = x3
  have h4 := h.2.2.2.2.2.1
  --> h4 : entH (momE n0✝) = x4
  have h5 := h.2.2.2.2.2.2.1
  --> h5 : posI (entT (momE n0✝)) (n0✝ - entM (momE n0✝)) = x5
  have h6 := h.2.2.2.2.2.2.2.1
  --> h6 : posJ (entT (momE n0✝)) (n0✝ - entM (momE n0✝)) = x6
  have h7 := h.2.2.2.2.2.2.2.2
  --> h7 : posN (entT (momE n0✝)) (n0✝ - entM (momE n0✝)) = x7
  have e := (congr (congr (congr (congr (congr (congr (congr (congr (Eq.refl mom_d) h0) h1) h2) h3) h4) h5) h6) h7)
  --> e : mom_d (entW (momE n0✝)) (entA (momE n0✝)) (entB (momE n0✝)) (entG (momE n0✝)) (entH (momE n0✝)) (posI (entT (momE n0✝)) (n0✝ - entM (momE n0✝))) (posJ (entT (momE n0✝)) (n0✝ - entM (momE n0✝))) (posN (entT (momE n0✝)) (n0✝ - entM (momE n0✝))) = mom_d x0 x1 x2 x3 x4 x5 x6 x7
  exact e
theorem bH_eq (x0 x1 x2 : ℕ) : Numerics.bH x0 x1 x2 = bH_d x0 x1 x2 := by
  unfold Numerics.bH; extract_lets; refine ite_eq_right_iff.2 fun h => ?_
  --> h : n0✝ < nrow ∧ n1✝ < 6 ∧ rowB n0✝ = x0 ∧ n0✝ - rowOff (rowB n0✝) = x1 ∧ n1✝ = x2
  --> ⊢ bH_t n0✝ n1✝ = bH_d x0 x1 x2
  have h0 := h.2.2.1
  --> h0 : rowB n0✝ = x0
  have h1 := h.2.2.2.1
  --> h1 : n0✝ - rowOff (rowB n0✝) = x1
  have h2 := h.2.2.2.2
  --> h2 : n1✝ = x2
  have e := (congr (congr (congr (Eq.refl bH_d) h0) h1) h2)
  --> e : bH_d (rowB n0✝) (n0✝ - rowOff (rowB n0✝)) n1✝ = bH_d x0 x1 x2
  exact e
theorem bS_eq (x0 x1 x2 : ℕ) : Numerics.bS x0 x1 x2 = bS_d x0 x1 x2 := by
  unfold Numerics.bS; extract_lets; refine ite_eq_right_iff.2 fun h => ?_
  --> h : n0✝ < nsq ∧ sqB n0✝ = x0 ∧ (n0✝ - sqOff (sqB n0✝)) / bn (sqB n0✝) = x1 ∧ (n0✝ - sqOff (sqB n0✝)) % bn (sqB n0✝) = x2 ∧ x1 < bns x0 ∧ x2 < bnp x0
  --> ⊢ bS_t n0✝ = bS_d x0 x1 x2
  have h0 := h.2.1
  --> h0 : sqB n0✝ = x0
  have h1 := h.2.2.1
  --> h1 : (n0✝ - sqOff (sqB n0✝)) / bn (sqB n0✝) = x1
  have h2 := h.2.2.2.1
  --> h2 : (n0✝ - sqOff (sqB n0✝)) % bn (sqB n0✝) = x2
  have hn := h.2.2.2.2
  --> hn : x1 < bns x0 ∧ x2 < bnp x0
  have e := (congr (congr (congr (Eq.refl bS_n) h0) h1) h2)
  --> e : bS_n (sqB n0✝) ((n0✝ - sqOff (sqB n0✝)) / bn (sqB n0✝)) ((n0✝ - sqOff (sqB n0✝)) % bn (sqB n0✝)) = bS_n x0 x1 x2
  exact e.trans (if_pos hn)
theorem mFF_eq (x0 x1 x2 : ℕ) : Numerics.mFF x0 x1 x2 = mFF_d x0 x1 x2 := by
  unfold Numerics.mFF; extract_lets; refine ite_eq_right_iff.2 fun h => ?_
  --> h : n0✝ < nsq ∧ sqB n0✝ = x0 ∧ (n0✝ - sqOff (sqB n0✝)) / bn (sqB n0✝) = x1 ∧ (n0✝ - sqOff (sqB n0✝)) % bn (sqB n0✝) = x2 ∧ x1 < bnp x0
  --> ⊢ mFF_t n0✝ = mFF_d x0 x1 x2
  have h0 := h.2.1
  --> h0 : sqB n0✝ = x0
  have h1 := h.2.2.1
  --> h1 : (n0✝ - sqOff (sqB n0✝)) / bn (sqB n0✝) = x1
  have h2 := h.2.2.2.1
  --> h2 : (n0✝ - sqOff (sqB n0✝)) % bn (sqB n0✝) = x2
  have hn := h.2.2.2.2
  --> hn : x1 < bnp x0
  have e := (congr (congr (congr (Eq.refl mFF_n) h0) h1) h2)
  --> e : mFF_n (sqB n0✝) ((n0✝ - sqOff (sqB n0✝)) / bn (sqB n0✝)) ((n0✝ - sqOff (sqB n0✝)) % bn (sqB n0✝)) = mFF_n x0 x1 x2
  exact e.trans (if_pos hn)
theorem mHF_eq (x0 x1 x2 : ℕ) : Numerics.mHF x0 x1 x2 = mHF_d x0 x1 x2 := by
  unfold Numerics.mHF; extract_lets; refine ite_eq_right_iff.2 fun h => ?_
  --> h : n0✝ < nsq ∧ sqB n0✝ = x0 ∧ (n0✝ - sqOff (sqB n0✝)) / bn (sqB n0✝) = x1 ∧ (n0✝ - sqOff (sqB n0✝)) % bn (sqB n0✝) = x2
  --> ⊢ mHF_t n0✝ = mHF_d x0 x1 x2
  have h0 := h.2.1
  --> h0 : sqB n0✝ = x0
  have h1 := h.2.2.1
  --> h1 : (n0✝ - sqOff (sqB n0✝)) / bn (sqB n0✝) = x1
  have h2 := h.2.2.2
  --> h2 : (n0✝ - sqOff (sqB n0✝)) % bn (sqB n0✝) = x2
  have e := (congr (congr (congr (Eq.refl mHF_d) h0) h1) h2)
  --> e : mHF_d (sqB n0✝) ((n0✝ - sqOff (sqB n0✝)) / bn (sqB n0✝)) ((n0✝ - sqOff (sqB n0✝)) % bn (sqB n0✝)) = mHF_d x0 x1 x2
  exact e
theorem wFF_eq (x0 x1 x2 : ℕ) : Numerics.wFF x0 x1 x2 = wFF_d x0 x1 x2 := by
  unfold Numerics.wFF; extract_lets; refine ite_eq_right_iff.2 fun h => ?_
  --> h : n0✝ < nsq ∧ sqB n0✝ = x0 ∧ (n0✝ - sqOff (sqB n0✝)) / bn (sqB n0✝) = x1 ∧ (n0✝ - sqOff (sqB n0✝)) % bn (sqB n0✝) = x2 ∧ x1 < bnp x0 ∧ x2 < bnp x0
  --> ⊢ wFF_t n0✝ = wFF_d x0 x1 x2
  have h0 := h.2.1
  --> h0 : sqB n0✝ = x0
  have h1 := h.2.2.1
  --> h1 : (n0✝ - sqOff (sqB n0✝)) / bn (sqB n0✝) = x1
  have h2 := h.2.2.2.1
  --> h2 : (n0✝ - sqOff (sqB n0✝)) % bn (sqB n0✝) = x2
  have hn := h.2.2.2.2
  --> hn : x1 < bnp x0 ∧ x2 < bnp x0
  have e := (congr (congr (congr (Eq.refl wFF_n) h0) h1) h2)
  --> e : wFF_n (sqB n0✝) ((n0✝ - sqOff (sqB n0✝)) / bn (sqB n0✝)) ((n0✝ - sqOff (sqB n0✝)) % bn (sqB n0✝)) = wFF_n x0 x1 x2
  exact e.trans (if_pos hn)
theorem wHF_eq (x0 x1 x2 : ℕ) : Numerics.wHF x0 x1 x2 = wHF_d x0 x1 x2 := by
  unfold Numerics.wHF; extract_lets; refine ite_eq_right_iff.2 fun h => ?_
  --> h : n0✝ < nsq ∧ sqB n0✝ = x0 ∧ (n0✝ - sqOff (sqB n0✝)) / bn (sqB n0✝) = x1 ∧ (n0✝ - sqOff (sqB n0✝)) % bn (sqB n0✝) = x2 ∧ x2 < bnp x0
  --> ⊢ wHF_t n0✝ = wHF_d x0 x1 x2
  have h0 := h.2.1
  --> h0 : sqB n0✝ = x0
  have h1 := h.2.2.1
  --> h1 : (n0✝ - sqOff (sqB n0✝)) / bn (sqB n0✝) = x1
  have h2 := h.2.2.2.1
  --> h2 : (n0✝ - sqOff (sqB n0✝)) % bn (sqB n0✝) = x2
  have hn := h.2.2.2.2
  --> hn : x2 < bnp x0
  have e := (congr (congr (congr (Eq.refl wHF_n) h0) h1) h2)
  --> e : wHF_n (sqB n0✝) ((n0✝ - sqOff (sqB n0✝)) / bn (sqB n0✝)) ((n0✝ - sqOff (sqB n0✝)) % bn (sqB n0✝)) = wHF_n x0 x1 x2
  exact e.trans (if_pos hn)
theorem wHL_eq (x0 x1 x2 : ℕ) : Numerics.wHL x0 x1 x2 = wHL_d x0 x1 x2 := by
  unfold Numerics.wHL; extract_lets; refine ite_eq_right_iff.2 fun h => ?_
  --> h : n0✝ < nsq ∧ sqB n0✝ = x0 ∧ (n0✝ - sqOff (sqB n0✝)) / bn (sqB n0✝) = x1 ∧ (n0✝ - sqOff (sqB n0✝)) % bn (sqB n0✝) = x2 ∧ x2 ≤ x1
  --> ⊢ wHL_t n0✝ = wHL_d x0 x1 x2
  have h0 := h.2.1
  --> h0 : sqB n0✝ = x0
  have h1 := h.2.2.1
  --> h1 : (n0✝ - sqOff (sqB n0✝)) / bn (sqB n0✝) = x1
  have h2 := h.2.2.2.1
  --> h2 : (n0✝ - sqOff (sqB n0✝)) % bn (sqB n0✝) = x2
  have hn := h.2.2.2.2
  --> hn : x2 ≤ x1
  have e := (congr (congr (congr (Eq.refl wHL_n) h0) h1) h2)
  --> e : wHL_n (sqB n0✝) ((n0✝ - sqOff (sqB n0✝)) / bn (sqB n0✝)) ((n0✝ - sqOff (sqB n0✝)) % bn (sqB n0✝)) = wHL_n x0 x1 x2
  exact e.trans (if_pos hn)
theorem bFU_eq (x0 x1 x2 : ℕ) : Numerics.bFU x0 x1 x2 = bFU_d x0 x1 x2 := by
  unfold Numerics.bFU; extract_lets; refine ite_eq_right_iff.2 fun h => ?_
  --> h : n0✝ < nsq ∧ sqB n0✝ = x0 ∧ (n0✝ - sqOff (sqB n0✝)) / bn (sqB n0✝) = x1 ∧ (n0✝ - sqOff (sqB n0✝)) % bn (sqB n0✝) = x2 ∧ x1 < bnc x0 ∧ x2 < bnp x0
  --> ⊢ bFU_t n0✝ = bFU_d x0 x1 x2
  have h0 := h.2.1
  --> h0 : sqB n0✝ = x0
  have h1 := h.2.2.1
  --> h1 : (n0✝ - sqOff (sqB n0✝)) / bn (sqB n0✝) = x1
  have h2 := h.2.2.2.1
  --> h2 : (n0✝ - sqOff (sqB n0✝)) % bn (sqB n0✝) = x2
  have hn := h.2.2.2.2
  --> hn : x1 < bnc x0 ∧ x2 < bnp x0
  have e := (congr (congr (congr (Eq.refl bFU_n) h0) h1) h2)
  --> e : bFU_n (sqB n0✝) ((n0✝ - sqOff (sqB n0✝)) / bn (sqB n0✝)) ((n0✝ - sqOff (sqB n0✝)) % bn (sqB n0✝)) = bFU_n x0 x1 x2
  exact e.trans (if_pos hn)
theorem bSU_eq (x0 x1 x2 : ℕ) : Numerics.bSU x0 x1 x2 = bSU_d x0 x1 x2 := by
  unfold Numerics.bSU; extract_lets; refine ite_eq_right_iff.2 fun h => ?_
  --> h : n0✝ < nsq ∧ sqB n0✝ = x0 ∧ (n0✝ - sqOff (sqB n0✝)) / bn (sqB n0✝) = x1 ∧ (n0✝ - sqOff (sqB n0✝)) % bn (sqB n0✝) = x2 ∧ x1 < bnc x0 ∧ x2 < bns x0
  --> ⊢ bSU_t n0✝ = bSU_d x0 x1 x2
  have h0 := h.2.1
  --> h0 : sqB n0✝ = x0
  have h1 := h.2.2.1
  --> h1 : (n0✝ - sqOff (sqB n0✝)) / bn (sqB n0✝) = x1
  have h2 := h.2.2.2.1
  --> h2 : (n0✝ - sqOff (sqB n0✝)) % bn (sqB n0✝) = x2
  have hn := h.2.2.2.2
  --> hn : x1 < bnc x0 ∧ x2 < bns x0
  have e := (congr (congr (congr (Eq.refl bSU_n) h0) h1) h2)
  --> e : bSU_n (sqB n0✝) ((n0✝ - sqOff (sqB n0✝)) / bn (sqB n0✝)) ((n0✝ - sqOff (sqB n0✝)) % bn (sqB n0✝)) = bSU_n x0 x1 x2
  exact e.trans (if_pos hn)
theorem bX_eq (x0 x1 x2 : ℕ) : Numerics.bX x0 x1 x2 = bX_d x0 x1 x2 := by
  unfold Numerics.bX; extract_lets; refine ite_eq_right_iff.2 fun h => ?_
  --> h : n0✝ < nsq ∧ sqB n0✝ = x0 ∧ (n0✝ - sqOff (sqB n0✝)) / bn (sqB n0✝) = x1 ∧ (n0✝ - sqOff (sqB n0✝)) % bn (sqB n0✝) = x2 ∧ x1 < bnc x0 ∧ x2 < bnp x0
  --> ⊢ bX_t n0✝ = bX_d x0 x1 x2
  have h0 := h.2.1
  --> h0 : sqB n0✝ = x0
  have h1 := h.2.2.1
  --> h1 : (n0✝ - sqOff (sqB n0✝)) / bn (sqB n0✝) = x1
  have h2 := h.2.2.2.1
  --> h2 : (n0✝ - sqOff (sqB n0✝)) % bn (sqB n0✝) = x2
  have hn := h.2.2.2.2
  --> hn : x1 < bnc x0 ∧ x2 < bnp x0
  have e := (congr (congr (congr (Eq.refl bX_n) h0) h1) h2)
  --> e : bX_n (sqB n0✝) ((n0✝ - sqOff (sqB n0✝)) / bn (sqB n0✝)) ((n0✝ - sqOff (sqB n0✝)) % bn (sqB n0✝)) = bX_n x0 x1 x2
  exact e.trans (if_pos hn)
theorem bHH_eq (x0 x1 x2 : ℕ) : Numerics.bHH x0 x1 x2 = bHH_d x0 x1 x2 := by
  unfold Numerics.bHH; extract_lets; refine ite_eq_right_iff.2 fun h => ?_
  --> h : n0✝ < nsq ∧ sqB n0✝ = x0 ∧ (n0✝ - sqOff (sqB n0✝)) / bn (sqB n0✝) = x1 ∧ (n0✝ - sqOff (sqB n0✝)) % bn (sqB n0✝) = x2
  --> ⊢ bHH_t n0✝ = bHH_d x0 x1 x2
  have h0 := h.2.1
  --> h0 : sqB n0✝ = x0
  have h1 := h.2.2.1
  --> h1 : (n0✝ - sqOff (sqB n0✝)) / bn (sqB n0✝) = x1
  have h2 := h.2.2.2
  --> h2 : (n0✝ - sqOff (sqB n0✝)) % bn (sqB n0✝) = x2
  have e := (congr (congr (congr (Eq.refl bHH_d) h0) h1) h2)
  --> e : bHH_d (sqB n0✝) ((n0✝ - sqOff (sqB n0✝)) / bn (sqB n0✝)) ((n0✝ - sqOff (sqB n0✝)) % bn (sqB n0✝)) = bHH_d x0 x1 x2
  exact e
theorem bY0_eq (x0 x1 x2 : ℕ) : Numerics.bY0 x0 x1 x2 = bY0_d x0 x1 x2 := …  -- left out, as it's much like another proof
theorem bY1_eq (x0 x1 x2 : ℕ) : Numerics.bY1 x0 x1 x2 = bY1_d x0 x1 x2 := …  -- left out, as it's much like another proof
theorem bG_eq (x0 x1 x2 : ℕ) : Numerics.bG x0 x1 x2 = bG_d x0 x1 x2 := …  -- left out, as it's much like another proof
theorem rad_eq (x0 x1 x2 x3 x4 x5 x6 x7 : ℕ) : Numerics.rad x0 x1 x2 x3 x4 x5 x6 x7 = rad_d x0 x1 x2 x3 x4 x5 x6 x7 := by
  unfold Numerics.rad; extract_lets; refine ite_eq_right_iff.2 fun h => ?_
  --> ⊢ rad_t n0✝ n1✝ n2✝ n3✝ n4✝ n5✝ = rad_d x0 x1 x2 x3 x4 x5 x6 x7
  have h0 := h.2.2.2.2.2.2.1
  --> h0 : n0✝ = x0
  have h1 := h.2.2.2.2.2.2.2.1
  --> h1 : aSh n0✝ + triR n1✝ = x1
  have h2 := h.2.2.2.2.2.2.2.2.1
  --> h2 : aSh n0✝ + (n1✝ - tri (triR n1✝)) = x2
  have h3 := h.2.2.2.2.2.2.2.2.2.1
  --> h3 : aSh n0✝ + triR n2✝ = x3
  have h4 := h.2.2.2.2.2.2.2.2.2.2.1
  --> h4 : aSh n0✝ + (n2✝ - tri (triR n2✝)) = x4
  have h5 := h.2.2.2.2.2.2.2.2.2.2.2.1
  --> h5 : n3✝ = x5
  have h6 := h.2.2.2.2.2.2.2.2.2.2.2.2.1
  --> h6 : n4✝ = x6
  have h7 := h.2.2.2.2.2.2.2.2.2.2.2.2.2.1
  --> h7 : n5✝ = x7
  have hn := h.2.2.2.2.2.2.2.2.2.2.2.2.2.2
  --> hn : rsh x0 x1 < aNg x0 ∧ rsh x0 x3 < aNg x0 ∧ x6 + 2 * x5 ≤ aDeg x0 (rsh x0 x3) + aDeg x0 (rsh x0 x4) ∧ x6 ≤ 2 * x7 ∧ 2 * x7 ≤ x6 + aDeg x0 (rsh x0 x1) + aDeg x0 (rsh x0 x2)
  have e := (congr (congr (congr (congr (congr (congr (congr (congr (Eq.refl rad_n) h0) h1) h2) h3) h4) h5) h6) h7)
  --> e : rad_n n0✝ (aSh n0✝ + triR n1✝) (aSh n0✝ + (n1✝ - tri (triR n1✝))) (aSh n0✝ + triR n2✝) (aSh n0✝ + (n2✝ - tri (triR n2✝))) n3✝ n4✝ n5✝ = rad_n x0 x1 x2 x3 x4 x5 x6 x7
  exact e.trans (if_pos hn)
theorem oo_eq (x0 x1 x2 x3 : ℕ) : Numerics.oo x0 x1 x2 x3 = oo_d x0 x1 x2 x3 := by
  unfold Numerics.oo; extract_lets; refine ite_eq_right_iff.2 fun h => ?_
  --> h : n0✝ < noo ∧ ooS n0✝ / 64 = x0 ∧ ooS n0✝ % 64 = x1 ∧ ooX n0✝ / psm (ooS n0✝ / 64) (ooS n0✝ % 64) = x2 ∧ ooX n0✝ % psm (ooS n0✝ / 64) (ooS n0✝ % 64) = x3
  --> ⊢ oo_t n0✝ = oo_d x0 x1 x2 x3
  have h0 := h.2.1
  --> h0 : ooS n0✝ / 64 = x0
  have h1 := h.2.2.1
  --> h1 : ooS n0✝ % 64 = x1
  have h2 := h.2.2.2.1
  --> h2 : ooX n0✝ / psm (ooS n0✝ / 64) (ooS n0✝ % 64) = x2
  have h3 := h.2.2.2.2
  --> h3 : ooX n0✝ % psm (ooS n0✝ / 64) (ooS n0✝ % 64) = x3
  have e := (congr (congr (congr (congr (Eq.refl oo_d) h0) h1) h2) h3)
  --> e : oo_d (ooS n0✝ / 64) (ooS n0✝ % 64) (ooX n0✝ / psm (ooS n0✝ / 64) (ooS n0✝ % 64)) (ooX n0✝ % psm (ooS n0✝ / 64) (ooS n0✝ % 64)) = oo_d x0 x1 x2 x3
  exact e
theorem cT_eq (x0 x1 x2 x3 : ℕ) : Numerics.cT x0 x1 x2 x3 = cT_d x0 x1 x2 x3 := by
  unfold Numerics.cT; extract_lets; refine ite_eq_right_iff.2 fun h => ?_
  --> h : n0✝ < 3 ∧ n1✝ < maxA ∧ n2✝ < maxA ∧ n3✝ < maxl ∧ n0✝ = x0 ∧ n1✝ = x1 ∧ n2✝ = x2 ∧ n3✝ = x3 ∧ x1 < aA x0 ∧ x2 < aA x0 ∧ x3 < plen x0 (sec x0 x1 x2)
  --> ⊢ cT_t n0✝ n1✝ n2✝ n3✝ = cT_d x0 x1 x2 x3
  have h0 := h.2.2.2.2.1
  --> h0 : n0✝ = x0
  have h1 := h.2.2.2.2.2.1
  --> h1 : n1✝ = x1
  have h2 := h.2.2.2.2.2.2.1
  --> h2 : n2✝ = x2
  have h3 := h.2.2.2.2.2.2.2.1
  --> h3 : n3✝ = x3
  have hn := h.2.2.2.2.2.2.2.2
  --> hn : x1 < aA x0 ∧ x2 < aA x0 ∧ x3 < plen x0 (sec x0 x1 x2)
  have e := (congr (congr (congr (congr (Eq.refl cT_n) h0) h1) h2) h3)
  --> e : cT_n n0✝ n1✝ n2✝ n3✝ = cT_n x0 x1 x2 x3
  exact e.trans (if_pos hn)
theorem cY_eq (x0 x1 x2 x3 : ℕ) : Numerics.cY x0 x1 x2 x3 = cY_d x0 x1 x2 x3 := by
  unfold Numerics.cY; extract_lets; refine ite_eq_right_iff.2 fun h => ?_
  --> h : n0✝ < 3 ∧ n1✝ < maxA ∧ n2✝ < maxA ∧ n3✝ < maxl ∧ n0✝ = x0 ∧ n1✝ = x1 ∧ n2✝ = x2 ∧ n3✝ = x3 ∧ x1 < aA x0 ∧ x2 < aA x0 ∧ x3 < plen x0 (sec x0 x1 x2)
  --> ⊢ cY_t n0✝ n1✝ n2✝ n3✝ = cY_d x0 x1 x2 x3
  have h0 := h.2.2.2.2.1
  --> h0 : n0✝ = x0
  have h1 := h.2.2.2.2.2.1
  --> h1 : n1✝ = x1
  have h2 := h.2.2.2.2.2.2.1
  --> h2 : n2✝ = x2
  have h3 := h.2.2.2.2.2.2.2.1
  --> h3 : n3✝ = x3
  have hn := h.2.2.2.2.2.2.2.2
  --> hn : x1 < aA x0 ∧ x2 < aA x0 ∧ x3 < plen x0 (sec x0 x1 x2)
  have e := (congr (congr (congr (congr (Eq.refl cY_n) h0) h1) h2) h3)
  --> e : cY_n n0✝ n1✝ n2✝ n3✝ = cY_n x0 x1 x2 x3
  exact e.trans (if_pos hn)
theorem cZ_eq (x0 x1 x2 x3 x4 : ℕ) : Numerics.cZ x0 x1 x2 x3 x4 = cZ_d x0 x1 x2 x3 x4 := by
  unfold Numerics.cZ; extract_lets; refine ite_eq_right_iff.2 fun h => ?_
  --> h : n0✝ < ncl ∧ n1✝ < maxp ∧ n2✝ < maxp ∧ clA n0✝ = x0 ∧ clI n0✝ = x1 ∧ clJ n0✝ = x2 ∧ n1✝ = x3 ∧ n2✝ = x4 ∧ x3 < gnp x0 ∧ x4 < gnp x0 ∧ (olab x0 x3 + olab x0 x4) % 64 = sec x0 x1 x2
  --> ⊢ cZ_t n0✝ n1✝ n2✝ = cZ_d x0 x1 x2 x3 x4
  have h0 := h.2.2.2.1
  --> h0 : clA n0✝ = x0
  have h1 := h.2.2.2.2.1
  --> h1 : clI n0✝ = x1
  have h2 := h.2.2.2.2.2.1
  --> h2 : clJ n0✝ = x2
  have h3 := h.2.2.2.2.2.2.1
  --> h3 : n1✝ = x3
  have h4 := h.2.2.2.2.2.2.2.1
  --> h4 : n2✝ = x4
  have hn := h.2.2.2.2.2.2.2.2
  --> hn : x3 < gnp x0 ∧ x4 < gnp x0 ∧ (olab x0 x3 + olab x0 x4) % 64 = sec x0 x1 x2
  have e := (congr (congr (congr (congr (congr (Eq.refl cZ_n) h0) h1) h2) h3) h4)
  --> e : cZ_n (clA n0✝) (clI n0✝) (clJ n0✝) n1✝ n2✝ = cZ_n x0 x1 x2 x3 x4
  exact e.trans (if_pos hn)
theorem aY_eq (x0 x1 x2 x3 x4 : ℕ) : Numerics.aY x0 x1 x2 x3 x4 = aY_d x0 x1 x2 x3 x4 := by
  unfold Numerics.aY; extract_lets; refine ite_eq_right_iff.2 fun h => ?_
  --> h : n0✝ < 3 ∧ n1✝ < maxA ∧ n2✝ < maxA ∧ n3✝ < maxA ∧ n4✝ < maxA ∧ n0✝ = x0 ∧ n1✝ = x1 ∧ n2✝ = x2 ∧ n3✝ = x3 ∧ n4✝ = x4 ∧ x1 < aA x0 ∧ x2 < aA x0 ∧ x3 < aA x0 ∧ x4 < aA x0
  --> ⊢ aY_t n0✝ n1✝ n2✝ n3✝ n4✝ = aY_d x0 x1 x2 x3 x4
  have h0 := h.2.2.2.2.2.1
  --> h0 : n0✝ = x0
  have h1 := h.2.2.2.2.2.2.1
  --> h1 : n1✝ = x1
  have h2 := h.2.2.2.2.2.2.2.1
  --> h2 : n2✝ = x2
  have h3 := h.2.2.2.2.2.2.2.2.1
  --> h3 : n3✝ = x3
  have h4 := h.2.2.2.2.2.2.2.2.2.1
  --> h4 : n4✝ = x4
  have hn := h.2.2.2.2.2.2.2.2.2.2
  --> hn : x1 < aA x0 ∧ x2 < aA x0 ∧ x3 < aA x0 ∧ x4 < aA x0
  have e := (congr (congr (congr (congr (congr (Eq.refl aY_n) h0) h1) h2) h3) h4)
  --> e : aY_n n0✝ n1✝ n2✝ n3✝ n4✝ = aY_n x0 x1 x2 x3 x4
  exact e.trans (if_pos hn)
theorem aW_eq (x0 x1 x2 x3 x4 : ℕ) : Numerics.aW x0 x1 x2 x3 x4 = aW_d x0 x1 x2 x3 x4 := by
  unfold Numerics.aW; extract_lets; refine ite_eq_right_iff.2 fun h => ?_
  --> h : n0✝ < 3 ∧ n1✝ < maxA ∧ n2✝ < maxA ∧ n3✝ < maxA ∧ n4✝ < maxA ∧ n0✝ = x0 ∧ n1✝ = x1 ∧ n2✝ = x2 ∧ n3✝ = x3 ∧ n4✝ = x4 ∧ x1 < aA x0 ∧ x2 < aA x0 ∧ x3 < aA x0 ∧ x4 < aA x0
  --> ⊢ aW_t n0✝ n1✝ n2✝ n3✝ n4✝ = aW_d x0 x1 x2 x3 x4
  have h0 := h.2.2.2.2.2.1
  --> h0 : n0✝ = x0
  have h1 := h.2.2.2.2.2.2.1
  --> h1 : n1✝ = x1
  have h2 := h.2.2.2.2.2.2.2.1
  --> h2 : n2✝ = x2
  have h3 := h.2.2.2.2.2.2.2.2.1
  --> h3 : n3✝ = x3
  have h4 := h.2.2.2.2.2.2.2.2.2.1
  --> h4 : n4✝ = x4
  have hn := h.2.2.2.2.2.2.2.2.2.2
  --> hn : x1 < aA x0 ∧ x2 < aA x0 ∧ x3 < aA x0 ∧ x4 < aA x0
  have e := (congr (congr (congr (congr (congr (Eq.refl aW_n) h0) h1) h2) h3) h4)
  --> e : aW_n n0✝ n1✝ n2✝ n3✝ n4✝ = aW_n x0 x1 x2 x3 x4
  exact e.trans (if_pos hn)
theorem aOne_eq (x0 x1 x2 : ℕ) : Numerics.aOne x0 x1 x2 = aOne_d x0 x1 x2 := …  -- left out, as it's much like another proof
theorem aNC_eq (x0 x1 x2 x3 : ℕ) : Numerics.aNC x0 x1 x2 x3 = aNC_d x0 x1 x2 x3 := by
  unfold Numerics.aNC; extract_lets; refine ite_eq_right_iff.2 fun h => ?_
  --> h : n0✝ < 3 ∧ n1✝ < 2 ∧ n2✝ < maxp ∧ n3✝ < maxp ∧ n0✝ = x0 ∧ n1✝ = x1 ∧ n2✝ = x2 ∧ n3✝ = x3 ∧ x2 < gnp x0 ∧ x3 < gnp x0
  --> ⊢ aNC_t n0✝ n1✝ n2✝ n3✝ = aNC_d x0 x1 x2 x3
  have h0 := h.2.2.2.2.1
  --> h0 : n0✝ = x0
  have h1 := h.2.2.2.2.2.1
  --> h1 : n1✝ = x1
  have h2 := h.2.2.2.2.2.2.1
  --> h2 : n2✝ = x2
  have h3 := h.2.2.2.2.2.2.2.1
  --> h3 : n3✝ = x3
  have hn := h.2.2.2.2.2.2.2.2
  --> hn : x2 < gnp x0 ∧ x3 < gnp x0
  have e := (congr (congr (congr (congr (Eq.refl aNC_n) h0) h1) h2) h3)
  --> e : aNC_n n0✝ n1✝ n2✝ n3✝ = aNC_n x0 x1 x2 x3
  exact e.trans (if_pos hn)
theorem aNP_eq (x0 x1 x2 x3 : ℕ) : Numerics.aNP x0 x1 x2 x3 = aNP_d x0 x1 x2 x3 := by
  unfold Numerics.aNP; extract_lets; refine ite_eq_right_iff.2 fun h => ?_
  --> h : n0✝ < 3 ∧ n1✝ < 2 ∧ n2✝ < maxp ∧ n3✝ < maxp ∧ n0✝ = x0 ∧ n1✝ = x1 ∧ n2✝ = x2 ∧ n3✝ = x3 ∧ x2 < gnp x0 ∧ x3 < gnp x0
  --> ⊢ aNP_t n0✝ n1✝ n2✝ n3✝ = aNP_d x0 x1 x2 x3
  have h0 := h.2.2.2.2.1
  --> h0 : n0✝ = x0
  have h1 := h.2.2.2.2.2.1
  --> h1 : n1✝ = x1
  have h2 := h.2.2.2.2.2.2.1
  --> h2 : n2✝ = x2
  have h3 := h.2.2.2.2.2.2.2.1
  --> h3 : n3✝ = x3
  have hn := h.2.2.2.2.2.2.2.2
  --> hn : x2 < gnp x0 ∧ x3 < gnp x0
  have e := (congr (congr (congr (congr (Eq.refl aNP_n) h0) h1) h2) h3)
  --> e : aNP_n n0✝ n1✝ n2✝ n3✝ = aNP_n x0 x1 x2 x3
  exact e.trans (if_pos hn)
theorem fV_eq (x0 x1 x2 : ℕ) : Numerics.fV x0 x1 x2 = fV_d x0 x1 x2 := …  -- left out, as it's much like another proof
theorem fS_eq (x0 x1 x2 : ℕ) : Numerics.fS x0 x1 x2 = fS_d x0 x1 x2 := …  -- left out, as it's much like another proof
end Be
noncomputable section
namespace Be
open Finset MeasureTheory MvPolynomial ComplexConjugate Numerics
open scoped Complex
local notation "⟪" x ", " y "⟫" => inner ℂ x y

/-! # The meaning of the tables of one-electron integrals -/

lemma skip0 (a b : ℝ) [Decidable (a = 0)] : (if a = 0 then 0 else a * b) = a * b := by split_ifs with h <;> simp [h]
lemma sum3 {M : Type*} [AddCommMonoid M] (f : ℕ → M) : ∑ i ∈ range 3, f i = f 0 + f 1 + f 2 := by simp [sum_range_succ]
lemma wick2_eq (u v s : ℝ) (i j) : (wick2 u v s i j : ℂ) = W2 (u:ℂ) v s i j := by
  rw [W2_sum]; /-> ⊢ ↑(wick2 u v s i j) = ∑ k ∈ range (min i j + 1), ↑(i.choose k) * ↑(j.choose k) * ↑k.factorial * ↑s ^ k * ↑u ^ (i - k) * ↑v ^ (j - k) -/ simp [wick2, w2c, bin, fac]
lemma wick1_eq (s : ℝ) (n) : (wick1 s n : ℂ) = W1 0 (s:ℂ) n := by
  induction n using ind2 with
  --> ⊢ ↑(wick1 s 0) = W1 0 (↑s) 0
  | h0 => rw [wick1, dfac]; /-> ⊢ ↑((if 0 = 0 then 1 else if 0 = 1 then 0 else ↑(0 - 1) * dfac (0 - 2)) * s ^ (0 / 2)) = W1 0 (↑s) 0 -/ simp [W1]
  | h n h1 _ =>
    --> h1 : ↑(wick1 s (n - 1)) = W1 0 (↑s) (n - 1);  a✝ : ↑(wick1 s n) = W1 0 (↑s) n
    --> ⊢ ↑(wick1 s (n + 1)) = W1 0 (↑s) (n + 1)
    rw [W1, ← h1, wick1, dfac]; rcases n with _ | n
    --> h1 : ↑(wick1 s (0 - 1)) = W1 0 (↑s) (0 - 1);  a✝ : ↑(wick1 s 0) = W1 0 (↑s) 0
    --> ⊢ ↑((if 0 + 1 = 0 then 1 else if 0 + 1 = 1 then 0 else ↑(0 + 1 - 1) * dfac (0 + 1 - 2)) * s ^ ((0 + 1) / 2)) = 0 * W1 0 (↑s) 0 + ↑s * (↑0 * ↑(wick1 s (0 - 1)))
    · simp
    --> h1 : ↑(wick1 s (n + 1 - 1)) = W1 0 (↑s) (n + 1 - 1);  a✝ : ↑(wick1 s (n + 1)) = W1 0 (↑s) (n + 1)
    --> ⊢ ↑((if n + 1 + 1 = 0 then 1 else if n + 1 + 1 = 1 then 0 else ↑(n + 1 + 1 - 1) * dfac (n + 1 + 1 - 2)) * s ^ ((n + 1 + 1) / 2)) = 0 * W1 0 (↑s) (n + 1) + ↑s * (↑(n + 1) * ↑(wick1 s (n + 1 - 1)))
    · simp [wick1, show (n + 1 + 1) / 2 = n / 2 + 1 by omega]; /-> ⊢ (↑n + 1) * ↑(dfac n) * ↑s ^ (n / 2 + 1) = ↑s * ((↑n + 1) * (↑(dfac n) * ↑s ^ (n / 2))) -/ ring
lemma wick1_odd (s) {n} (h : n % 2 = 1) : wick1 s n = 0 := by
  refine mul_eq_zero_of_left ?_ _
  --> ⊢ dfac n = 0
  induction n using Nat.strong_induction_on with | _ n ih =>
  --> ih : ∀ m < n, m % 2 = 1 → dfac m = 0
  rw [dfac]; split_ifs
  --> h✝ : n = 0  ⊢ 1 = 0
  · omega
  --> h✝¹ : ¬n = 0;  h✝ : n = 1  ⊢ 0 = 0
  · rfl
  --> h✝¹ : ¬n = 0;  h✝ : ¬n = 1  ⊢ ↑(n - 1) * dfac (n - 2) = 0
  · rw [ih _ (by omega) (by omega), mul_zero]
lemma wick2_00 (s i j) : wick2 0 0 s i j = if i = j then fac i * s ^ i else 0 := by
  apply Complex.ofReal_injective; rw [wick2_eq, Complex.ofReal_zero, W2_00]; /-> ⊢ (if i = j then ↑i.factorial * ↑s ^ i else 0) = ↑(if i = j then fac i * s ^ i else 0) -/ split_ifs <;> simp [fac]
@[simp] lemma gap_eq (A B) : gap A B = cen A - cen B := ite_eq_right_iff.2 fun e => by rw [e, sub_self]
lemma gvol_eq : gvol = vol := rfl
lemma vol_pos {p q : ℝ} (hp : 0 < p) (hq : 0 < q) : 0 < vol p q := by unfold vol; /-> ⊢ 0 < Real.pi / p * √(Real.pi / q) -/ positivity
lemma shA_pos (g) : 0 < shA g := lt_max_of_lt_right (by norm_num)
lemma shG_pos (g) : 0 < shG g := lt_max_of_lt_right (by norm_num)
lemma tmG_pos (n) : 0 ≤ tmG n := abs_nonneg _
lemma tmZ_pos (n) : 0 ≤ tmZ n := by unfold tmZ; /-> ⊢ 0 ≤ if tmC n < 3 then tmG n else |tz0 n| -/ split_ifs <;> exact abs_nonneg _
@[simps] def shl (g : ℕ) : Sh := ⟨cen (shC g), shA g, shG g, shA_pos g, shG_pos g⟩
def mon (a b c : ℕ) : Pol := X 0 ^ a * X 1 ^ b * X 2 ^ c
def prim (g a b c : ℕ) : H := pg (shl g) (mon a b c)
def pr (p : ℕ) : H := prim (pG p) (pA p) (pB p) (pC p)
def mo (Y : ℝ) (a b c : ℕ) (x : Space) : ℂ := (co 0 x - Y) ^ a * (co 1 x - Y) ^ b * co 2 x ^ c
lemma prim_apply (g a b c x) : prim g a b c x = mo (cen (shC g)) a b c x * gz (shl g) x := by
  simp [prim, pg_apply, mon, mo, Sh.m]
def tg (n : ℕ) : Space → ℝ := ga (cen (tmC n)) (tmG n) (tmZ n)
def tm (n : ℕ) : RM := tco n • gaM (cen (tmC n)) _ _ (tmG_pos n) (tmZ_pos n)
lemma tm_apply (n x) : (tm n).1 x = tco n * tg n x := rfl
def opr (O : ℕ) : RM := ∑ k ∈ range (oLen O), tm (oOff O + k)
lemma RM_sum {ι} (s : Finset ι) (f : ι → RM) (x) : (∑ i ∈ s, f i).1 x = ∑ i ∈ s, (f i).1 x := by simp
lemma opr_apply (O x) : (opr O).1 x = ∑ k ∈ range (oLen O), tco (oOff O + k) * tg (oOff O + k) x := RM_sum ..
lemma opr0 (h : Facts) : opr 0 = 1 := by
  obtain ⟨a, b, c, d, e⟩ := f_unit h
  --> a : oOff 0 = 0;  b : oLen 0 = 1;  c : tco 0 = 1;  d : tmG 0 = 0;  e : tmC 0 = 0
  ext x; rw [opr_apply]; /-> x : Space  ⊢ ∑ k ∈ range (oLen 0), tco (oOff 0 + k) * tg (oOff 0 + k) x = ↑1 x -/ simp [a, b, c, d, e, tg, tmZ, ga]
@[simp] lemma mul_one' (f : H) : mul 1 f = f := by ext; /-> x✝ : Space  ⊢ ((mul 1) f) x✝ = f x✝ -/ simp
def gcen (g h o r w : ℕ) : Fin 3 → ℂ := ![cen (shC g) + gpar g h o r w 1, cen (shC g) + gpar g h o r w 2, 0]
lemma gpar_spec (g h o r w) : ∃ p q : ℝ, 0 < p ∧ 0 < q ∧ gpar g h o r w 3 = 1 / p ∧ gpar g h o r w 4 = 1 / (2 * q) ∧ ∀ x,
    conj (gz (shl g) x) * gz (shl h) x * (tm o * tm r * tm w).1 x = (gpar g h o r w 0 / vol p q : ℝ) * gc p q (gcen g h o r w) x := by
  obtain ⟨p, ep⟩ : ∃ p, shA g + shA h + tmG o + tmG r + tmG w = p := ⟨_, rfl⟩
  obtain ⟨q, eq⟩ : ∃ q, shG g + shG h + tmZ o + tmZ r + tmZ w = q := ⟨_, rfl⟩
  have hp : 0 < p := by linarith [shA_pos g, shA_pos h, tmG_pos o, tmG_pos r, tmG_pos w]
  have hq : 0 < q := by linarith [shG_pos g, shG_pos h, tmZ_pos o, tmZ_pos r, tmZ_pos w]
  refine ⟨p, q, hp, hq, by rw [← ep]; rfl, by rw [← eq]; rfl, fun x => ?_⟩
  --> x : Space
  have e1 : (tm o * tm r * tm w).1 x = tco o * tco r * tco w * (tg o x * tg r x * tg w x) := by
    simp only [Subalgebra.coe_mul, Pi.mul_apply, tm_apply]; /-> ⊢ tco o * tg o x * (tco r * tg r x) * (tco w * tg w x) = tco o * tco r * tco w * (tg o x * tg r x * tg w x) -/ ring
  have p0 : (p:ℂ) ≠ 0 := by simpa using hp.ne'
  simp only [e1, gcen, gpar, gpar0, ep, eq, gvol_eq, if_true, mul_div_assoc, div_self (vol_pos hp hq).ne', mul_one]
  generalize tco o * tco r * tco w = c
  --> c : ℝ  ⊢ (long)
  simp only [Complex.ofReal_mul, mul_left_comm _ (c:ℂ), mul_assoc (c:ℂ), tg, ga_eq, gz, gc, ← Complex.exp_conj, Complex.ofReal_exp, ← Complex.exp_add]
  congr 2; simp [map_ofNat]
  rw [show shA g = p - shA h - tmG o - tmG r - tmG w by linarith, ← eq]; push_cast; field_simp; ring
def MM (g h i j n : ℕ) : RM →+ ℂ := .mk' (fun V => ⟪prim g j i n, mul V (prim h 0 0 0)⟫) fun V W => by
  --> ⊢ ⟪prim g j i n, (mul (V + W)) (prim h 0 0 0)⟫ = ⟪prim g j i n, (mul V) (prim h 0 0 0)⟫ + ⟪prim g j i n, (mul W) (prim h 0 0 0)⟫
  rw [← inner_add_right]; congr 1; ext; /-> x✝ : Space  ⊢ ((mul (V + W)) (prim h 0 0 0)) x✝ = ((mul V) (prim h 0 0 0) + (mul W) (prim h 0 0 0)) x✝ -/ simp [add_mul]
lemma term_spec (W A B g h w o r i j n) : (term W A B g h w o r i j n : ℂ) = MM g h i j n (tm (oOff A + o) * tm (oOff B + r) * tm (oOff W + w)) := by
  simp only [term, par]
  --> ⊢ ↑(gpar g h (oOff A + o) (oOff B + r) (oOff W + w) 0 * (wick2 (gpar g h (oOff A + o) (oOff B + r) (oOff W + w) 1) (gpar g h (oOff A + o) (oOff B + r) (oOff W + w) 2) (gpar g h (oOff A + o) (oOff B + r) (oOff W + w) 3) i j * wick1 (gpar g h (oOff A + o) (oOff B + r) (oOff W + w) 4) n)) = …
  generalize oOff A + o = o, oOff B + r = r, oOff W + w = w
  --> ⊢ ↑(gpar g h o r w 0 * (wick2 (gpar g h o r w 1) (gpar g h o r w 2) (gpar g h o r w 3) i j * wick1 (gpar g h o r w 4) n)) = (MM g h i j n) (tm o * tm r * tm w)
  obtain ⟨p, q, hp, hq, e3, e4, e⟩ := gpar_spec g h o r w
  --> p q : ℝ;  hp : 0 < p;  hq : 0 < q;  e3 : gpar g h o r w 3 = 1 / p
  --> e4 : gpar g h o r w 4 = 1 / (2 * q)
  --> e : ∀ (x : Space), (starRingEnd ℂ) (gz (shl g) x) * gz (shl h) x * ↑(↑(tm o * tm r * tm w) x) = ↑(gpar g h o r w 0 / vol p q) * gc p q (gcen g h o r w) x
  have k := congrArg (fun z : ℂ => (gpar g h o r w 0 / vol p q : ℝ) * z) (gauss_wick hp hq (gcen g h o r w) (-cen (shC g)) (-cen (shC g)) 1 0 0 1 0 i j n)
  --> k : ↑(gpar g h o r w 0 / vol p q) * ∫ (x : Space), W2 (-↑(cen (shC g)) + 1 * co 0 x) (-↑(cen (shC g)) + 1 * co 1 x) 0 i j * W1 (0 + 1 * co 2 x) 0 n * gc p q (gcen g h o r w) x = ↑(gpar g h o r w 0 / vol p q) * (↑(vol p q) * (W2 (-↑(cen (shC g)) + 1 * gcen g h o r w 0) (-↑(cen (shC g)) + 1 * gcen g h o r w 1) (0 + 1 ^ 2 * (1 / ↑p)) i j * W1 (0 + 1 * gcen g h o r w 2) (0 + 1 ^ 2 * (1 / (2 * ↑q))) n))
  have v0 : (vol p q : ℂ) ≠ 0 := by simpa using (vol_pos hp hq).ne'
  refine .trans ?_ (k.symm.trans ?_)
  --> ⊢ … = ↑(gpar g h o r w 0 / vol p q) * (↑(vol p q) * (W2 (-↑(cen (shC g)) + 1 * gcen g h o r w 0) (-↑(cen (shC g)) + 1 * gcen g h o r w 1) (0 + 1 ^ 2 * (1 / ↑p)) i j * W1 (0 + 1 * gcen g h o r w 2) (0 + 1 ^ 2 * (1 / (2 * ↑q))) n))
  · simp [wick2_eq, wick1_eq, e3, e4, gcen]; /-> ⊢ ↑(gpar g h o r w 0) * (W2 (↑(gpar g h o r w 1)) (↑(gpar g h o r w 2)) (↑p)⁻¹ i j * W1 0 ((↑q)⁻¹ * 2⁻¹) n) = ↑(gpar g h o r w 0) / ↑(vol p q) * (↑(vol p q) * (W2 (↑(gpar g h o r w 1)) (↑(gpar g h o r w 2)) (↑p)⁻¹ i j * W1 0 ((↑q)⁻¹ * 2⁻¹) n)) -/ field_simp
  --> ⊢ ↑(gpar g h o r w 0 / vol p q) * ∫ (x : Space), W2 (-↑(cen (shC g)) + 1 * co 0 x) (-↑(cen (shC g)) + 1 * co 1 x) 0 i j * W1 (0 + 1 * co 2 x) 0 n * gc p q (gcen g h o r w) x = (MM g h i j n) (tm o * tm r * tm w)
  · simp only [MM, AddMonoidHom.mk'_apply, H.inner_def, ← integral_const_mul]; congr 1; ext x
    --> x : Space
    --> ⊢ ↑(gpar g h o r w 0 / vol p q) * (… * gc p q (gcen g h o r w) x) = (starRingEnd ℂ) ((prim g j i n) x) * ((mul (tm o * tm r * tm w)) (prim h 0 0 0)) x
    rw [mul_left_comm, ← e]; simp [prim_apply, mo, W2_zero, W1_zero, neg_add_eq_sub]; /-> ⊢ (co 0 x - ↑(cen (shC g))) ^ i * (co 1 x - ↑(cen (shC g))) ^ j * co 2 x ^ n * ((starRingEnd ℂ) (gz (shl g) x) * gz (shl h) x * (↑(↑(tm o) x) * ↑(↑(tm r) x) * ↑(↑(tm w) x))) = (co 1 x - ↑(cen (shC g))) ^ j * (co 0 x - ↑(cen (shC g))) ^ i * co 2 x ^ n * (starRingEnd ℂ) (gz (shl g) x) * (↑(↑(tm o) x) * ↑(↑(tm r) x) * ↑(↑(tm w) x) * gz (shl h) x) -/ ring
lemma term_conc {W A B g h w o r} (a : shC h = shC g) (b : tmC (oOff A + o) = shC g ∨ tmG (oOff A + o) = 0) (c : tmC (oOff B + r) = shC g ∨ tmG (oOff B + r) = 0)
    (d : tmC (oOff W + w) = shC g ∨ tmG (oOff W + w) = 0) : par W A B g h w o r 1 = 0 ∧ par W A B g h w o r 2 = 0 := by
  rcases b with b | b <;> rcases c with c | c <;> rcases d with d | d <;> simp [par, gpar, gpar0, a, b, c, d]
lemma fterm_eq {x e w o r} (h : parBad x e w o r = 0) (i j n) : dfac n * fterm x i j (n / 2) = term (entW e) (entA e) (entB e) (entG e) (entH e) w o r i j n := by
  obtain ⟨rfl, a, b, c⟩ : parE x = e ∧ trO (parT x) = oOff (entA e) + o ∧ trR (parT x) = oOff (entB e) + r ∧ trW (parT x) = oOff (entW e) + w := by_contra fun k => one_ne_zero ((if_neg k).symm.trans h)
  --> ⊢ dfac n * fterm x i j (n / 2) = term (entW (parE x)) (entA (parE x)) (entB (parE x)) (entG (parE x)) (entH (parE x)) w o r i j n
  have k : fterm x i j (n / 2) = par0 x * par4 x ^ (n / 2) * wick2 (par1 x) (par2 x) (par3 x) i j := by
    refine congrArg₂ _ (ite_eq_right_iff.2 fun e => by simp [e]) ?_
    --> ⊢ (if i = 0 then par2 x ^ j else if j = 0 then par1 x ^ i else if i = 1 then par2 x ^ (j - 1) * (par1 x * par2 x + ↑j * par3 x) else if j = 1 then par1 x ^ (i - 1) * (par1 x * par2 x + ↑i * par3 x) else if i = 2 then wick22 (par1 x * par2 x) (par2 x) (par3 x) j else if j = 2 then wick22 (par1 x * par2 x) (par1 x) (par3 x) i else …) = wick2 (par1 x) (par2 x) (par3 x) i j
    rcases i with _ | _ | _ | i <;> rcases j with _ | _ | _ | j <;> first | rfl | (simp [wick2, wick22, w2c, bin, fac, sum_range_succ, Nat.cast_choose_two] <;> ring)
  trans par0 x * (wick2 (par1 x) (par2 x) (par3 x) i j * wick1 (par4 x) n)
  --> ⊢ dfac n * fterm x i j (n / 2) = par0 x * (wick2 (par1 x) (par2 x) (par3 x) i j * wick1 (par4 x) n)
  · rw [k, wick1]; /-> ⊢ dfac n * (par0 x * par4 x ^ (n / 2) * …) = par0 x * (wick2 (par1 x) (par2 x) (par3 x) i j * (dfac n * par4 x ^ (n / 2))) -/ ring
  --> ⊢ par0 x * (wick2 (par1 x) (par2 x) (par3 x) i j * wick1 (par4 x) n) = …
  simp only [term, par, ← a, ← b, ← c, par0, par1, par2, par3, par4, trq, trp, entp, gap_eq, gpar, gpar0, Nat.reduceEqDiff, if_true, if_false, add_assoc]
  congr 2
  · congr 2; ring
  · congr 1 <;> ring
lemma sum_tri (f : ℕ → ℕ → ℝ) (n) (h : ∀ i < n, ∀ j < n, f i j = f j i) : ∑ i ∈ range n, (f i i + 2 * ∑ j ∈ range i, f i j) = ∑ i ∈ range n, ∑ j ∈ range n, f i j := …  -- left out, as it's much like another proof
lemma mom_term (W A B g h i j n) : mom W A B g h i j n = ∑ w ∈ range (oLen W), ∑ o ∈ range (oLen A), ∑ r ∈ range (oLen B), term W A B g h w o r i j n := by
  simp only [mom_eq, mom_d]; generalize entI _ _ _ = e; refine ite_eq_right_iff.2 ?_
  --> e : ℕ
  --> ⊢ entBad e = 0 ∧ entW e = W ∧ entA e = A ∧ entB e = B ∧ entG e = g ∧ entH e = h → fmom e i j n = …
  rintro ⟨z, rfl, rfl, rfl, rfl, rfl⟩
  --> z : entBad e = 0
  --> ⊢ fmom e i j n = ∑ w ∈ range (oLen (entW e)), ∑ o ∈ range (oLen (entA e)), ∑ r ∈ range (oLen (entB e)), term (entW e) (entA e) (entB e) (entG e) (entH e) w o r i j n
  simp only [entBad, sum_eq_zero_iff, mem_range] at z
  --> z : ∀ i < oLen (entW e), ∀ i_1 < oLen (entA e), ∀ i_2 < if entA e = entB e then i_1 + 1 else oLen (entB e), parBad (parX e i i_1 + i_2) e i i_1 i_2 = 0
  rw [fmom, mul_sum]; refine sumc fun w hw => ?_
  --> w : ℕ;  hw : w < oLen (entW e)
  --> ⊢ (dfac n * ∑ o ∈ range (oLen (entA e)), if entA e = entB e then fterm (parX e w o + o) i j (n / 2) + 2 * frow (parX e w o) o i j (n / 2) else frow (parX e w o) (oLen (entB e)) i j (n / 2)) = …
  have k := fun o ho r hr => fterm_eq (z w hw o ho r hr) i j n
  --> k : ∀ o < oLen (entA e), ∀ r < if entA e = entB e then o + 1 else oLen (entB e), dfac n * fterm (parX e w o + r) i j (n / 2) = term (entW e) (entA e) (entB e) (entG e) (entH e) w o r i j n
  rw [mul_sum]; by_cases c : entA e = entB e
  --> c : entA e = entB e
  --> ⊢ (∑ i_1 ∈ range (oLen (entA e)), dfac n * if entA e = entB e then fterm (parX e w i_1 + i_1) i j (n / 2) + 2 * frow (parX e w i_1) i_1 i j (n / 2) else frow (parX e w i_1) (oLen (entB e)) i j (n / 2)) = …
  · simp only [if_pos c] at k ⊢; rw [← c] at k ⊢
    --> k : ∀ o < oLen (entA e), ∀ r < o + 1, … = term (entW e) (entA e) (entA e) (entG e) (entH e) w o r i j n
    --> ⊢ ∑ x ∈ range (oLen (entA e)), dfac n * (fterm (parX e w x + x) i j (n / 2) + 2 * frow (parX e w x) x i j (n / 2)) = ∑ o ∈ range (oLen (entA e)), ∑ r ∈ range (oLen (entA e)), term (entW e) (entA e) (entA e) (entG e) (entH e) w o r i j n
    rw [← sum_tri _ _ fun o _ r _ => Complex.ofReal_injective (by simp only [term_spec, mul_comm (tm (oOff (entA e) + o))])]
    --> ⊢ … = ∑ i_1 ∈ range (oLen (entA e)), (term (entW e) (entA e) (entA e) (entG e) (entH e) w i_1 i_1 i j n + 2 * ∑ j_1 ∈ range i_1, term (entW e) (entA e) (entA e) (entG e) (entH e) w i_1 j_1 i j n)
    refine sumc fun o ho => ?_
    --> o : ℕ;  ho : o < oLen (entA e)
    --> ⊢ dfac n * (fterm (parX e w o + o) i j (n / 2) + 2 * frow (parX e w o) o i j (n / 2)) = term (entW e) (entA e) (entA e) (entG e) (entH e) w o o i j n + 2 * ∑ j_1 ∈ range o, term (entW e) (entA e) (entA e) (entG e) (entH e) w o j_1 i j n
    rw [mul_add, k o ho o (by omega), mul_left_comm, frow, mul_sum, sumc fun r (hr : r < o) => k o ho r (by omega)]
  --> c : ¬entA e = entB e
  --> ⊢ (∑ i_1 ∈ range (oLen (entA e)), dfac n * if entA e = entB e then fterm (parX e w i_1 + i_1) i j (n / 2) + 2 * frow (parX e w i_1) i_1 i j (n / 2) else frow (parX e w i_1) (oLen (entB e)) i j (n / 2)) = …
  · simp only [if_neg c, frow, mul_sum] at k ⊢; /-> k : ∀ o < oLen (entA e), ∀ r < oLen (entB e), …  ⊢ ∑ x ∈ range (oLen (entA e)), ∑ i_1 ∈ range (oLen (entB e)), dfac n * fterm (parX e w x + i_1) i j (n / 2) = … -/ exact sumc fun o ho => sumc (k o ho)
lemma mom_spec (W A B g h i j n) : (mom W A B g h i j n : ℂ) = ⟪prim g j i n, mul (opr A * opr B * opr W) (prim h 0 0 0)⟫ := by
  change _ = MM g h i j n _
  --> ⊢ ↑(mom W A B g h i j n) = (MM g h i j n) (opr A * opr B * opr W)
  unfold opr; rw [mom_term, sum_mul_sum, mul_sum]; /-> ⊢ ↑(∑ w ∈ range (oLen W), ∑ o ∈ range (oLen A), ∑ r ∈ range (oLen B), term W A B g h w o r i j n) = (MM g h i j n) (∑ i ∈ range (oLen W), (∑ i ∈ range (oLen A), ∑ j ∈ range (oLen B), tm (oOff A + i) * tm (oOff B + j)) * tm (oOff W + i)) -/ simp only [Complex.ofReal_sum, term_spec, sum_mul, map_sum]
lemma mo_mul (G H a b c A B C x) : conj (mo (cen G) a b c x) * mo (cen H) A B C x =
    ∑ s ∈ range (A + 1), shf G H A s * ∑ t ∈ range (B + 1), shf G H B t * mo (cen G) (b + s) (a + t) (c + C) x := by
  have k : ∀ (z : ℂ) A, (z - cen H) ^ A = ∑ s ∈ range (A + 1), shf G H A s * (z - cen G) ^ s := fun z A => by
    --> z : ℂ  ⊢ (z - ↑(cen H)) ^ A = ∑ s ∈ range (A + 1), ↑(shf G H A s) * (z - ↑(cen G)) ^ s
    rw [← sub_add_sub_cancel z (cen G), add_pow]; /-> ⊢ ∑ m ∈ range (A + 1), (z - ↑(cen G)) ^ m * (↑(cen G) - ↑(cen H)) ^ (A - m) * ↑(A.choose m) = … -/ exact sumc fun s _ => by simp [shf, bin]; /-> s : ℕ;  x✝ : s < A + 1  ⊢ (z - ↑(cen G)) ^ s * (↑(cen G) - ↑(cen H)) ^ (A - s) * ↑(A.choose s) = ↑(A.choose s) * (↑(cen G) - ↑(cen H)) ^ (A - s) * (z - ↑(cen G)) ^ s -/ ring
  rw [mo, mo, k, k, sum_mul_sum]; simp only [mul_sum, sum_mul]
  --> ⊢ ∑ x_1 ∈ range (A + 1), ∑ i ∈ range (B + 1), (starRingEnd ℂ) ((co 0 x - ↑(cen G)) ^ a * (co 1 x - ↑(cen G)) ^ b * co 2 x ^ c) * (↑(shf G H A x_1) * (co 0 x - ↑(cen G)) ^ x_1 * (↑(shf G H B i) * (co 1 x - ↑(cen G)) ^ i) * co 2 x ^ C) = ∑ x_1 ∈ range (A + 1), ∑ i ∈ range (B + 1), ↑(shf G H A x_1) * (↑(shf G H B i) * mo (cen G) (b + x_1) (a + i) (c + C) x)
  exact sumc fun s _ => sumc fun t _ => by simp [pow_add, mo]; /-> s : ℕ;  x✝¹ : s < A + 1;  t : ℕ;  x✝ : t < B + 1  ⊢ (co 1 x - ↑(cen G)) ^ a * (co 0 x - ↑(cen G)) ^ b * co 2 x ^ c * (↑(shf G H A s) * (co 0 x - ↑(cen G)) ^ s * (↑(shf G H B t) * (co 1 x - ↑(cen G)) ^ t) * co 2 x ^ C) = ↑(shf G H A s) * (↑(shf G H B t) * ((co 0 x - ↑(cen G)) ^ b * (co 0 x - ↑(cen G)) ^ s * ((co 1 x - ↑(cen G)) ^ a * (co 1 x - ↑(cen G)) ^ t) * (co 2 x ^ c * co 2 x ^ C))) -/ ring
lemma ip0_eq (W O R g a b c h A B C) : ip0 W O R g a b c h A B C =
    ∑ s ∈ range (A + 1), shf (shC g) (shC h) A s * ∑ t ∈ range (B + 1), shf (shC g) (shC h) B t * mom W O R g h (b + s) (a + t) (c + C) := by
  have k : ∀ G A (f : ℕ → ℝ), ∑ s ∈ range (A + 1), shf G G A s * f s = f A := fun G A f => by
    --> G : ℕ;  f : ℕ → ℝ  ⊢ ∑ s ∈ range (A + 1), shf G G A s * f s = f A
    rw [sum_range_succ, sumz fun s hs => by simp [shf, show A - s ≠ 0 by omega]]; /-> ⊢ 0 + shf G G A A * f A = f A -/ simp [shf, bin]
  unfold ip0; split_ifs with e f
  --> e : (c + C) % 2 = 1
  --> ⊢ 0 = ∑ s ∈ range (A + 1), shf (shC g) (shC h) A s * ∑ t ∈ range (B + 1), shf (shC g) (shC h) B t * mom W O R g h (b + s) (a + t) (c + C)
  · simp [mom_term, term, wick1_odd _ e]
  --> e : ¬(c + C) % 2 = 1;  f : shC g = shC h  ⊢ mom W O R g h (b + A) (a + B) (c + C) = …
  · simp only [f, k]
  --> e : ¬(c + C) % 2 = 1;  f : ¬shC g = shC h
  --> ⊢ … = ∑ s ∈ range (A + 1), shf (shC g) (shC h) A s * ∑ t ∈ range (B + 1), shf (shC g) (shC h) B t * mom W O R g h (b + s) (a + t) (c + C)
  · rfl
lemma ip0_spec (W O R g a b c h A B C) : (ip0 W O R g a b c h A B C : ℂ) = ⟪prim g a b c, mul (opr O * opr R * opr W) (prim h A B C)⟫ := by
  rw [ip0_eq]; push_cast; simp only [mom_spec]
  --> ⊢ ∑ x ∈ range (A + 1), ↑(shf (shC g) (shC h) A x) * ∑ x_1 ∈ range (B + 1), ↑(shf (shC g) (shC h) B x_1) * ⟪prim g (a + x_1) (b + x) (c + C), (mul (opr O * opr R * opr W)) (prim h 0 0 0)⟫ = …
  generalize opr O * opr R * opr W = V
  --> V : ↥RM
  --> ⊢ ∑ x ∈ range (A + 1), ↑(shf (shC g) (shC h) A x) * ∑ x_1 ∈ range (B + 1), ↑(shf (shC g) (shC h) B x_1) * ⟪prim g (a + x_1) (b + x) (c + C), (mul V) (prim h 0 0 0)⟫ = ⟪prim g a b c, (mul V) (prim h A B C)⟫
  have k : ∀ (r : ℝ) (f g : H), r * ⟪f, g⟫ = ⟪(r:ℂ) • f, g⟫ := fun r f g => by rw [inner_smul_left, Complex.conj_ofReal]
  simp only [k, ← sum_inner]; simp only [H.inner_def]; congr 1; ext x
  --> x : Space
  --> ⊢ (starRingEnd ℂ) ((∑ i ∈ range (A + 1), ↑(shf (shC g) (shC h) A i) • ∑ i_1 ∈ range (B + 1), ↑(shf (shC g) (shC h) B i_1) • prim g (a + i_1) (b + i) (c + C)) x) * ((mul V) (prim h 0 0 0)) x = (starRingEnd ℂ) ((prim g a b c) x) * ((mul V) (prim h A B C)) x
  trans conj (mo (cen (shC g)) a b c x) * mo (cen (shC h)) A B C x * (conj (gz (shl g) x) * V.1 x * gz (shl h) x)
  --> ⊢ … = (starRingEnd ℂ) (mo (cen (shC g)) a b c x) * mo (cen (shC h)) A B C x * ((starRingEnd ℂ) (gz (shl g) x) * ↑(↑V x) * gz (shl h) x)
  · simp only [mo_mul, H.sum_apply, H.smul_apply, mul_sum, sum_mul, map_sum]
    --> ⊢ ∑ x_1 ∈ range (A + 1), ∑ i ∈ range (B + 1), (starRingEnd ℂ) (↑(shf (shC g) (shC h) A x_1) * (↑(shf (shC g) (shC h) B i) * (prim g (a + i) (b + x_1) (c + C)) x)) * ((mul V) (prim h 0 0 0)) x = ∑ x_1 ∈ range (A + 1), ∑ i ∈ range (B + 1), ↑(shf (shC g) (shC h) A x_1) * (↑(shf (shC g) (shC h) B i) * mo (cen (shC g)) (b + x_1) (a + i) (c + C) x) * …
    exact sumc fun s _ => sumc fun t _ => by simp [prim_apply, mo]; ring
  --> ⊢ (starRingEnd ℂ) (mo (cen (shC g)) a b c x) * mo (cen (shC h)) A B C x * ((starRingEnd ℂ) (gz (shl g) x) * ↑(↑V x) * gz (shl h) x) = …
  · simp [prim_apply]; /-> ⊢ … = (starRingEnd ℂ) (mo (cen (shC g)) a b c x) * (starRingEnd ℂ) (gz (shl g) x) * (↑(↑V x) * (mo (cen (shC h)) A B C x * gz (shl h) x)) -/ ring
lemma inner_sw {f g : H} {r : ℝ} (h : (r:ℂ) = ⟪f, g⟫) : (r:ℂ) = ⟪g, f⟫ := by rw [← inner_conj_symm, ← h, Complex.conj_ofReal]
lemma ip_spec (W O R g a b c h A B C) : (ip W O R g a b c h A B C : ℂ) = ⟪mul (opr O) (prim g a b c), mul (opr W) (mul (opr R) (prim h A B C))⟫ := by
  trans ⟪prim g a b c, mul (opr (max O R) * opr (min O R) * opr W) (prim h A B C)⟫
  --> ⊢ ↑(ip W O R g a b c h A B C) = ⟪prim g a b c, (mul (opr (max O R) * opr (min O R) * opr W)) (prim h A B C)⟫
  · unfold ip; split_ifs
    --> h✝ : h ≤ g  ⊢ ↑(ip0 W (max O R) (min O R) g a b c h A B C) = …
    · exact ip0_spec ..
    --> h✝ : ¬h ≤ g  ⊢ ↑(ip0 W (max O R) (min O R) h A B C g a b c) = …
    · rw [← mul_adj]; /-> ⊢ … = ⟪… (prim g a b c), prim h A B C⟫ -/ exact inner_sw (ip0_spec ..)
  --> ⊢ ⟪prim g a b c, (mul (opr (max O R) * opr (min O R) * opr W)) (prim h A B C)⟫ = …
  · rw [mul_adj]; congr 1; ext x; /-> x : Space  ⊢ (… (prim h A B C)) x = ((mul (opr O)) ((mul (opr W)) ((mul (opr R)) (prim h A B C)))) x -/ rcases le_total O R with e | e <;> simp [e] <;> ring
lemma ipp_spec (h : Facts) (W p q) : (ipp W p q : ℂ) = ⟪pr p, mul (opr W) (pr q)⟫ := by simp [ipp, ip_spec, opr0 h, pr]
lemma ipp0 (h : Facts) (p q) : (ipp 0 p q : ℂ) = ⟪pr p, pr q⟫ := by simp [ipp_spec h, opr0 h]
def Rd (P O : ℕ) := ∀ k < oLen O, tmC (oOff O + k) = P ∨ tmG (oOff O + k) = 0
lemma ip_label {P W O R g a b c h A B C} (e : P < 3 → Rd P W ∧ Rd P O ∧ Rd P R ∧ shC g = P ∧ shC h = P) (l : label P a b c ≠ label P A B C) : ip W O R g a b c h A B C = 0 := by
  have k : ip W O R g a b c h A B C = ip0 W O R g a b c h A B C := Complex.ofReal_injective (by
    --> ⊢ ↑(ip W O R g a b c h A B C) = ↑(ip0 W O R g a b c h A B C)
    rw [ip_spec, ip0_spec, mul_adj]; congr 1; ext; simp; /-> x✝ : Space  ⊢ ↑(↑(opr O) x✝) * (↑(↑(opr W) x✝) * (↑(↑(opr R) x✝) * (prim h A B C) x✝)) = ↑(↑(opr O) x✝) * ↑(↑(opr R) x✝) * ↑(↑(opr W) x✝) * (prim h A B C) x✝ -/ ring)
  rw [k, ip0]; refine ite_eq_left_iff.2 fun z => ?_
  --> z : ¬(c + C) % 2 = 1
  --> ⊢ (if shC g = shC h then mom W O R g h (b + A) (a + B) (c + C) else ∑ s ∈ range (A + 1), shf (shC g) (shC h) A s * ∑ t ∈ range (B + 1), shf (shC g) (shC h) B t * mom W O R g h (b + s) (a + t) (c + C)) = 0
  unfold label at l; split_ifs at l with hP
  --> hP : P < 3;  l : (a + 127 * b + 64 * c) % 128 ≠ (A + 127 * B + 64 * C) % 128
  · obtain ⟨w, o, r, rfl, s⟩ := e hP
    --> e : shC g < 3 → Rd (shC g) W ∧ Rd (shC g) O ∧ Rd (shC g) R ∧ shC g = shC g ∧ shC h = shC g
    --> hP : shC g < 3;  w : Rd (shC g) W;  o : Rd (shC g) O;  r : Rd (shC g) R;  s : shC h = shC g
    rw [if_pos s.symm, mom_term]; refine sumz fun i hi => sumz fun j hj => sumz fun k hk => ?_
    --> i : ℕ;  hi : i < oLen W;  j : ℕ;  hj : j < oLen O;  k : ℕ;  hk : k < oLen R
    --> ⊢ term W O R g h i j k (b + A) (a + B) (c + C) = 0
    simp [term, term_conc s (o j hj) (r k hk) (w i hi), wick2_00, show b + A ≠ a + B by omega]
  --> hP : ¬P < 3;  l : c % 2 ≠ C % 2
  · omega

def lc (n : ℕ) (c : ℕ → ℝ) (f : ℕ → H) : H := ∑ m ∈ range n, (c m : ℂ) • f m
lemma lc_inner (n c f g) : ⟪lc n c f, g⟫ = ∑ m ∈ range n, c m * ⟪f m, g⟫ := by simp only [lc, sum_inner, inner_smul_left, Complex.conj_ofReal]
lemma inner_lc (n c f g) : ⟪g, lc n c f⟫ = ∑ m ∈ range n, c m * ⟪g, f m⟫ := by simp only [lc, inner_sum, inner_smul_right]
lemma lc_apply (n c f x) : lc n c f x = ∑ m ∈ range n, c m * f m x := by simp only [lc, H.sum_apply, H.smul_apply]
lemma lcl {n c f g} {t : ℕ → ℝ} (h : ∀ m < n, (t m : ℂ) = ⟪f m, g⟫) : (∑ m ∈ range n, c m * t m : ℝ) = ⟪lc n c f, g⟫ := by
  rw [lc_inner]; push_cast; /-> ⊢ ∑ x ∈ range n, ↑(c x) * ↑(t x) = ∑ m ∈ range n, ↑(c m) * ⟪f m, g⟫ -/ exact sumc fun m k => by rw [h m k]
lemma lcr {n c f g} {t : ℕ → ℝ} (h : ∀ m < n, (t m : ℂ) = ⟪g, f m⟫) : (∑ m ∈ range n, c m * t m : ℝ) = ⟪g, lc n c f⟫ :=
  inner_sw (lcl fun m k => inner_sw (h m k))
def chi (a m : ℕ) : H := pr (gp a m)
def orb (a i : ℕ) : H := lc (gnp a) (gC a i) (chi a)
lemma gS_spec (h : Facts) {a m n} (hm : m < gnp a) (hn : n < gnp a) : (gS a m n : ℂ) = ⟪chi a m, chi a n⟫ := by
  rw [gS, if_pos ⟨hm, hn⟩]; /-> ⊢ ↑(ipp 0 (gp a m) (gp a n)) = ⟪chi a m, chi a n⟫ -/ exact ipp0 h _ _
lemma orb_on (h : Facts) {a} (ha : a < 4) : ∀ i < gno a, ∀ j < gno a, ⟪orb a i, orb a j⟫ = if i = j then 1 else 0 := by
  let v i := lc (gnp a) (gC0 a i) (chi a)
  have hG : ∀ i j, (gG a i j : ℂ) = ⟪v i, v j⟫ := fun i j => by
    --> i j : ℕ  ⊢ ↑(gG a i j) = ⟪v i, v j⟫
    simp only [gG, gCS, skip0]; /-> ⊢ ↑(∑ x ∈ range (gnp a), gC0 a i x * ∑ x_1 ∈ range (gnp a), gC0 a j x_1 * gS a x x_1) = ⟪v i, v j⟫ -/ exact lcl fun n hn => lcr fun m hm => gS_spec h hn hm
  have hL := f_gs h a ha
  --> hL : ∀ i < gno a, 0 < gL a i i
  have he : ∀ j < gno a, (gL a j j : ℂ) • orb a j = v j - lc j (gL a j) (orb a) := fun j hj => by
    --> j : ℕ;  hj : j < gno a  ⊢ ↑(gL a j j) • orb a j = v j - lc j (gL a j) (orb a)
    ext x; simp only [H.smul_apply, H.sub_apply, v, orb, lc_apply, mul_sum]; rw [sum_comm, ← sum_sub_distrib]
    --> x : Space
    --> ⊢ ∑ i ∈ range (gnp a), ↑(gL a j j) * (↑(gC a j i) * (chi a i) x) = ∑ x_1 ∈ range (gnp a), (↑(gC0 a j x_1) * (chi a x_1) x - ∑ x_2 ∈ range j, ↑(gL a j x_2) * (↑(gC a x_2 x_1) * (chi a x_1) x))
    refine sumc fun m _ => ?_
    --> m : ℕ;  x✝ : m < gnp a
    --> ⊢ ↑(gL a j j) * (↑(gC a j m) * (chi a m) x) = ↑(gC0 a j m) * (chi a m) x - ∑ x_1 ∈ range j, ↑(gL a j x_1) * (↑(gC a x_1 m) * (chi a m) x)
    rw [← mul_assoc, ← Complex.ofReal_mul, gC, if_neg (by omega), mul_div_cancel₀ _ (hL j hj).ne']; /-> ⊢ ↑(gC0 a j m - ∑ k ∈ range j, gL a j k * gC a k m) * (chi a m) x = … -/ simp [sub_mul, sum_mul, mul_assoc]
  have key : ∀ j < gno a, (∀ i < gno a, j ≤ i → (gL a i j : ℂ) = ⟪v i, orb a j⟫) ∧ ∀ k ≤ j, ⟪orb a k, orb a j⟫ = if k = j then 1 else 0 := fun j => by
    --> j : ℕ
    --> ⊢ j < gno a → (∀ i < gno a, j ≤ i → ↑(gL a i j) = ⟪v i, orb a j⟫) ∧ ∀ k ≤ j, ⟪orb a k, orb a j⟫ = if k = j then 1 else 0
    induction j using Nat.strong_induction_on with | _ j ih =>
    --> ih : ∀ m < j, m < gno a → (∀ i < gno a, m ≤ i → ↑(gL a i m) = ⟪v i, orb a m⟫) ∧ ∀ k ≤ m, ⟪orb a k, orb a m⟫ = if k = m then 1 else 0
    intro hj
    --> hj : j < gno a
    have l0 : (gL a j j : ℂ) ≠ 0 := by simpa using (hL j hj).ne'
    have e : ∀ f, gL a j j * ⟪f, orb a j⟫ = ⟪f, v j⟫ - ∑ k ∈ range j, gL a j k * ⟪f, orb a k⟫ := fun f => by
      --> f : H  ⊢ ↑(gL a j j) * ⟪f, orb a j⟫ = ⟪f, v j⟫ - ∑ k ∈ range j, ↑(gL a j k) * ⟪f, orb a k⟫
      rw [← inner_smul_right, he j hj, inner_sub_right, inner_lc j]
    have h1 : ∀ i < gno a, j ≤ i → (gL a i j : ℂ) = ⟪v i, orb a j⟫ := fun i hi ji => mul_left_cancel₀ l0 (by
      --> i : ℕ;  hi : i < gno a;  ji : j ≤ i  ⊢ ↑(gL a j j) * ↑(gL a i j) = ↑(gL a j j) * ⟪v i, orb a j⟫
      rw [e, ← hG, sumc (g := fun k => (gL a i k * gL a j k : ℂ)) fun k hk => by rw [← (ih k hk (by omega)).1 i hi (by omega), mul_comm]]
      --> ⊢ ↑(gL a j j) * ↑(gL a i j) = ↑(gG a i j) - ∑ i_1 ∈ range j, ↑(gL a i i_1) * ↑(gL a j i_1)
      norm_cast
      --> ⊢ gL a j j * gL a i j = gG a i j - ∑ i_1 ∈ range j, gL a i i_1 * gL a j i_1
      rcases ji.lt_or_eq with l | rfl
      --> l : j < i
      · rw [gL.eq_1 a i j, if_neg (by omega), if_pos l, mul_div_cancel₀ _ (hL j hj).ne']
      --> hi : j < gno a;  ji : j ≤ j  ⊢ gL a j j * gL a j j = gG a j j - ∑ i ∈ range j, gL a j i * gL a j i
      · have := hL j hj
        --> this : 0 < gL a j j
        rw [gL.eq_1 a j j, if_neg (by omega), if_neg (by omega), if_pos rfl] at this ⊢
        --> this : 0 < √(gG a j j - ∑ k ∈ range j, gL a j k * gL a j k)
        --> ⊢ √(gG a j j - ∑ k ∈ range j, gL a j k * gL a j k) * √(gG a j j - ∑ k ∈ range j, gL a j k * gL a j k) = …
        exact Real.mul_self_sqrt (Real.sqrt_pos.1 this).le)
    have h2 : ∀ k < j, ⟪orb a k, orb a j⟫ = 0 := fun k hk => mul_left_cancel₀ l0 (by
      --> k : ℕ;  hk : k < j  ⊢ ↑(gL a j j) * ⟪orb a k, orb a j⟫ = ↑(gL a j j) * 0
      rw [e, ← inner_sw ((ih k hk (by omega)).1 j hj hk.le), sumc (g := fun l => if k = l then (gL a j l : ℂ) else 0)]
      --> ⊢ (↑(gL a j k) - ∑ i ∈ range j, if k = i then ↑(gL a j i) else 0) = ↑(gL a j j) * 0
      · simp [hk]
      --> ⊢ ∀ i < j, ↑(gL a j i) * ⟪orb a k, orb a i⟫ = if k = i then ↑(gL a j i) else 0
      intro l hl; rcases le_total k l with o | o
      --> l : ℕ;  hl : l < j;  o : k ≤ l  ⊢ ↑(gL a j l) * ⟪orb a k, orb a l⟫ = if k = l then ↑(gL a j l) else 0
      · simp [(ih l hl (by omega)).2 k o]
      --> l : ℕ;  hl : l < j;  o : l ≤ k  ⊢ ↑(gL a j l) * ⟪orb a k, orb a l⟫ = if k = l then ↑(gL a j l) else 0
      · rw [← inner_conj_symm, (ih k hk (by omega)).2 l o]; /-> ⊢ ↑(gL a j l) * (starRingEnd ℂ) (if l = k then 1 else 0) = if k = l then ↑(gL a j l) else 0 -/ simp [apply_ite conj, eq_comm])
    refine ⟨h1, fun k hk => ?_⟩
    --> k : ℕ;  hk : k ≤ j
    rcases hk.lt_or_eq with l | rfl
    --> l : k < j
    · rw [h2 k l, if_neg l.ne]
    --> ih : ∀ m < k, m < gno a → (∀ i < gno a, m ≤ i → ↑(gL a i m) = ⟪v i, orb a m⟫) ∧ ∀ k ≤ m, ⟪orb a k, orb a m⟫ = if k = m then 1 else 0
    --> hj : k < gno a;  l0 : ↑(gL a k k) ≠ 0
    --> e : ∀ (f : H), ↑(gL a k k) * ⟪f, orb a k⟫ = ⟪f, v k⟫ - ∑ k_1 ∈ range k, ↑(gL a k k_1) * ⟪f, orb a k_1⟫
    --> h1 : ∀ i < gno a, k ≤ i → ↑(gL a i k) = ⟪v i, orb a k⟫;  h2 : ∀ k_1 < k, ⟪orb a k_1, orb a k⟫ = 0
    --> hk : k ≤ k  ⊢ ⟪orb a k, orb a k⟫ = if k = k then 1 else 0
    · apply mul_left_cancel₀ l0
      --> ⊢ ↑(gL a k k) * ⟪orb a k, orb a k⟫ = ↑(gL a k k) * if k = k then 1 else 0
      rw [e, ← inner_sw (h1 k hj le_rfl), sumz fun l hl => by rw [inner_eq_zero_symm.1 (h2 l hl), mul_zero]]; /-> ⊢ ↑(gL a k k) - 0 = ↑(gL a k k) * if k = k then 1 else 0 -/ simp
  intro i hi j hj; rcases le_total i j with o | o
  --> i : ℕ;  hi : i < gno a;  j : ℕ;  hj : j < gno a;  o : i ≤ j
  · exact (key j hj).2 i o
  --> i : ℕ;  hi : i < gno a;  j : ℕ;  hj : j < gno a;  o : j ≤ i
  · rw [← inner_conj_symm, (key i hi).2 j o]; /-> ⊢ (starRingEnd ℂ) (if j = i then 1 else 0) = if i = j then 1 else 0 -/ simp [apply_ite conj, eq_comm]
lemma chi_span (h : Facts) {a} (ha : a < 3) {n} (hn : n < gnp a) : chi a n = lc (gnp a) (gD a · n) (orb a) := by
  have e := ((f_atoms h).2 a ha).1
  --> e : gno a = gnp a
  let D : Matrix (Fin (gnp a)) (Fin (gnp a)) ℝ := .of fun i n => gD a i n
  let C : Matrix (Fin (gnp a)) (Fin (gnp a)) ℝ := .of fun n j => gC a j n
  have k : D * C = 1 := by
    ext i j; apply Complex.ofReal_injective
    --> i j : Fin (gnp a)  ⊢ ↑((D * C) i j) = ↑(1 i j)
    have := (lcr (c := gC a j) (t := gD a i) (g := orb a i) (f := chi a) (n := gnp a) fun n hn => by simp only [gD, skip0]; exact lcl fun m hm => inner_sw (gS_spec h hn hm)).trans (orb_on h (by omega) i (by omega) j (by omega))
    --> this : ↑(∑ m ∈ range (gnp a), gC a (↑j) m * gD a (↑i) m) = if ↑i = ↑j then 1 else 0
    simpa [sum_range, Matrix.mul_apply, D, C, Matrix.one_apply, Fin.ext_iff, mul_comm, apply_ite Complex.ofReal] using this
  ext x; simp only [orb, lc_apply, mul_sum]; rw [sum_comm, sumc (g := fun m => if m = n then chi a m x else 0)]
  --> x : Space  ⊢ (chi a n) x = ∑ i ∈ range (gnp a), if i = n then (chi a i) x else 0
  · simp [hn]
  --> x : Space
  --> ⊢ ∀ i < gnp a, ∑ x_1 ∈ range (gnp a), ↑(gD a x_1 n) * (↑(gC a x_1 i) * (chi a i) x) = if i = n then (chi a i) x else 0
  intro m hm
  --> m : ℕ;  hm : m < gnp a
  --> ⊢ ∑ x_1 ∈ range (gnp a), ↑(gD a x_1 n) * (↑(gC a x_1 m) * (chi a m) x) = if m = n then (chi a m) x else 0
  have := congrArg (fun M : Matrix _ _ ℝ => (M ⟨m, hm⟩ ⟨n, hn⟩ : ℂ) * chi a m x) (mul_eq_one_comm.1 k)
  --> this : ↑((C * D) ⟨m, hm⟩ ⟨n, hn⟩) * (chi a m) x = ↑(1 ⟨m, hm⟩ ⟨n, hn⟩) * (chi a m) x
  simpa [sum_range, Matrix.mul_apply, D, C, Matrix.one_apply, sum_mul, mul_assoc, mul_left_comm, apply_ite Complex.ofReal] using this

lemma LP_mon (g w a b c) : LP (shA g) (shG g) w (mon a b c) = ∑ k ∈ range 5, (hco g w a b c k : ℂ) • mon (hia a k) (hia b k) (hic c k) := by
  have e : ∀ a b c, mon a b c = WW 0 0 (a, b, c) := by simp [WW, mon, W2_zero, W1_zero]
  simp only [e, LP, cP, kb0, kb1, kb2, map_sub, mul_sub, Derivation.map_smul, mul_smul_comm, WW_d0, WW_d1, WW_d2, WW_x0, WW_x1, WW_x2, Complex.ofReal_zero, zero_mul, zero_smul, add_zero, Matrix.cons_val,
    sum_range_succ, sum_range_zero, hco, hia, hic, Nat.reduceEqDiff, if_true, if_false, level]
  rcases a with _ | a <;> rcases c with _ | c <;> simp only [Nat.add_sub_cancel, Nat.reduceSubDiff] <;> push_cast <;> module
def hpr (m V p : ℕ) : H := lc 6 (hco (pG p) (tmG (oOff m)) (pA p) (pB p) (pC p)) fun k => mul (opr (hop m V k)) (prim (pG p) (hia (pA p) k) (hia (pB p) k) (hic (pC p) k))
lemma hpr_spec (m V p) (c : ℝ) (hm : ∀ x, (opr m).1 x = c * ga (cen (shC (pG p))) (tmG (oOff m)) (tmG (oOff m)) x) : (pr p, hpr m V p) ∈ Gr (opr m) (opr V) := by
  convert Gr_pg (shl (pG p)) (tmG_pos _) c _ (opr V) hm (mon (pA p) (pB p) (pC p)) using 2
  --> ⊢ pr p = (pg (shl (pG p))) (mon (pA p) (pB p) (pC p))
  all_goals try rfl
  --> ⊢ hpr m V p = (mul (opr m)) ((pg (shl (pG p))) (LP (shl (pG p)).a (shl (pG p)).c (tmG (oOff m)) (mon (pA p) (pB p) (pC p)))) + (mul (opr V)) ((pg (shl (pG p))) (mon (pA p) (pB p) (pC p)))
  rw [hpr, lc, sum_range_succ, shl_a, shl_c, LP_mon, map_sum, map_sum]; congr 1
  --> ⊢ ∑ x ∈ range 5, ↑(hco (pG p) (tmG (oOff m)) (pA p) (pB p) (pC p) x) • (mul (opr (hop m V x))) (prim (pG p) (hia (pA p) x) (hia (pB p) x) (hic (pC p) x)) = ∑ x ∈ range 5, (mul (opr m)) ((pg (shl (pG p))) (↑(hco (pG p) (tmG (oOff m)) (pA p) (pB p) (pC p) x) • mon (hia (pA p) x) (hia (pB p) x) (hic (pC p) x)))
  · exact sumc fun k hk => by simp only [map_smul, hop, if_neg hk.ne, prim]
  --> ⊢ ↑(hco (pG p) (tmG (oOff m)) (pA p) (pB p) (pC p) 5) • (mul (opr (hop m V 5))) (prim (pG p) (hia (pA p) 5) (hia (pB p) 5) (hic (pC p) 5)) = …
  · simp [hco, hop, hia, hic, prim]

/-! # Radial inequalities -/

lemma slope_le (c : ℝ) (n) {g a b r : ℝ} (hg : 0 ≤ g) (ha : 0 ≤ a) (h1 : a ≤ r) (h2 : r ≤ b) :
    c * (a ^ n * Real.exp (-g * a ^ 2)) + (r - a) * Numerics.slope c n g a b ≤ c * (r ^ n * Real.exp (-g * r ^ 2)) := by
  rcases h1.eq_or_lt with rfl | h1
  --> h1 : a ≤ a;  h2 : a ≤ b
  --> ⊢ c * (a ^ n * Real.exp (-g * a ^ 2)) + (a - a) * Numerics.slope c n g a b ≤ c * (a ^ n * Real.exp (-g * a ^ 2))
  · simp
  --> h1 : a < r
  have d := fun x : ℝ => ((hasDerivAt_pow n x).fun_mul ((hasDerivAt_pow 2 x).const_mul (-g)).exp).const_mul c
  --> d : ∀ (x : ℝ), HasDerivAt (fun y => c * (y ^ n * Real.exp (-g * y ^ 2))) (c * (↑n * x ^ (n - 1) * Real.exp (-g * x ^ 2) + x ^ n * (Real.exp (-g * x ^ 2) * (-g * (↑2 * x ^ (2 - 1)))))) x
  obtain ⟨x, ⟨x1, x2⟩, e⟩ := exists_hasDerivAt_eq_slope _ _ h1 (fun x _ => (d x).continuousAt.continuousWithinAt) fun x _ => d x
  --> x : ℝ
  --> e : c * (↑n * x ^ (n - 1) * Real.exp (-g * x ^ 2) + x ^ n * (Real.exp (-g * x ^ 2) * (-g * (↑2 * x ^ (2 - 1))))) = (c * (r ^ n * Real.exp (-g * r ^ 2)) - c * (a ^ n * Real.exp (-g * a ^ 2))) / (r - a)
  --> x1 : a < x;  x2 : x < r
  have x0 : 0 ≤ x := by linarith
  have xb : x ≤ b := by linarith
  have b0 : 0 ≤ b := by linarith
  have k : ∀ (k : ℝ) (m : ℕ), min (k * (a ^ m * Real.exp (-g * b ^ 2))) (k * (b ^ m * Real.exp (-g * a ^ 2))) ≤ k * (x ^ m * Real.exp (-g * x ^ 2)) := fun k m => by
    --> k : ℝ;  m : ℕ
    --> ⊢ min (k * (a ^ m * Real.exp (-g * b ^ 2))) (k * (b ^ m * Real.exp (-g * a ^ 2))) ≤ k * (x ^ m * Real.exp (-g * x ^ 2))
    simp only [neg_mul]; rcases le_total 0 k with o | o
    --> o : 0 ≤ k
    --> ⊢ min (k * (a ^ m * Real.exp (-(g * b ^ 2)))) (k * (b ^ m * Real.exp (-(g * a ^ 2)))) ≤ k * (x ^ m * Real.exp (-(g * x ^ 2)))
    · exact min_le_of_left_le (by gcongr)
    --> o : k ≤ 0
    --> ⊢ min (k * (a ^ m * Real.exp (-(g * b ^ 2)))) (k * (b ^ m * Real.exp (-(g * a ^ 2)))) ≤ k * (x ^ m * Real.exp (-(g * x ^ 2)))
    · exact min_le_of_right_le (mul_le_mul_of_nonpos_left (by gcongr) o)
  rw [eq_div_iff (sub_pos.2 h1).ne'] at e
  --> e : … * (r - a) = c * (r ^ n * Real.exp (-g * r ^ 2)) - c * (a ^ n * Real.exp (-g * a ^ 2))
  have := mul_le_mul_of_nonneg_left (add_le_add (k (c * n) (n - 1)) (k (-2 * c * g) (n + 1))) (sub_pos.2 h1).le
  --> this : (r - a) * (min (c * ↑n * (a ^ (n - 1) * Real.exp (-g * b ^ 2))) (c * ↑n * (b ^ (n - 1) * Real.exp (-g * a ^ 2))) + min (-2 * c * g * (a ^ (n + 1) * Real.exp (-g * b ^ 2))) (-2 * c * g * (b ^ (n + 1) * Real.exp (-g * a ^ 2)))) ≤ (r - a) * (c * ↑n * (x ^ (n - 1) * Real.exp (-g * x ^ 2)) + -2 * c * g * (x ^ (n + 1) * Real.exp (-g * x ^ 2)))
  simp only [Numerics.slope]; push_cast at e; /-> e : c * (… + x ^ n * (Real.exp (-g * x ^ 2) * (-g * (2 * x ^ 1)))) * (r - a) = …  ⊢ c * (a ^ n * Real.exp (-g * a ^ 2)) + (r - a) * (min (c * ↑n * (a ^ (n - 1) * Real.exp (-g * b ^ 2))) (c * ↑n * (b ^ (n - 1) * Real.exp (-g * a ^ 2))) + min (-2 * c * g * (a ^ (n + 1) * Real.exp (-g * b ^ 2))) (-2 * c * g * (b ^ (n + 1) * Real.exp (-g * a ^ 2)))) ≤ c * (r ^ n * Real.exp (-g * r ^ 2)) -/ linear_combination this + e
lemma far_le {c g R r : ℝ} {n L : ℕ} (hg : 0 ≤ g) (h : c = 0 ∨ n ≤ L + 2 * g * R ^ 2) (hR : 0 < R) (hr : R ≤ r) :
    r ^ L * (if n = L ∧ g = 0 then c else min c 0 * (R ^ n * Real.exp (-g * R ^ 2) / R ^ L)) ≤ c * (r ^ n * Real.exp (-g * r ^ 2)) := by
  have r0 := hR.trans_le hr
  --> r0 : 0 < r
  split_ifs with e
  --> e : n = L ∧ g = 0  ⊢ r ^ L * c ≤ c * (r ^ n * Real.exp (-g * r ^ 2))
  · simp [e, mul_comm]
  --> e : ¬(n = L ∧ g = 0)
  --> ⊢ r ^ L * (min c 0 * (R ^ n * Real.exp (-g * R ^ 2) / R ^ L)) ≤ c * (r ^ n * Real.exp (-g * r ^ 2))
  rcases le_or_gt 0 c with o | o
  --> o : 0 ≤ c
  · rw [min_eq_right o, zero_mul, mul_zero]; /-> ⊢ 0 ≤ c * (r ^ n * Real.exp (-g * r ^ 2)) -/ positivity
  --> o : c < 0
  rw [min_eq_left o.le, mul_left_comm]; refine mul_le_mul_of_nonpos_left ?_ o.le
  --> ⊢ r ^ n * Real.exp (-g * r ^ 2) ≤ r ^ L * (R ^ n * Real.exp (-g * R ^ 2) / R ^ L)
  obtain ⟨t, ht, rfl⟩ : ∃ t, 0 ≤ t ∧ r = R * Real.exp t := ⟨_, Real.log_nonneg ((one_le_div hR).2 hr), by rw [Real.exp_log (by positivity)]; /-> ⊢ r = R * (r / R) -/ field_simp⟩
  --> ⊢ (R * Real.exp t) ^ n * Real.exp (-g * (R * Real.exp t) ^ 2) ≤ (R * Real.exp t) ^ L * …
  have : Real.exp t ^ n * Real.exp (-g * (R * Real.exp t) ^ 2) ≤ Real.exp t ^ L * Real.exp (-g * R ^ 2) := by
    simp only [mul_pow, ← Real.exp_nat_mul, ← Real.exp_add, Real.exp_le_exp]; push_cast
    --> ⊢ ↑n * t + -g * (R ^ 2 * Real.exp (2 * t)) ≤ ↑L * t + -g * R ^ 2
    linear_combination t * h.resolve_left o.ne + g * R ^ 2 * Real.add_one_le_exp (2 * t)
  rw [mul_pow _ _ n, mul_pow _ _ L, mul_assoc]; /-> ⊢ R ^ n * (Real.exp t ^ n * …) ≤ R ^ L * Real.exp t ^ L * … -/ exact (mul_le_mul_of_nonneg_left this (by positivity)).trans_eq (by field_simp)
theorem radial (J : ℕ) (K L n : ℕ → ℕ) (c g : ℕ → ℕ → ℕ → ℝ) (grid : ℕ → ℝ) (cells lead : ℕ)
    (h : grid 0 = 0 ∧ 0 < grid cells ∧ (∀ j < J, ∀ k < K j, ∀ l < L j, 0 ≤ g j k l ∧ (c j k l = 0 ∨ (n j : ℝ) ≤ lead + 2 * g j k l * grid cells ^ 2)) ∧
      0 ≤ ∑ j ∈ range J, ∑ k ∈ range (K j), ∑ l ∈ range (L j), (if n j = lead ∧ g j k l = 0 then c j k l else min (c j k l) 0 * (grid cells ^ n j * Real.exp (-g j k l * grid cells ^ 2) / grid cells ^ lead)) ∧
      ∀ i < cells, 0 ≤ grid i ∧ 0 ≤ ∑ j ∈ range J, ∑ k ∈ range (K j), ∑ l ∈ range (L j), (if c j k l = 0 then 0 else c j k l * (grid i ^ n j * Real.exp (-g j k l * grid i ^ 2))) +
        (grid (i + 1) - grid i) * min 0 (∑ j ∈ range J, ∑ k ∈ range (K j), ∑ l ∈ range (L j), if c j k l = 0 then 0 else Numerics.slope (c j k l) (n j) (g j k l) (grid i) (grid (i + 1))))
    (r : ℝ) (hr : 0 ≤ r) : 0 ≤ ∑ j ∈ range J, r ^ n j * ∑ k ∈ range (K j), ∑ l ∈ range (L j), c j k l * Real.exp (-g j k l * r ^ 2) := by
  obtain ⟨h0, h1, h2, h3, h4⟩ := h
  --> h0 : grid 0 = 0;  h1 : 0 < grid cells
  --> h2 : ∀ j < J, ∀ k < K j, ∀ l < L j, 0 ≤ g j k l ∧ (c j k l = 0 ∨ ↑(n j) ≤ ↑lead + 2 * g j k l * grid cells ^ 2)
  --> h3 : 0 ≤ ∑ j ∈ range J, ∑ k ∈ range (K j), ∑ l ∈ range (L j), if n j = lead ∧ g j k l = 0 then c j k l else min (c j k l) 0 * (grid cells ^ n j * Real.exp (-g j k l * grid cells ^ 2) / grid cells ^ lead)
  --> h4 : ∀ i < cells, 0 ≤ grid i ∧ 0 ≤ (∑ j ∈ range J, ∑ k ∈ range (K j), ∑ l ∈ range (L j), if c j k l = 0 then 0 else c j k l * (grid i ^ n j * Real.exp (-g j k l * grid i ^ 2))) + (grid (i + 1) - grid i) * min 0 (∑ j ∈ range J, ∑ k ∈ range (K j), ∑ l ∈ range (L j), if c j k l = 0 then 0 else Numerics.slope (c j k l) (n j) (g j k l) (grid i) (grid (i + 1)))
  simp only [mul_sum, mul_left_comm (r ^ _)]
  --> ⊢ 0 ≤ ∑ x ∈ range J, ∑ x_1 ∈ range (K x), ∑ x_2 ∈ range (L x), c x x_1 x_2 * (r ^ n x * Real.exp (-g x x_1 x_2 * r ^ 2))
  rcases le_or_gt (grid cells) r with o | o
  --> o : grid cells ≤ r
  · refine (mul_nonneg (pow_nonneg hr lead) h3).trans ?_
    --> ⊢ (r ^ lead * ∑ j ∈ range J, ∑ k ∈ range (K j), ∑ l ∈ range (L j), if n j = lead ∧ g j k l = 0 then c j k l else min (c j k l) 0 * (grid cells ^ n j * Real.exp (-g j k l * grid cells ^ 2) / grid cells ^ lead)) ≤ …
    simp only [mul_sum]; /-> ⊢ (∑ x ∈ range J, ∑ x_1 ∈ range (K x), ∑ i ∈ range (L x), r ^ lead * if n x = lead ∧ g x x_1 i = 0 then c x x_1 i else min (c x x_1 i) 0 * (grid cells ^ n x * Real.exp (-g x x_1 i * grid cells ^ 2) / grid cells ^ lead)) ≤ … -/ exact suml fun j a => suml fun k b => suml fun l d => far_le (h2 j a k b l d).1 (h2 j a k b l d).2 h1 o
  --> o : r < grid cells
  obtain ⟨i, hi, i1, i2⟩ : ∃ i < cells, grid i ≤ r ∧ r ≤ grid (i + 1) := by
    clear h1 h2 h3 h4
    induction cells with
    --> o : r < grid 0  ⊢ ∃ i < 0, grid i ≤ r ∧ r ≤ grid (i + 1)
    | zero => linarith
    --> m : ℕ;  ih : r < grid m → ∃ i < m, grid i ≤ r ∧ r ≤ grid (i + 1);  o : r < grid (m + 1)
    --> ⊢ ∃ i < m + 1, grid i ≤ r ∧ r ≤ grid (i + 1)
    | succ m ih => exact (le_or_gt (grid m) r).elim (fun e => ⟨m, by omega, e, o.le⟩) fun e => (ih e).imp fun i k => ⟨by omega, k.2⟩
  refine le_trans ?_ (suml fun j a => suml fun k b => suml fun l d => slope_le (c j k l) (n j) (h2 j a k b l d).1 (h4 i hi).1 i1 i2)
  --> ⊢ 0 ≤ ∑ i_1 ∈ range J, ∑ i_2 ∈ range (K i_1), ∑ i_3 ∈ range (L i_1), (c i_1 i_2 i_3 * (grid i ^ n i_1 * Real.exp (-g i_1 i_2 i_3 * grid i ^ 2)) + (r - grid i) * Numerics.slope (c i_1 i_2 i_3) (n i_1) (g i_1 i_2 i_3) (grid i) (grid (i + 1)))
  have e : ∀ c n g a b, (if c = 0 then 0 else Numerics.slope c n g a b) = Numerics.slope c n g a b := fun c n g a b => by
    --> h2 : ∀ j < J, ∀ k < K j, ∀ l < L j, 0 ≤ g✝ j k l ∧ (c✝ j k l = 0 ∨ ↑(n✝ j) ≤ ↑lead + 2 * g✝ j k l * grid cells ^ 2)
    --> h3 : 0 ≤ ∑ j ∈ range J, ∑ k ∈ range (K j), ∑ l ∈ range (L j), if n✝ j = lead ∧ g✝ j k l = 0 then c✝ j k l else min (c✝ j k l) 0 * (grid cells ^ n✝ j * Real.exp (-g✝ j k l * grid cells ^ 2) / grid cells ^ lead)
    --> h4 : ∀ i < cells, 0 ≤ grid i ∧ 0 ≤ (∑ j ∈ range J, ∑ k ∈ range (K j), ∑ l ∈ range (L j), if c✝ j k l = 0 then 0 else c✝ j k l * (grid i ^ n✝ j * Real.exp (-g✝ j k l * grid i ^ 2))) + (grid (i + 1) - grid i) * min 0 (∑ j ∈ range J, ∑ k ∈ range (K j), ∑ l ∈ range (L j), if c✝ j k l = 0 then 0 else Numerics.slope (c✝ j k l) (n✝ j) (g✝ j k l) (grid i) (grid (i + 1)))
    --> c : ℝ;  n : ℕ;  g a b : ℝ
    --> ⊢ (if c = 0 then 0 else Numerics.slope c n g a b) = Numerics.slope c n g a b
    split_ifs with e <;> simp [e, Numerics.slope]
  refine (h4 i hi).2.trans ?_
  --> ⊢ (∑ j ∈ range J, ∑ k ∈ range (K j), ∑ l ∈ range (L j), if c j k l = 0 then 0 else c j k l * (grid i ^ n j * Real.exp (-g j k l * grid i ^ 2))) + (grid (i + 1) - grid i) * min 0 (∑ j ∈ range J, ∑ k ∈ range (K j), ∑ l ∈ range (L j), if c j k l = 0 then 0 else Numerics.slope (c j k l) (n j) (g j k l) (grid i) (grid (i + 1))) ≤ …
  simp only [skip0, e, sum_add_distrib, ← mul_sum, add_le_add_iff_left]
  --> ⊢ (grid (i + 1) - grid i) * min 0 (∑ x ∈ range J, ∑ x_1 ∈ range (K x), ∑ x_2 ∈ range (L x), Numerics.slope (c x x_1 x_2) (n x) (g x x_1 x_2) (grid i) (grid (i + 1))) ≤ (r - grid i) * ∑ i_1 ∈ range J, ∑ i_2 ∈ range (K i_1), ∑ i_3 ∈ range (L i_1), …
  exact (mul_le_mul_of_nonpos_right (sub_le_sub_right i2 _) (min_le_left _ _)).trans (mul_le_mul_of_nonneg_left (min_le_right _ _) (by linarith))
def nuc (A : ℕ) : Space := !₂[cen A, 0, 0]
def rr (A : ℕ) (x : Space) : ℝ := ‖x - nuc A‖
lemma rr_pos (A x) : 0 ≤ rr A x := norm_nonneg _
lemma rr_sq (A x) : rr A x ^ 2 = rho2 (cen A) x + x 2 ^ 2 := by rw [rr, norm_sq3]; /-> ⊢ (x - nuc A).ofLp 0 ^ 2 + (x - nuc A).ofLp 1 ^ 2 + (x - nuc A).ofLp 2 ^ 2 = rho2 (cen A) x + x.ofLp 2 ^ 2 -/ simp [nuc, rho2]
lemma ga_rr (A g x) : ga (cen A) g g x = Real.exp (-g * rr A x ^ 2) := by rw [ga, rr_sq]; congr 1; /-> ⊢ -g * rho2 (cen A) x - g * x.ofLp 2 ^ 2 = -g * (rho2 (cen A) x + x.ofLp 2 ^ 2) -/ ring
def rpart (O : ℕ) (c : ℕ → ℝ) (P : ℕ) (x : Space) : ℝ := ∑ k ∈ range (oLen O), (if tmC (oOff O + k) = P then c k else 0) * Real.exp (-tmG (oOff O + k) * rr P x ^ 2)
lemma rpart_le {O c} (h : ∀ k < oLen O, tmC (oOff O + k) < 3 ∨ 0 ≤ c k) (x) : ∑ P ∈ range 3, rpart O c P x ≤ ∑ k ∈ range (oLen O), c k * tg (oOff O + k) x := by
  unfold rpart; rw [sum_comm]; refine suml fun k hk => ?_
  --> k : ℕ;  hk : k < oLen O
  --> ⊢ ∑ x_1 ∈ range 3, (if tmC (oOff O + k) = x_1 then c k else 0) * Real.exp (-tmG (oOff O + k) * rr x_1 x ^ 2) ≤ c k * tg (oOff O + k) x
  simp only [ite_mul, zero_mul, sum_ite_eq, mem_range]; split_ifs with e
  --> e : tmC (oOff O + k) < 3
  --> ⊢ c k * Real.exp (-tmG (oOff O + k) * rr (tmC (oOff O + k)) x ^ 2) ≤ c k * tg (oOff O + k) x
  · rw [tg, tmZ, if_pos e, ga_rr]
  --> e : ¬tmC (oOff O + k) < 3  ⊢ 0 ≤ c k * tg (oOff O + k) x
  · exact mul_nonneg ((h k hk).resolve_left e) (ga_pos ..).le
end Be
end

noncomputable section
namespace Be
open Finset MeasureTheory MvPolynomial ComplexConjugate Numerics
local notation "⟪" x ", " y "⟫" => inner ℂ x y

/-! # The lower bound on the one-electron operator -/

lemma sum_one {M : Type*} [AddCommMonoid M] {n c} {p : ℕ → Prop} [DecidablePred p] (h : (∑ i ∈ range n, if p i then 1 else 0) = c) (v : M) : (∑ i ∈ range n, if p i then v else 0) = c • v := by
  rw [← h, sum_smul]; /-> ⊢ (∑ i ∈ range n, if p i then v else 0) = ∑ i ∈ range n, (if p i then 1 else 0) • v -/ simp only [ite_smul, one_smul, zero_smul]
lemma scatter {m n} {p q : ℕ → ℕ} {c : ℕ → ℝ} (h : ∀ k < m, (∑ i ∈ range n, if p k = q i then 1 else 0) = 1 ∨ c k = 0) :
    lc n (fun i => ∑ k ∈ range m, if p k = q i then c k else 0) (fun i => pr (q i)) = lc m c fun k => pr (p k) := by
  simp only [lc, Complex.ofReal_sum, sum_smul]; rw [sum_comm]; refine sumc fun k hk => ?_
  --> k : ℕ;  hk : k < m  ⊢ ∑ x ∈ range n, ↑(if p k = q x then c k else 0) • pr (q x) = ↑(c k) • pr (p k)
  rcases h k hk with e | e
  --> e : (∑ i ∈ range n, if p k = q i then 1 else 0) = 1
  · refine .trans (sumc fun i _ => ?_) ((sum_one e _).trans (one_smul _ _)); /-> i : ℕ;  x✝ : i < n  ⊢ ↑(if p k = q i then c k else 0) • pr (q i) = if p k = q i then ↑(c k) • pr (p k) else 0 -/ split_ifs with e <;> simp [e]
  --> e : c k = 0
  · simp [e]
def bf (B i : ℕ) : H := pr (bp B i)
def bh (B i : ℕ) : H := hpr (pbM (bP B)) (pbV (bP B)) (bp B i)
def src (B s : ℕ) : H := lc (bnp B) (bS B s) (bf B)
def tgt (B j : ℕ) : H := lc (bnp B) (bV B j) (bf B)
def bu (B j : ℕ) : H := lc (bn B) (bU B j) (bf B)
def br (B j : ℕ) : H := lc (bnp B) (bX B j) (bf B) - lc (bn B) (bU B j) (bh B)
lemma mul_lc (V n c f) : mul V (lc n c f) = lc n c fun k => mul V (f k) := by simp only [lc, map_sum, map_smul]
lemma hip_spec (B W j R g a b c) : (hip B W j R g a b c : ℂ) = ⟪bh B j, mul (opr W) (mul (opr R) (prim g a b c))⟫ := by
  simp only [hip, skip0]; simp only [bH_eq]; /-> ⊢ ↑(∑ x ∈ range 6, bH_d B j x * ip W (hop (pbM (bP B)) (pbV (bP B)) x) R (pG (bp B j)) (hia (pA (bp B j)) x) (hia (pB (bp B j)) x) (hic (pC (bp B j)) x) g a b c) = … -/ exact lcl fun k _ => ip_spec ..
lemma bFU_spec (h : Facts) (B j i) : (bFU B j i : ℂ) = ⟪bf B i, bu B j⟫ := by
  simp only [bFU_eq, bFU_d, skip0, mFF_eq]; /-> ⊢ ↑(∑ x ∈ range (bn B), bU B j x * mFF_d B i x) = ⟪bf B i, bu B j⟫ -/ exact lcr fun k _ => ipp0 h _ _
lemma bG_spec (h : Facts) (B j i) : ⟪br B j, mul (opr (pbW (bP B))) (br B i)⟫ + ⟪tgt B j + br B j, bu B i⟫ = bG B j i := by
  have e1 : ∀ j i, (mHF B j i : ℂ) = ⟪bh B j, bf B i⟫ := fun j i => by simp [mHF_eq, mHF_d, hip_spec, opr0 h, bf, pr]
  have e2 : ∀ j i, (wFF B j i : ℂ) = ⟪bf B j, mul (opr (pbW (bP B))) (bf B i)⟫ := fun j i => by rw [wFF_eq]; /-> ⊢ ↑(wFF_d B j i) = ⟪bf B j, (mul (opr (pbW (bP B)))) (bf B i)⟫ -/ exact ipp_spec h ..
  have e3 : ∀ j i, (wHF B j i : ℂ) = ⟪bh B j, mul (opr (pbW (bP B))) (bf B i)⟫ := fun j i => by simp [wHF_eq, wHF_d, hip_spec, opr0 h, bf, pr]
  have e4 : ∀ j i, (wHL B j i : ℂ) = ⟪bh B j, mul (opr (pbW (bP B))) (bh B i)⟫ := fun j i => by
    --> ⊢ ↑(wHL B j i) = ⟪bh B j, (mul (opr (pbW (bP B)))) (bh B i)⟫
    simp only [wHL_eq, wHL_d, skip0]; simp only [bH_eq]; rw [← mul_adj]; /-> ⊢ ↑(∑ x ∈ range 6, bH_d B i x * hip B (pbW (bP B)) j (hop (pbM (bP B)) (pbV (bP B)) x) (pG (bp B i)) (hia (pA (bp B i)) x) (hia (pB (bp B i)) x) (hic (pC (bp B i)) x)) = ⟪(mul (opr (pbW (bP B)))) (bh B j), bh B i⟫ -/ exact lcr fun k _ => (hip_spec ..).trans (mul_adj ..).symm
  generalize opr (pbW (bP B)) = ω at *
  --> ω : ↥RM;  e2 : ∀ (j i : ℕ), ↑(wFF B j i) = ⟪bf B j, (mul ω) (bf B i)⟫
  --> e3 : ∀ (j i : ℕ), ↑(wHF B j i) = ⟪bh B j, (mul ω) (bf B i)⟫
  --> e4 : ∀ (j i : ℕ), ↑(wHL B j i) = ⟪bh B j, (mul ω) (bh B i)⟫
  --> ⊢ ⟪br B j, (mul ω) (br B i)⟫ + ⟪tgt B j + br B j, bu B i⟫ = ↑(bG B j i)
  have e5 : ∀ j i, (bHH B j i : ℂ) = ⟪bh B j, mul ω (bh B i)⟫ - ⟪bh B j, bf B i⟫ := fun j i => by
    --> ⊢ ↑(bHH B j i) = ⟪bh B j, (mul ω) (bh B i)⟫ - ⟪bh B j, bf B i⟫
    rw [bHH_eq, bHH_d, Complex.ofReal_sub, e1]; split_ifs
    --> h✝ : i ≤ j  ⊢ ↑(wHL B j i) - ⟪bh B j, bf B i⟫ = ⟪bh B j, (mul ω) (bh B i)⟫ - ⟪bh B j, bf B i⟫
    · rw [e4]
    --> h✝ : ¬i ≤ j  ⊢ ↑(wHL B i j) - ⟪bh B j, bf B i⟫ = ⟪bh B j, (mul ω) (bh B i)⟫ - ⟪bh B j, bf B i⟫
    · rw [inner_sw (e4 _ _), mul_adj]
  have y0 : ∀ k, (bY0 B i k : ℂ) = ⟪bf B k, mul ω (br B i) + bu B i⟫ := fun k => by
    --> k : ℕ  ⊢ ↑(bY0 B i k) = ⟪bf B k, (mul ω) (br B i) + bu B i⟫
    simp only [bY0_eq, bY0_d, skip0]; push_cast
    --> ⊢ ∑ x ∈ range (bnp B), ↑(bX B i x) * ↑(wFF B k x) - ∑ x ∈ range (bn B), ↑(bU B i x) * ↑(wHF B x k) + ↑(bFU B i k) = ⟪bf B k, (mul ω) (br B i) + bu B i⟫
    simp only [bFU_spec h, e2, inner_sw (e3 _ _), mul_adj, br, map_sub, mul_lc, inner_add_right, inner_sub_right, inner_lc]
  have y1 : ∀ k, (bY1 B i k : ℂ) = ⟪bh B k, mul ω (br B i) + bu B i⟫ := fun k => by
    --> k : ℕ  ⊢ ↑(bY1 B i k) = ⟪bh B k, (mul ω) (br B i) + bu B i⟫
    simp only [bY1_eq, bY1_d, skip0]; push_cast
    --> ⊢ ∑ x ∈ range (bnp B), ↑(bX B i x) * ↑(wHF B k x) - ∑ x ∈ range (bn B), ↑(bU B i x) * ↑(bHH B k x) = ⟪bh B k, (mul ω) (br B i) + bu B i⟫
    simp only [e3, e5, br, bu, map_sub, mul_lc, inner_add_right, inner_sub_right, inner_lc, mul_sub, sum_sub_distrib]; /-> ⊢ ∑ x ∈ range (bnp B), ↑(bX B i x) * ⟪bh B k, (mul ω) (bf B x)⟫ - (∑ x ∈ range (bn B), ↑(bU B i x) * ⟪bh B k, (mul ω) (bh B x)⟫ - ∑ x ∈ range (bn B), ↑(bU B i x) * ⟪bh B k, bf B x⟫) = ∑ x ∈ range (bnp B), ↑(bX B i x) * ⟪bh B k, (mul ω) (bf B x)⟫ - ∑ m ∈ range (bn B), ↑(bU B i m) * ⟪bh B k, (mul ω) (bh B m)⟫ + ∑ m ∈ range (bn B), ↑(bU B i m) * ⟪bh B k, bf B m⟫ -/ ring
  simp only [bG_eq, bG_d, skip0]
  --> ⊢ … = ↑(∑ k ∈ range (bnp B), bX B j k * bY0 B i k + ∑ x ∈ range (bnp B), bV B j x * bFU B i x - ∑ x ∈ range (bn B), bU B j x * bY1 B i x)
  rw [Complex.ofReal_sub, Complex.ofReal_add, lcl fun k _ => y0 k, lcl fun k _ => y1 k, lcl fun k _ => bFU_spec h B i k, tgt, br.eq_1 B j]
  --> ⊢ ⟪lc (bnp B) (bX B j) (bf B) - lc (bn B) (bU B j) (bh B), (mul ω) (br B i)⟫ + ⟪lc (bnp B) (bV B j) (bf B) + (lc (bnp B) (bX B j) (bf B) - lc (bn B) (bU B j) (bh B)), bu B i⟫ = ⟪lc (bnp B) (bX B j) (bf B), (mul ω) (br B i) + bu B i⟫ + ⟪lc (bnp B) (bV B j) (bf B), bu B i⟫ - ⟪lc (bn B) (bU B j) (bh B), (mul ω) (br B i) + bu B i⟫
  simp only [inner_add_left, inner_add_right, inner_sub_left]; /-> ⊢ ⟪lc (bnp B) (bX B j) (bf B), (mul ω) (br B i)⟫ - ⟪lc (bn B) (bU B j) (bh B), (mul ω) (br B i)⟫ + (… + (⟪lc (bnp B) (bX B j) (bf B), bu B i⟫ - ⟪lc (bn B) (bU B j) (bh B), bu B i⟫)) = ⟪lc (bnp B) (bX B j) (bf B), (mul ω) (br B i)⟫ + ⟪lc (bnp B) (bX B j) (bf B), bu B i⟫ + ⟪lc (bnp B) (bV B j) (bf B), bu B i⟫ - (⟪lc (bn B) (bU B j) (bh B), (mul ω) (br B i)⟫ + ⟪lc (bn B) (bU B j) (bh B), bu B i⟫) -/ ring
def ov (f g : H) : ℝ := ‖⟪f, g⟫‖ ^ 2
def SS (P : ℕ) (f : H) : ℝ := ∑ b ∈ range (pbNb P), ∑ s ∈ range (bns (pbOff P + b)), ov (src (pbOff P + b) s) f
def VV (P : ℕ) (f : H) : ℝ := ∑ b ∈ range (pbNb P), ∑ s ∈ range (bnc (pbOff P + b)), ov (tgt (pbOff P + b) s) f
lemma conc_spec {O P} (h : conc O P = 0) : ∀ k < oLen O, tmC (oOff O + k) = P := by simpa [conc] using h
lemma opr_rad {O P} (h : conc O P = 0) (hP : P < 3) (x) : (opr O).1 x = ∑ k ∈ range (oLen O), tco (oOff O + k) * Real.exp (-tmG (oOff O + k) * rr P x ^ 2) := by
  rw [opr_apply]; /-> ⊢ ∑ k ∈ range (oLen O), tco (oOff O + k) * tg (oOff O + k) x = … -/ exact sumc fun k hk => by rw [tg, tmZ, conc_spec h k hk, if_pos hP, ga_rr]
lemma mass_eq (h : Facts) {P} (hP : P < 3) (x) : (opr (pbM P)).1 x = tco (oOff (pbM P)) * Real.exp (-tmG (oOff (pbM P)) * rr P x ^ 2) := by
  obtain ⟨a, b, _⟩ := (f_probs h).2.2.2 P hP
  --> a : oLen (pbM P) = 1;  b : conc (pbM P) P = 0
  --> right✝ : conc (pbV P) P = 0 ∧ conc (pbW P) P = 0 ∧ ∑ z ∈ range (pbZ P), znC P z ≤ tco (oOff (pbM P))
  rw [opr_rad b hP, a, sum_range_one]; /-> ⊢ tco (oOff (pbM P) + 0) * Real.exp (-tmG (oOff (pbM P) + 0) * rr P x ^ 2) = … -/ rfl
lemma weight_pos (h : Facts) {P} (hP : P < 4) (x) : 0 < (opr (pbW P)).1 x := by
  rw [opr_apply]; refine ((f_probs h).2.2.1 P hP).trans_le (suml fun k hk => ?_)
  --> k : ℕ;  hk : k < oLen (pbW P)
  --> ⊢ (if tmG (oOff (pbW P) + k) = 0 then tco (oOff (pbW P) + k) else min (tco (oOff (pbW P) + k)) 0) ≤ tco (oOff (pbW P) + k) * tg (oOff (pbW P) + k) x
  have : tmC (oOff (pbW P) + k) < 3 := by
    by_cases e : P < 3
    --> e : P < 3
    · rwa [conc_spec ((f_probs h).2.2.2 P e).2.2.2.1 k hk]
    --> e : ¬P < 3
    · obtain rfl : P = 3 := by omega
      --> ⊢ tmC (oOff (pbW 3) + k) < 3
      rw [conc_spec (f_probs h).2.1 k hk]; /-> ⊢ 0 < 3 -/ omega
  generalize oOff (pbW P) + k = n at this
  --> n : ℕ;  this : tmC n < 3  ⊢ (if tmG n = 0 then tco n else min (tco n) 0) ≤ tco n * tg n x
  have a : 0 < tg n x := ga_pos ..
  have b : tg n x ≤ 1 := ga_le (tmG_pos _) (tmZ_pos _) ..
  split_ifs with e
  --> e : tmG n = 0  ⊢ tco n ≤ tco n * tg n x
  · simp [tg, tmZ, this, e, ga]
  --> e : ¬tmG n = 0  ⊢ min (tco n) 0 ≤ tco n * tg n x
  · nlinarith [min_le_left (tco n) 0, min_le_right (tco n) 0]
lemma stage (h : Facts) {P} (hP : P < 4) (Y : RM) (hY : ∀ x, 1 ≤ (opr (pbW P)).1 x * Y.1 x)
    (hyp : ∀ ψ ∈ Dom, wn ψ.1 Y ≤ Q (opr (pbM P)) (opr (pbV P)) ψ + SS P ψ.1) {ψ} (hψ : ψ ∈ Dom) : VV P ψ.1 ≤ Q (opr (pbM P)) (opr (pbV P)) ψ + SS P ψ.1 := by
  have B := f_blocks h P hP
  have r0 : Rd P 0 := fun k hk => by
    --> k : ℕ;  hk : k < oLen 0  ⊢ tmC (oOff 0 + k) = P ∨ tmG (oOff 0 + k) = 0
    obtain ⟨a, b, _, d, _⟩ := f_unit h
    --> a : oOff 0 = 0;  b : oLen 0 = 1;  left✝ : tco 0 = 1;  d : tmG 0 = 0;  right✝ : tmC 0 = 0
    exact .inr (by rwa [a, show k = 0 by omega])
  have rd : P < 3 → Rd P (pbM P) ∧ Rd P (pbV P) ∧ Rd P (pbW P) := fun e => by
    --> e : P < 3  ⊢ Rd P (pbM P) ∧ Rd P (pbV P) ∧ Rd P (pbW P)
    obtain ⟨_, a, b, c, _⟩ := (f_probs h).2.2.2 P e
    --> left✝ : oLen (pbM P) = 1;  a : conc (pbM P) P = 0;  b : conc (pbV P) P = 0;  c : conc (pbW P) P = 0
    --> right✝ : ∑ z ∈ range (pbZ P), znC P z ≤ tco (oOff (pbM P))
    exact ⟨fun k l => .inl (conc_spec a k l), fun k l => .inl (conc_spec b k l), fun k l => .inl (conc_spec c k l)⟩
  let E (n : ℕ) : Submodule ℂ H := .span ℂ {f | ∃ O g a b c, (P < 3 → Rd P O ∧ shC g = P) ∧ label P a b c = bLab (pbOff P + n) ∧ f = mul (opr O) (prim g a b c)}
  refine lehmann (fun x => ⟨weight_pos h hP x, hY x⟩) (pbNb P) (fun b => bns (pbOff P + b)) (fun b => bnc (pbOff P + b)) (fun b => src (pbOff P + b)) (fun b => tgt (pbOff P + b))
    (fun b => bu (pbOff P + b)) (fun b j => lc (bn (pbOff P + b)) (bU (pbOff P + b) j) (bh (pbOff P + b))) (fun b => br (pbOff P + b)) E ?_ ?_ ?_ ?_ (fun b => bG (pbOff P + b))
    (fun b hb i j => by rw [← bG_spec h, (B b hb).1]) (f_lehmann h P hP) hyp hψ
  --> ⊢ ∀ b < pbNb P, ∀ c < pbNb P, b ≠ c → ∀ f ∈ E b, ∀ g ∈ E c, ⟪f, g⟫ = 0 ∧ ⟪f, (mul (opr (pbW P))) g⟫ = 0
  · intro b hb c hc ne f hf g hg
    --> b : ℕ;  hb : b < pbNb P;  c : ℕ;  hc : c < pbNb P;  ne : b ≠ c;  f : H;  hf : f ∈ E b;  g : H
    --> hg : g ∈ E c
    have : ∀ W, (P < 3 → Rd P W) → ⟪f, mul (opr W) g⟫ = 0 := fun W w => by
      --> W : ℕ;  w : P < 3 → Rd P W  ⊢ ⟪f, (mul (opr W)) g⟫ = 0
      refine Submodule.span_induction₂ (p := fun f g _ _ => ⟪f, mul (opr W) g⟫ = 0) ?_ (fun _ _ => inner_zero_left _) (fun _ _ => by simp) (fun _ _ _ _ _ _ a b => by rw [inner_add_left, a, b, add_zero])
        (fun _ _ _ _ _ _ a b => by rw [map_add, inner_add_right, a, b, add_zero]) (fun _ _ _ _ _ a => by rw [inner_smul_left, a, mul_zero]) (fun _ _ _ _ _ a => by rw [map_smul, inner_smul_right, a, mul_zero]) hf hg
      --> ⊢ ∀ (x y : H), x ∈ {f | ∃ O g a b_1 c, (P < 3 → Rd P O ∧ shC g = P) ∧ label P a b_1 c = bLab (pbOff P + b) ∧ f = (mul (opr O)) (prim g a b_1 c)} → y ∈ {f | ∃ O g a b c_1, (P < 3 → Rd P O ∧ shC g = P) ∧ label P a b c_1 = bLab (pbOff P + c) ∧ f = (mul (opr O)) (prim g a b c_1)} → ⟪x, (mul (opr W)) y⟫ = 0
      rintro _ _ ⟨O, g, i, j, k, a1, a2, rfl⟩ ⟨R, G, I, J, K, b1, b2, rfl⟩
      --> hg : g✝ ∈ E c;  O g i j k : ℕ;  a1 : P < 3 → Rd P O ∧ shC g = P
      --> a2 : label P i j k = bLab (pbOff P + b);  R G I J K : ℕ;  b1 : P < 3 → Rd P R ∧ shC G = P
      --> b2 : label P I J K = bLab (pbOff P + c)
      --> ⊢ ⟪(mul (opr O)) (prim g i j k), (mul (opr W)) ((mul (opr R)) (prim G I J K))⟫ = 0
      rw [← ip_spec, Complex.ofReal_eq_zero]; refine ip_label (P := P) (fun e => ⟨w e, (a1 e).1, (b1 e).1, (a1 e).2, (b1 e).2⟩) ?_
      --> ⊢ label P i j k ≠ label P I J K
      rw [a2, b2]; /-> ⊢ bLab (pbOff P + b) ≠ bLab (pbOff P + c) -/ exact ne.lt_or_gt.elim ((B c hc).2.1 b) fun e => ((B b hb).2.1 c e).symm
    exact ⟨by simpa [opr0 h] using this 0 fun _ => r0, this _ fun e => (rd e).2.2⟩
  --> ⊢ ∀ b < pbNb P, ∀ (j : ℕ), src (pbOff P + b) j ∈ E b ∧ tgt (pbOff P + b) j ∈ E b ∧ bu (pbOff P + b) j ∈ E b ∧ br (pbOff P + b) j ∈ E b
  · intro b hb j
    --> b : ℕ;  hb : b < pbNb P;  j : ℕ
    obtain ⟨b1, -, b2, b3, -⟩ := B b hb
    --> b1 : bP (pbOff P + b) = P;  b2 : bnp (pbOff P + b) ≤ bn (pbOff P + b)
    --> b3 : ∀ i < bn (pbOff P + b), (P = 3 ∨ shC (pG (bp (pbOff P + b) i)) = P) ∧ label P (pA (bp (pbOff P + b) i)) (pB (bp (pbOff P + b) i)) (pC (bp (pbOff P + b) i)) = bLab (pbOff P + b)
    have l : ∀ n c f, (∀ i < n, f i ∈ E b) → lc n c f ∈ E b := fun n c f k => sum_mem fun i hi => Submodule.smul_mem _ _ (k i (mem_range.1 hi))
    have f : ∀ i < bn (pbOff P + b), bf (pbOff P + b) i ∈ E b := fun i hi =>
      Submodule.subset_span ⟨0, _, _, _, _, fun e => ⟨r0, (b3 i hi).1.resolve_left e.ne⟩, (b3 i hi).2, by rw [opr0 h, mul_one']; /-> i : ℕ;  hi : i < bn (pbOff P + b)  ⊢ bf (pbOff P + b) i = prim (pG (bp (pbOff P + b) i)) (pA (bp (pbOff P + b) i)) (pB (bp (pbOff P + b) i)) (pC (bp (pbOff P + b) i)) -/ rfl⟩
    have f' := fun c => l _ c _ fun i hi => f i (lt_of_lt_of_le hi b2)
    --> f' : ∀ (c : ℕ → ℝ), lc (bnp (pbOff P + b)) c (bf (pbOff P + b)) ∈ E b
    refine ⟨f' _, f' _, l _ _ _ f, sub_mem (f' _) (l _ _ _ fun i hi => ?_)⟩
    --> i : ℕ;  hi : i < bn (pbOff P + b)  ⊢ bh (pbOff P + b) i ∈ E b
    rw [bh, hpr, lc]; refine Submodule.sum_mem _ fun k hk => ?_
    --> k : ℕ;  hk : k ∈ range 6
    --> ⊢ ↑(hco (pG (bp (pbOff P + b) i)) (tmG (oOff (pbM (bP (pbOff P + b))))) (pA (bp (pbOff P + b) i)) (pB (bp (pbOff P + b) i)) (pC (bp (pbOff P + b) i)) k) • (mul (opr (hop (pbM (bP (pbOff P + b))) (pbV (bP (pbOff P + b))) k))) (prim (pG (bp (pbOff P + b) i)) (hia (pA (bp (pbOff P + b) i)) k) (hia (pB (bp (pbOff P + b) i)) k) (hic (pC (bp (pbOff P + b) i)) k)) ∈ E b
    obtain ⟨c1, c2⟩ := b3 i hi
    --> c1 : P = 3 ∨ shC (pG (bp (pbOff P + b) i)) = P
    --> c2 : label P (pA (bp (pbOff P + b) i)) (pB (bp (pbOff P + b) i)) (pC (bp (pbOff P + b) i)) = bLab (pbOff P + b)
    rw [b1]; generalize bp (pbOff P + b) i = p at c1 c2
    --> p : ℕ;  c1 : P = 3 ∨ shC (pG p) = P;  c2 : label P (pA p) (pB p) (pC p) = bLab (pbOff P + b)
    --> ⊢ ↑(hco (pG p) (tmG (oOff (pbM P))) (pA p) (pB p) (pC p) k) • (mul (opr (hop (pbM P) (pbV P) k))) (prim (pG p) (hia (pA p) k) (hia (pB p) k) (hic (pC p) k)) ∈ E b
    by_cases z : hco (pG p) (tmG (oOff (pbM P))) (pA p) (pB p) (pC p) k = 0
    --> z : hco (pG p) (tmG (oOff (pbM P))) (pA p) (pB p) (pC p) k = 0
    · simp [z]
    --> z : ¬hco (pG p) (tmG (oOff (pbM P))) (pA p) (pB p) (pC p) k = 0
    refine Submodule.smul_mem _ _ (Submodule.subset_span ⟨_, _, _, _, _, fun e => ⟨?_, c1.resolve_left e.ne⟩, .trans ?_ c2, rfl⟩)
    --> e : P < 3  ⊢ Rd P (hop (pbM P) (pbV P) k)
    · unfold hop; split_ifs; /-> h✝ : k = 5  ⊢ Rd P (pbV P) -/ exacts [(rd e).2.1, (rd e).1]
    --> ⊢ label P (hia (pA p) k) (hia (pB p) k) (hic (pC p) k) = label P (pA p) (pB p) (pC p)
    have z3 : k = 3 → pA p ≠ 0 ∧ pB p ≠ 0 := fun e => by simpa [hco, e] using z
    have z4 : k = 4 → pC p - 1 ≠ 0 := fun e f => z (by simp [hco, e, f])
    clear * - z3 z4; unfold label hia hic; /-> ⊢ (if P < 3 then (((if k = 1 then pA p + 1 else if k = 3 then pA p - 1 else pA p) + 127 * if k = 1 then pB p + 1 else if k = 3 then pB p - 1 else pB p) + 64 * if k = 2 then pC p + 2 else if k = 4 then pC p - 2 else pC p) % 128 else (if k = 2 then pC p + 2 else if k = 4 then pC p - 2 else pC p) % 2) = if P < 3 then (pA p + 127 * pB p + 64 * pC p) % 128 else pC p % 2 -/ split_ifs <;> omega
  --> ⊢ ∀ b < pbNb P, ∀ (j : ℕ), (bu (pbOff P + b) j, lc (bn (pbOff P + b)) (bU (pbOff P + b) j) (bh (pbOff P + b))) ∈ Gr (opr (pbM P)) (opr (pbV P))
  · intro b hb j
    --> b : ℕ;  hb : b < pbNb P;  j : ℕ
    obtain ⟨b1, -, -, b3, -⟩ := B b hb
    --> b1 : bP (pbOff P + b) = P
    --> b3 : ∀ i < bn (pbOff P + b), (P = 3 ∨ shC (pG (bp (pbOff P + b) i)) = P) ∧ label P (pA (bp (pbOff P + b) i)) (pB (bp (pbOff P + b) i)) (pC (bp (pbOff P + b) i)) = bLab (pbOff P + b)
    simp only [bu, lc]; refine Gr_sum _ _ _ _ fun i hi => ?_
    --> i : ℕ;  hi : i ∈ range (bn (pbOff P + b))
    --> ⊢ (bf (pbOff P + b) i, bh (pbOff P + b) i) ∈ Gr (opr (pbM P)) (opr (pbV P))
    rw [bh, b1]; by_cases e : P < 3
    --> e : P < 3
    --> ⊢ (bf (pbOff P + b) i, hpr (pbM P) (pbV P) (bp (pbOff P + b) i)) ∈ Gr (opr (pbM P)) (opr (pbV P))
    · exact hpr_spec _ _ _ _ fun x => by rw [(b3 i (mem_range.1 hi)).1.resolve_left e.ne, ga_rr, mass_eq h e]
    --> e : ¬P < 3
    --> ⊢ (bf (pbOff P + b) i, hpr (pbM P) (pbV P) (bp (pbOff P + b) i)) ∈ Gr (opr (pbM P)) (opr (pbV P))
    · obtain rfl : P = 3 := by omega
      --> ⊢ (bf (pbOff 3 + b) i, hpr (pbM 3) (pbV 3) (bp (pbOff 3 + b) i)) ∈ Gr (opr (pbM 3)) (opr (pbV 3))
      exact hpr_spec _ _ _ 1 fun x => by simp [(f_probs h).1, opr0 h, f_unit h, ga]
  --> ⊢ ∀ b < pbNb P, ∀ (j : ℕ), br (pbOff P + b) j = tgt (pbOff P + b) j - ∑ s ∈ range (bns (pbOff P + b)), ⟪src (pbOff P + b) s, bu (pbOff P + b) j⟫ • src (pbOff P + b) s - lc (bn (pbOff P + b)) (bU (pbOff P + b) j) (bh (pbOff P + b))
  · intro b _ j; generalize pbOff P + b = B
    --> b : ℕ;  a✝ : b < pbNb P;  j B : ℕ
    --> ⊢ br B j = tgt B j - ∑ s ∈ range (bns B), ⟪src B s, bu B j⟫ • src B s - lc (bn B) (bU B j) (bh B)
    have e : ∀ s, ⟪src B s, bu B j⟫ = bSU B j s := fun s => by simp only [bSU_eq, bSU_d, skip0]; /-> s : ℕ  ⊢ ⟪src B s, bu B j⟫ = ↑(∑ x ∈ range (bnp B), bS B s x * bFU B j x) -/ exact (lcl fun k _ => bFU_spec h ..).symm
    rw [br]; congr 1; simp only [e]; ext x
    --> x : Space
    --> ⊢ (lc (bnp B) (bX B j) (bf B)) x = (tgt B j - ∑ x ∈ range (bns B), ↑(bSU B j x) • src B x) x
    simp only [H.sub_apply, H.sum_apply, H.smul_apply, tgt, src, lc_apply, bX_eq, bX_d, skip0, mul_sum]
    --> ⊢ ∑ x_1 ∈ range (bnp B), ↑(bV B j x_1 - ∑ x ∈ range (bns B), bS B x x_1 * bSU B j x) * (bf B x_1) x = ∑ m ∈ range (bnp B), ↑(bV B j m) * (bf B m) x - ∑ i ∈ range (bns B), ∑ i_1 ∈ range (bnp B), ↑(bSU B j i) * (↑(bS B i i_1) * (bf B i_1) x)
    rw [sum_comm, ← sum_sub_distrib]; push_cast; simp only [sub_mul, sum_mul]
    --> ⊢ ∑ x_1 ∈ range (bnp B), (↑(bV B j x_1) * (bf B x_1) x - ∑ i ∈ range (bns B), ↑(bS B i x_1) * ↑(bSU B j i) * (bf B x_1) x) = ∑ x_1 ∈ range (bnp B), (↑(bV B j x_1) * (bf B x_1) x - ∑ x_2 ∈ range (bns B), ↑(bSU B j x_2) * (↑(bS B x_2 x_1) * (bf B x_1) x))
    exact sumc fun i _ => congrArg _ (sumc fun s _ => by ring)

lemma cover {α β : Type} (s : Finset α) (t : Finset β) (f : α → ℝ) (g : β → ℝ) (d : β → α) (h0 : ∀ b, 0 ≤ g b) (h : ∀ a ∈ s, ∃ b ∈ t, d b = a ∧ f a = g b) : ∑ a ∈ s, f a ≤ ∑ b ∈ t, g b := by
  classical
  refine (sum_le_sum fun a ha => ?_).trans (sum_fiberwise_le_sum_of_sum_fiber_nonneg (g := d) fun _ _ => sum_nonneg fun b _ => h0 b)
  --> a : α;  ha : a ∈ s  ⊢ f a ≤ ∑ x ∈ t with d x = a, g x
  obtain ⟨b, p, q, r⟩ := h a ha
  --> b : β;  p : b ∈ t;  q : d b = a;  r : f a = g b
  exact r.trans_le (single_le_sum (fun b _ => h0 b) (mem_filter.2 ⟨p, q⟩))
lemma sum_dm {M : Type*} [AddCommMonoid M] (m n : ℕ) (f : ℕ → ℕ → M) : ∑ p ∈ range (m * n), f (p / n) (p % n) = ∑ i ∈ range m, ∑ j ∈ range n, f i j := by
  induction m with
  | zero => simp
  | succ m ih =>
    rw [add_one_mul, sum_range_add, ih, sum_range_succ]; congr 1
    exact sumc fun j hj => by rw [mul_comm, Nat.mul_add_div (by omega), Nat.mul_add_mod, Nat.div_eq_of_lt hj, Nat.mod_eq_of_lt hj]; rfl
lemma decode (g) {a b c} (ha : a < 32) (hb : b < 32) (hc : c < 32) : pG (code g a b c) = g ∧ pA (code g a b c) = a ∧ pB (code g a b c) = b ∧ pC (code g a b c) = c := by
  unfold pG pA pB pC code; /-> ⊢ (g * 32768 + a * 1024 + b * 32 + c) / 32768 = g ∧ (g * 32768 + a * 1024 + b * 32 + c) / 1024 % 32 = a ∧ (g * 32768 + a * 1024 + b * 32 + c) / 32 % 32 = b ∧ (g * 32768 + a * 1024 + b * 32 + c) % 32 = c -/ omega
lemma wick_mo (σ ρ : ℝ) (u v z : ℂ) (a b c) : W2 u v σ a b * W1 z ρ c = ∑ k ∈ range (min a b + 1), ∑ l ∈ range (c + 1), (w2c a b k * σ ^ k * (bin c l * wick1 ρ l) : ℝ) * (u ^ (a - k) * v ^ (b - k) * z ^ (c - l)) := by
  rw [W2_sum, W1_sum, sum_mul_sum]; /-> ⊢ ∑ i ∈ range (min a b + 1), ∑ j ∈ range (c + 1), ↑(a.choose i) * ↑(b.choose i) * ↑i.factorial * ↑σ ^ i * u ^ (a - i) * v ^ (b - i) * (↑(c.choose j) * W1 0 (↑ρ) j * z ^ (c - j)) = … -/ exact sumc fun k _ => sumc fun l _ => by simp [w2c, bin, fac, wick1_eq]; /-> k : ℕ;  x✝¹ : k < min a b + 1;  l : ℕ;  x✝ : l < c + 1  ⊢ ↑(a.choose k) * ↑(b.choose k) * ↑k.factorial * ↑σ ^ k * u ^ (a - k) * v ^ (b - k) * (↑(c.choose l) * W1 0 (↑ρ) l * z ^ (c - l)) = ↑(a.choose k) * ↑(b.choose k) * ↑k.factorial * ↑σ ^ k * (↑(c.choose l) * W1 0 (↑ρ) l) * … -/ ring
lemma WW_lc (g) (C σ ρ : ℝ) {a b c} (ha : a < 32) (hb : b < 32) (hc : c < 32) : (C : ℂ) • pg (shl g) (WW σ ρ (a, b, c)) = lc ((min a b + 1) * (c + 1))
    (fun k => C * (w2c a b (k / (c+1)) * (-σ) ^ (k / (c+1)) * (bin c (k % (c+1)) * wick1 (-ρ) (k % (c+1))))) fun k => pr (code g (a - k / (c+1)) (b - k / (c+1)) (c - k % (c+1))) := by
  refine .trans ?_ (sum_dm _ _ fun k l => ((C * (w2c a b k * (-σ) ^ k * (bin c l * wick1 (-ρ) l)) : ℝ) : ℂ) • pr (code g (a - k) (b - k) (c - l))).symm
  --> ⊢ … = ∑ i ∈ range (min a b + 1), ∑ j ∈ range (c + 1), ↑(C * (w2c a b i * (-σ) ^ i * (bin c j * wick1 (-ρ) j))) • pr (code g (a - i) (b - i) (c - j))
  ext x; simp only [H.smul_apply, H.sum_apply, pg_apply, WW, map_mul, W2_map, W1_map, ev_C, ← Complex.ofReal_neg, wick_mo, sum_mul, mul_sum]
  --> x : Space
  --> ⊢ ∑ x_1 ∈ range (min a b + 1), ∑ i ∈ range (c + 1), ↑C * (↑(w2c a b x_1 * (-σ) ^ x_1 * (bin c i * wick1 (-ρ) i)) * ((ev (shl g).m x) (X 0) ^ (a - x_1) * (ev (shl g).m x) (X 1) ^ (b - x_1) * (ev (shl g).m x) (X 2) ^ (c - i)) * gz (shl g) x) = ∑ i ∈ range (min a b + 1), ∑ i_1 ∈ range (c + 1), ↑(C * (w2c a b i * (-σ) ^ i * (bin c i_1 * wick1 (-ρ) i_1))) * (pr (code g (a - i) (b - i) (c - i_1))) x
  refine sumc fun k _ => sumc fun l _ => ?_
  --> k : ℕ;  x✝¹ : k < min a b + 1;  l : ℕ;  x✝ : l < c + 1
  --> ⊢ ↑C * (↑(w2c a b k * (-σ) ^ k * (bin c l * wick1 (-ρ) l)) * ((ev (shl g).m x) (X 0) ^ (a - k) * (ev (shl g).m x) (X 1) ^ (b - k) * (ev (shl g).m x) (X 2) ^ (c - l)) * gz (shl g) x) = ↑(C * (w2c a b k * (-σ) ^ k * (bin c l * wick1 (-ρ) l))) * (pr (code g (a - k) (b - k) (c - l))) x
  simp [pr, decode g (a := a - k) (b := b - k) (c := c - l) (by omega) (by omega) (by omega), prim_apply, mo, Sh.m]; /-> ⊢ ↑C * (↑(w2c a b k) * (-↑σ) ^ k * (↑(bin c l) * ↑(wick1 (-ρ) l)) * ((co 0 x - ↑(cen (shC g))) ^ (a - k) * (co 1 x - ↑(cen (shC g))) ^ (b - k) * co 2 x ^ (c - l)) * gz (shl g) x) = ↑C * (↑(w2c a b k) * (-↑σ) ^ k * (↑(bin c l) * ↑(wick1 (-ρ) l))) * ((co 0 x - ↑(cen (shC g))) ^ (a - k) * (co 1 x - ↑(cen (shC g))) ^ (b - k) * co 2 x ^ (c - l) * gz (shl g) x) -/ ring
lemma src_eq (h : Facts) {P b s} (hP : P < 4) (hb : b < pbNb P) (hs : s < bns (pbOff P + b)) :
    src (pbOff P + b) s = lc (slen (pbOff P + b) s) (fun k => scoef (pbOff P + b) s k) fun k => pr (sprim (pbOff P + b) s k) := by
  rw [src, funext (bS_eq _ _)]; /-> ⊢ lc (bnp (pbOff P + b)) (bS_d (pbOff P + b) s) (bf (pbOff P + b)) = … -/ exact scatter ((f_blocks h P hP b hb).2.2.2.2 s hs)
lemma gprod (m n) (a g b k : ℕ → ℝ) (r : ℝ) : ∑ i ∈ range m, ∑ j ∈ range n, a i * b j * Real.exp (-(g i + k j) * r) = (∑ i ∈ range m, a i * Real.exp (-g i * r)) * ∑ j ∈ range n, b j * Real.exp (-k j * r) := by
  rw [sum_mul_sum]; /-> ⊢ … = ∑ i ∈ range m, ∑ j ∈ range n, a i * Real.exp (-g i * r) * (b j * Real.exp (-k j * r)) -/ exact sumc fun i _ => sumc fun j _ => by rw [neg_add, add_mul, Real.exp_add]; /-> i : ℕ;  x✝¹ : i < m;  j : ℕ;  x✝ : j < n  ⊢ a i * b j * (Real.exp (-g i * r) * Real.exp (-k j * r)) = … -/ ring
def RR (P : ℕ) (f : H) : ℝ := ∑ b ∈ range (pbNb P), ∑ s ∈ range (bns (pbOff P + b) - bnc (pbOff P + b)), ov (src (pbOff P + b) (bnc (pbOff P + b) + s)) f
lemma stage1 (h : Facts) {P} (hP : P < 3) {ψ} (hψ : ψ ∈ Dom) : 0 ≤ Q (opr (pbM P)) (opr (pbV P)) ψ + RR P ψ.1 := by
  have P4 : P < 4 := by omega
  have e : ∀ f, SS P f = VV P f + RR P f := fun f => by
    --> f : H  ⊢ SS P f = VV P f + RR P f
    rw [VV, RR, ← sum_add_distrib]; refine sumc fun b hb => ?_
    --> b : ℕ;  hb : b < pbNb P
    --> ⊢ ∑ s ∈ range (bns (pbOff P + b)), ov (src (pbOff P + b) s) f = ∑ s ∈ range (bnc (pbOff P + b)), ov (tgt (pbOff P + b) s) f + ∑ s ∈ range (bns (pbOff P + b) - bnc (pbOff P + b)), ov (src (pbOff P + b) (bnc (pbOff P + b) + s)) f
    conv_lhs => rw [← Nat.add_sub_cancel' (f_rough h P hP b hb).1, sum_range_add]
    --> ⊢ ∑ x ∈ range (bnc (pbOff P + b)), ov (src (pbOff P + b) x) f + ∑ x ∈ …, ov (src (pbOff P + b) (bnc (pbOff P + b) + x)) f = ∑ s ∈ range (bnc (pbOff P + b)), ov (tgt (pbOff P + b) s) f + ∑ s ∈ range (bns (pbOff P + b) - bnc (pbOff P + b)), …
    congr 1; /-> ⊢ ∑ x ∈ range (bnc (pbOff P + b)), ov (src (pbOff P + b) x) f = ∑ s ∈ range (bnc (pbOff P + b)), ov (tgt (pbOff P + b) s) f -/ simp only [tgt, src, lc, bV, (f_blocks h P P4 b hb).1, if_pos hP]
  suffices VV P ψ.1 ≤ Q (opr (pbM P)) (opr (pbV P)) ψ + SS P ψ.1 by linarith [e ψ.1]
  obtain ⟨-, -, cV, cW, cs⟩ := (f_probs h).2.2.2 P hP
  --> cV : conc (pbV P) P = 0;  cW : conc (pbW P) P = 0
  --> cs : ∑ z ∈ range (pbZ P), znC P z ≤ tco (oOff (pbM P))
  have w0 : ∀ z, 0 ≤ znW P z := fun z => abs_nonneg _
  have c0 : ∀ z, 0 ≤ znC P z := fun z => abs_nonneg _
  let m (z : ℕ) : RM := znC P z • gaM (shl (znS P z)).X _ _ (w0 z) (w0 z)
  let V (z : ℕ) : RM := m z * (znG P z • r2M (shl (znS P z)).X - znE P z • 1)
  have hm : ∀ z < pbZ P, ∀ x, (m z).1 x = znC P z * Real.exp (-znW P z * rr P x ^ 2) := fun z hz x => by
    --> z : ℕ;  hz : z < pbZ P;  x : Space  ⊢ ↑(m z) x = znC P z * Real.exp (-znW P z * rr P x ^ 2)
    change _ * ga (cen _) _ _ _ = _; /-> ⊢ znC P z * ga (cen (shC (znS P z))) (znW P z) (znW P z) x = znC P z * Real.exp (-znW P z * rr P x ^ 2) -/ rw [(f_zones h P hP z hz).1, ga_rr]
  refine stage h P4 (opr (pbV P) - ∑ z ∈ range (pbZ P), V z) (fun x => ?_) (fun ψ hψ => ?_) hψ
  --> x : Space  ⊢ 1 ≤ ↑(opr (pbW P)) x * ↑(opr (pbV P) - ∑ z ∈ range (pbZ P), V z) x
  · have := radial 4 (zr_K P) (zr_L P) zr_n (zr_c P) (zr_g P) (zr_grid P) (zr_cells P) (zr_lead P) (f_zr_ok h P hP) _ (rr_pos P x)
    --> this : 0 ≤ ∑ j ∈ range 4, rr P x ^ zr_n j * ∑ k ∈ range (zr_K P j), ∑ l ∈ range (zr_L P j), zr_c P j k l * Real.exp (-zr_g P j k l * rr P x ^ 2)
    simp only [sum_range_succ, sum_range_zero, zr_K, zr_L, zr_n, zr_c, zr_g, Nat.reduceEqDiff, if_true, if_false, gprod, ← opr_rad cV hP, ← opr_rad cW hP, neg_zero, zero_mul, Real.exp_zero] at this
    --> this : 0 ≤ 0 + rr P x ^ 0 * (↑(opr (pbV P)) x * ↑(opr (pbW P)) x) + rr P x ^ 0 * ((∑ i ∈ range (pbZ P), znC P i * znE P i * Real.exp (-znW P i * rr P x ^ 2)) * ↑(opr (pbW P)) x) + rr P x ^ 2 * ((∑ i ∈ range (pbZ P), -(znC P i * znG P i) * Real.exp (-znW P i * rr P x ^ 2)) * ↑(opr (pbW P)) x) + rr P x ^ 0 * (0 + (0 + -1 * 1))
    have k : ∑ z ∈ range (pbZ P), (V z).1 x = -∑ z ∈ range (pbZ P), (znC P z * znE P z * Real.exp (-znW P z * rr P x ^ 2) + rr P x ^ 2 * (-(znC P z * znG P z) * Real.exp (-znW P z * rr P x ^ 2))) := by
      rw [← sum_neg_distrib]; refine sumc fun z hz => ?_
      --> z : ℕ;  hz : z < pbZ P  ⊢ ↑(V z) x = -…
      change (m z).1 x * (znG P z * (rho2 (cen _) x + x 2 * x 2) - znE P z * 1) = _
      --> ⊢ ↑(m z) x * (znG P z * (rho2 (cen (shC (znS P z))) x + x.ofLp 2 * x.ofLp 2) - znE P z * 1) = …
      rw [hm z hz, (f_zones h P hP z hz).1, rr_sq]; /-> ⊢ znC P z * Real.exp (-znW P z * (rho2 (cen P) x + x.ofLp 2 ^ 2)) * (znG P z * (rho2 (cen P) x + x.ofLp 2 * x.ofLp 2) - znE P z * 1) = -(znC P z * znE P z * Real.exp (-znW P z * (rho2 (cen P) x + x.ofLp 2 ^ 2)) + (rho2 (cen P) x + x.ofLp 2 ^ 2) * (-(znC P z * znG P z) * Real.exp (-znW P z * (rho2 (cen P) x + x.ofLp 2 ^ 2)))) -/ ring
    rw [Subalgebra.coe_sub, Pi.sub_apply, RM_sum, k, sum_add_distrib, ← mul_sum]; /-> ⊢ 1 ≤ ↑(opr (pbW P)) x * (↑(opr (pbV P)) x - -(∑ x_1 ∈ range (pbZ P), znC P x_1 * znE P x_1 * Real.exp (-znW P x_1 * rr P x ^ 2) + rr P x ^ 2 * ∑ i ∈ range (pbZ P), -(znC P i * znG P i) * Real.exp (-znW P i * rr P x ^ 2))) -/ linear_combination this
  --> hψ✝ : ψ✝ ∈ Dom
  --> ⊢ (wn ψ.1) (opr (pbV P) - ∑ z ∈ range (pbZ P), V z) ≤ Q (opr (pbM P)) (opr (pbV P)) ψ + SS P ψ.1
  have q1 := Q_mono (m := ∑ z ∈ range (pbZ P), m z) (m' := opr (pbM P)) (V := opr (pbV P)) (fun x => by
    --> x : Space  ⊢ ↑(∑ z ∈ range (pbZ P), m z) x ≤ ↑(opr (pbM P)) x
    rw [RM_sum, mass_eq h hP]; refine le_trans ?_ (mul_le_mul_of_nonneg_right cs (Real.exp_nonneg _))
    --> ⊢ ∑ i ∈ range (pbZ P), ↑(m i) x ≤ (∑ z ∈ range (pbZ P), znC P z) * Real.exp (-tmG (oOff (pbM P)) * rr P x ^ 2)
    rw [sum_mul]; refine suml fun z hz => ?_
    --> z : ℕ;  hz : z < pbZ P  ⊢ ↑(m z) x ≤ znC P z * Real.exp (-tmG (oOff (pbM P)) * rr P x ^ 2)
    rw [hm z hz]; have := c0 z; have := (f_zones h P hP z hz).2.1; gcongr) (fun x => le_rfl) ψ
  --> q1 : Q (∑ z ∈ range (pbZ P), m z) (opr (pbV P)) ψ ≤ Q (opr (pbM P)) (opr (pbV P)) ψ
  rw [Q_sub _ _ (∑ z ∈ range (pbZ P), V z), Q_sum] at q1
  --> q1 : ∑ i ∈ range (pbZ P), Q (m i) (V i) ψ + (wn ψ.1) (opr (pbV P) - ∑ z ∈ range (pbZ P), V z) ≤ Q (opr (pbM P)) (opr (pbV P)) ψ
  let low (z : ℕ) := (range (znN P z) ×ˢ range (znN P z) ×ˢ range (znN P z)).filter fun n => zlev P z n.1 n.2.1 n.2.2 < znE P z
  have q2 := sum_nonneg fun z (hz : z ∈ range (pbZ P)) =>
    have Z := f_zones h P hP z (mem_range.1 hz)
    zone (shl (znS P z)) (znE P z) (w0 z) (sub_add_cancel (shA _) _).symm (sub_add_cancel (shG _) _).symm Z.2.2.1 Z.2.2.2.1 (c0 z) (le_of_max_le_left Z.2.2.2.2.1) (le_of_max_le_right Z.2.2.2.2.1) (low z) (by
      --> z : ℕ;  hz : z ∈ range (pbZ P)
      --> ⊢ ∀ (n : ℕ × ℕ × ℕ), lev (shA (znS P z) - znW P z) (shG (znS P z) - znW P z) (znW P z) n < znE P z → n ∈ low z
      rintro ⟨a, b, c⟩ l
      --> a b c : ℕ;  l : lev (shA (znS P z) - znW P z) (shG (znS P z) - znW P z) (znW P z) (a, b, c) < znE P z
      --> ⊢ (a, b, c) ∈ low z
      obtain ⟨-, -, z1, z2, -, -, z3, z4, -⟩ := Z
      --> z1 : 13 / 20 ≤ 2 * (shA (znS P z) - znW P z);  z2 : 0 < shG (znS P z) - znW P z
      --> z3 : znE P z ≤ zlev P z 0 (znN P z) 0;  z4 : znE P z ≤ zlev P z 0 0 (znN P z)
      refine mem_filter.2 ⟨?_, l⟩
      --> ⊢ (a, b, c) ∈ range (znN P z) ×ˢ range (znN P z) ×ˢ range (znN P z)
      simp only [mem_product, mem_range, ← Nat.cast_lt (α := ℝ)]; simp only [zlev, level, lev, Nat.cast_zero] at l z3 z4
      --> l : (2 * (shA (znS P z) - znW P z) + 2 * znW P z + 13 / 20) * ↑a + (2 * (shA (znS P z) - znW P z) - 13 / 20) * (↑b + 1) + (2 * (shG (znS P z) - znW P z) + znW P z) * ↑c + (shG (znS P z) - znW P z) < znE P z
      --> z3 : znE P z ≤ (2 * (shA (znS P z) - znW P z) + 2 * znW P z + 13 / 20) * 0 + (2 * (shA (znS P z) - znW P z) - 13 / 20) * (↑(znN P z) + 1) + (2 * (shG (znS P z) - znW P z) + znW P z) * 0 + (shG (znS P z) - znW P z)
      --> z4 : znE P z ≤ (2 * (shA (znS P z) - znW P z) + 2 * znW P z + 13 / 20) * 0 + (2 * (shA (znS P z) - znW P z) - 13 / 20) * (0 + 1) + (2 * (shG (znS P z) - znW P z) + znW P z) * ↑(znN P z) + (shG (znS P z) - znW P z)
      --> ⊢ ↑a < ↑(znN P z) ∧ ↑b < ↑(znN P z) ∧ ↑c < ↑(znN P z)
      have w := w0 z
      --> w : 0 ≤ znW P z
      refine ⟨?_, ?_, ?_⟩ <;> refine lt_of_not_ge fun o => l.not_ge ?_
      --> o : ↑(znN P z) ≤ ↑a
      --> ⊢ znE P z ≤ (2 * (shA (znS P z) - znW P z) + 2 * znW P z + 13 / 20) * ↑a + (2 * (shA (znS P z) - znW P z) - 13 / 20) * (↑b + 1) + (2 * (shG (znS P z) - znW P z) + znW P z) * ↑c + (shG (znS P z) - znW P z)
      · linear_combination z3 + mul_le_mul_of_nonneg_left o (sub_nonneg.2 z1) + (b:ℝ) * z1 + (2 * a + c) * w + 2 * c * z2.le + 13 / 10 * Nat.cast_nonneg (α := ℝ) a
      --> o : ↑(znN P z) ≤ ↑b
      --> ⊢ znE P z ≤ (2 * (shA (znS P z) - znW P z) + 2 * znW P z + 13 / 20) * ↑a + (2 * (shA (znS P z) - znW P z) - 13 / 20) * (↑b + 1) + (2 * (shG (znS P z) - znW P z) + znW P z) * ↑c + (shG (znS P z) - znW P z)
      · linear_combination z3 + mul_le_mul_of_nonneg_left o (sub_nonneg.2 z1) + (a:ℝ) * z1 + (2 * a + c) * w + 2 * c * z2.le + 13 / 10 * Nat.cast_nonneg (α := ℝ) a
      --> o : ↑(znN P z) ≤ ↑c
      --> ⊢ znE P z ≤ (2 * (shA (znS P z) - znW P z) + 2 * znW P z + 13 / 20) * ↑a + (2 * (shA (znS P z) - znW P z) - 13 / 20) * (↑b + 1) + (2 * (shG (znS P z) - znW P z) + znW P z) * ↑c + (shG (znS P z) - znW P z)
      · linear_combination z4 + 2 * mul_le_mul_of_nonneg_left o z2.le + mul_le_mul_of_nonneg_left o w + (a + b : ℝ) * z1 + 2 * a * w + 13 / 10 * Nat.cast_nonneg (α := ℝ) a) hψ
  rw [sum_add_distrib] at q2
  suffices 0 ≤ ∑ z ∈ range (pbZ P), Q (m z) (V z) ψ + SS P ψ.1 by linarith only [this, q1]
  refine q2.trans (add_le_add le_rfl ?_)
  --> ⊢ ∑ x ∈ range (pbZ P), ∑ n ∈ low x, ‖⟪↑√(znC P x * (znE P x - lev (shA (znS P x) - znW P x) (shG (znS P x) - znW P x) (znW P x) n) / WN (2 * (shA (znS P x) - znW P x) + znW P x) (2 * (shG (znS P x) - znW P x) + znW P x) n) • (pg (shl (znS P x))) (WW (1 / (2 * (shA (znS P x) - znW P x) + znW P x)) (1 / (2 * (2 * (shG (znS P x) - znW P x) + znW P x))) n), ψ.1⟫‖ ^ 2 ≤ SS P ψ.1
  rw [SS, sum_sigma', sum_sigma']
  refine cover _ _ _ _ (fun p => (fun t => ⟨pG t, pA t, pB t, pC t⟩) (tag (pbOff P + p.1) p.2)) (fun _ => sq_nonneg _) ?_
  rintro ⟨z, a, b, c⟩ k
  --> z a b c : ℕ;  k : ⟨z, (a, b, c)⟩ ∈ (range (pbZ P)).sigma low  ⊢ (long)
  simp only [mem_sigma, low, mem_filter, mem_product, mem_range] at k ⊢
  --> k : z < pbZ P ∧ (a < znN P z ∧ b < znN P z ∧ c < znN P z) ∧ zlev P z a b c < znE P z  ⊢ (long)
  obtain ⟨hz, ⟨ha, hb, hc⟩, l⟩ := k
  --> hz : z < pbZ P;  l : zlev P z a b c < znE P z;  ha : a < znN P z;  hb : b < znN P z;  hc : c < znN P z
  --> ⊢ (long)
  obtain ⟨-, -, -, -, -, n, -, -, Z⟩ := f_zones h P hP z hz
  --> n : znN P z ≤ 32
  --> Z : ∀ a < znN P z, ∀ b < znN P z, ∀ c < znN P z, znE P z ≤ zlev P z a b c ∨ znB P z a b c < pbNb P ∧ znI P z a b c < bnc (pbOff P + znB P z a b c) ∧ tag (pbOff P + znB P z a b c) (znI P z a b c) = code z a b c
  --> ⊢ (long)
  obtain ⟨t1, t2, t3⟩ := (Z a ha b hb c hc).resolve_left l.not_ge
  --> t1 : znB P z a b c < pbNb P;  t2 : znI P z a b c < bnc (pbOff P + znB P z a b c)
  --> t3 : tag (pbOff P + znB P z a b c) (znI P z a b c) = code z a b c  ⊢ (long)
  have t4 := t2.trans_le (f_rough h P hP _ t1).1
  --> t4 : znI P z a b c < bns (pbOff P + znB P z a b c)  ⊢ (long)
  have d := decode z (ha.trans_le n) (hb.trans_le n) (hc.trans_le n)
  --> d : pG (code z a b c) = z ∧ pA (code z a b c) = a ∧ pB (code z a b c) = b ∧ pC (code z a b c) = c
  --> ⊢ (long)
  refine ⟨⟨_, _⟩, ⟨t1, t4⟩, by simp only [t3, d], congrArg (ov · ψ.1) ?_⟩
  rw [src_eq h P4 t1 t4]; simp only [slen, scoef, sprim, (f_blocks h P P4 _ t1).1, hP, t2, t3, d, and_self, if_true]
  exact WW_lc _ _ _ _ (ha.trans_le n) (hb.trans_le n) (hc.trans_le n)

theorem stage2 (h : Facts) {ψ} (hψ : ψ ∈ Dom) : VV 3 ψ.1 ≤ Q 1 (opr (pbV 3)) ψ + SS 3 ψ.1 := by
  have m1 : opr (pbM 3) = 1 := by rw [(f_probs h).1, opr0 h]
  rw [← m1]; refine stage h (by omega) (opr (pbV 3) - ∑ P ∈ range 3, opr (pbV P)) (fun x => ?_) (fun ψ hψ => ?_) hψ
  --> x : Space  ⊢ 1 ≤ ↑(opr (pbW 3)) x * ↑(opr (pbV 3) - ∑ P ∈ range 3, opr (pbV P)) x
  · have k : ∀ P < 3, (if P = 0 then 1 else 0) ≤ (rpart (pbV 3) (fun k => tco (oOff (pbV 3) + k)) P x - (opr (pbV P)).1 x) * ∑ k ∈ range (oLen (mr_W P)), tco (oOff (mr_W P) + k) * Real.exp (-tmG (oOff (mr_W P) + k) * rr P x ^ 2) := fun P hP => by
      --> P : ℕ;  hP : P < 3
      --> ⊢ (if P = 0 then 1 else 0) ≤ (rpart (pbV 3) (fun k => tco (oOff (pbV 3) + k)) P x - ↑(opr (pbV P)) x) * ∑ k ∈ range (oLen (mr_W P)), tco (oOff (mr_W P) + k) * Real.exp (-tmG (oOff (mr_W P) + k) * rr P x ^ 2)
      have := radial 3 (mr_K P) (mr_L P) mr_n (mr_c P) (mr_g P) (mr_grid P) (mr_cells P) (mr_lead P) (f_mr_ok h P hP) _ (rr_pos P x)
      --> this : 0 ≤ ∑ j ∈ range 3, rr P x ^ mr_n j * ∑ k ∈ range (mr_K P j), ∑ l ∈ range (mr_L P j), mr_c P j k l * Real.exp (-mr_g P j k l * rr P x ^ 2)
      simp only [sum_range_succ, sum_range_zero, mr_K, mr_L, mr_n, mr_c, mr_g, Nat.reduceEqDiff, if_true, if_false, gprod, neg_zero, zero_mul, Real.exp_zero] at this
      simp only [neg_mul (tco _), sum_neg_distrib, ← opr_rad ((f_probs h).2.2.2 P hP).2.2.1 hP] at this
      rw [rpart]; by_cases e : P = 0
      --> e : P = 0
      --> ⊢ (if P = 0 then 1 else 0) ≤ (∑ k ∈ range (oLen (pbV 3)), (if tmC (oOff (pbV 3) + k) = P then tco (oOff (pbV 3) + k) else 0) * Real.exp (-tmG (oOff (pbV 3) + k) * rr P x ^ 2) - ↑(opr (pbV P)) x) * …
      · rw [if_pos e] at this ⊢; rw [show (1.0 : ℝ) = 1 by norm_num] at this; /-> ⊢ 1 ≤ (∑ k ∈ range (oLen (pbV 3)), (if tmC (oOff (pbV 3) + k) = P then tco (oOff (pbV 3) + k) else 0) * Real.exp (-tmG (oOff (pbV 3) + k) * rr P x ^ 2) - ↑(opr (pbV P)) x) * ∑ k ∈ range (oLen (mr_W P)), tco (oOff (mr_W P) + k) * Real.exp (-tmG (oOff (mr_W P) + k) * rr P x ^ 2) -/ linear_combination this
      --> e : ¬P = 0
      --> ⊢ (if P = 0 then 1 else 0) ≤ (∑ k ∈ range (oLen (pbV 3)), (if tmC (oOff (pbV 3) + k) = P then tco (oOff (pbV 3) + k) else 0) * Real.exp (-tmG (oOff (pbV 3) + k) * rr P x ^ 2) - ↑(opr (pbV P)) x) * …
      · rw [if_neg e] at this ⊢; /-> ⊢ 0 ≤ (∑ k ∈ range (oLen (pbV 3)), (if tmC (oOff (pbV 3) + k) = P then tco (oOff (pbV 3) + k) else 0) * Real.exp (-tmG (oOff (pbV 3) + k) * rr P x ^ 2) - ↑(opr (pbV P)) x) * ∑ k ∈ range (oLen (mr_W P)), tco (oOff (mr_W P) + k) * Real.exp (-tmG (oOff (mr_W P) + k) * rr P x ^ 2) -/ linear_combination this
    have k0 := k 0 (by omega); have k1 := k 1 (by omega); have k2 := k 2 (by omega)
    --> k0 : (if 0 = 0 then 1 else 0) ≤ (rpart (pbV 3) (fun k => tco (oOff (pbV 3) + k)) 0 x - ↑(opr (pbV 0)) x) * ∑ k ∈ range (oLen (mr_W 0)), tco (oOff (mr_W 0) + k) * Real.exp (-tmG (oOff (mr_W 0) + k) * rr 0 x ^ 2)
    --> k1 : (if 1 = 0 then 1 else 0) ≤ (rpart (pbV 3) (fun k => tco (oOff (pbV 3) + k)) 1 x - ↑(opr (pbV 1)) x) * ∑ k ∈ range (oLen (mr_W 1)), tco (oOff (mr_W 1) + k) * Real.exp (-tmG (oOff (mr_W 1) + k) * rr 1 x ^ 2)
    --> k2 : (if 2 = 0 then 1 else 0) ≤ (rpart (pbV 3) (fun k => tco (oOff (pbV 3) + k)) 2 x - ↑(opr (pbV 2)) x) * ∑ k ∈ range (oLen (mr_W 2)), tco (oOff (mr_W 2) + k) * Real.exp (-tmG (oOff (mr_W 2) + k) * rr 2 x ^ 2)
    simp only [mr_W, if_true, ← opr_rad (f_probs h).2.1 (by omega)] at k0
    --> k0 : 1 ≤ (rpart (pbV 3) (fun k => tco (oOff (pbV 3) + k)) 0 x - ↑(opr (pbV 0)) x) * ↑(opr (pbW 3)) x
    simp [mr_W, f_unit h] at k1 k2
    --> k1 : ↑(opr (pbV 1)) x ≤ rpart (pbV 3) (fun k => tco (oOff (pbV 3) + k)) 1 x
    --> k2 : ↑(opr (pbV 2)) x ≤ rpart (pbV 3) (fun k => tco (oOff (pbV 3) + k)) 2 x
    have k3 := rpart_le (f_shares h).2 x
    --> k3 : ∑ P ∈ range 3, rpart (pbV 3) (fun k => tco (oOff (pbV 3) + k)) P x ≤ ∑ k ∈ range (oLen (pbV 3)), tco (oOff (pbV 3) + k) * tg (oOff (pbV 3) + k) x
    rw [← opr_apply, sum3] at k3
    --> k3 : rpart (pbV 3) (fun k => tco (oOff (pbV 3) + k)) 0 x + rpart (pbV 3) (fun k => tco (oOff (pbV 3) + k)) 1 x + rpart (pbV 3) (fun k => tco (oOff (pbV 3) + k)) 2 x ≤ ↑(opr (pbV 3)) x
    have := weight_pos h (P := 3) (by omega) x
    --> this : 0 < ↑(opr (pbW 3)) x
    rw [Subalgebra.coe_sub, Pi.sub_apply, RM_sum, sum3]; /-> ⊢ 1 ≤ ↑(opr (pbW 3)) x * (↑(opr (pbV 3)) x - (↑(opr (pbV 0)) x + ↑(opr (pbV 1)) x + ↑(opr (pbV 2)) x)) -/ linarith only [k0, mul_le_mul_of_nonneg_left (add_le_add (add_le_add k1 k2) k3) this.le]
  --> hψ✝ : ψ✝ ∈ Dom
  --> ⊢ (wn ψ.1) (opr (pbV 3) - ∑ P ∈ range 3, opr (pbV P)) ≤ Q (opr (pbM 3)) (opr (pbV 3)) ψ + SS 3 ψ.1
  have q1 := Q_mono (m := ∑ P ∈ range 3, opr (pbM P)) (m' := opr (pbM 3)) (V := opr (pbV 3)) (fun x => by
    --> x : Space  ⊢ ↑(∑ P ∈ range 3, opr (pbM P)) x ≤ ↑(opr (pbM 3)) x
    obtain ⟨i, hi, i1, i2⟩ : ∃ i : ℕ, i < 2001 ∧ (i ≠ 0 → i ≤ (x 0 + 10) * 100) ∧ (i ≠ 2000 → (x 0 + 10) * 100 < i + 1) :=
      ⟨min ⌊(x 0 + 10) * 100⌋₊ 2000, by omega, fun e => (Nat.le_floor_iff' e).1 (min_le_left _ _), fun e => by rw [min_eq_left (by omega)]; /-> e : min ⌊(x.ofLp 0 + 10) * 100⌋₊ 2000 ≠ 2000  ⊢ (x.ofLp 0 + 10) * 100 < ↑⌊(x.ofLp 0 + 10) * 100⌋₊ + 1 -/ exact Nat.lt_floor_add_one _⟩
    rw [RM_sum, m1]; refine le_trans (suml fun P hP => ?_) ((f_shares h).1 i hi)
    --> P : ℕ;  hP : P < 3  ⊢ ↑(opr (pbM P)) x ≤ share P i
    have c : 0 ≤ tco (oOff (pbM P)) := le_trans (sum_nonneg fun z _ => abs_nonneg _) ((f_probs h).2.2.2 P hP).2.2.2.2
    have g := tmG_pos (oOff (pbM P))
    --> g : 0 ≤ tmG (oOff (pbM P))
    have r := abs_le_of_sq_le_sq' (a := x 0 - cen P) (by rw [rr_sq, rho2]; linarith [sq_nonneg (x 1), sq_nonneg (x 2)]) (rr_pos P x)
    --> r : -rr P x ≤ x.ofLp 0 - cen P ∧ x.ofLp 0 - cen P ≤ rr P x
    simp only [mass_eq h hP, share, neg_mul]; gcongr
    --> ⊢ max 0 (max (if i = 0 then 0 else ↑i / 100 - 10 - cen P) (if i = 2000 then 0 else cen P - ((↑i + 1) / 100 - 10))) ≤ rr P x
    refine max_le (rr_pos _ _) (max_le ?_ ?_) <;> split_ifs with e
    --> e : i = 0  ⊢ 0 ≤ rr P x
    exacts [rr_pos _ _, by linarith [i1 e, r.2], rr_pos _ _, by linarith [i2 e, r.1]]) (fun x => le_rfl) ψ
  --> q1 : Q (∑ P ∈ range 3, opr (pbM P)) (opr (pbV 3)) ψ ≤ Q (opr (pbM 3)) (opr (pbV 3)) ψ
  rw [Q_sub _ _ (∑ P ∈ range 3, opr (pbV P)), Q_sum] at q1
  --> q1 : ∑ i ∈ range 3, Q (opr (pbM i)) (opr (pbV i)) ψ + (wn ψ.1) (opr (pbV 3) - ∑ P ∈ range 3, opr (pbV P)) ≤ Q (opr (pbM 3)) (opr (pbV 3)) ψ
  have q2 := sum_nonneg fun P hP => stage1 h (mem_range.1 hP) hψ
  --> q2 : 0 ≤ ∑ i ∈ range 3, (Q (opr (pbM i)) (opr (pbV i)) ψ + RR i ψ.1)
  rw [sum_add_distrib] at q2
  --> q2 : 0 ≤ ∑ x ∈ range 3, Q (opr (pbM x)) (opr (pbV x)) ψ + ∑ x ∈ range 3, RR x ψ.1
  suffices ∑ P ∈ range 3, RR P ψ.1 ≤ SS 3 ψ.1 by linarith only [this, q1, q2]
  simp only [RR, SS, sum_sigma']
  --> ⊢ ∑ x ∈ (range 3).sigma fun a => (range (pbNb a)).sigma fun a_1 => range (bns (pbOff a + a_1) - bnc (pbOff a + a_1)), ov (src (pbOff x.fst + x.snd.fst) (bnc (pbOff x.fst + x.snd.fst) + x.snd.snd)) ψ.1 ≤ ∑ x ∈ (range (pbNb 3)).sigma fun a => range (bns (pbOff 3 + a)), ov (src (pbOff 3 + x.fst) x.snd) ψ.1
  refine cover _ _ _ _ (fun p => (fun t => ⟨rP t, rB t, rS t⟩) (tag (pbOff 3 + p.1) p.2)) (fun _ => sq_nonneg _) ?_
  --> ⊢ ∀ a ∈ …, ∃ b ∈ …, (fun t => ⟨rP t, ⟨rB t, rS t⟩⟩) (tag (pbOff 3 + b.fst) b.snd) = a ∧ ov (src (pbOff a.fst + a.snd.fst) (bnc (pbOff a.fst + a.snd.fst) + a.snd.snd)) ψ.1 = ov (src (pbOff 3 + b.fst) b.snd) ψ.1
  rintro ⟨P, b, s⟩ k
  --> P b s : ℕ
  --> k : ⟨P, ⟨b, s⟩⟩ ∈ (range 3).sigma fun a => (range (pbNb a)).sigma fun a_1 => range (bns (pbOff a + a_1) - bnc (pbOff a + a_1))
  --> ⊢ ∃ b_1 ∈ …, (fun t => ⟨rP t, ⟨rB t, rS t⟩⟩) (tag (pbOff 3 + b_1.fst) b_1.snd) = ⟨P, ⟨b, s⟩⟩ ∧ ov (src (pbOff ⟨P, ⟨b, s⟩⟩.fst + ⟨P, ⟨b, s⟩⟩.snd.fst) (bnc (pbOff ⟨P, ⟨b, s⟩⟩.fst + ⟨P, ⟨b, s⟩⟩.snd.fst) + ⟨P, ⟨b, s⟩⟩.snd.snd)) ψ.1 = ov (src (pbOff 3 + b_1.fst) b_1.snd) ψ.1
  simp only [mem_sigma, mem_range] at k ⊢
  --> k : P < 3 ∧ b < pbNb P ∧ s < bns (pbOff P + b) - bnc (pbOff P + b)
  --> ⊢ ∃ b_1, (b_1.fst < pbNb 3 ∧ b_1.snd < bns (pbOff 3 + b_1.fst)) ∧ ⟨rP (tag (pbOff 3 + b_1.fst) b_1.snd), ⟨rB (tag (pbOff 3 + b_1.fst) b_1.snd), rS (tag (pbOff 3 + b_1.fst) b_1.snd)⟩⟩ = ⟨P, ⟨b, s⟩⟩ ∧ ov (src (pbOff P + b) (bnc (pbOff P + b) + s)) ψ.1 = …
  obtain ⟨hP, hb, hs⟩ := k
  --> hP : P < 3;  hb : b < pbNb P;  hs : s < bns (pbOff P + b) - bnc (pbOff P + b)
  obtain ⟨t1, t2, t3, t4, t5, t6⟩ := (ite_ne_right_iff.1 (ne_of_eq_of_ne ((f_rough h P hP b hb).2 s hs) one_ne_zero)).1
  --> t1 : rP (tag (pbOff P + b) (bnc (pbOff P + b) + s)) = P
  --> t2 : rB (tag (pbOff P + b) (bnc (pbOff P + b) + s)) = b
  --> t3 : rS (tag (pbOff P + b) (bnc (pbOff P + b) + s)) = s
  --> t4 : rB2 (tag (pbOff P + b) (bnc (pbOff P + b) + s)) < pbNb 3
  --> t5 : rS2 (tag (pbOff P + b) (bnc (pbOff P + b) + s)) < bns (pbOff 3 + rB2 (tag (pbOff P + b) (bnc (pbOff P + b) + s)))
  --> t6 : tag (pbOff 3 + rB2 (tag (pbOff P + b) (bnc (pbOff P + b) + s))) (rS2 (tag (pbOff P + b) (bnc (pbOff P + b) + s))) = tag (pbOff P + b) (bnc (pbOff P + b) + s)
  refine ⟨⟨_, _⟩, ⟨t4, t5⟩, by simp only [t6, t1, t2, t3], congrArg (ov · ψ.1) ?_⟩
  --> ⊢ src (pbOff P + b) (bnc (pbOff P + b) + s) = src (pbOff 3 + ⟨rB2 (tag (pbOff P + b) (bnc (pbOff P + b) + s)), rS2 (tag (pbOff P + b) (bnc (pbOff P + b) + s))⟩.fst) ⟨rB2 (tag (pbOff P + b) (bnc (pbOff P + b) + s)), rS2 (tag (pbOff P + b) (bnc (pbOff P + b) + s))⟩.snd
  rw [src_eq h (by omega) t4 t5, src_eq h (by omega) hb (by omega)]
  --> ⊢ (lc (slen (pbOff P + b) (bnc (pbOff P + b) + s)) (fun k => scoef (pbOff P + b) (bnc (pbOff P + b) + s) k) fun k => pr (sprim (pbOff P + b) (bnc (pbOff P + b) + s) k)) = lc (slen (pbOff 3 + …) (rS2 …)) (fun k => scoef (pbOff 3 + …) (rS2 …) k) fun k => pr (sprim (pbOff 3 + rB2 (tag (pbOff P + b) (bnc (pbOff P + b) + s))) (rS2 (tag (pbOff P + b) (bnc (pbOff P + b) + s))) k)
  simp [slen, scoef, sprim, (f_blocks h 3 (by omega) _ t4).1, t6]

def dm (φ : ℕ → H) (f : H) (m n : ℕ) : ℝ := inner ℝ ⟪φ m, f⟫ ⟪φ n, f⟫
lemma L2_congr {n g} {F G : ℕ → ℕ → ℝ} (h : ∀ i < n, ∀ j < n, F i j = G i j) : L2 n g F = L2 n g G := sumc fun i a => sumc fun j b => by rw [h i a j b]
lemma inner_lcs {E : Type*} [SeminormedAddCommGroup E] [InnerProductSpace ℝ E] (n) (c d : ℕ → ℝ) (u v : ℕ → E) :
    inner ℝ (∑ i ∈ range n, c i • u i) (∑ i ∈ range n, d i • v i) = L2 n (fun i j => inner ℝ (u i) (v j)) fun i j => c i * d j := by
  rw [inner_sums]; /-> ⊢ ∑ i ∈ range n, ∑ j ∈ range n, inner ℝ (c i • u i) (d j • v j) = … -/ exact sumc fun i _ => sumc fun j _ => by rw [real_inner_smul_left, real_inner_smul_right, mul_assoc]
lemma ov_lc (n c φ f) : L2 n (dm φ f) (fun i j => c i * c j) = ov (lc n c φ) f := by
  rw [ov, ← real_inner_self_eq_norm_sq, lc_inner]; /-> ⊢ … = inner ℝ (∑ m ∈ range n, ↑(c m) * ⟪φ m, f⟫) (∑ m ∈ range n, ↑(c m) * ⟪φ m, f⟫) -/ exact (inner_lcs n c c (fun m => ⟪φ m, f⟫) fun m => ⟪φ m, f⟫).symm
def ff (m : ℕ) : H := pr (fp m)
def penF (s j : ℕ) : H := lc nf (pen s j) ff
lemma fPen_eq (h : Facts) (s) : fPen s = ∑ j ∈ range npen, ⟪penF s j, penF s j⟫.re := by
  simp only [fPen, skip0]; /-> ⊢ ∑ x ∈ range npen, ∑ x_1 ∈ range nf, pen s x x_1 * ∑ x_2 ∈ range nf, pen s x x_2 * fG x_1 x_2 = … -/ exact sumc fun j _ => congrArg Complex.re (lcl (f := ff) fun m _ => lcr (f := ff) (t := fG m) fun n _ => ipp0 h _ _)
lemma bessel_le (h : Facts) (f) : ∑ j ∈ range nbes, ov (lc nf (bes j) ff) f ≤ ‖f‖ ^ 2 := by
  have e : ∀ i j, ((∑ m ∈ range nf, if bes i m = 0 then 0 else bes i m * fB j m : ℝ) : ℂ) = ⟪lc nf (bes i) ff, lc nf (bes j) ff⟫ := fun i j => by
    --> i j : ℕ
    --> ⊢ ↑(∑ m ∈ range nf, if bes i m = 0 then 0 else bes i m * fB j m) = ⟪lc nf (bes i) ff, lc nf (bes j) ff⟫
    simp only [fB, skip0]; /-> ⊢ ↑(∑ x ∈ range nf, bes i x * ∑ x_1 ∈ range nf, bes j x_1 * fG x x_1) = ⟪lc nf (bes i) ff, lc nf (bes j) ff⟫ -/ exact lcl fun m _ => lcr fun n _ => ipp0 h _ _
  have p := psd_inner (f_bessel h) fun j => ⟪lc nf (bes j) ff, f⟫
  --> p : 0 ≤ ∑ i ∈ range nbes, ∑ j ∈ range nbes, ((if i = j then 1 else 0) - ∑ m ∈ range nf, if bes i m = 0 then 0 else bes i m * fB j m) * inner ℝ ⟪lc nf (bes i) ff, f⟫ ⟪lc nf (bes j) ff, f⟫
  have q := (sq_nonneg _).trans_eq (norm_sub_sq (𝕜 := ℂ) (∑ j ∈ range nbes, ⟪lc nf (bes j) ff, f⟫ • lc nf (bes j) ff) f)
  --> q : 0 ≤ ‖∑ j ∈ range nbes, ⟪lc nf (bes j) ff, f⟫ • lc nf (bes j) ff‖ ^ 2 - 2 * RCLike.re ⟪∑ j ∈ range nbes, ⟪lc nf (bes j) ff, f⟫ • lc nf (bes j) ff, f⟫ + ‖f‖ ^ 2
  rw [← inner_self_eq_norm_sq (𝕜 := ℂ)] at q
  --> q : 0 ≤ RCLike.re ⟪…, …⟫ - 2 * RCLike.re ⟪∑ j ∈ range nbes, ⟪lc nf (bes j) ff, f⟫ • lc nf (bes j) ff, f⟫ + ‖f‖ ^ 2
  have k : ∀ (a b : ℂ) (r : ℝ), (conj a * (b * r)).re = r * inner ℝ a b := fun a b r => by simp; /-> a b : ℂ;  r : ℝ  ⊢ a.re * (b.re * r) + a.im * (b.im * r) = r * (b.re * a.re + b.im * a.im) -/ ring
  have l : ∀ a : ℂ, (conj a * a).re = ‖a‖ ^ 2 := fun a => by simpa using re_sq 1 a
  simp only [sum_inner, inner_smul_left] at q
  --> q : 0 ≤ RCLike.re (∑ x ∈ range nbes, (starRingEnd ℂ) ⟪lc nf (bes x) ff, f⟫ * ⟪lc nf (bes x) ff, …⟫) - 2 * RCLike.re (∑ x ∈ range nbes, (starRingEnd ℂ) ⟪lc nf (bes x) ff, f⟫ * ⟪lc nf (bes x) ff, f⟫) + ‖f‖ ^ 2
  simp only [inner_sum, inner_smul_right, ← e, mul_sum _ _ (conj _), RCLike.re_to_complex, Complex.re_sum, k, l] at q
  --> q : 0 ≤ ∑ x ∈ range nbes, ∑ x_1 ∈ range nbes, (∑ m ∈ range nf, if bes x m = 0 then 0 else bes x m * fB x_1 m) * inner ℝ ⟪lc nf (bes x) ff, f⟫ ⟪lc nf (bes x_1) ff, f⟫ - 2 * ∑ x ∈ range nbes, ‖⟪lc nf (bes x) ff, f⟫‖ ^ 2 + ‖f‖ ^ 2
  simp only [sub_mul, sum_sub_distrib] at p
  --> p : 0 ≤ ∑ x ∈ range nbes, ∑ x_1 ∈ range nbes, (if x = x_1 then 1 else 0) * inner ℝ ⟪lc nf (bes x) ff, f⟫ ⟪lc nf (bes x_1) ff, f⟫ - ∑ x ∈ range nbes, ∑ x_1 ∈ range nbes, (∑ m ∈ range nf, if bes x m = 0 then 0 else bes x m * fB x_1 m) * inner ℝ ⟪lc nf (bes x) ff, f⟫ ⟪lc nf (bes x_1) ff, f⟫
  rw [sumc (g := fun j => ov (lc nf (bes j) ff) f) fun i hi => by simp only [ite_mul, one_mul, zero_mul, sum_ite_eq, mem_range, hi, if_true, real_inner_self_eq_norm_sq, ov]] at p
  --> p : 0 ≤ ∑ i ∈ range nbes, ov (lc nf (bes i) ff) f - …
  simp only [ov] at p ⊢; /-> p : 0 ≤ ∑ i ∈ range nbes, ‖⟪lc nf (bes i) ff, f⟫‖ ^ 2 - …  ⊢ ∑ j ∈ range nbes, ‖⟪lc nf (bes j) ff, f⟫‖ ^ 2 ≤ ‖f‖ ^ 2 -/ linarith
theorem one_body (h : Facts) {s} (hs : s < 2) {ψ} (hψ : ψ ∈ Dom) : 0 ≤ kappa * Q 1 (opr (pbV 3)) ψ + ∑ a ∈ range 3, L2 (gnp a) (dm (chi a) ψ.1) (aNP a s) +
    ∑ j ∈ range npen, ov (penF s j) ψ.1 + 13 / 10 * (s * ‖ψ.1‖ ^ 2) := by
  have p : 0 ≤ L2 nf (dm ff ψ.1) _ := psd_inner (f_onebody h s hs) fun m => ⟪ff m, ψ.1⟫
  --> p : 0 ≤ L2 nf (dm ff ψ.1) fun i j => kappa * fH i j + fN s i j + ∑ j_1 ∈ range npen, pen s j_1 i * pen s j_1 j + 13 / 10 * ∑ j_1 ∈ range (s * nbes), bes j_1 i * bes j_1 j
  simp only [fH, fN, L2_add, L2_mul, L2_sum, L2_sub, ov_lc] at p
  refine p.trans (add_le_add (add_le_add (add_le_add (mul_le_mul_of_nonneg_left ?_ (f_onsok h).1.le) (sumc fun a ha => ?_).le) le_rfl) (mul_le_mul_of_nonneg_left ?_ (by norm_num)))
  --> ⊢ ∑ x ∈ range (pbNb 3), (∑ x_1 ∈ range (bnc (pbOff 3 + x)), ov (lc nf (fun i => fV x i x_1) ff) ψ.1 - ∑ x_1 ∈ range (bns (pbOff 3 + x)), ov (lc nf (fun i => fS x i x_1) ff) ψ.1) ≤ Q 1 (opr (pbV 3)) ψ
  · refine le_of_eq_of_le ?_ (sub_le_iff_le_add.2 (stage2 h hψ))
    --> ⊢ … = VV 3 ψ.1 - SS 3 ψ.1
    rw [VV, SS, ← sum_sub_distrib]; refine sumc fun b hb => ?_
    --> b : ℕ;  hb : b < pbNb 3
    --> ⊢ ∑ x ∈ range (bnc (pbOff 3 + b)), ov (lc nf (fun i => fV b i x) ff) ψ.1 - ∑ x ∈ range (bns (pbOff 3 + b)), ov (lc nf (fun i => fS b i x) ff) ψ.1 = ∑ s ∈ range (bnc (pbOff 3 + b)), ov (tgt (pbOff 3 + b) s) ψ.1 - ∑ s ∈ range (bns (pbOff 3 + b)), ov (src (pbOff 3 + b) s) ψ.1
    have := fun c => scatter (c := c) fun i hi => .inl ((f_final h).2 b hb i hi)
    --> this : ∀ (c : ℕ → ℝ), (lc nf (fun i => ∑ k ∈ range (bnp (pbOff 3 + b)), if bp (pbOff 3 + b) k = fp i then c k else 0) fun i => pr (fp i)) = lc (bnp (pbOff 3 + b)) c fun k => pr (bp (pbOff 3 + b) k)
    simp only [fV_eq, fS_eq]; /-> ⊢ ∑ x ∈ range (bnc (pbOff 3 + b)), ov (lc nf (fun i => fV_d b i x) ff) ψ.1 - ∑ x ∈ range (bns (pbOff 3 + b)), ov (lc nf (fun i => fS_d b i x) ff) ψ.1 = … -/ congr 1 <;> exact sumc fun j _ => congrArg (ov · ψ.1) (this _)
  --> a : ℕ;  ha : a < 3
  --> ⊢ (L2 nf (dm ff ψ.1) fun i j => if (aOff a ≤ i ∧ i < aOff a + gnp a) ∧ aOff a ≤ j ∧ j < aOff a + gnp a then aNP a s (i - aOff a) (j - aOff a) else 0) = …
  · obtain ⟨l, e⟩ := (f_final h).1 a ha
    --> l : aOff a + gnp a ≤ nf;  e : ∀ m < gnp a, fp (aOff a + m) = gp a m
    have k : ∀ f : ℕ → ℝ, (∑ m ∈ range nf, if aOff a ≤ m ∧ m < aOff a + gnp a then f m else 0) = ∑ m ∈ range (gnp a), f (aOff a + m) := fun f => by
      --> f : ℕ → ℝ
      --> ⊢ (∑ m ∈ range nf, if aOff a ≤ m ∧ m < aOff a + gnp a then f m else 0) = ∑ m ∈ range (gnp a), f (aOff a + m)
      rw [← sum_filter, show filter _ _ = Ico (aOff a) (aOff a + gnp a) by ext; simp; omega, sum_Ico_eq_sum_range, Nat.add_sub_cancel_left]
    simp only [L2, ite_and (_ ∧ _), ite_mul, zero_mul, sum_ite_irrel, sum_const_zero, k, Nat.add_sub_cancel_left]
    --> ⊢ ∑ x ∈ range (gnp a), ∑ x_1 ∈ range (gnp a), aNP a s x x_1 * dm ff ψ.1 (aOff a + x) (aOff a + x_1) = ∑ i ∈ range (gnp a), ∑ j ∈ range (gnp a), aNP a s i j * dm (chi a) ψ.1 i j
    exact sumc fun m hm => sumc fun n hn => by simp only [dm, ff, chi, e m hm, e n hn]
  --> ⊢ ∑ x ∈ range (s * nbes), ov (lc nf (bes x) ff) ψ.1 ≤ ↑s * ‖ψ.1‖ ^ 2
  · interval_cases s
    --> hs : 0 < 2  ⊢ ∑ x ∈ range (0 * nbes), ov (lc nf (bes x) ff) ψ.1 ≤ ↑0 * ‖ψ.1‖ ^ 2
    · simp
    --> hs : 1 < 2  ⊢ ∑ x ∈ range (1 * nbes), ov (lc nf (bes x) ff) ψ.1 ≤ ↑1 * ‖ψ.1‖ ^ 2
    · simpa using bessel_le h ψ.1
end Be
end

noncomputable section
namespace Be
open Finset MeasureTheory ComplexConjugate Numerics
open scoped Complex
local notation "⟪" x ", " y "⟫" => inner ℂ x y

/-! # Two-electron integrals -/

def HasC {α : Type} [MeasureSpace α] (f : α → ℂ) (v : ℂ) := Integrable f ∧ ∫ x, f x = v
section
variable {α : Type} [MeasureSpace α] {f g : α → ℂ} {u v : ℂ}
lemma HasC.add (h : HasC f u) (k : HasC g v) : HasC (fun x => f x + g x) (u + v) := ⟨h.1.add k.1, by rw [integral_add h.1 k.1, h.2, k.2]⟩
lemma HasC.mul (c : ℂ) (h : HasC f u) : HasC (fun x => c * f x) (c * u) := ⟨h.1.const_mul c, by rw [integral_const_mul, h.2]⟩
lemma HasC.sum (n) {f : ℕ → α → ℂ} {u : ℕ → ℂ} (h : ∀ i < n, HasC (f i) (u i)) : HasC (fun x => ∑ i ∈ range n, f i x) (∑ i ∈ range n, u i) :=
  have k := fun i hi => (h i (mem_range.1 hi)).1
  ⟨integrable_finsetSum _ k, (integral_finsetSum _ k).trans (sumc fun i hi => (h i hi).2)⟩
lemma HasC.congr (h : HasC f u) (e : ∀ x, g x = f x) (k : v = u) : HasC g v := by rwa [funext e, k]
lemma HasC.re (h : HasC f u) : HasI (fun x => (f x).re) u.re := h.2 ▸ HasI.re h.1
end
def gk (t : ℝ) (x y : Space) : ℝ := Real.exp (-t * ‖x - y‖ ^ 2)
lemma gk_sym (t x y) : gk t x y = gk t y x := by rw [gk, gk, norm_sub_rev]
lemma dist_co (x y : Space) : (‖x - y‖ : ℂ) ^ 2 = (co 0 x - co 0 y) * (co 1 x - co 1 y) + (co 2 x - co 2 y) ^ 2 := by
  rw [← Complex.ofReal_pow, norm_sq3]; simp [co]; /-> ⊢ (↑(x.ofLp 0) - ↑(y.ofLp 0)) ^ 2 + (↑(x.ofLp 1) - ↑(y.ofLp 1)) ^ 2 = (↑(x.ofLp 0) + Complex.I * ↑(x.ofLp 1) - (↑(y.ofLp 0) + Complex.I * ↑(y.ofLp 1))) * (↑(x.ofLp 0) - Complex.I * ↑(x.ofLp 1) - (↑(y.ofLp 0) - Complex.I * ↑(y.ofLp 1))) -/ linear_combination ((x 1 - y 1) ^ 2 : ℂ) * Complex.I_sq
lemma gk_gc (t x y) : (gk t x y : ℂ) = gc t t (fun k => co k x) y := by
  rw [gk, gc]; push_cast; rw [dist_co]; congr 1; /-> ⊢ -↑t * ((co 0 x - co 0 y) * (co 1 x - co 1 y) + (co 2 x - co 2 y) ^ 2) = -↑t * ((co 0 y - co 0 x) * (co 1 y - co 1 x)) - ↑t * (co 2 y - co 2 x) ^ 2 -/ ring
lemma gk_bm {t : ℝ} (h : 0 ≤ t) : Bm fun p : Space × Space => gk t p.1 p.2 :=
  ⟨by unfold gk; fun_prop, 1, fun p => by simp [gk]; /-> ⊢ 0 ≤ t * ‖p.1 - p.2‖ ^ 2 -/ positivity⟩
lemma vol_ratio {p q P Q t : ℝ} (hp : 0 < p) (hq : 0 < q) (hP : 0 < P) (hQ : 0 < Q) (ht : 0 < t) :
    vol (P + t) (Q + t) * vol (p + P * t / (P + t)) (q + Q * t / (Q + t)) = vol p q * vol P Q / ((1 + t * (1 / p + 1 / P)) * √(1 + 2 * t * (1 / (2 * q) + 1 / (2 * Q)))) := by
  unfold vol; rw [mul_mul_mul_comm, mul_mul_mul_comm (Real.pi / p), ← div_mul_div_comm, ← Real.sqrt_mul (by positivity), ← Real.sqrt_mul (by positivity), ← Real.sqrt_div (by positivity)]
  --> ⊢ Real.pi / (P + t) * (Real.pi / (p + P * t / (P + t))) * √(Real.pi / (Q + t) * (Real.pi / (q + Q * t / (Q + t)))) = Real.pi / p * (Real.pi / P) / (1 + t * (1 / p + 1 / P)) * √(Real.pi / q * (Real.pi / Q) / …)
  congr 1
  --> ⊢ Real.pi / (P + t) * (Real.pi / (p + P * t / (P + t))) = Real.pi / p * (Real.pi / P) / (1 + t * (1 / p + 1 / P))
  · field_simp; /-> ⊢ P * p + t * (P + p) = (P + t) * p + P * t -/ ring
  --> ⊢ √(Real.pi / (Q + t) * (Real.pi / (q + Q * t / (Q + t)))) = √(Real.pi / q * (Real.pi / Q) / (1 + 2 * t * (1 / (2 * q) + 1 / (2 * Q))))
  · congr 1; field_simp; /-> ⊢ Q * q + t * (Q + q) = (Q + t) * q + Q * t -/ ring
def hG (g h k l n : ℕ) (x : Space) : ℂ := (hpar g h 0 / vol (1 / hpar g h 3) (1 / (2 * hpar g h 4)) : ℝ) * hg (1 / hpar g h 3) (1 / (2 * hpar g h 4)) (gcen g h 0 0 0) k l n x
lemma hG_eq {g h} {p q : ℝ} (a : gpar g h 0 0 0 3 = 1 / p) (b : gpar g h 0 0 0 4 = 1 / (2 * q)) (k l n x) :
    hG g h k l n x = (hpar g h 0 / vol p q : ℝ) * hg p q (gcen g h 0 0 0) k l n x := by
  simp only [hG, hpar, a, b, one_div_one_div, show 1 / (2 * (1 / (2 * q))) = q by field_simp]
def RT (g h G H : ℕ) (t : ℝ) (k l n : ℕ) : ℝ := wick2 (rpar g h G H t 1) (rpar g h G H t 2) (rpar g h G H t 3) k l * (rpar g h G H t 0 * wick1 (rpar g h G H t 4) n)
lemma hG_two (g h G H) {t : ℝ} (ht : 0 < t) (k l n K L N) :
    HasC (fun x : Space × Space => gk t x.1 x.2 * (hG g h k l n x.1 * hG G H K L N x.2)) ((-1) ^ (K + L + N) * RT g h G H t (k + K) (l + L) (n + N)) := by
  obtain ⟨p, q, hp, hq, e3, e4, -⟩ := gpar_spec g h 0 0 0
  --> p q : ℝ;  hp : 0 < p;  hq : 0 < q;  e3 : gpar g h 0 0 0 3 = 1 / p
  --> e4 : gpar g h 0 0 0 4 = 1 / (2 * q)
  obtain ⟨P, Q, hP, hQ, E3, E4, -⟩ := gpar_spec G H 0 0 0
  --> P Q : ℝ;  hP : 0 < P;  hQ : 0 < Q;  E3 : gpar G H 0 0 0 3 = 1 / P
  --> E4 : gpar G H 0 0 0 4 = 1 / (2 * Q)
  have I := (gk_bm ht.le).intC ((Dec.herm hp hq (gcen g h 0 0 0) k l n).int.mul_prod (Dec.herm hP hQ (gcen G H 0 0 0) K L N).int)
  --> I : Integrable (fun x => ↑(gk t x.1 x.2) * (hg p q (gcen g h 0 0 0) k l n x.1 * hg P Q (gcen G H 0 0 0) K L N x.2)) volume
  refine (HasC.mul ((hpar g h 0 / vol p q : ℝ) * (hpar G H 0 / vol P Q : ℝ)) ⟨I, integral_prod _ I⟩).congr (fun x => by rw [hG_eq e3 e4, hG_eq E3 E4]; ring) ?_
  --> ⊢ (-1) ^ (K + L + N) * … = ↑(hpar g h 0 / vol p q) * ↑(hpar G H 0 / vol P Q) * ∫ (x : Space) (y : Space), ↑(gk t (x, y).1 (x, y).2) * (hg p q (gcen g h 0 0 0) k l n (x, y).1 * hg P Q (gcen G H 0 0 0) K L N (x, y).2)
  have e : ∀ x M (z : ℂ), ∫ y, gk t x y * (z * hg P Q M K L N y) = vol (P + t) (Q + t) * (z * hg (P * t / (P + t)) (Q * t / (Q + t)) M K L N x) := fun x M z => by
    --> x : Space;  M : Fin 3 → ℂ;  z : ℂ
    --> ⊢ ∫ (y : Space), ↑(gk t x y) * (z * hg P Q M K L N y) = ↑(vol (P + t) (Q + t)) * (z * hg (P * t / (P + t)) (Q * t / (Q + t)) M K L N x)
    simp only [gk_gc, mul_comm (gc _ _ _ _), mul_assoc z, integral_const_mul]
    --> ⊢ z * ∫ (a : Space), hg P Q M K L N a * gc t t (fun k => co k x) a = …
    rw [int_hg (by positivity) (by positivity), hg_eq, mul_left_comm]; rfl
  simp only [e, integral_const_mul]
  --> ⊢ … = … * (↑(vol (P + t) (Q + t)) * ∫ (a : Space), hg p q (gcen g h 0 0 0) k l n a * hg (P * t / (P + t)) (Q * t / (Q + t)) (gcen G H 0 0 0) K L N a)
  rw [int_hg2 hp hq (by positivity) (by positivity), int_hg (by positivity) (by positivity)]; beta_reduce
  rw [mul_left_comm (vol _ _ : ℂ), ← mul_assoc (vol _ _ : ℂ), ← Complex.ofReal_mul (vol _ _), vol_ratio hp hq hP hQ ht,
    show p * (P * t / (P + t)) / (p + P * t / (P + t)) = t / (1 + t * (1 / p + 1 / P)) by field_simp; /-> ⊢ p * P + t * (P + p) = p * (P + t) + P * t -/ ring,
    show q * (Q * t / (Q + t)) / (q + Q * t / (Q + t)) = t / (1 + 2 * t * (1 / (2 * q) + 1 / (2 * Q))) by field_simp; /-> ⊢ q * Q + t * (Q + q) = q * (Q + t) + Q * t -/ ring]
  simp only [RT, rpar, hpar, e3, e4, E3, E4, Nat.reduceEqDiff, if_true, if_false, gcen, Matrix.cons_val]
  generalize 1 + t * (1 / p + 1 / P) = d, 1 + 2 * t * (1 / (2 * q) + 1 / (2 * Q)) = f
  --> d f : ℝ  ⊢ (long)
  have v0 : (vol p q : ℂ) ≠ 0 := by simpa using (vol_pos hp hq).ne'
  have v1 : (vol P Q : ℂ) ≠ 0 := by simpa using (vol_pos hP hQ).ne'
  have : ∀ s a b c A B C x y z : ℂ, a = A → b = B → c = C → s * (a * (x * y * c / z * b)) = x / vol p q * (y / vol P Q) * (s * (vol p q * vol P Q / z * (A * B * C))) := by
    rintro _ _ _ _ _ _ _ _ _ _ rfl rfl rfl; /-> s✝ a✝ b✝ c✝ x✝ y✝ z✝ : ℂ  ⊢ s✝ * (a✝ * (x✝ * y✝ * c✝ / z✝ * b✝)) = x✝ / ↑(vol p q) * (y✝ / ↑(vol P Q)) * (s✝ * (↑(vol p q) * ↑(vol P Q) / z✝ * (a✝ * b✝ * c✝))) -/ field_simp
  push_cast [wick2_eq, wick1_eq]; apply this <;> congr 1 <;> ring
def hs (p q : ℕ) (f : ℕ → ℕ → ℕ → ℂ) : ℂ := ∑ k ∈ range (pB p + pA q + 1), ∑ l ∈ range (pA p + pB q + 1), ∑ n ∈ range (pC p + pC q + 1), herm p q k l n * f k l n
lemma mul_hs (c p q f) : c * hs p q f = hs p q fun k l n => c * f k l n := by simp only [hs, mul_sum, mul_left_comm c]
lemma hs_mul (c p q f) : hs p q f * c = hs p q fun k l n => f k l n * c := by simp only [hs, sum_mul, mul_assoc]
lemma cv_ext {n m : ℕ} (h : n ≤ m) (F : ℕ → ℕ → ℂ) : cv n F = ∑ k ∈ range (m + 1), (n.choose k : ℂ) * F k (n - k) :=
  sum_subset (range_mono (by omega)) fun k _ e => by rw [Nat.choose_eq_zero_of_lt (by simpa using e)]; /-> ⊢ ↑0 * F k (n - k) = 0 -/ simp
lemma herm_spec (hF : Facts) (P Q x) : conj (pr P x) * pr Q x = hs P Q fun k l n => hG (pG P) (pG Q) k l n x := by
  obtain ⟨p, q, hp, hq, e3, e4, e⟩ := gpar_spec (pG P) (pG Q) 0 0 0
  --> p q : ℝ;  hp : 0 < p;  hq : 0 < q;  e3 : gpar (pG P) (pG Q) 0 0 0 3 = 1 / p
  --> e4 : gpar (pG P) (pG Q) 0 0 0 4 = 1 / (2 * q)
  --> e : ∀ (x : Space), (starRingEnd ℂ) (gz (shl (pG P)) x) * gz (shl (pG Q)) x * ↑(↑(tm 0 * tm 0 * tm 0) x) = ↑(gpar (pG P) (pG Q) 0 0 0 0 / vol p q) * gc p q (gcen (pG P) (pG Q) 0 0 0) x
  have t1 : tm 0 = 1 := by simpa [opr, f_unit hF] using opr0 hF
  simp only [t1, mul_one, Subalgebra.coe_one, Pi.one_apply, Complex.ofReal_one] at e
  --> e : ∀ (x : Space), … = …
  have p0 : (p:ℂ) ≠ 0 := by simpa using hp.ne'
  have q0 : (q:ℂ) ≠ 0 := by simpa using hq.ne'
  simp only [pr, prim_apply, map_mul]; rw [mul_mul_mul_comm, e, mo_mul]
  --> ⊢ (∑ s ∈ range (pA Q + 1), ↑(shf (shC (pG P)) (shC (pG Q)) (pA Q) s) * ∑ t ∈ range (pB Q + 1), ↑(shf (shC (pG P)) (shC (pG Q)) (pB Q) t) * mo (cen (shC (pG P))) (pB P + s) (pA P + t) (pC P + pC Q) x) * (↑(gpar (pG P) (pG Q) 0 0 0 0 / vol p q) * gc p q (gcen (pG P) (pG Q) 0 0 0) x) = …
  simp only [hs, herm, hG_eq e3 e4, hpar, e3, e4]
  generalize pG P = g, pG Q = h
  --> g h : ℕ  ⊢ (long)
  generalize gpar g h 0 0 0 0 / vol p q = C
  --> C : ℝ  ⊢ (long)
  push_cast; simp only [mul_sum, sum_mul]
  have sw : ∀ (a b c d : Finset ℕ) (f : ℕ → ℕ → ℕ → ℕ → ℂ), ∑ k ∈ a, ∑ l ∈ b, ∑ n ∈ c, ∑ s ∈ d, f k l n s = ∑ s ∈ d, ∑ k ∈ a, ∑ l ∈ b, ∑ n ∈ c, f k l n s := fun a b c d f => by simp only [sum_comm (t := d)]
  rw [sw]; refine sumc fun s hs => ?_
  --> s : ℕ;  hs : s < pA Q + 1  ⊢ (long)
  rw [sw]; refine sumc fun t ht => ?_
  --> t : ℕ;  ht : t < pB Q + 1  ⊢ (long)
  have m : ∀ i j n, mo (cen (shC g)) i j n x = W2 (-(1 / p) * (p * gcen g h 0 0 0 0 + -p * co 0 x) + gpar g h 0 0 0 1) (-(1 / p) * (p * gcen g h 0 0 0 1 + -p * co 1 x) + gpar g h 0 0 0 2) ((-(1 / p)) ^ 2 * -p + 1 / p) i j *
      W1 (-(1 / (2 * q)) * (2 * q * gcen g h 0 0 0 2 + -2 * q * co 2 x) + 0) ((-(1 / (2 * q))) ^ 2 * (-2 * q) + 1 / (2 * q)) n := fun i j n => by
    --> i j n : ℕ
    --> ⊢ mo (cen (shC g)) i j n x = W2 (-(1 / ↑p) * (↑p * gcen g h 0 0 0 0 + -↑p * co 0 x) + ↑(gpar g h 0 0 0 1)) (-(1 / ↑p) * (↑p * gcen g h 0 0 0 1 + -↑p * co 1 x) + ↑(gpar g h 0 0 0 2)) ((-(1 / ↑p)) ^ 2 * -↑p + 1 / ↑p) i j * W1 (-(1 / (2 * ↑q)) * (2 * ↑q * gcen g h 0 0 0 2 + -2 * ↑q * co 2 x) + 0) ((-(1 / (2 * ↑q))) ^ 2 * (-2 * ↑q) + 1 / (2 * ↑q)) n
    rw [mo, ← W2_zero, ← W1_zero]; simp only [gcen, Matrix.cons_val]; /-> ⊢ W2 (co 0 x - ↑(cen (shC g))) (co 1 x - ↑(cen (shC g))) 0 i j * W1 (co 2 x) 0 n = W2 (-(1 / ↑p) * (↑p * (↑(cen (shC g)) + ↑(gpar g h 0 0 0 1)) + -↑p * co 0 x) + ↑(gpar g h 0 0 0 1)) (-(1 / ↑p) * (↑p * (↑(cen (shC g)) + ↑(gpar g h 0 0 0 2)) + -↑p * co 1 x) + ↑(gpar g h 0 0 0 2)) ((-(1 / ↑p)) ^ 2 * -↑p + 1 / ↑p) i j * W1 (-(1 / (2 * ↑q)) * (2 * ↑q * 0 + -2 * ↑q * co 2 x) + 0) … n -/ congr 2 <;> field_simp <;> ring
  rw [m, W2_add, W1_add, cv_ext (m := pB P + pA Q) (by omega)]; simp only [sum_mul, mul_sum]; refine sumc fun k _ => ?_
  --> k : ℕ;  x✝ : k < pB P + pA Q + 1  ⊢ (long)
  rw [cv_ext (m := pA P + pB Q) (by omega)]; simp only [sum_mul, mul_sum]; refine sumc fun l _ => ?_
  --> l : ℕ;  x✝ : l < pA P + pB Q + 1  ⊢ (long)
  simp only [cv, sum_mul, mul_sum]; refine sumc fun n _ => ?_
  --> n : ℕ;  x✝ : n < pC P + pC Q + 1  ⊢ (long)
  rw [W2_mul, W1_mul, hg_eq, wick2_eq, wick1_eq]; unfold bin; push_cast; ring
def uk (x y : Space) : ℝ := ∑ t ∈ range unk, ukc t * gk (ukt t) x y
lemma ukt_pos (t) : 0 < ukt t := lt_max_of_lt_right (by norm_num)
def eri (p q P Q : ℕ) : ℝ := ∑ k ∈ range (pB p + pA q + 1), ∑ l ∈ range (pA p + pB q + 1), ∑ n ∈ range (pC p + pC q + 1), herm p q k l n *
  ∑ K ∈ range (pB P + pA Q + 1), ∑ L ∈ range (pA P + pB Q + 1), ∑ N ∈ range (pC P + pC Q + 1), herm P Q K L N *
    ∑ t ∈ range unk, ukc t * ((-1) ^ (K + L + N) * RT (pG p) (pG q) (pG P) (pG Q) (ukt t) (k + K) (l + L) (n + N))
lemma eri_spec (h : Facts) (p q P Q) : HasC (fun x : Space × Space => uk x.1 x.2 * (conj (pr p x.1) * pr q x.1 * (conj (pr P x.2) * pr Q x.2))) (eri p q P Q) := by
  simp only [herm_spec h, hs_mul]; simp only [mul_hs]; unfold hs eri uk; push_cast; simp only [sum_mul, mul_assoc]
  exact .sum _ fun _ _ => .sum _ fun _ _ => .sum _ fun _ _ => .mul _ <| .sum _ fun _ _ => .sum _ fun _ _ => .sum _ fun _ _ => .mul _ <| .sum _ fun t _ => .mul _ (hG_two _ _ _ _ (ukt_pos t) ..)

/-- Integrals about one centre, with kernels that may grow. -/
def mg (Y p : ℝ) (i j n : ℕ) (x : Space) : ℂ := mo Y i j n x * gc p p ![Y, Y, 0] x
lemma mg_dec (Y) {p : ℝ} (hp : 0 < p) (i j n) : Dec (mg Y p i j n) := by
  convert Tm.pol ![Y, Y, 0] (mon i j n) _ (Dec.gauss hp hp ![Y, Y, 0]) using 1
  --> ⊢ mg Y p i j n = fun x => (fun x => (ev ![↑Y, ↑Y, 0] x) (mon i j n)) x * gc p p ![↑Y, ↑Y, 0] x
  ext; /-> x✝ : Space  ⊢ mg Y p i j n x✝ = (fun x => (ev ![↑Y, ↑Y, 0] x) (mon i j n)) x✝ * gc p p ![↑Y, ↑Y, 0] x✝ -/ simp [mg, mon, mo]
lemma mg_int (Y) {p : ℝ} (hp : 0 < p) (i j n) : HasC (mg Y p i j n) (vol p p * (wick2 0 0 (1 / p) i j * wick1 (1 / (2 * p)) n) : ℝ) :=
  ⟨(mg_dec Y hp ..).int, by simpa [W2_zero, W1_zero, neg_add_eq_sub, mg, mo, wick2_eq, wick1_eq] using gauss_wick hp hp ![Y, Y, 0] (-Y) (-Y) 1 0 0 1 0 i j n⟩
lemma wick_ex (σ ρ : ℝ) (u v z : ℂ) (a b c) : W2 u v σ a b * W1 z ρ c = ∑ k ∈ range (min a b + 1), ∑ l ∈ range (c + 1), (w2c a b k * σ ^ k * (bin c l * wick1 ρ l) : ℝ) * (u ^ (a - k) * v ^ (b - k) * z ^ (c - l)) := …  -- left out, as it's much like another proof
def angS (i j z I J Z : ℕ) : (ℕ → ℕ → ℕ → ℝ) →ₗ[ℝ] ℝ where
  toFun R := ∑ k ∈ range (min I J + 1), ∑ l ∈ range (Z + 1), (if i + I = j + J then ang1 i I J k * ang2 z Z l else 0) * R (k + l / 2) (I - k + (J - k) + (Z - l)) (i + (I - k) + (z + (Z - l)) / 2)
  map_add' _ _ := by simp only [Pi.add_apply, mul_add, sum_add_distrib]
  map_smul' c _ := by simp only [Pi.smul_apply, smul_eq_mul, RingHom.id_apply, mul_sum, mul_left_comm c]
lemma mg_two (Y) {p q t : ℝ} (hp : 0 < p) (hq : 0 < q) (pt : 0 < p + 2 * t) (qt : 0 < q + 2 * t) (i j z I J Z) :
    HasC (fun x : Space × Space => gk t x.1 x.2 * (mg Y p i j z x.1 * mg Y q I J Z x.2)) (angS i j z I J Z (rad1 p q t)) := by
  have In : Integrable fun x : Space × Space => gk t x.1 x.2 * (mg Y p i j z x.1 * mg Y q I J Z x.2) := by
    rcases le_total 0 t with o | o
    --> o : 0 ≤ t
    · exact (gk_bm o).intC ((mg_dec Y hp ..).int.mul_prod (mg_dec Y hq ..).int)
    --> o : t ≤ 0
    refine (((gk_bm (neg_nonneg.2 o)).comp (fun x : Space × Space => (x.1 + x.2, !₂[2 * Y, 0, 0])) (by fun_prop)).intC ((mg_dec Y pt i j z).int.mul_prod (mg_dec Y qt I J Z).int)).congr (.of_forall fun x => ?_)
    --> x : Space × Space
    --> ⊢ (fun x => ↑(gk (-t) (x.1 + x.2, !₂[2 * Y, 0, 0]).1 (x.1 + x.2, !₂[2 * Y, 0, 0]).2) * (mg Y (p + 2 * t) i j z x.1 * mg Y (q + 2 * t) I J Z x.2)) x = … x
    simp only [mg, gk_gc, mul_mul_mul_comm (mo _ _ _ _ _) (gc _ _ _ _), mul_left_comm (gc _ _ _ _) (_ * _)]; congr 1
    --> ⊢ gc (-t) (-t) (fun k => co k (x.1 + x.2)) !₂[2 * Y, 0, 0] * (gc (p + 2 * t) (p + 2 * t) ![↑Y, ↑Y, 0] x.1 * gc (q + 2 * t) (q + 2 * t) ![↑Y, ↑Y, 0] x.2) = gc t t (fun k => co k x.1) x.2 * (gc p p ![↑Y, ↑Y, 0] x.1 * gc q q ![↑Y, ↑Y, 0] x.2)
    simp only [gc, ← Complex.exp_add]; congr 1; simp [co]; ring
  have q1 : 0 < q + t := by linarith
  have q0 : (q + t : ℂ) ≠ 0 := by exact_mod_cast q1.ne'
  obtain ⟨s, es⟩ : ∃ s, 1 / (q + t) = s := ⟨_, rfl⟩
  have x0 : 0 < p + q * (t * s) := by rw [← es]; field_simp; /-> ⊢ 0 * (q + t) < p * (q + t) + q * t -/ nlinarith [mul_pos hp qt, mul_pos hq pt]
  have := HasC.sum (min I J + 1) fun k _ => HasC.sum (Z + 1) fun l _ => (mg_int Y x0 (i + (I - k)) (j + (J - k)) (z + (Z - l))).mul
    (vol (q + t) (q + t) * (w2c I J k * s ^ k * (bin Z l * wick1 (s / 2) l)) * (t * s) ^ (I - k + (J - k) + (Z - l)) : ℝ)
  refine ⟨In, (integral_prod _ In).trans (this.congr (fun x => ?_) ?_).2⟩
  --> x : Space
  --> ⊢ ∫ (y : Space), ↑(gk t (x, y).1 (x, y).2) * (mg Y p i j z (x, y).1 * mg Y q I J Z (x, y).2) = ∑ i_1 ∈ range (min I J + 1), ∑ i_2 ∈ range (Z + 1), ↑(vol (q + t) (q + t) * (w2c I J i_1 * s ^ i_1 * (bin Z i_2 * wick1 (s / 2) i_2)) * (t * s) ^ (I - i_1 + (J - i_1) + (Z - i_2))) * mg Y (p + q * (t * s)) (i + (I - i_1)) (j + (J - i_1)) (z + (Z - i_2)) x
  · let M : Fin 3 → ℂ := ![Y + t * s * (co 0 x - Y), Y + t * s * (co 1 x - Y), t * s * co 2 x]
    refine .trans ?_ ((congrArg (fun c : ℂ => mg Y (p + q * (t * s)) i j z x * c) (gauss_wick q1 q1 M (-Y) (-Y) 1 0 0 1 0 I J Z)).trans ?_)
    --> ⊢ … = mg Y (p + q * (t * s)) i j z x * ∫ (x : Space), W2 (-↑Y + 1 * co 0 x) (-↑Y + 1 * co 1 x) 0 I J * W1 (0 + 1 * co 2 x) 0 Z * gc (q + t) (q + t) M x
    · rw [← integral_const_mul]; congr 1; ext y
      --> y : Space
      --> ⊢ … = mg Y (p + q * (t * s)) i j z x * (W2 (-↑Y + 1 * co 0 y) (-↑Y + 1 * co 1 y) 0 I J * W1 (0 + 1 * co 2 y) 0 Z * gc (q + t) (q + t) M y)
      have : gk t x y * gc p p ![Y, Y, 0] x * gc q q ![Y, Y, 0] y = gc (p + q * (t * s)) (p + q * (t * s)) ![Y, Y, 0] x * gc (q + t) (q + t) M y := by
        simp only [gk_gc, gc, ← Complex.exp_add]; congr 1; simp [M, ← es]; field_simp; ring
      simp only [mg, W2_zero, W1_zero, one_mul, zero_add, neg_add_eq_sub]; rw [← mo]; /-> ⊢ ↑(gk t x y) * (mo Y i j z x * gc p p ![↑Y, ↑Y, 0] x * (mo Y I J Z y * gc q q ![↑Y, ↑Y, 0] y)) = mo Y i j z x * gc (p + q * (t * s)) (p + q * (t * s)) ![↑Y, ↑Y, 0] x * (mo Y I J Z y * gc (q + t) (q + t) M y) -/ linear_combination mo Y i j z x * mo Y I J Z y * this
    --> ⊢ mg Y (p + q * (t * s)) i j z x * (↑(vol (q + t) (q + t)) * (W2 (-↑Y + 1 * M 0) (-↑Y + 1 * M 1) (0 + 1 ^ 2 * (1 / ↑(q + t))) I J * W1 (0 + 1 * M 2) (0 + 1 ^ 2 * (1 / (2 * ↑(q + t)))) Z)) = …
    · rw [show (0 + 1 ^ 2 * (1 / (q + t : ℝ)) : ℂ) = s by simp [← es], show (0 + 1 ^ 2 * (1 / (2 * (q + t : ℝ))) : ℂ) = (s / 2 : ℝ) by simp [← es, div_eq_mul_inv], wick_ex]
      --> ⊢ mg Y (p + q * (t * s)) i j z x * (↑(vol (q + t) (q + t)) * ∑ k ∈ range (min I J + 1), ∑ l ∈ range (Z + 1), ↑(w2c I J k * s ^ k * (bin Z l * wick1 (s / 2) l)) * ((-↑Y + 1 * M 0) ^ (I - k) * (-↑Y + 1 * M 1) ^ (J - k) * (0 + 1 * M 2) ^ (Z - l))) = …
      simp only [mul_sum, M, Matrix.cons_val, one_mul, zero_add, neg_add_cancel_left]
      --> ⊢ ∑ x_1 ∈ range (min I J + 1), ∑ i_1 ∈ range (Z + 1), mg Y (p + q * (t * s)) i j z x * (↑(vol (q + t) (q + t)) * (↑(w2c I J x_1 * s ^ x_1 * (bin Z i_1 * wick1 (s / 2) i_1)) * ((↑t * ↑s * (co 0 x - ↑Y)) ^ (I - x_1) * (↑t * ↑s * (co 1 x - ↑Y)) ^ (J - x_1) * (↑t * ↑s * co 2 x) ^ (Z - i_1)))) = …
      refine sumc fun k _ => sumc fun l _ => ?_
      --> k : ℕ;  x✝¹ : k < min I J + 1;  l : ℕ;  x✝ : l < Z + 1
      --> ⊢ mg Y (p + q * (t * s)) i j z x * (↑(vol (q + t) (q + t)) * (↑(w2c I J k * s ^ k * (bin Z l * wick1 (s / 2) l)) * ((↑t * ↑s * (co 0 x - ↑Y)) ^ (I - k) * (↑t * ↑s * (co 1 x - ↑Y)) ^ (J - k) * (↑t * ↑s * co 2 x) ^ (Z - l)))) = ↑(vol (q + t) (q + t) * (w2c I J k * s ^ k * (bin Z l * wick1 (s / 2) l)) * (t * s) ^ (I - k + (J - k) + (Z - l))) * mg Y (p + q * (t * s)) (i + (I - k)) (j + (J - k)) (z + (Z - l)) x
      push_cast; simp only [mg, mo, pow_add, mul_pow]; ring
  --> ⊢ ↑((angS i j z I J Z) (rad1 p q t)) = ∑ i_1 ∈ range (min I J + 1), ∑ i_2 ∈ range (Z + 1), ↑(vol (q + t) (q + t) * (w2c I J i_1 * s ^ i_1 * (bin Z i_2 * wick1 (s / 2) i_2)) * (t * s) ^ (I - i_1 + (J - i_1) + (Z - i_2))) * ↑(vol (p + q * (t * s)) (p + q * (t * s)) * (wick2 0 0 (1 / (p + q * (t * s))) (i + (I - i_1)) (j + (J - i_1)) * wick1 (1 / (2 * (p + q * (t * s)))) (z + (Z - i_2))))
  · norm_cast; refine sumc fun k hk => sumc fun l _ => ?_
    --> k : ℕ;  hk : k < min I J + 1;  l : ℕ;  x✝ : l < Z + 1
    --> ⊢ (if i + I = j + J then ang1 i I J k * ang2 z Z l else 0) * rad1 p q t (k + l / 2) (I - k + (J - k) + (Z - l)) (i + (I - k) + (z + (Z - l)) / 2) = vol (q + t) (q + t) * (w2c I J k * s ^ k * (bin Z l * wick1 (s / 2) l)) * (t * s) ^ (I - k + (J - k) + (Z - l)) * (… * (wick2 0 0 (1 / (p + q * (t * s))) (i + (I - k)) (j + (J - k)) * wick1 (1 / (2 * (p + q * (t * s)))) (z + (Z - l))))
    simp only [wick2_00, rad1, es, ang1, ang2, wick1, gvol_eq]
    generalize p + q * (t * s) = x
    --> x : ℝ  ⊢ (long)
    split_ifs <;> first | omega | (simp only [pow_add]; ring)
def KK (r : ℝ) : ℝ := ∑ t ∈ range nK, invC t * Real.exp (-invT t * r ^ 2)
def Lam (a : ℕ) (x : Space × Space) : ℝ := KK ‖x.1 - x.2‖ * bump a (‖x.1 + x.2 - (2:ℝ) • nuc a‖ ^ 2)
lemma bump_eq (a s) : bump a s = ∑ j ∈ range (nbump + 1), bco a j * Real.exp (j * aG a * s) := by
  simp only [bump, bco, sum_mul]; rw [sum_comm]; refine sumc fun k hk => ?_
  --> k : ℕ;  hk : k < nbump + 1
  --> ⊢ |aB a k| * (Real.exp (aG a * s) - 1) ^ k = ∑ x ∈ range (nbump + 1), |aB a k| * ((-1) ^ (k - x) * bin k x) * Real.exp (↑x * aG a * s)
  rw [sub_eq_add_neg, add_pow, sum_subset (range_mono (show k + 1 ≤ nbump + 1 from hk)) fun j _ e => by rw [Nat.choose_eq_zero_of_lt (by simpa using e)]; simp, mul_sum]
  --> ⊢ ∑ i ∈ range (nbump + 1), |aB a k| * (Real.exp (aG a * s) ^ i * (-1) ^ (k - i) * ↑(k.choose i)) = …
  exact sumc fun j _ => by rw [mul_assoc (j:ℝ), Real.exp_nat_mul, bin]; /-> j : ℕ;  x✝ : j < nbump + 1  ⊢ |aB a k| * (Real.exp (aG a * s) ^ j * (-1) ^ (k - j) * ↑(k.choose j)) = |aB a k| * ((-1) ^ (k - j) * ↑(k.choose j)) * Real.exp (aG a * s) ^ j -/ ring
def Us (a p : ℕ) := shC (pG p) = a ∧ shG (pG p) = shA (pG p) ∧ nbump * aG a < shA (pG p) ∧ -invT 0 < shA (pG p)
lemma tt2_spec (h : Facts) {a p q P Q} (ha : a < 3) (hp : Us a p) (hq : Us a q) (hP : Us a P) (hQ : Us a Q) :
    HasC (fun x : Space × Space => Lam a x * (conj (pr p x.1 * pr q x.2) * (pr P x.1 * pr Q x.2))) (tt2 a p q P Q) := by
  have e : ∀ {p P}, Us a p → Us a P → ∀ x, conj (pr p x) * pr P x = mg (cen a) (shA (pG p) + shA (pG P)) (pB p + pA P) (pA p + pB P) (pC p + pC P) x := fun a b x => by
    --> ha : a✝ < 3;  hp : Us a✝ p;  hq : Us a✝ q;  hP : Us a✝ P;  hQ : Us a✝ Q;  a : Us a✝ p✝;  b : Us a✝ P✝
    --> x : Space
    --> ⊢ (starRingEnd ℂ) ((pr p✝) x) * (pr P✝) x = mg (cen a✝) (shA (pG p✝) + shA (pG P✝)) (pB p✝ + pA P✝) (pA p✝ + pB P✝) (pC p✝ + pC P✝) x
    simp only [pr, prim_apply, map_mul]; rw [mul_mul_mul_comm, mg, a.1, b.1]; congr 1
    --> ⊢ (starRingEnd ℂ) (mo (cen a✝) (pA p✝) (pB p✝) (pC p✝) x) * mo (cen a✝) (pA P✝) (pB P✝) (pC P✝) x = mo (cen a✝) (pB p✝ + pA P✝) (pA p✝ + pB P✝) (pC p✝ + pC P✝) x
    · simp [mo, pow_add]; /-> ⊢ (co 1 x - ↑(cen a✝)) ^ pA p✝ * (co 0 x - ↑(cen a✝)) ^ pB p✝ * co 2 x ^ pC p✝ * ((co 0 x - ↑(cen a✝)) ^ pA P✝ * (co 1 x - ↑(cen a✝)) ^ pB P✝ * co 2 x ^ pC P✝) = (co 0 x - ↑(cen a✝)) ^ pB p✝ * (co 0 x - ↑(cen a✝)) ^ pA P✝ * ((co 1 x - ↑(cen a✝)) ^ pA p✝ * (co 1 x - ↑(cen a✝)) ^ pB P✝) * (co 2 x ^ pC p✝ * co 2 x ^ pC P✝) -/ ring
    --> ⊢ (starRingEnd ℂ) (gz (shl (pG p✝)) x) * gz (shl (pG P✝)) x = gc (shA (pG p✝) + shA (pG P✝)) (shA (pG p✝) + shA (pG P✝)) ![↑(cen a✝), ↑(cen a✝), 0] x
    · simp only [gz, gc, ← Complex.exp_conj, ← Complex.exp_add]; congr 1; simp [a.1, b.1, a.2.1, b.2.1, map_ofNat]; /-> ⊢ -(↑(shA (pG p✝)) * ((co 1 x - ↑(cen a✝)) * (co 0 x - ↑(cen a✝)))) - ↑(shA (pG p✝)) * co 2 x ^ 2 - 13 / 40 * ↑(cen a✝) * (co 1 x - co 0 x) + (-(↑(shA (pG P✝)) * ((co 0 x - ↑(cen a✝)) * (co 1 x - ↑(cen a✝)))) - ↑(shA (pG P✝)) * co 2 x ^ 2 - 13 / 40 * ↑(cen a✝) * (co 0 x - co 1 x)) = (-↑(shA (pG P✝)) + -↑(shA (pG p✝))) * ((co 0 x - ↑(cen a✝)) * (co 1 x - ↑(cen a✝))) - (↑(shA (pG p✝)) + ↑(shA (pG P✝))) * co 2 x ^ 2 -/ ring
  simp only [map_mul, mul_mul_mul_comm (conj _) (conj _), e hp hP, e hq hQ, tt2]; clear e; unfold Us at *
  --> hp : shC (pG p) = a ∧ shG (pG p) = shA (pG p) ∧ ↑nbump * aG a < shA (pG p) ∧ -invT 0 < shA (pG p)
  --> hq : shC (pG q) = a ∧ shG (pG q) = shA (pG q) ∧ ↑nbump * aG a < shA (pG q) ∧ -invT 0 < shA (pG q)
  --> hP : shC (pG P) = a ∧ shG (pG P) = shA (pG P) ∧ ↑nbump * aG a < shA (pG P) ∧ -invT 0 < shA (pG P)
  --> hQ : shC (pG Q) = a ∧ shG (pG Q) = shA (pG Q) ∧ ↑nbump * aG a < shA (pG Q) ∧ -invT 0 < shA (pG Q)
  --> ⊢ HasC (fun x => ↑(Lam a x) * (mg (cen a) (shA (pG p) + shA (pG P)) (pB p + pA P) (pA p + pB P) (pC p + pC P) x.1 * mg (cen a) (shA (pG q) + shA (pG Q)) (pB q + pA Q) (pA q + pB Q) (pC q + pC Q) x.2)) ↑(tt1 a (pG p) (pG P) (pG q) (pG Q) (pB p + pA P) (pA p + pB P) (pC p + pC P) (pB q + pA Q) (pA q + pB Q) (pC q + pC Q))
  generalize pB p + pA P = i, pA p + pB P = j, pC p + pC P = z, pB q + pA Q = I, pA q + pB Q = J, pC q + pC Q = Z
  --> i j z I J Z : ℕ
  --> ⊢ HasC (fun x => ↑(Lam a x) * (mg (cen a) (shA (pG p) + shA (pG P)) i j z x.1 * mg (cen a) (shA (pG q) + shA (pG Q)) I J Z x.2)) ↑(tt1 a (pG p) (pG P) (pG q) (pG Q) i j z I J Z)
  generalize pG p = p, pG q = q, pG P = P, pG Q = Q at *
  --> hp : shC p = a ∧ shG p = shA p ∧ ↑nbump * aG a < shA p ∧ -invT 0 < shA p
  --> hq : shC q = a ∧ shG q = shA q ∧ ↑nbump * aG a < shA q ∧ -invT 0 < shA q
  --> hP : shC P = a ∧ shG P = shA P ∧ ↑nbump * aG a < shA P ∧ -invT 0 < shA P
  --> hQ : shC Q = a ∧ shG Q = shA Q ∧ ↑nbump * aG a < shA Q ∧ -invT 0 < shA Q
  --> ⊢ HasC (fun x => ↑(Lam a x) * (mg (cen a) (shA p + shA P) i j z x.1 * mg (cen a) (shA q + shA Q) I J Z x.2)) ↑(tt1 a p P q Q i j z I J Z)
  refine (HasC.sum nK fun t ht => have := (f_atoms h).1 t ht; HasC.mul (invC t) <| HasC.sum (nbump + 1) fun u hu =>
    have g0 : 0 ≤ (u:ℝ) * aG a := mul_nonneg u.cast_nonneg ((f_apart h).1 a ha).2
    have g1 : (u:ℝ) * aG a ≤ nbump * aG a := mul_le_mul_of_nonneg_right (Nat.cast_le.2 (Nat.le_of_lt_succ hu)) ((f_apart h).1 a ha).2
    (mg_two (cen a) (p := shA p + shA P - 2 * (u * aG a)) (q := shA q + shA Q - 2 * (u * aG a)) (t := invT t + u * aG a) (by linarith) (by linarith) (by linarith) (by linarith) i j z I J Z).mul (bco a u)).congr (fun x => ?_) ?_
  --> x : Space × Space
  --> ⊢ … = ∑ i_1 ∈ range nK, ↑(invC i_1) * ∑ i_2 ∈ range (nbump + 1), ↑(bco a i_2) * (↑(gk (invT i_1 + ↑i_2 * aG a) x.1 x.2) * (mg (cen a) (shA p + shA P - 2 * (↑i_2 * aG a)) i j z x.1 * mg (cen a) (shA q + shA Q - 2 * (↑i_2 * aG a)) I J Z x.2))
  · simp only [Lam, KK, bump_eq, Complex.ofReal_mul, Complex.ofReal_sum, sum_mul]; refine sumc fun t _ => ?_
    --> t : ℕ;  x✝ : t < nK
    --> ⊢ (↑(invC t) * ↑(Real.exp (-invT t * ‖x.1 - x.2‖ ^ 2)) * ∑ x_1 ∈ range (nbump + 1), ↑(bco a x_1) * ↑(Real.exp (↑x_1 * aG a * ‖x.1 + x.2 - 2 • nuc a‖ ^ 2))) * … = ↑(invC t) * ∑ i_1 ∈ range (nbump + 1), ↑(bco a i_1) * (↑(gk (invT t + ↑i_1 * aG a) x.1 x.2) * (mg (cen a) (shA p + shA P - 2 * (↑i_1 * aG a)) i j z x.1 * mg (cen a) (shA q + shA Q - 2 * (↑i_1 * aG a)) I J Z x.2))
    simp only [mul_sum, sum_mul]; refine sumc fun u _ => ?_
    --> u : ℕ;  x✝ : u < nbump + 1
    --> ⊢ … * (↑(bco a u) * ↑(Real.exp (↑u * aG a * ‖x.1 + x.2 - 2 • nuc a‖ ^ 2))) * … = ↑(invC t) * (↑(bco a u) * (↑(gk (invT t + ↑u * aG a) x.1 x.2) * (mg (cen a) (shA p + shA P - 2 * (↑u * aG a)) i j z x.1 * mg (cen a) (shA q + shA Q - 2 * (↑u * aG a)) I J Z x.2)))
    generalize shA p + shA P = p, shA q + shA Q = q, (u:ℝ) * aG a = g
    --> hp : shC p✝ = a ∧ shG p✝ = shA p✝ ∧ ↑nbump * aG a < shA p✝ ∧ -invT 0 < shA p✝
    --> hq : shC q✝ = a ∧ shG q✝ = shA q✝ ∧ ↑nbump * aG a < shA q✝ ∧ -invT 0 < shA q✝;  p q g : ℝ
    --> ⊢ … * (↑(bco a u) * ↑(Real.exp (g * ‖x.1 + x.2 - 2 • nuc a‖ ^ 2))) * (mg (cen a) p i j z x.1 * mg (cen a) q I J Z x.2) = ↑(invC t) * (↑(bco a u) * (↑(gk (invT t + g) x.1 x.2) * (mg (cen a) (p - 2 * g) i j z x.1 * mg (cen a) (q - 2 * g) I J Z x.2)))
    have : (gk (invT t + g) x.1 x.2 : ℂ) * gc (p - 2 * g) (p - 2 * g) ![cen a, cen a, 0] x.1 * gc (q - 2 * g) (q - 2 * g) ![cen a, cen a, 0] x.2 =
        gk (invT t) x.1 x.2 * Real.exp (g * ‖x.1 + x.2 - (2:ℝ) • nuc a‖ ^ 2) * gc p p ![cen a, cen a, 0] x.1 * gc q q ![cen a, cen a, 0] x.2 := by
      unfold gk gc; push_cast; simp only [dist_co, ← Complex.exp_add]; congr 1; simp [co, nuc]; ring
    rw [← gk]; unfold mg; /-> ⊢ ↑(invC t) * ↑(gk (invT t) x.1 x.2) * … * (mo (cen a) i j z x.1 * gc p p ![↑(cen a), ↑(cen a), 0] x.1 * (mo (cen a) I J Z x.2 * gc q q ![↑(cen a), ↑(cen a), 0] x.2)) = ↑(invC t) * (↑(bco a u) * (↑(gk (invT t + g) x.1 x.2) * (mo (cen a) i j z x.1 * gc (p - 2 * g) (p - 2 * g) ![↑(cen a), ↑(cen a), 0] x.1 * (mo (cen a) I J Z x.2 * gc (q - 2 * g) (q - 2 * g) ![↑(cen a), ↑(cen a), 0] x.2)))) -/ linear_combination (-invC t * bco a u * mo (cen a) i j z x.1 * mo (cen a) I J Z x.2) * this
  --> ⊢ ↑(tt1 a p P q Q i j z I J Z) = ∑ i_1 ∈ range nK, ↑(invC i_1) * ∑ i_2 ∈ range (nbump + 1), ↑(bco a i_2) * ↑((angS i j z I J Z) (rad1 (shA p + shA P - 2 * (↑i_2 * aG a)) (shA q + shA Q - 2 * (↑i_2 * aG a)) (invT i_1 + ↑i_2 * aG a)))
  refine Eq.trans (b := Complex.ofReal (angS i j z I J Z (∑ t ∈ range nK, invC t • ∑ u ∈ range (nbump + 1), bco a u • rad1 (shA p + shA P - 2 * (u * aG a)) (shA q + shA Q - 2 * (u * aG a)) (invT t + u * aG a)))) ?_ ?_
  swap; /-> ⊢ ↑((angS i j z I J Z) (∑ t ∈ range nK, invC t • ∑ u ∈ range (nbump + 1), bco a u • rad1 (shA p + shA P - 2 * (↑u * aG a)) (shA q + shA Q - 2 * (↑u * aG a)) (invT t + ↑u * aG a))) = … -/ · simp only [map_sum, map_smul, map_add, smul_eq_mul]; push_cast; /-> ⊢ ∑ x ∈ range nK, ↑(invC x) * ∑ x_1 ∈ range (nbump + 1), ↑(bco a x_1) * ↑((angS i j z I J Z) (rad1 (shA p + shA P - 2 * (↑x_1 * aG a)) (shA q + shA Q - 2 * (↑x_1 * aG a)) (invT x + ↑x_1 * aG a))) = ∑ x ∈ range nK, ↑(invC x) * ∑ x_1 ∈ range (nbump + 1), ↑(bco a x_1) * ↑((angS i j z I J Z) (rad1 (shA p + shA P - 2 * (↑x_1 * aG a)) (shA q + shA Q - 2 * (↑x_1 * aG a)) (invT x + ↑x_1 * aG a))) -/ rfl
  --> ⊢ ↑(tt1 a p P q Q i j z I J Z) = ↑((angS i j z I J Z) (∑ t ∈ range nK, invC t • ∑ u ∈ range (nbump + 1), bco a u • rad1 (shA p + shA P - 2 * (↑u * aG a)) (shA q + shA Q - 2 * (↑u * aG a)) (invT t + ↑u * aG a)))
  have m : ∀ g G, shA (max g G) + shA (min g G) = shA g + shA G := fun g G => by rcases le_total g G with o | o <;> simp [o, add_comm]
  congr 1; simp only [tt1, rad_eq, rad_d, m, angS, LinearMap.coe_mk, AddHom.coe_mk, Finset.sum_apply, Pi.smul_apply, Pi.add_apply, smul_eq_mul]
  by_cases e : i + I = j + J
  swap; /-> e : ¬i + I = j + J  ⊢ (long) -/ · simp only [e, false_and, if_false, zero_mul, sum_const_zero]
  --> e : i + I = j + J  ⊢ (long)
  simp only [e, true_and, if_true]; split_ifs with e
  --> e : (z + Z) % 2 = 0  ⊢ (long)
  · refine sumc fun k _ => (mul_sum ..).trans (sumc fun l _ => ?_)
    --> k : ℕ;  x✝¹ : k < min I J + 1;  l : ℕ;  x✝ : l < Z + 1  ⊢ (long)
    split_ifs with o
    --> o : l % 2 = 1
    --> ⊢ ang1 i I J k * 0 = ang1 i I J k * ang2 z Z l * ∑ x ∈ range nK, invC x * ∑ x_1 ∈ range (nbump + 1), bco a x_1 * rad1 (shA p + shA P - 2 * (↑x_1 * aG a)) (shA q + shA Q - 2 * (↑x_1 * aG a)) (invT x + ↑x_1 * aG a) (k + l / 2) (I - k + (J - k) + (Z - l)) (i + (I - k) + (z + (Z - l)) / 2)
    · simp [ang2, wick1_odd _ o]
    --> o : ¬l % 2 = 1  ⊢ (long)
    · rw [mul_assoc]
  --> e : ¬(z + Z) % 2 = 0
  --> ⊢ 0 = ∑ x ∈ range (min I J + 1), ∑ x_1 ∈ range (Z + 1), ang1 i I J x * ang2 z Z x_1 * ∑ x_2 ∈ range nK, invC x_2 * ∑ x_3 ∈ range (nbump + 1), bco a x_3 * rad1 (shA p + shA P - 2 * (↑x_3 * aG a)) (shA q + shA Q - 2 * (↑x_3 * aG a)) (invT x_2 + ↑x_3 * aG a) (x + x_1 / 2) (I - x + (J - x) + (Z - x_1)) (i + (I - x) + (z + (Z - x_1)) / 2)
  · refine (sumz fun k _ => sumz fun l hl => ?_).symm
    --> k : ℕ;  x✝ : k < min I J + 1;  l : ℕ;  hl : l < Z + 1
    --> ⊢ ang1 i I J k * ang2 z Z l * ∑ x ∈ range nK, invC x * ∑ x_1 ∈ range (nbump + 1), bco a x_1 * rad1 (shA p + shA P - 2 * (↑x_1 * aG a)) (shA q + shA Q - 2 * (↑x_1 * aG a)) (invT x + ↑x_1 * aG a) (k + l / 2) (I - k + (J - k) + (Z - l)) (i + (I - k) + (z + (Z - l)) / 2) = 0
    rcases show l % 2 = 1 ∨ (z + (Z - l)) % 2 = 1 by omega with o | o <;> simp [ang2, wick1_odd _ o]

/-! # The splitting of the repulsion, and Onsager's inequality -/

lemma kerC_pos (t) : 0 < kerC t := lt_max_of_lt_right (by norm_num)
lemma kerT_pos (t) : 0 < kerT t := lt_max_of_lt_right (by norm_num)
def wl (r : ℝ) : ℝ := ∑ t ∈ range nlong, kerC t * Real.exp (-kerT t * r ^ 2)
@[fun_prop] lemma KK_cont : Continuous KK := by unfold KK; /-> ⊢ Continuous fun r => ∑ t ∈ range nK, invC t * Real.exp (-invT t * r ^ 2) -/ fun_prop
lemma KK_spec (h : Facts) {r : ℝ} (hr : 0 ≤ r) : 1 / 1000000000 ≤ KK r ∧ (0 < r → wl r + (KK r)⁻¹ ≤ 1 / r) := by
  have k : ∀ r, 0 ≤ r → r + 1 / 1000000000 ≤ KK r - r * (KK r * wl r) := fun r hr => by
    --> hr✝ : 0 ≤ r✝  ⊢ r + 1 / 1000000000 ≤ KK r - r * (KK r * wl r)
    have := radial 4 (kr_K 0) (kr_L 0) kr_n (kr_c 0) (kr_g 0) (kr_grid 0) (kr_cells 0) (kr_lead 0) (f_kr_ok h 0 Nat.one_pos) r hr
    --> this : 0 ≤ ∑ j ∈ range 4, r ^ kr_n j * ∑ k ∈ range (kr_K 0 j), ∑ l ∈ range (kr_L 0 j), kr_c 0 j k l * Real.exp (-kr_g 0 j k l * r ^ 2)
    simp only [sum_range_succ, sum_range_zero, kr_K, kr_L, kr_n, kr_c, kr_g, Nat.reduceEqDiff, Nat.reduceLT, Nat.reduceMod, if_true, if_false, zero_add, neg_neg] at this
    --> this : 0 ≤ r ^ 0 * ∑ x ∈ range nK, invC x * Real.exp (-(invT x - invT 0) * r ^ 2) + r ^ 1 * ∑ x ∈ range nK, ∑ x_1 ∈ range nlong, invC x * -kerC x_1 * Real.exp (-(invT x - invT 0 + kerT x_1) * r ^ 2) + r ^ 0 * (-1 / 1000000000 * Real.exp (invT 0 * r ^ 2)) + r ^ 1 * (-1 * Real.exp (invT 0 * r ^ 2))
    rw [sumc (g := fun k => invC k * Real.exp (-invT k * r ^ 2) * Real.exp (invT 0 * r ^ 2)) fun k _ => by rw [mul_assoc, ← Real.exp_add]; congr 2; ring, ← sum_mul, ← KK.eq_1,
      sumc (g := fun k => invC k * Real.exp (-invT k * r ^ 2) * (wl r * -Real.exp (invT 0 * r ^ 2))) fun k _ => by
        --> this : 0 ≤ r ^ 0 * (KK r * Real.exp (invT 0 * r ^ 2)) + … + … + …;  k : ℕ;  x✝ : k < nK
        --> ⊢ ∑ x ∈ range nlong, invC k * -kerC x * Real.exp (-(invT k - invT 0 + kerT x) * r ^ 2) = invC k * Real.exp (-invT k * r ^ 2) * (wl r * -Real.exp (invT 0 * r ^ 2))
        rw [wl, sum_mul, mul_sum]; exact sumc fun l _ => by simp only [sub_eq_add_neg, neg_add, neg_neg, add_mul, Real.exp_add]; ring, ← sum_mul, ← KK.eq_1] at this
    --> this : 0 ≤ r ^ 0 * (KK r * Real.exp (invT 0 * r ^ 2)) + r ^ 1 * (KK r * (wl r * -Real.exp (invT 0 * r ^ 2))) + … + …
    exact le_of_mul_le_mul_left (by linear_combination this) (Real.exp_pos (invT 0 * r ^ 2))
  have p : 0 < KK r := lt_of_not_ge fun e => by
    --> e : KK r ≤ 0  ⊢ False
    obtain ⟨x, hx, z⟩ := intermediate_value_Icc' hr KK_cont.continuousOn ⟨e, by linarith [k 0 le_rfl]⟩
    --> x : ℝ;  hx : x ∈ Set.Icc 0 r;  z : KK x = 0
    have := k x hx.1; rw [z] at this; /-> this : x + 1 / 1000000000 ≤ 0 - x * (0 * wl x) -/ linarith [hx.1]
  have w : 0 ≤ wl r := sum_nonneg fun t _ => by have := kerC_pos t; /-> t : ℕ;  x✝ : t ∈ range nlong;  this : 0 < kerC t  ⊢ 0 ≤ kerC t * Real.exp (-kerT t * r ^ 2) -/ positivity
  refine ⟨by linarith [k r hr, show 0 ≤ r * (KK r * wl r) by positivity], fun e => ?_⟩
  --> e : 0 < r  ⊢ wl r + (KK r)⁻¹ ≤ 1 / r
  field_simp; /-> ⊢ (wl r * KK r + 1) * r ≤ KK r -/ linarith [k r hr]
def g3 (p q : ℝ) (y u : Space) : ℝ := Real.exp (-p * ((u 0 - y 0) ^ 2 + (u 1 - y 1) ^ 2) - q * (u 2 - y 2) ^ 2)
lemma g3_int {p q P Q : ℝ} (hp : 0 < p) (hq : 0 < q) (hP : 0 < P) (hQ : 0 < Q) (y Y) :
    HasI (fun u => g3 p q y u * g3 P Q Y u) (vol (p + P) (q + Q) * g3 (p * P / (p + P)) (q * Q / (q + Q)) y Y) := by
  have e : ∀ p q y u, (g3 p q y u : ℂ) = gc p q (fun k => co k y) u := fun p q y u => by
    --> hp : 0 < p✝;  hq : 0 < q✝;  u : Space  ⊢ ↑(g3 p q y u) = gc p q (fun k => co k y) u
    unfold g3 gc; push_cast; congr 1; simp only [co, Matrix.cons_val]; /-> ⊢ -↑p * ((↑(u.ofLp 0) - ↑(y.ofLp 0)) ^ 2 + (↑(u.ofLp 1) - ↑(y.ofLp 1)) ^ 2) - ↑q * (↑(u.ofLp 2) - ↑(y.ofLp 2)) ^ 2 = -↑p * ((↑(u.ofLp 0) + Complex.I * ↑(u.ofLp 1) - (↑(y.ofLp 0) + Complex.I * ↑(y.ofLp 1))) * (↑(u.ofLp 0) - Complex.I * ↑(u.ofLp 1) - (↑(y.ofLp 0) - Complex.I * ↑(y.ofLp 1)))) - ↑q * (↑(u.ofLp 2) - ↑(y.ofLp 2)) ^ 2 -/ linear_combination (-p * (u 1 - y 1) ^ 2 : ℂ) * Complex.I_sq
  refine HasC.re (f := fun u => (g3 p q y u * g3 P Q Y u : ℝ)) (u := (vol (p + P) (q + Q) * g3 (p * P / (p + P)) (q * Q / (q + Q)) y Y : ℝ)) ?_
  --> ⊢ HasC (fun u => ↑(g3 p q y u * g3 P Q Y u)) ↑(vol (p + P) (q + Q) * g3 (p * P / (p + P)) (q * Q / (q + Q)) y Y)
  simp only [Complex.ofReal_mul, e]; refine ⟨((Dec.gauss hp hq _).tm _ (Dec.gauss hP hQ _)).int, ?_⟩
  --> ⊢ ∫ (x : Space), (fun u => gc p q (fun k => co k y) u * gc P Q (fun k => co k Y) u) x = ↑(vol (p + P) (q + Q)) * gc (p * P / (p + P)) (q * Q / (q + Q)) (fun k => co k y) Y
  have := int_hg (add_pos hp hP) (add_pos hq hQ) (fun k => co k y) (fun k => co k Y) 0 0 0
  --> this : ∫ (x : Space), hg p q (fun k => co k y) 0 0 0 x * gc P Q (fun k => co k Y) x = (fun a b => ↑(vol (p + P) (q + Q)) * (W2 (a * co 0 y + -a * co 0 Y) (a * co 1 y + -a * co 1 Y) (-a) 0 0 * W1 (2 * b * co 2 y + -2 * b * co 2 Y) (-2 * b) 0 * cexp (-a * ((co 0 Y - co 0 y) * (co 1 Y - co 1 y)) - b * (co 2 Y - co 2 y) ^ 2))) ↑(p * P / (p + P)) ↑(q * Q / (q + Q))
  simp only [hg_eq, W2, W1, pow_zero, one_mul] at this; /-> this : ∫ (x : Space), gc p q (fun k => co k y) x * gc P Q (fun k => co k Y) x = ↑(vol (p + P) (q + Q)) * cexp (-↑(p * P / (p + P)) * … - ↑(q * Q / (q + Q)) * (co 2 Y - co 2 y) ^ 2) -/ exact this
lemma onsager_le (h : Facts) (x : Cfg 24) : ∑ i, ∑ k ∈ range (oLen (pbV 3)), (∑ t ∈ range nlong, onY t k) * tg (vt k) (x i) - onsager ≤ ∑ i, ∑ j ∈ Iio i, wl ‖x i - x j‖ := by
  simp only [wl, sum_mul, sum_comm (t := range nlong)]; rw [onsager, ← sum_sub_distrib]; refine suml fun t ht => ?_
  --> t : ℕ;  ht : t < nlong
  --> ⊢ ∑ x_1, ∑ x_2 ∈ range (oLen (pbV 3)), onY t x_2 * tg (vt x_2) (x x_1) - (kerC t / (2 * gvol (4 * kerT t) (4 * kerT t)) * ∑ k ∈ range (oLen (pbV 3)), ∑ l ∈ range (oLen (pbV 3)), onG t k l + 12 * kerC t) ≤ ∑ x_1, ∑ x_2 < x_1, kerC t * Real.exp (-kerT t * ‖x x_1 - x x_2‖ ^ 2)
  have c0 := kerC_pos t; have t0 := kerT_pos t
  --> c0 : 0 < kerC t;  t0 : 0 < kerT t
  have t2 : 0 < 2 * kerT t := by positivity
  have O := fun k hk => ((f_onsok h).2.2.2 k hk).2 t ht
  --> O : ∀ k < oLen (pbV 3), onY t k = 0 ∨ 0 < min (tmG (vt k)) (tmZ (vt k)) ∧ max (tmG (vt k)) (tmZ (vt k)) < 2 * kerT t
  simp only [lt_min_iff, max_lt_iff] at O
  --> O : ∀ k < oLen (pbV 3), onY t k = 0 ∨ (0 < tmG (vt k) ∧ 0 < tmZ (vt k)) ∧ tmG (vt k) < 2 * kerT t ∧ tmZ (vt k) < 2 * kerT t
  have B : ∀ k ∈ range (oLen (pbV 3)), 0 < onB t k (tmG (vt k)) ∧ 0 < onB t k (tmZ (vt k)) := fun k hk => by
    --> k : ℕ;  hk : k ∈ range (oLen (pbV 3))  ⊢ 0 < onB t k (tmG (vt k)) ∧ 0 < onB t k (tmZ (vt k))
    unfold onB; split_ifs with e
    --> e : onY t k = 0  ⊢ 0 < 1 ∧ 0 < 1
    · simp
    --> e : ¬onY t k = 0
    --> ⊢ 0 < 2 * kerT t * tmG (vt k) / (2 * kerT t - tmG (vt k)) ∧ 0 < 2 * kerT t * tmZ (vt k) / (2 * kerT t - tmZ (vt k))
    obtain ⟨⟨a, b⟩, c, d⟩ := (O k (mem_range.1 hk)).resolve_left e
    --> a : 0 < tmG (vt k);  b : 0 < tmZ (vt k);  c : tmG (vt k) < 2 * kerT t;  d : tmZ (vt k) < 2 * kerT t
    exact ⟨div_pos (by positivity) (by linarith), div_pos (by positivity) (by linarith)⟩
  have i1 := HasI.sum (s := univ) fun i _ => HasI.sum (s := univ) fun j _ => (g3_int t2 t2 t2 t2 (x i) (x j)).congr (v := gvol (4 * kerT t) (4 * kerT t) * gk (kerT t) (x i) (x j)) (fun _ => rfl) (by
    --> i : Fin 24;  x✝¹ : i ∈ univ;  j : Fin 24;  x✝ : j ∈ univ
    --> ⊢ gvol (4 * kerT t) (4 * kerT t) * gk (kerT t) (x i) (x j) = vol (2 * kerT t + 2 * kerT t) (2 * kerT t + 2 * kerT t) * g3 (2 * kerT t * (2 * kerT t) / (2 * kerT t + 2 * kerT t)) (2 * kerT t * (2 * kerT t) / (2 * kerT t + 2 * kerT t)) (x i) (x j)
    rw [gvol_eq, gk, g3, norm_sq3]; /-> ⊢ vol (4 * kerT t) (4 * kerT t) * Real.exp (-kerT t * ((x i - x j).ofLp 0 ^ 2 + (x i - x j).ofLp 1 ^ 2 + (x i - x j).ofLp 2 ^ 2)) = … * Real.exp (-… * (((x j).ofLp 0 - (x i).ofLp 0) ^ 2 + ((x j).ofLp 1 - (x i).ofLp 1) ^ 2) - 2 * kerT t * (2 * kerT t) / (2 * kerT t + 2 * kerT t) * ((x j).ofLp 2 - (x i).ofLp 2) ^ 2) -/ congr 2 <;> (try simp only [PiLp.sub_apply]) <;> field_simp <;> ring)
  --> i1 : HasI (fun x_1 => ∑ i, ∑ i_1, g3 (2 * kerT t) (2 * kerT t) (x i) x_1 * g3 (2 * kerT t) (2 * kerT t) (x i_1) x_1) (∑ i, ∑ i_1, gvol (4 * kerT t) (4 * kerT t) * gk (kerT t) (x i) (x i_1))
  have i2 := HasI.sum (s := univ) fun i _ => HasI.sum fun k hk => ((g3_int (B k hk).1 (B k hk).2 t2 t2 (nuc (tmC (vt k))) (x i)).mul (onS t k)).congr
    (v := gvol (4 * kerT t) (4 * kerT t) / kerC t * (onY t k * tg (vt k) (x i))) (fun _ => (mul_assoc _ _ _)) (by
      --> i : Fin 24;  x✝ : i ∈ univ;  k : ℕ;  hk : k ∈ range (oLen (pbV 3))
      --> ⊢ gvol (4 * kerT t) (4 * kerT t) / kerC t * (onY t k * tg (vt k) (x i)) = onS t k * (vol (onB t k (tmG (vt k)) + 2 * kerT t) (onB t k (tmZ (vt k)) + 2 * kerT t) * g3 (onB t k (tmG (vt k)) * (2 * kerT t) / (onB t k (tmG (vt k)) + 2 * kerT t)) (onB t k (tmZ (vt k)) * (2 * kerT t) / (onB t k (tmZ (vt k)) + 2 * kerT t)) (nuc (tmC (vt k))) (x i))
      by_cases e : onY t k = 0
      --> e : onY t k = 0
      · simp [onS, e]
      --> e : ¬onY t k = 0
      obtain ⟨-, c, d⟩ := (O k (mem_range.1 hk)).resolve_left e
      --> c : tmG (vt k) < 2 * kerT t;  d : tmZ (vt k) < 2 * kerT t
      have b : ∀ y, y < 2 * kerT t → onB t k y * (2 * kerT t) / (onB t k y + 2 * kerT t) = y := fun y hy => by
        --> y : ℝ;  hy : y < 2 * kerT t  ⊢ onB t k y * (2 * kerT t) / (onB t k y + 2 * kerT t) = y
        have := sub_pos.2 hy; rw [onB, if_neg e, div_add' _ _ _ this.ne', ← mul_add, add_sub_cancel]; /-> this : 0 < 2 * kerT t - y  ⊢ 2 * kerT t * y / (2 * kerT t - y) * (2 * kerT t) / (2 * kerT t * (2 * kerT t) / (2 * kerT t - y)) = y -/ field_simp
      have := vol_pos (add_pos (B k hk).1 t2) (add_pos (B k hk).2 t2)
      --> this : 0 < vol (onB t k (tmG (vt k)) + 2 * kerT t) (onB t k (tmZ (vt k)) + 2 * kerT t)
      rw [b _ c, b _ d, onS, gvol_eq, show g3 _ _ _ _ = tg (vt k) (x i) by simp [g3, tg, ga, rho2, nuc]]
      --> ⊢ vol (4 * kerT t) (4 * kerT t) / kerC t * (onY t k * tg (vt k) (x i)) = onY t k * vol (4 * kerT t) (4 * kerT t) / (kerC t * …) * (vol (onB t k (tmG (vt k)) + 2 * kerT t) (onB t k (tmZ (vt k)) + 2 * kerT t) * tg (vt k) (x i))
      generalize vol (_ + _) _ = V at this; /-> V : ℝ;  this : 0 < V  ⊢ … = … / (kerC t * V) * (V * tg (vt k) (x i)) -/ field_simp)
  --> i2 : HasI (fun x_1 => ∑ i, ∑ i_1 ∈ range (oLen (pbV 3)), onS t i_1 * g3 (onB t i_1 (tmG (vt i_1))) (onB t i_1 (tmZ (vt i_1))) (nuc (tmC (vt i_1))) x_1 * g3 (2 * kerT t) (2 * kerT t) (x i) x_1) (∑ i, ∑ i_1 ∈ range (oLen (pbV 3)), gvol (4 * kerT t) (4 * kerT t) / kerC t * (onY t i_1 * tg (vt i_1) (x i)))
  have i3 := HasI.sum fun k hk => HasI.sum fun l hl => ((g3_int (B k hk).1 (B k hk).2 (B l hl).1 (B l hl).2 (nuc (tmC (vt k))) (nuc (tmC (vt l)))).mul (onS t k * onS t l)).congr
    (v := onG t k l) (fun _ => mul_mul_mul_comm _ _ _ _) (by simp [onG, ovl, g3, nuc, gvol_eq])
  --> i3 : HasI (fun x => ∑ i ∈ range (oLen (pbV 3)), ∑ i_1 ∈ range (oLen (pbV 3)), onS t i * g3 (onB t i (tmG (vt i))) (onB t i (tmZ (vt i))) (nuc (tmC (vt i))) x * (onS t i_1 * g3 (onB t i_1 (tmG (vt i_1))) (onB t i_1 (tmZ (vt i_1))) (nuc (tmC (vt i_1))) x)) (∑ i ∈ range (oLen (pbV 3)), ∑ i_1 ∈ range (oLen (pbV 3)), onG t i i_1)
  simp only [← mul_sum, ← sum_mul] at i1 i2 i3
  --> i1 : HasI (fun x_1 => (∑ i, …) * ∑ i, g3 (2 * kerT t) (2 * kerT t) (x i) x_1) (gvol (4 * kerT t) (4 * kerT t) * ∑ i, ∑ i_1, gk (kerT t) (x i) (x i_1))
  --> i2 : HasI (fun x_1 => (∑ i ∈ range (oLen (pbV 3)), onS t i * g3 (onB t i (tmG (vt i))) (onB t i (tmZ (vt i))) (nuc (tmC (vt i))) x_1) * ∑ i, …) (… * ∑ i, ∑ i_1 ∈ range (oLen (pbV 3)), onY t i_1 * tg (vt i_1) (x i))
  --> i3 : HasI (fun x => (∑ i ∈ range (oLen (pbV 3)), …) * ∑ i ∈ range (oLen (pbV 3)), onS t i * g3 (onB t i (tmG (vt i))) (onB t i (tmZ (vt i))) (nuc (tmC (vt i))) x) …
  have k := (i2.mul 2).le (i1.add i3) fun u => (by intro a b; linarith [sq_nonneg (a - b)] : ∀ a b : ℝ, 2 * (a * b) ≤ b * b + a * a) _ _
  --> k : 2 * (gvol (4 * kerT t) (4 * kerT t) / kerC t * ∑ i, ∑ i_1 ∈ range (oLen (pbV 3)), onY t i_1 * tg (vt i_1) (x i)) ≤ gvol (4 * kerT t) (4 * kerT t) * ∑ i, ∑ i_1, gk (kerT t) (x i) (x i_1) + ∑ i ∈ range (oLen (pbV 3)), ∑ i_1 ∈ range (oLen (pbV 3)), onG t i i_1
  have v : 0 < gvol (4 * kerT t) (4 * kerT t) := vol_pos (by positivity) (by positivity)
  have s := sum_pairs (fun i j => gk (kerT t) (x i) (x j)) fun _ _ => gk_sym ..
  --> s : ∑ i, ∑ j < i, gk (kerT t) (x i) (x j) = (∑ i, ∑ j, gk (kerT t) (x i) (x j) - ∑ i, gk (kerT t) (x i) (x i)) / 2
  rw [show ∑ i, gk (kerT t) (x i) (x i) = 24 by simp [gk]] at s
  --> s : ∑ i, ∑ j < i, gk (kerT t) (x i) (x j) = (∑ i, ∑ j, gk (kerT t) (x i) (x j) - 24) / 2
  simp only [← mul_sum, ← gk.eq_1, s]; clear i1 i2 i3 s
  --> ⊢ … ≤ kerC t * ((∑ i, ∑ j, gk (kerT t) (x i) (x j) - 24) / 2)
  generalize gvol (4 * kerT t) (4 * kerT t) = V at k v
  --> V : ℝ;  k : 2 * (V / kerC t * …) ≤ V * … + …;  v : 0 < V
  --> ⊢ … - (kerC t / (2 * V) * … + 12 * kerC t) ≤ …
  field_simp at k ⊢; /-> k : 2 * V * ∑ x_1, ∑ x_2 ∈ range (oLen (pbV 3)), onY t x_2 * tg (vt x_2) (x x_1) ≤ kerC t * (… + …)  ⊢ 2 * V * … - kerC t * (∑ i ∈ range (oLen (pbV 3)), ∑ i_1 ∈ range (oLen (pbV 3)), onG t i i_1 + 2 * V * 12) ≤ V * kerC t * (∑ i, ∑ i_1, gk (kerT t) (x i) (x i_1) - 24) -/ linarith
end Be
end

noncomputable section
namespace Be
open Finset MeasureTheory ComplexConjugate Numerics
local notation "⟪" x ", " y "⟫" => inner ℂ x y

/-! # The energy of a test function, and the upper bound -/

def spn (up : ℕ) (i : Fin 24) : Bool := decide (i.1 < up)
lemma ups_spn {up} (h : up < 25) : ups (spn up) = up := by revert up; /-> ⊢ ∀ {up : ℕ}, up < 25 → ups (spn up) = up -/ decide
def En (ψ : Cfg 24 → ℂ) : ℝ := ∫ x, (∑ i, kinN ψ i x + (coulomb nuclei x + enn) * ‖ψ x‖ ^ 2)
def ES (up : ℕ) : Set ℝ := {E | ∃ ψ, Test ψ ∧ PauliC (spn up) ψ ∧ ∫ x, ‖ψ x‖ ^ 2 = 1 ∧ E = En ψ}
lemma energy_eq (up) : energyInField 1.3 24 up nuclei = sInf (ES up) + 1.3 * (up - 12) := by
  have d : ∀ a b : ℝ, ‖(!₂[a, 0, 0] : Space) - !₂[b, 0, 0]‖ = |a - b| := fun a b => by simp [EuclideanSpace.norm_eq, Fin.sum_univ_three, Real.sqrt_sq_eq_abs]
  have n : nuclearRepulsion nuclei = enn := by simp only [nuclearRepulsion, nuclei, List.map, d, enn]; /-> ⊢ [4 * 5 / |-4.769 - -1.4|, 4 * 16 / |-4.769 - 1.63|].sum + ([5 * 16 / |-1.4 - 1.63|].sum + ([].sum + 0)) = 20 / 3.369 + 64 / 6.399 + 80 / 3.03 -/ norm_num
  have p : ∀ ψ : Cfg 24 → ℂ, PauliC (spn up) ψ ↔ Pauli up (fun x => (ψ x).re) ∧ Pauli up (fun x => (ψ x).im) := fun ψ => by
    --> ψ : Cfg 24 → ℂ  ⊢ PauliC (spn up) ψ ↔ (Pauli up fun x => (ψ x).re) ∧ Pauli up fun x => (ψ x).im
    simp only [PauliC, Pauli, spn, decide_eq_decide, Complex.ext_iff, Complex.neg_re, Complex.neg_im, forall_and, imp_and]
  unfold energyInField Particles.magneticEnergy; congr 1
  · simp only [ES, molecule, mul_one, n, p, Test, and_assoc]; rfl
  --> ⊢ 1.3 * (↑up - ↑24 / 2) = 1.3 * (↑up - 12)
  · norm_num
lemma coulomb_eq (x : Cfg 24) : coulomb nuclei x = ∑ i, (∑ j ∈ Iio i, 1 / ‖x i - x j‖ - ∑ P ∈ range 3, charge P / rr P (x i)) := by
  refine sum_congr rfl fun i _ => congrArg _ ?_
  --> i : Fin 24;  x✝ : i ∈ univ
  --> ⊢ (List.map (fun n => n.1 / ‖x i - n.2‖) nuclei).sum = ∑ P ∈ range 3, charge P / rr P (x i)
  simp only [sum3, nuclei, rr, nuc, cen, charge, List.map, List.sum_cons, List.sum_nil, Nat.reduceEqDiff, if_true, if_false]
  --> ⊢ 4 / ‖x i - !₂[-4.769, 0, 0]‖ + (5 / ‖x i - !₂[-1.4, 0, 0]‖ + (16 / ‖x i - !₂[1.63, 0, 0]‖ + 0)) = 16.0 / ‖x i - !₂[1.63, 0, 0]‖ + 5.0 / ‖x i - !₂[-1.4, 0, 0]‖ + 4.0 / ‖x i - !₂[-4.769, 0, 0]‖
  rw [show (16.0:ℝ) = 16 by norm_num, show (5.0:ℝ) = 5 by norm_num, show (4.0:ℝ) = 4 by norm_num]; /-> ⊢ … = 16 / ‖x i - !₂[1.63, 0, 0]‖ + 5 / ‖x i - !₂[-1.4, 0, 0]‖ + 4 / ‖x i - !₂[-4.769, 0, 0]‖ -/ ring
def pj (i : Fin 24) : Cfg 24 →L[ℝ] Space := ContinuousLinearMap.proj i
lemma pj1 (i v) : pj i (Pi.single i v) = v := by simp [pj]
lemma pj2 {i j} (h : j ≠ i) (v) : (pj i - pj j) (Pi.single i v) = v := by simp [pj, h]
lemma generic : ∀ᵐ x : Cfg 24, ∀ i, (∀ P, 0 < rr P (x i)) ∧ ∀ j ∈ Iio i, 0 < ‖x i - x j‖ :=
  ae_all_iff.2 fun i => (ae_all_iff.2 fun P => ae_ne i _ (pj1 i) (nuc P)).and <| ae_all_iff.2 fun j => ae_all_iff.2 fun h => by
    --> ⊢ ∀ᵐ (a : Cfg 24), 0 < ‖a i - a j‖
    simpa [pj] using ae_ne i _ (pj2 (mem_Iio.1 h).ne) 0
lemma Test.sq {ψ : Cfg 24 → ℂ} (t : Test ψ) : HasI (fun x => ‖ψ x‖ ^ 2) (∫ x, ‖ψ x‖ ^ 2) := t.int (t.1.continuous.norm.pow 2) fun x e _ => by simp [e]
lemma Test.en {ψ} (t : Test ψ) : HasI (fun x => ∑ i, kinN ψ i x + (coulomb nuclei x + enn) * ‖ψ x‖ ^ 2) (En ψ) := by
  have k : ∀ i (L : Cfg 24 →L[ℝ] Space), (∀ v, L (Pi.single i v) = v) → ∀ R (c : ℝ), Integrable fun x => c / ‖L x - R‖ * ‖ψ x‖ ^ 2 := fun i L hL R c => by
    --> i : Fin 24;  L : Cfg 24 →L[ℝ] Space;  hL : ∀ (v : Space), L (Pi.single i v) = v;  R : Space;  c : ℝ
    --> ⊢ Integrable (fun x => c / ‖L x - R‖ * ‖ψ x‖ ^ 2) volume
    obtain ⟨v, a, -⟩ := hardy t i L hL R
    --> v : ℝ;  a : HasI (fun x => ‖ψ x‖ ^ 2 / ‖L x - R‖ ^ 2) v
    have := t.1.continuous
    --> this : Continuous ψ
    simp only [div_eq_mul_inv, mul_assoc]; refine ((a.add t.sq).1.mono' (Measurable.aestronglyMeasurable (by fun_prop)) (.of_forall fun x => ?_)).const_mul c
    --> x : Cfg 24  ⊢ ‖‖L x - R‖⁻¹ * ‖ψ x‖ ^ 2‖ ≤ ‖ψ x‖ ^ 2 / ‖L x - R‖ ^ 2 + ‖ψ x‖ ^ 2
    rw [Real.norm_of_nonneg (by positivity), div_eq_mul_inv, ← inv_pow]
    --> ⊢ ‖L x - R‖⁻¹ * ‖ψ x‖ ^ 2 ≤ ‖ψ x‖ ^ 2 * ‖L x - R‖⁻¹ ^ 2 + ‖ψ x‖ ^ 2
    linear_combination ‖ψ x‖ ^ 2 * sq_nonneg (‖L x - R‖⁻¹ - 1 / 2) + 3 / 4 * sq_nonneg ‖ψ x‖
  refine ⟨(HasI.sum fun i _ => t.kin i).1.add ?_, rfl⟩
  --> ⊢ Integrable (fun x => (coulomb nuclei x + enn) * ‖ψ x‖ ^ 2) volume
  simp only [coulomb_eq, add_mul, sub_mul, sum_mul]
  --> ⊢ Integrable (fun x => ∑ x_1, (∑ i < x_1, 1 / ‖x x_1 - x i‖ * ‖ψ x‖ ^ 2 - ∑ i ∈ range 3, charge i / rr i (x x_1) * ‖ψ x‖ ^ 2) + enn * ‖ψ x‖ ^ 2) volume
  exact (integrable_finsetSum _ fun i _ => (integrable_finsetSum _ fun j h => by simpa [pj] using k i _ (pj2 (mem_Iio.1 h).ne) 0 1).sub' (integrable_finsetSum _ fun P _ => k i _ (pj1 i) _ _)).add (t.sq.1.const_mul _)
lemma opr_bm (O) : Bm (opr O).1 := by
  rw [funext (opr_apply O)]
  --> ⊢ Bm fun x => ∑ k ∈ range (oLen O), tco (oOff O + k) * tg (oOff O + k) x
  exact .sum _ fun k => (Bm.const _).mul ⟨(ga_cont ..).measurable, 1, fun x => (abs_of_pos (ga_pos ..)).trans_le (ga_le (tmG_pos _) (tmZ_pos _) ..)⟩
lemma uk_nice : Nice (opr uV).1 uk := ⟨opr_bm _, .sum _ fun t => (Bm.const _).mul (gk_bm (ukt_pos t).le), fun x y => by simp only [uk, gk_sym _ x]⟩
lemma En_le (h : Facts) {ψ} (t : Test ψ) (n : ∫ x, ‖ψ x‖ ^ 2 = 1) : En ψ ≤ (∫ x, ((1 + 92 * ueps) * ∑ i, kinN ψ i x + pot (opr uV).1 uk x * ‖ψ x‖ ^ 2)) + 276 * ueps + enn := by
  obtain ⟨-, -, -, e0, e1, -⟩ := f_usetup h
  --> e0 : 0 ≤ ueps;  e1 : ∀ k < oLen uV, tmC (oOff uV + k) < 3
  have R := fun P hP => radial 4 (ur_K P) (ur_L P) ur_n (ur_c P) (ur_g P) (ur_grid P) (ur_cells P) (ur_lead P) (f_ur_ok h P hP)
  --> R : ∀ P < ur_num, ∀ (r : ℝ), 0 ≤ r → 0 ≤ ∑ j ∈ range 4, r ^ ur_n j * ∑ k ∈ range (ur_K P j), ∑ l ∈ range (ur_L P j), ur_c P j k l * Real.exp (-ur_g P j k l * r ^ 2)
  simp only [sum_range_succ, sum_range_zero, ur_K, ur_L, ur_n, ur_c, ur_g, ur_num, Nat.reduceEqDiff, if_true, if_false, zero_add, neg_zero, zero_mul, Real.exp_zero, Nat.reduceSub] at R
  --> R : ∀ P < 4, ∀ (r : ℝ), 0 ≤ r → 0 ≤ r ^ 2 * ∑ x ∈ range (if P < 3 then oLen uV else unk), (if P < 3 then if tmC (oOff uV + x) = P then tco (oOff uV + x) else 0 else ukc x) * Real.exp ((-if P < 3 then tmG (oOff uV + x) else ukt x) * r ^ 2) + r ^ 0 * ((if P < 3 then 0 else ueps) * 1) + r ^ 1 * ((if P < 3 then charge P else -1) * 1) + r ^ 2 * ((if P < 3 then 0 else ueps) * 1)
  have hd : ∀ i j, j ≠ i → HasI (fun x => ‖ψ x‖ ^ 2 / ‖x i - x j‖ ^ 2) (∫ x, ‖ψ x‖ ^ 2 / ‖x i - x j‖ ^ 2) ∧ ∫ x, ‖ψ x‖ ^ 2 / ‖x i - x j‖ ^ 2 ≤ 8 * ∫ x, kinN ψ i x := fun i j e => by
    --> i j : Fin 24;  e : j ≠ i
    --> ⊢ HasI (fun x => ‖ψ x‖ ^ 2 / ‖x i - x j‖ ^ 2) (∫ (x : Cfg 24), ‖ψ x‖ ^ 2 / ‖x i - x j‖ ^ 2) ∧ ∫ (x : Cfg 24), ‖ψ x‖ ^ 2 / ‖x i - x j‖ ^ 2 ≤ 8 * ∫ (x : Cfg 24), kinN ψ i x
    obtain ⟨v, a, b⟩ := hardy t i _ (pj2 e) 0
    --> v : ℝ;  a : HasI (fun x => ‖ψ x‖ ^ 2 / ‖(pj i - pj j) x - 0‖ ^ 2) v
    --> b : v ≤ 8 * ∫ (x : Cfg 24), kinN ψ i x
    simp only [sub_zero] at a; /-> a : HasI (fun x => ‖ψ x‖ ^ 2 / ‖(pj i - pj j) x‖ ^ 2) v -/ exact ⟨⟨a.1, rfl⟩, a.2.trans_le b⟩
  have T := HasI.sum (s := univ) fun i _ => t.kin i
  --> T : HasI (fun x => ∑ i, kinN ψ i x) (∑ i, ∫ (x : Cfg 24), kinN ψ i x)
  have U := uk_nice.bm.int t.sq.1
  --> U : HasI (fun x => pot (↑(opr uV)) uk x * ‖ψ x‖ ^ 2) (∫ (x : Cfg 24), pot (↑(opr uV)) uk x * ‖ψ x‖ ^ 2)
  have X := HasI.sum (s := univ) fun i _ => HasI.sum fun j e => (hd i j (mem_Iio.1 e).ne).1.add t.sq
  --> X : HasI (fun x => ∑ i, ∑ i_1 < i, (‖ψ x‖ ^ 2 / ‖x i - x i_1‖ ^ 2 + ‖ψ x‖ ^ 2)) (∑ i, ∑ i_1 < i, ((∫ (x : Cfg 24), ‖ψ x‖ ^ 2 / ‖x i - x i_1‖ ^ 2) + ∫ (x : Cfg 24), ‖ψ x‖ ^ 2))
  rw [((T.mul _).add U).2]
  --> ⊢ En ψ ≤ (((1 + 92 * ueps) * ∑ i, ∫ (x : Cfg 24), kinN ψ i x) + ∫ (x : Cfg 24), pot (↑(opr uV)) uk x * ‖ψ x‖ ^ 2) + 276 * ueps + enn
  refine (t.en.le_ae (((T.add U).add (X.mul ueps)).add (t.sq.mul enn)) (generic.mono fun x hx => ?_)).trans ?_
  --> x : Cfg 24;  hx : ∀ (i : Fin 24), (∀ (P : ℕ), 0 < rr P (x i)) ∧ ∀ j ∈ Iio i, 0 < ‖x i - x j‖
  --> ⊢ ∑ i, kinN ψ i x + (coulomb nuclei x + enn) * ‖ψ x‖ ^ 2 ≤ ∑ i, kinN ψ i x + pot (↑(opr uV)) uk x * ‖ψ x‖ ^ 2 + ueps * ∑ i, ∑ i_1 < i, (‖ψ x‖ ^ 2 / ‖x i - x i_1‖ ^ 2 + ‖ψ x‖ ^ 2) + enn * ‖ψ x‖ ^ 2
  · suffices coulomb nuclei x * ‖ψ x‖ ^ 2 ≤ pot (opr uV).1 uk x * ‖ψ x‖ ^ 2 + ueps * ∑ i, ∑ j ∈ Iio i, (‖ψ x‖ ^ 2 / ‖x i - x j‖ ^ 2 + ‖ψ x‖ ^ 2) by linarith only [this]
    rw [coulomb_eq, pot, sum_mul, sum_mul, mul_sum, ← sum_add_distrib]; refine sum_le_sum fun i _ => ?_
    --> i : Fin 24;  x✝ : i ∈ univ
    --> ⊢ (∑ j < i, 1 / ‖x i - x j‖ - ∑ P ∈ range 3, charge P / rr P (x i)) * ‖ψ x‖ ^ 2 ≤ (↑(opr uV) (x i) + ∑ j < i, uk (x i) (x j)) * ‖ψ x‖ ^ 2 + ueps * …
    rw [sub_eq_neg_add, add_mul, add_mul, add_assoc]; refine add_le_add (mul_le_mul_of_nonneg_right ?_ (sq_nonneg _)) ?_
    --> ⊢ -∑ P ∈ range 3, charge P / rr P (x i) ≤ ↑(opr uV) (x i)
    · rw [opr_apply, ← sum_neg_distrib]; refine (suml fun P hP => ?_).trans (rpart_le (fun k hk => .inl (e1 k hk)) _)
      --> P : ℕ;  hP : P < 3  ⊢ -(charge P / rr P (x i)) ≤ rpart uV (fun k => tco (oOff uV + k)) P (x i)
      have r := (hx i).1 P; have := R P (by omega) _ r.le
      --> r : 0 < rr P (x i)
      --> this : 0 ≤ rr P (x i) ^ 2 * ∑ x_1 ∈ range (if P < 3 then oLen uV else unk), (if P < 3 then if tmC (oOff uV + x_1) = P then tco (oOff uV + x_1) else 0 else ukc x_1) * Real.exp ((-if P < 3 then tmG (oOff uV + x_1) else ukt x_1) * rr P (x i) ^ 2) + rr P (x i) ^ 0 * ((if P < 3 then 0 else ueps) * 1) + rr P (x i) ^ 1 * ((if P < 3 then charge P else -1) * 1) + rr P (x i) ^ 2 * ((if P < 3 then 0 else ueps) * 1)
      simp only [if_pos hP] at this; rw [← rpart.eq_1 uV fun k => tco (oOff uV + k)] at this
      --> this : 0 ≤ rr P (x i) ^ 2 * rpart uV (fun k => tco (oOff uV + k)) P (x i) + rr P (x i) ^ 0 * (0 * 1) + rr P (x i) ^ 1 * (charge P * 1) + rr P (x i) ^ 2 * (0 * 1)
      rw [← neg_div, div_le_iff₀ r]; /-> ⊢ -charge P ≤ rpart uV (fun k => tco (oOff uV + k)) P (x i) * rr P (x i) -/ exact le_of_mul_le_mul_left (by linear_combination this) r
    --> ⊢ (∑ j < i, 1 / ‖x i - x j‖) * ‖ψ x‖ ^ 2 ≤ (∑ j < i, uk (x i) (x j)) * ‖ψ x‖ ^ 2 + …
    · rw [sum_mul, sum_mul, mul_sum, ← sum_add_distrib]; refine sum_le_sum fun j e => ?_
      --> j : Fin 24;  e : j ∈ Iio i
      --> ⊢ 1 / ‖x i - x j‖ * ‖ψ x‖ ^ 2 ≤ uk (x i) (x j) * ‖ψ x‖ ^ 2 + ueps * (‖ψ x‖ ^ 2 / ‖x i - x j‖ ^ 2 + ‖ψ x‖ ^ 2)
      have r := (hx i).2 j e; have := R 3 (by omega) _ r.le
      --> r : 0 < ‖x i - x j‖
      --> this : 0 ≤ ‖x i - x j‖ ^ 2 * ∑ x_1 ∈ range (if 3 < 3 then oLen uV else unk), (if 3 < 3 then if tmC (oOff uV + x_1) = 3 then tco (oOff uV + x_1) else 0 else ukc x_1) * Real.exp ((-if 3 < 3 then tmG (oOff uV + x_1) else ukt x_1) * ‖x i - x j‖ ^ 2) + ‖x i - x j‖ ^ 0 * ((if 3 < 3 then 0 else ueps) * 1) + ‖x i - x j‖ ^ 1 * ((if 3 < 3 then charge 3 else -1) * 1) + ‖x i - x j‖ ^ 2 * ((if 3 < 3 then 0 else ueps) * 1)
      simp only [lt_irrefl, if_false, ← gk.eq_1, ← uk.eq_1] at this
      --> this : 0 ≤ ‖x i - x j‖ ^ 2 * uk (x i) (x j) + ‖x i - x j‖ ^ 0 * (ueps * 1) + ‖x i - x j‖ ^ 1 * (-1 * 1) + ‖x i - x j‖ ^ 2 * (ueps * 1)
      refine le_of_sub_nonneg ((mul_nonneg this (by positivity : 0 ≤ ‖ψ x‖ ^ 2 / ‖x i - x j‖ ^ 2)).trans_eq ?_); field_simp; /-> ⊢ (‖x i - x j‖ ^ 2 * uk (x i) (x j) + ueps + -‖x i - x j‖ + ‖x i - x j‖ ^ 2 * ueps) * ‖ψ x‖ ^ 2 = ‖ψ x‖ ^ 2 * (‖x i - x j‖ ^ 2 * uk (x i) (x j) + ueps * (1 + ‖x i - x j‖ ^ 2) - ‖x i - x j‖) -/ ring
  --> ⊢ ((∑ i, ∫ (x : Cfg 24), kinN ψ i x) + …) + ueps * ∑ i, ∑ i_1 < i, ((∫ (x : Cfg 24), ‖ψ x‖ ^ 2 / ‖x i - x i_1‖ ^ 2) + ∫ (x : Cfg 24), ‖ψ x‖ ^ 2) + enn * ∫ (x : Cfg 24), ‖ψ x‖ ^ 2 ≤ (((1 + 92 * ueps) * ∑ i, ∫ (x : Cfg 24), kinN ψ i x) + ∫ (x : Cfg 24), pot (↑(opr uV)) uk x * ‖ψ x‖ ^ 2) + 276 * ueps + enn
  have k : ∑ i, ∑ j ∈ Iio i, ((∫ x, ‖ψ x‖ ^ 2 / ‖x i - x j‖ ^ 2) + 1) ≤ ∑ i, ∑ j ∈ Iio i, (4 * (∫ x, kinN ψ i x) + 4 * (∫ x, kinN ψ j x) + 1) := sum_le_sum fun i _ => sum_le_sum fun j e => by
    --> i : Fin 24;  x✝ : i ∈ univ;  j : Fin 24;  e : j ∈ Iio i
    --> ⊢ (∫ (x : Cfg 24), ‖ψ x‖ ^ 2 / ‖x i - x j‖ ^ 2) + 1 ≤ ((4 * ∫ (x : Cfg 24), kinN ψ i x) + 4 * ∫ (x : Cfg 24), kinN ψ j x) + 1
    have a := (hd i j (mem_Iio.1 e).ne).2; have b := (hd j i (mem_Iio.1 e).ne').2
    --> a : ∫ (x : Cfg 24), ‖ψ x‖ ^ 2 / ‖x i - x j‖ ^ 2 ≤ 8 * ∫ (x : Cfg 24), kinN ψ i x
    --> b : ∫ (x : Cfg 24), ‖ψ x‖ ^ 2 / ‖x j - x i‖ ^ 2 ≤ 8 * ∫ (x : Cfg 24), kinN ψ j x
    simp only [fun x : Cfg 24 => norm_sub_rev (x j) (x i)] at b; /-> b : ∫ (x : Cfg 24), ‖ψ x‖ ^ 2 / ‖x i - x j‖ ^ 2 ≤ 8 * ∫ (x : Cfg 24), kinN ψ j x -/ linarith only [a, b]
  replace k := k.trans_eq (sum_pairs _ fun _ _ => by ring)
  --> k : … ≤ (∑ i, ∑ j, … - ∑ i, (((4 * ∫ (x : Cfg 24), kinN ψ i x) + 4 * ∫ (x : Cfg 24), kinN ψ i x) + 1)) / 2
  conv_rhs at k => simp only [sum_add_distrib, sum_const, card_univ, Fintype.card_fin, nsmul_eq_mul, ← mul_sum, Nat.cast_ofNat]
  --> k : … ≤ (24 * (4 * ∑ i, ∫ (x : Cfg 24), kinN ψ i x) + 24 * (4 * ∑ i, ∫ (x : Cfg 24), kinN ψ i x) + 24 * (24 * 1) - (((4 * ∑ i, ∫ (x : Cfg 24), kinN ψ i x) + 4 * ∑ i, ∫ (x : Cfg 24), kinN ψ i x) + 24 * 1)) / 2
  rw [n]; /-> ⊢ … + ueps * ∑ i, ∑ i_1 < i, (… + 1) + enn * 1 ≤ … -/ linear_combination ueps * k

def ud (m n M N : ℕ) : ℝ := (uP m n * uP M N - uD 0 m N * uD 0 M n - uD 1 m N * uD 1 M n) * eri (gp 3 m) (gp 3 n) (gp 3 M) (gp 3 N)
lemma eri_odd {p q P Q} (h : (pC p + pC q + pC P + pC Q) % 2 = 1) : eri p q P Q = 0 := by
  have z : ∀ {p q n} k l, (pC p + pC q - n) % 2 = 1 → herm p q k l n = 0 := fun k l e => by simp [herm, wick1_odd _ e]
  refine sumz fun k _ => sumz fun l _ => sumz fun n hn => mul_eq_zero.2 ((em _).imp (z _ _) fun a => ?_)
  --> k : ℕ;  x✝¹ : k < pB p + pA q + 1;  l : ℕ;  x✝ : l < pA p + pB q + 1;  n : ℕ
  --> hn : n < pC p + pC q + 1;  a : ¬(pC p + pC q - n) % 2 = 1
  --> ⊢ ∑ K ∈ range (pB P + pA Q + 1), ∑ L ∈ range (pA P + pB Q + 1), ∑ N ∈ range (pC P + pC Q + 1), herm P Q K L N * ∑ t ∈ range unk, ukc t * ((-1) ^ (K + L + N) * RT (pG p) (pG q) (pG P) (pG Q) (ukt t) (k + K) (l + L) (n + N)) = 0
  refine sumz fun K _ => sumz fun L _ => sumz fun N hN => mul_eq_zero.2 ((em _).imp (z _ _) fun b => ?_)
  --> K : ℕ;  x✝¹ : K < pB P + pA Q + 1;  L : ℕ;  x✝ : L < pA P + pB Q + 1;  N : ℕ
  --> hN : N < pC P + pC Q + 1;  b : ¬(pC P + pC Q - N) % 2 = 1
  --> ⊢ ∑ t ∈ range unk, ukc t * ((-1) ^ (K + L + N) * RT (pG p) (pG q) (pG P) (pG Q) (ukt t) (k + K) (l + L) (n + N)) = 0
  simp [RT, wick1_odd _ (show (n + N) % 2 = 1 by omega)]
lemma quartet_eq (hF : Facts) {g h G H} (hg : g < ung) (hh : h < ung) (hG : G < ung) (hH : H < ung) : quartet g h G H =
    ∑ M ∈ range (ucnt G), ∑ N ∈ range (ucnt H), ∑ m ∈ range (ucnt g), ∑ n ∈ range (ucnt h), ud (uoff g + m) (uoff h + n) (uoff G + M) (uoff H + N) := by
  have S := fun g hg => ((f_usetup hF).2.2.2.2.2 g hg).2
  --> S : ∀ g < ung, ∀ m < ucnt g, pG (gp 3 (uoff g + m)) = g ∧ pA (gp 3 (uoff g + m)) + pB (gp 3 (uoff g + m)) + pC (gp 3 (uoff g + m)) ≤ uL g
  dsimp only [quartet]; refine sumc fun M a => sumc fun N b => sumc fun m c => sumc fun n d => ?_
  --> M : ℕ;  a : M < ucnt G;  N : ℕ;  b : N < ucnt H;  m : ℕ;  c : m < ucnt g;  n : ℕ;  d : n < ucnt h
  --> ⊢ (long)
  obtain ⟨a1, a2⟩ := S G hG M a; obtain ⟨b1, b2⟩ := S H hH N b; obtain ⟨c1, c2⟩ := S g hg m c; obtain ⟨d1, d2⟩ := S h hh n d
  --> a1 : pG (gp 3 (uoff G + M)) = G
  --> a2 : pA (gp 3 (uoff G + M)) + pB (gp 3 (uoff G + M)) + pC (gp 3 (uoff G + M)) ≤ uL G
  --> b1 : pG (gp 3 (uoff H + N)) = H
  --> b2 : pA (gp 3 (uoff H + N)) + pB (gp 3 (uoff H + N)) + pC (gp 3 (uoff H + N)) ≤ uL H
  --> c1 : pG (gp 3 (uoff g + m)) = g
  --> c2 : pA (gp 3 (uoff g + m)) + pB (gp 3 (uoff g + m)) + pC (gp 3 (uoff g + m)) ≤ uL g
  --> d1 : pG (gp 3 (uoff h + n)) = h
  --> d2 : pA (gp 3 (uoff h + n)) + pB (gp 3 (uoff h + n)) + pC (gp 3 (uoff h + n)) ≤ uL h  ⊢ (long)
  refine ite_eq_iff'.2 ⟨fun e => by rw [ud, eri_odd e, mul_zero], fun e => ?_⟩
  --> e : ¬(pC (gp 3 (uoff g + m)) + pC (gp 3 (uoff h + n)) + pC (gp 3 (uoff G + M)) + pC (gp 3 (uoff H + N))) % 2 = 1
  --> ⊢ (long)
  clear e; rw [ud, eri, a1, b1, c1, d1]; clear S a1 b1 c1 d1
  refine congrArg _ (sumc fun k hk => sumc fun l hl => sumc fun z hz => congrArg₂ _ (if_pos ⟨hk, hl, hz⟩) ?_)
  --> k : ℕ;  hk : k < pB (gp 3 (uoff g + m)) + pA (gp 3 (uoff h + n)) + 1;  l : ℕ
  --> hl : l < pA (gp 3 (uoff g + m)) + pB (gp 3 (uoff h + n)) + 1;  z : ℕ
  --> hz : z < pC (gp 3 (uoff g + m)) + pC (gp 3 (uoff h + n)) + 1  ⊢ (long)
  rw [if_pos (by omega)]; refine sumc fun K hK => sumc fun L hL => sumc fun Z hZ => (skip0 _ _).trans (congrArg₂ _ (if_pos ⟨hK, hL, hZ⟩) ?_)
  --> K : ℕ;  hK : K < pB (gp 3 (uoff G + M)) + pA (gp 3 (uoff H + N)) + 1;  L : ℕ
  --> hL : L < pA (gp 3 (uoff G + M)) + pB (gp 3 (uoff H + N)) + 1;  Z : ℕ
  --> hZ : Z < pC (gp 3 (uoff G + M)) + pC (gp 3 (uoff H + N)) + 1  ⊢ (long)
  have e1 : k + K + (l + L) + (z + Z) ≤ uL g + uL h + uL G + uL H := by omega
  simp only [if_pos e1, if_pos (le_of_add_le_left e1), RT]
  by_cases o : (z + Z) % 2 = 1
  --> o : (z + Z) % 2 = 1  ⊢ (long)
  · simp [wick1_odd _ o]
  --> o : ¬(z + Z) % 2 = 1  ⊢ (long)
  rw [if_neg o, neg_one_pow_eq_pow_mod_two, ← sum_neg_distrib]
  rcases Nat.mod_two_eq_zero_or_one (K + L + Z) with e | e <;> simp only [e, one_ne_zero, if_true, if_false] <;> exact sumc fun t _ => by ring
lemma sum_22 {M : Type*} [AddCommMonoid M] (a b c d : Finset ℕ) (f : ℕ → ℕ → ℕ → ℕ → M) : ∑ i ∈ a, ∑ j ∈ b, ∑ k ∈ c, ∑ l ∈ d, f i j k l = ∑ k ∈ c, ∑ l ∈ d, ∑ i ∈ a, ∑ j ∈ b, f i j k l := by
  simpa only [sum_product] using sum_comm (s := a ×ˢ b) (t := c ×ˢ d) (f := fun p q => f p.1 p.2 q.1 q.2)
lemma sum_half (n : ℕ) (f : ℕ → ℕ → ℕ → ℕ → ℝ) (hf : ∀ g < n, ∀ h < n, ∀ G < n, ∀ H < n, f g h G H = f h g H G) :
    ∑ p ∈ range (n * n), ∑ q ∈ range (n * n), uw (p / n + q / n) (p % n + q % n) * f (p / n) (p % n) (q / n) (q % n) = ∑ p ∈ range (n * n), ∑ q ∈ range (n * n), f (p / n) (p % n) (q / n) (q % n) := by
  have e : ∀ F : ℕ → ℕ → ℕ → ℕ → ℝ, ∑ p ∈ range (n * n), ∑ q ∈ range (n * n), F (p / n) (p % n) (q / n) (q % n) = ∑ g ∈ range n, ∑ h ∈ range n, ∑ G ∈ range n, ∑ H ∈ range n, F g h G H := fun F =>
    (sum_divmod n n fun g h => ∑ q ∈ range (n * n), F g h (q / n) (q % n)).trans (sumc fun g _ => sumc fun h _ => sum_divmod n n (F g h))
  rw [e f, e fun g h G H => uw (g + G) (h + H) * f g h G H]
  --> ⊢ ∑ g ∈ range n, ∑ h ∈ range n, ∑ G ∈ range n, ∑ H ∈ range n, uw (g + G) (h + H) * f g h G H = ∑ g ∈ range n, ∑ h ∈ range n, ∑ G ∈ range n, ∑ H ∈ range n, f g h G H
  have k : ∑ g ∈ range n, ∑ h ∈ range n, ∑ G ∈ range n, ∑ H ∈ range n, uw (g + G) (h + H) * f g h G H = ∑ g ∈ range n, ∑ h ∈ range n, ∑ G ∈ range n, ∑ H ∈ range n, (2 * f g h G H - uw (g + G) (h + H) * f g h G H) := by
    refine sum_comm.trans (sumc fun g hg => sumc fun h hh => sum_comm.trans (sumc fun G hG => sumc fun H hH => ?_))
    --> g : ℕ;  hg : g < n;  h : ℕ;  hh : h < n;  G : ℕ;  hG : G < n;  H : ℕ;  hH : H < n
    --> ⊢ uw (h + H) (g + G) * f h g H G = 2 * f g h G H - uw (g + G) (h + H) * f g h G H
    rw [hf g hg h hh G hG H hH]; unfold uw; /-> ⊢ ↑(if h + H < g + G then 0 else if h + H = g + G then 1 else 2) * f h g H G = 2 * f h g H G - ↑(if g + G < h + H then 0 else if g + G = h + H then 1 else 2) * f h g H G -/ split_ifs <;> first | omega | (push_cast; ring)
  simp only [sum_sub_distrib, ← mul_sum] at k; /-> k : … = 2 * ∑ i ∈ range n, ∑ i_1 ∈ range n, ∑ i_2 ∈ range n, ∑ i_3 ∈ range n, f i i_1 i_2 i_3 - ∑ x ∈ range n, ∑ x_1 ∈ range n, ∑ x_2 ∈ range n, ∑ x_3 ∈ range n, uw (x + x_2) (x_1 + x_3) * f x x_1 x_2 x_3 -/ linarith only [k]
lemma utwo_eq (h : Facts) : utwo = ∑ m ∈ range (gnp 3), ∑ n ∈ range (gnp 3), ∑ M ∈ range (gnp 3), ∑ N ∈ range (gnp 3), ud m n M N := by
  obtain ⟨-, a, b, -, -, c⟩ := f_usetup h
  --> a : uoff 0 = 0;  b : uoff ung = gnp 3
  --> c : ∀ g < ung, uoff (g + 1) = uoff g + ucnt g ∧ ∀ m < ucnt g, pG (gp 3 (uoff g + m)) = g ∧ pA (gp 3 (uoff g + m)) + pB (gp 3 (uoff g + m)) + pC (gp 3 (uoff g + m)) ≤ uL g
  have s1 : ∀ f : ℕ → ℝ, ∀ n ≤ ung, ∑ m ∈ range (uoff n), f m = ∑ g ∈ range n, ∑ m ∈ range (ucnt g), f (uoff g + m) := fun f n hn => by
    --> f : ℕ → ℝ;  n : ℕ;  hn : n ≤ ung
    --> ⊢ ∑ m ∈ range (uoff n), f m = ∑ g ∈ range n, ∑ m ∈ range (ucnt g), f (uoff g + m)
    induction n with
    --> hn : 0 ≤ ung  ⊢ ∑ m ∈ range (uoff 0), f m = ∑ g ∈ range 0, ∑ m ∈ range (ucnt g), f (uoff g + m)
    | zero => simp [a]
    --> ih : n ≤ ung → ∑ m ∈ range (uoff n), f m = ∑ g ∈ range n, ∑ m ∈ range (ucnt g), f (uoff g + m)
    --> hn : n + 1 ≤ ung
    --> ⊢ ∑ m ∈ range (uoff (n + 1)), f m = ∑ g ∈ range (n + 1), ∑ m ∈ range (ucnt g), f (uoff g + m)
    | succ n ih => rw [(c n hn).1, sum_range_add, ih (by omega), sum_range_succ]
  have s2 : ∀ f : ℕ → ℕ → ℝ, ∑ m ∈ range (gnp 3), ∑ n ∈ range (gnp 3), f m n = ∑ p ∈ range (ung * ung), ∑ m ∈ range (ucnt (p / ung)), ∑ n ∈ range (ucnt (p % ung)), f (uoff (p / ung) + m) (uoff (p % ung) + n) := fun f => by
    --> f : ℕ → ℕ → ℝ
    --> ⊢ ∑ m ∈ range (gnp 3), ∑ n ∈ range (gnp 3), f m n = ∑ p ∈ range (ung * ung), ∑ m ∈ range (ucnt (p / ung)), ∑ n ∈ range (ucnt (p % ung)), f (uoff (p / ung) + m) (uoff (p % ung) + n)
    rw [sum_divmod _ _ fun g h => ∑ m ∈ range (ucnt g), ∑ n ∈ range (ucnt h), f (uoff g + m) (uoff h + n)]
    --> ⊢ … = ∑ i ∈ range ung, ∑ j ∈ range ung, ∑ m ∈ range (ucnt i), ∑ n ∈ range (ucnt j), f (uoff i + m) (uoff j + n)
    simp only [← b, s1 _ _ le_rfl]; /-> ⊢ ∑ g ∈ range ung, ∑ m ∈ range (ucnt g), ∑ g_1 ∈ range ung, ∑ m_1 ∈ range (ucnt g_1), f (uoff g + m) (uoff g_1 + m_1) = … -/ exact sumc fun g _ => sum_comm
  have q := fun p (hp : p < ung * ung) q (hq : q < ung * ung) => have := Nat.pos_of_lt_mul_left hp
    quartet_eq h (Nat.div_lt_of_lt_mul hp) (Nat.mod_lt p this) (Nat.div_lt_of_lt_mul hq) (Nat.mod_lt q this)
  --> q : ∀ p < ung * ung, ∀ q < ung * ung, quartet (p / ung) (p % ung) (q / ung) (q % ung) = ∑ M ∈ range (ucnt (q / ung)), ∑ N ∈ range (ucnt (q % ung)), ∑ m ∈ range (ucnt (p / ung)), ∑ n ∈ range (ucnt (p % ung)), ud (uoff (p / ung) + m) (uoff (p % ung) + n) (uoff (q / ung) + M) (uoff (q % ung) + N)
  have sy : ∀ m n M N, ud m n M N = ud M N m n := fun m n M N => by
    --> m n M N : ℕ  ⊢ ud m n M N = ud M N m n
    unfold ud; congr 1; /-> ⊢ uP m n * uP M N - uD 0 m N * uD 0 M n - uD 1 m N * uD 1 M n = uP M N * uP m n - uD 0 M n * uD 0 m N - uD 1 M n * uD 1 m N -/ · ring
    --> ⊢ eri (gp 3 m) (gp 3 n) (gp 3 M) (gp 3 N) = eri (gp 3 M) (gp 3 N) (gp 3 m) (gp 3 n)
    apply Complex.ofReal_injective; rw [← (eri_spec h ..).2, ← (eri_spec h ..).2]
    --> ⊢ ∫ (x : Space × Space), (fun x => ↑(uk x.1 x.2) * ((starRingEnd ℂ) ((pr (gp 3 m)) x.1) * (pr (gp 3 n)) x.1 * ((starRingEnd ℂ) ((pr (gp 3 M)) x.2) * (pr (gp 3 N)) x.2))) x = ∫ (x : Space × Space), (fun x => ↑(uk x.1 x.2) * ((starRingEnd ℂ) ((pr (gp 3 M)) x.1) * (pr (gp 3 N)) x.1 * ((starRingEnd ℂ) ((pr (gp 3 m)) x.2) * (pr (gp 3 n)) x.2))) x
    refine (integral_prod_swap _).symm.trans (integral_congr_ae (.of_forall fun x => ?_))
    --> x : Space × Space
    --> ⊢ (fun z => ↑(uk z.swap.1 z.swap.2) * ((starRingEnd ℂ) ((pr (gp 3 m)) z.swap.1) * (pr (gp 3 n)) z.swap.1 * ((starRingEnd ℂ) ((pr (gp 3 M)) z.swap.2) * (pr (gp 3 N)) z.swap.2))) x = …
    simp only [Prod.swap, uk_nice.sym x.2]; /-> ⊢ ↑(uk x.1 x.2) * ((starRingEnd ℂ) ((pr (gp 3 m)) x.2) * (pr (gp 3 n)) x.2 * ((starRingEnd ℂ) ((pr (gp 3 M)) x.1) * (pr (gp 3 N)) x.1)) = … -/ ring
  have sc : ∀ m n M N, ud m n M N = ud n m N M := fun m n M N => by
    --> m n M N : ℕ  ⊢ ud m n M N = ud n m N M
    have d : ∀ s m n, uD s m n = uD s n m := fun s m n => sumc fun _ _ => mul_comm ..
    unfold ud; refine congrArg₂ _ (by simp only [uP, d _ n m, d _ N M, d _ n M, d _ N m]; ring) ?_
    --> ⊢ eri (gp 3 m) (gp 3 n) (gp 3 M) (gp 3 N) = eri (gp 3 n) (gp 3 m) (gp 3 N) (gp 3 M)
    apply Complex.ofReal_injective; rw [← Complex.conj_ofReal, ← (eri_spec h ..).2, ← (eri_spec h ..).2, ← integral_conj]
    --> ⊢ ∫ (x : Space × Space), (starRingEnd ℂ) (↑(uk x.1 x.2) * ((starRingEnd ℂ) ((pr (gp 3 m)) x.1) * (pr (gp 3 n)) x.1 * ((starRingEnd ℂ) ((pr (gp 3 M)) x.2) * (pr (gp 3 N)) x.2))) = ∫ (x : Space × Space), (fun x => ↑(uk x.1 x.2) * ((starRingEnd ℂ) ((pr (gp 3 n)) x.1) * (pr (gp 3 m)) x.1 * ((starRingEnd ℂ) ((pr (gp 3 N)) x.2) * (pr (gp 3 M)) x.2))) x
    refine integral_congr_ae (.of_forall fun x => ?_)
    --> x : Space × Space  ⊢ (fun x => …) x = …
    simp only [map_mul, Complex.conj_conj, Complex.conj_ofReal]; /-> ⊢ ↑(uk x.1 x.2) * ((pr (gp 3 m)) x.1 * (starRingEnd ℂ) ((pr (gp 3 n)) x.1) * ((pr (gp 3 M)) x.2 * (starRingEnd ℂ) ((pr (gp 3 N)) x.2))) = … -/ ring
  have u : ∀ p q, upair p q = uw (p / ung + q / ung) (p % ung + q % ung) * quartet (p / ung) (p % ung) (q / ung) (q % ung) := fun p q => by rw [upair]; /-> p q : ℕ  ⊢ (if uw (p / ung + q / ung) (p % ung + q % ung) = 0 then 0 else uw (p / ung + q / ung) (p % ung + q % ung) * quartet (p / ung) (p % ung) (q / ung) (q % ung)) = uw (p / ung + q / ung) (p % ung + q % ung) * quartet (p / ung) (p % ung) (q / ung) (q % ung) -/ exact skip0 _ _
  rw [utwo, sum_tri, s2]
  --> ⊢ ∑ i ∈ range (ung * ung), ∑ j ∈ range (ung * ung), upair i j = ∑ p ∈ range (ung * ung), ∑ m ∈ range (ucnt (p / ung)), ∑ n ∈ range (ucnt (p % ung)), ∑ M ∈ range (gnp 3), ∑ N ∈ range (gnp 3), ud (uoff (p / ung) + m) (uoff (p % ung) + n) M N
  · simp only [u]; rw [sum_half ung quartet fun g hg k hk G hG K hK => by
      --> g : ℕ;  hg : g < ung;  k : ℕ;  hk : k < ung;  G : ℕ;  hG : G < ung;  K : ℕ;  hK : K < ung
      --> ⊢ quartet g k G K = quartet k g K G
      rw [quartet_eq h hg hk hG hK, quartet_eq h hk hg hK hG]
      --> ⊢ ∑ M ∈ range (ucnt G), ∑ N ∈ range (ucnt K), ∑ m ∈ range (ucnt g), ∑ n ∈ range (ucnt k), ud (uoff g + m) (uoff k + n) (uoff G + M) (uoff K + N) = ∑ M ∈ range (ucnt K), ∑ N ∈ range (ucnt G), ∑ m ∈ range (ucnt k), ∑ n ∈ range (ucnt g), ud (uoff k + m) (uoff g + n) (uoff K + M) (uoff G + N)
      exact sum_comm.trans (sumc fun _ _ => sumc fun _ _ => sum_comm.trans (sumc fun _ _ => sumc fun _ _ => sc ..))]
    --> ⊢ ∑ p ∈ range (ung * ung), ∑ q ∈ range (ung * ung), quartet (p / ung) (p % ung) (q / ung) (q % ung) = …
    refine sumc fun p hp => ?_
    --> p : ℕ;  hp : p < ung * ung
    --> ⊢ ∑ q ∈ range (ung * ung), quartet (p / ung) (p % ung) (q / ung) (q % ung) = ∑ m ∈ range (ucnt (p / ung)), ∑ n ∈ range (ucnt (p % ung)), ∑ M ∈ range (gnp 3), ∑ N ∈ range (gnp 3), ud (uoff (p / ung) + m) (uoff (p % ung) + n) M N
    rw [sum_22, s2]; /-> ⊢ … = ∑ p_1 ∈ range (ung * ung), ∑ m ∈ range (ucnt (p_1 / ung)), ∑ n ∈ range (ucnt (p_1 % ung)), ∑ i ∈ range (ucnt (p / ung)), ∑ j ∈ range (ucnt (p % ung)), ud (uoff (p / ung) + i) (uoff (p % ung) + j) (uoff (p_1 / ung) + m) (uoff (p_1 % ung) + n) -/ exact sumc (q p hp)
  --> ⊢ ∀ i < ung * ung, ∀ j < ung * ung, upair i j = upair j i
  intro p hp r hr; rw [u, u, q p hp r hr, q r hr p hp, sum_22, add_comm (p / ung), add_comm (p % ung)]
  --> p : ℕ;  hp : p < ung * ung;  r : ℕ;  hr : r < ung * ung  ⊢ (long)
  exact congrArg _ (sumc fun _ _ => sumc fun _ _ => sumc fun _ _ => sumc fun _ _ => sy ..)
lemma two_lc (h : Facts) (a b c d : ℕ → ℝ) : (two uk (lc (gnp 3) a (chi 3)) (lc (gnp 3) b (chi 3)) (lc (gnp 3) c (chi 3)) (lc (gnp 3) d (chi 3))).re =
    L4 (gnp 3) (fun m n M N => eri (gp 3 m) (gp 3 n) (gp 3 M) (gp 3 N)) fun m n M N => a m * b n * (c M * d N) := by
  have := HasC.sum (gnp 3) fun m _ => HasC.sum (gnp 3) fun n _ => HasC.sum (gnp 3) fun M _ => HasC.sum (gnp 3) fun N _ => (eri_spec h (gp 3 m) (gp 3 n) (gp 3 M) (gp 3 N)).mul (a m * b n * (c M * d N) : ℝ)
  rw [two, (this.congr (fun x => ?_) rfl).2]
  --> ⊢ (∑ i ∈ range (gnp 3), ∑ i_1 ∈ range (gnp 3), ∑ i_2 ∈ range (gnp 3), ∑ i_3 ∈ range (gnp 3), ↑(a i * b i_1 * (c i_2 * d i_3)) * ↑(eri (gp 3 i) (gp 3 i_1) (gp 3 i_2) (gp 3 i_3))).re = …
  · simp only [Complex.re_sum, ← Complex.ofReal_mul, Complex.ofReal_re, L4]
  --> x : Space × Space  ⊢ (long)
  simp only [lc_apply, map_sum]; rw [sum_mul_sum, sum_mul_sum (f := fun m => conj (c m * chi 3 m x.2))]; simp only [sum_mul]; simp only [mul_sum]
  exact sumc fun _ _ => sumc fun _ _ => sumc fun _ _ => sumc fun _ _ => by simp [chi]; ring
def dpr (p : ℕ) (k : Fin 3) : H := pg (shl (pG p)) (cP (shA (pG p)) (shG (pG p)) k (mon (pA p) (pB p) (pC p)))
lemma ukin1_spec (h : Facts) (p q) : (ukin1 p q : ℂ) = ⟪dpr p 0, dpr q 0⟫ + ⟪dpr p 1, dpr q 1⟫ + 1 / 2 * ⟪dpr p 2, dpr q 2⟫ := by
  have e : ∀ k, ⟪dpr p (kb k), dpr q (kb k)⟫ = -⟪pr p, pg (shl (pG q)) (cP (shA (pG q)) (shG (pG q)) k (cP (shA (pG q)) (shG (pG q)) (kb k) (mon (pA q) (pB q) (pC q))))⟫ :=
    fun k => (neg_eq_iff_eq_neg.2 ((CD.pol (shl (pG p)) _).adj (CD.pol (shl (pG q)) _) k)).symm
  have c : ∀ a c P, cP a c 0 (cP a c 1 P) = cP a c 1 (cP a c 0 P) - (13 / 20 : ℂ) • P := fun a c P => by
    --> a c : ℝ;  P : Pol  ⊢ cP a c 0 (cP a c 1 P) = cP a c 1 (cP a c 0 P) - (13 / 20) • P
    have : MvPolynomial.pderiv 0 (MvPolynomial.pderiv 1 P) = MvPolynomial.pderiv 1 (MvPolynomial.pderiv 0 P) := by
      induction P using MvPolynomial.induction_on with
      --> c : ℂ
      --> ⊢ (MvPolynomial.pderiv 0) ((MvPolynomial.pderiv 1) (MvPolynomial.C c)) = (MvPolynomial.pderiv 1) ((MvPolynomial.pderiv 0) (MvPolynomial.C c))
      | C c => simp
      --> P Q : MvPolynomial (Fin 3) ℂ
      --> h : (MvPolynomial.pderiv 0) ((MvPolynomial.pderiv 1) P) = (MvPolynomial.pderiv 1) ((MvPolynomial.pderiv 0) P)
      --> k : (MvPolynomial.pderiv 0) ((MvPolynomial.pderiv 1) Q) = (MvPolynomial.pderiv 1) ((MvPolynomial.pderiv 0) Q)
      --> ⊢ (MvPolynomial.pderiv 0) ((MvPolynomial.pderiv 1) (P + Q)) = (MvPolynomial.pderiv 1) ((MvPolynomial.pderiv 0) (P + Q))
      | add P Q h k => simp [h, k]
      --> P : MvPolynomial (Fin 3) ℂ;  l : Fin 3
      --> h : (MvPolynomial.pderiv 0) ((MvPolynomial.pderiv 1) P) = (MvPolynomial.pderiv 1) ((MvPolynomial.pderiv 0) P)
      --> ⊢ (MvPolynomial.pderiv 0) ((MvPolynomial.pderiv 1) (P * MvPolynomial.X l)) = (MvPolynomial.pderiv 1) ((MvPolynomial.pderiv 0) (P * MvPolynomial.X l))
      | mul_X P l h => fin_cases l <;> simp [h, MvPolynomial.pderiv_X] <;> ring
    simp [cP, this, MvPolynomial.pderiv_X, mul_sub, mul_add]; rw [mul_left_comm (MvPolynomial.X 1 : Pol) (MvPolynomial.X 0) P]; module
  have l := congrArg (fun P => ⟪pr p, pg (shl (pG q)) P⟫) (LP_mon (pG q) 0 (pA q) (pB q) (pC q))
  --> l : ⟪pr p, (pg (shl (pG q))) (LP (shA (pG q)) (shG (pG q)) 0 (mon (pA q) (pB q) (pC q)))⟫ = ⟪pr p, (pg (shl (pG q))) (∑ k ∈ range 5, ↑(hco (pG q) 0 (pA q) (pB q) (pC q) k) • mon (hia (pA q) k) (hia (pB q) k) (hic (pC q) k))⟫
  have e0 := e 0; have e1 := e 1; have e2 := e 2
  --> e0 : ⟪dpr p (kb 0), dpr q (kb 0)⟫ = -⟪pr p, (pg (shl (pG q))) (cP (shA (pG q)) (shG (pG q)) 0 (cP (shA (pG q)) (shG (pG q)) (kb 0) (mon (pA q) (pB q) (pC q))))⟫
  --> e1 : ⟪dpr p (kb 1), dpr q (kb 1)⟫ = -⟪pr p, (pg (shl (pG q))) (cP (shA (pG q)) (shG (pG q)) 1 (cP (shA (pG q)) (shG (pG q)) (kb 1) (mon (pA q) (pB q) (pC q))))⟫
  --> e2 : ⟪dpr p (kb 2), dpr q (kb 2)⟫ = -⟪pr p, (pg (shl (pG q))) (cP (shA (pG q)) (shG (pG q)) 2 (cP (shA (pG q)) (shG (pG q)) (kb 2) (mon (pA q) (pB q) (pC q))))⟫
  simp only [kb0, kb1, kb2, c, LP, add_zero, map_add, map_sub, map_smul, map_sum, inner_add_right, inner_sub_right, inner_sum, inner_smul_right] at l e0 e1 e2
  --> e1 : ⟪dpr p 0, dpr q 0⟫ = -⟪pr p, (pg (shl (pG q))) (cP (shA (pG q)) (shG (pG q)) 1 (cP (shA (pG q)) (shG (pG q)) 0 (mon (pA q) (pB q) (pC q))))⟫
  --> e2 : ⟪dpr p 2, dpr q 2⟫ = -⟪pr p, (pg (shl (pG q))) (cP (shA (pG q)) (shG (pG q)) 2 (cP (shA (pG q)) (shG (pG q)) 2 (mon (pA q) (pB q) (pC q))))⟫
  --> l : -2 * ⟪pr p, (pg (shl (pG q))) (cP (shA (pG q)) (shG (pG q)) 1 (cP (shA (pG q)) (shG (pG q)) 0 (mon (pA q) (pB q) (pC q))))⟫ + -1 / 2 * ⟪pr p, (pg (shl (pG q))) (cP (shA (pG q)) (shG (pG q)) 2 (cP (shA (pG q)) (shG (pG q)) 2 (mon (pA q) (pB q) (pC q))))⟫ = ∑ x ∈ range 5, ↑(hco (pG q) 0 (pA q) (pB q) (pC q) x) * ⟪pr p, (pg (shl (pG q))) (mon (hia (pA q) x) (hia (pB q) x) (hic (pC q) x))⟫
  --> e0 : ⟪dpr p 1, dpr q 1⟫ = -(⟪pr p, (pg (shl (pG q))) (cP (shA (pG q)) (shG (pG q)) 1 (cP (shA (pG q)) (shG (pG q)) 0 (mon (pA q) (pB q) (pC q))))⟫ - 13 / 20 * ⟪pr p, (pg (shl (pG q))) (mon (pA q) (pB q) (pC q))⟫)
  unfold ukin1; push_cast; simp only [ipp0 h, ip_spec, opr0 h, mul_one', pr, prim] at l e0 e1 e2 ⊢
  --> e1 : ⟪dpr p 0, dpr q 0⟫ = -⟪(pg (shl (pG p))) (mon (pA p) (pB p) (pC p)), …⟫
  --> e2 : ⟪dpr p 2, dpr q 2⟫ = -⟪(pg (shl (pG p))) (mon (pA p) (pB p) (pC p)), …⟫
  --> l : -2 * ⟪(pg (shl (pG p))) (mon (pA p) (pB p) (pC p)), …⟫ + -1 / 2 * ⟪(pg (shl (pG p))) (mon (pA p) (pB p) (pC p)), …⟫ = ∑ x ∈ range 5, … * ⟪(pg (shl (pG p))) (mon (pA p) (pB p) (pC p)), …⟫
  --> e0 : ⟪dpr p 1, dpr q 1⟫ = -(⟪(pg (shl (pG p))) (mon (pA p) (pB p) (pC p)), …⟫ - 13 / 20 * ⟪(pg (shl (pG p))) (mon (pA p) (pB p) (pC p)), …⟫)
  --> ⊢ ∑ x ∈ range 5, ↑(hco (pG q) 0 (pA q) (pB q) (pC q) x) * ⟪(pg (shl (pG p))) (mon (pA p) (pB p) (pC p)), (pg (shl (pG q))) (mon (hia (pA q) x) (hia (pB q) x) (hic (pC q) x))⟫ + 13 / 20 * ⟪(pg (shl (pG p))) (mon (pA p) (pB p) (pC p)), (pg (shl (pG q))) (mon (pA q) (pB q) (pC q))⟫ = …
  linear_combination -l - e0 - e1 - 1 / 2 * e2
lemma kin_lc (h : Facts) (c : ℕ → ℝ) : ∃ D : Fin 3 → H, (∀ j x, D j x = fderiv ℝ (lc (gnp 3) c (chi 3)) x (ev3 j) + Complex.I * (Af x j : ℝ) * lc (gnp 3) c (chi 3) x) ∧
    ∫ x, kd (lc (gnp 3) c (chi 3)) x = L2 (gnp 3) (fun m n => ukin1 (gp 3 m) (gp 3 n)) fun m n => c m * c n := by
  let d k := lc (gnp 3) c fun m => dpr (gp 3 m) k
  have cd : CD (lc (gnp 3) c (chi 3)) d := by
    have : CD _ _ := Dom.sum_mem (t := range (gnp 3)) fun m _ => Dom.smul_mem (c m : ℂ) (x := (chi 3 m, dpr (gp 3 m))) (CD.pol (shl _) _)
    --> this : CD (∑ i ∈ range (gnp 3), ↑(c i) • (chi 3 i, dpr (gp 3 i))).1 (∑ i ∈ range (gnp 3), ↑(c i) • (chi 3 i, dpr (gp 3 i))).2
    convert this using 1
    --> ⊢ lc (gnp 3) c (chi 3) = (∑ i ∈ range (gnp 3), ↑(c i) • (chi 3 i, dpr (gp 3 i))).1
    · simp only [Prod.fst_sum, Prod.smul_fst, lc]
    --> ⊢ d = (∑ i ∈ range (gnp 3), ↑(c i) • (chi 3 i, dpr (gp 3 i))).2
    · funext k; /-> k : Fin 3  ⊢ d k = (∑ i ∈ range (gnp 3), ↑(c i) • (chi 3 i, dpr (gp 3 i))).2 k -/ simp only [Prod.snd_sum, Prod.smul_snd, lc, d, Finset.sum_apply, Pi.smul_apply]
  have v : ⟪d 0, d 0⟫ + ⟪d 1, d 1⟫ + 1 / 2 * ⟪d 2, d 2⟫ = L2 (gnp 3) (fun m n => ukin1 (gp 3 m) (gp 3 n)) fun m n => c m * c n := by
    simp only [d, lc_inner]; unfold L2; push_cast; simp only [inner_lc, mul_sum, ← sum_add_distrib, ukin1_spec h]
    --> ⊢ ∑ x ∈ range (gnp 3), ∑ x_1 ∈ range (gnp 3), (↑(c x) * (↑(c x_1) * ⟪dpr (gp 3 x) 0, dpr (gp 3 x_1) 0⟫) + ↑(c x) * (↑(c x_1) * ⟪dpr (gp 3 x) 1, dpr (gp 3 x_1) 1⟫) + 1 / 2 * (↑(c x) * (↑(c x_1) * ⟪dpr (gp 3 x) 2, dpr (gp 3 x_1) 2⟫))) = ∑ x ∈ range (gnp 3), ∑ x_1 ∈ range (gnp 3), ↑(c x) * ↑(c x_1) * (⟪dpr (gp 3 x) 0, dpr (gp 3 x_1) 0⟫ + ⟪dpr (gp 3 x) 1, dpr (gp 3 x_1) 1⟫ + 1 / 2 * ⟪dpr (gp 3 x) 2, dpr (gp 3 x_1) 2⟫)
    exact sumc fun _ _ => sumc fun _ _ => by ring
  clear_value d; generalize lc (gnp 3) c (chi 3) = f at cd
  --> f : H;  cd : CD f d
  --> ⊢ ∃ D, (∀ (j : Fin 3) (x : Space), (D j) x = (fderiv ℝ (⇑f) x) (ev3 j) + Complex.I * ↑((Af x).ofLp j) * f x) ∧ ∫ (x : Space), kd (⇑f) x = …
  have e : ∀ k x, d k x = dd k f x + ev 0 x (av k) * f x := fun k x => by rw [cd.2]; /-> k : Fin 3;  x : Space  ⊢ (d k) x = (fun k x => (d k) x - (ev 0 x) (av k) * f x) k x + (ev 0 x) (av k) * f x -/ ring
  have D : ∀ j x, ![d 0 + d 1, Complex.I • (d 0 - d 1), d 2] j x = fderiv ℝ f x (ev3 j) + Complex.I * (Af x j : ℝ) * f x := fun j x => by
    --> j : Fin (Nat.succ 0).succ.succ;  x : Space  ⊢ (![d 0 + d 1, Complex.I • (d 0 - d 1), d 2] j) x = …
    fin_cases j <;> simp [e, dd, av, Fin.sum_univ_three, cw, co, Af] <;> ring_nf <;> simp
  refine ⟨_, D, ?_⟩
  --> ⊢ ∫ (x : Space), kd (⇑f) x = L2 (gnp 3) (fun m n => ukin1 (gp 3 m) (gp 3 n)) fun m n => c m * c n
  have I : ∀ k, HasC (fun x => conj (d k x) * d k x) ⟪d k, d k⟫ := fun k => ⟨(d k).int (d k), (H.inner_def _ _).symm⟩
  refine ((((I 0).add (I 1)).add ((I 2).mul (1 / 2))).re.congr (fun x => ?_) (by rw [v]; rfl)).2
  --> x : Space
  --> ⊢ kd (⇑f) x = ((starRingEnd ℂ) ((d 0) x) * (d 0) x + (starRingEnd ℂ) ((d 1) x) * (d 1) x + 1 / 2 * ((starRingEnd ℂ) ((d 2) x) * (d 2) x)).re
  simp only [kd, ← D, Fin.sum_univ_three, Complex.sq_norm, Complex.normSq_apply]; simp; ring

theorem upper_bound (h : Facts) (bdd : BddBelow (ES 7)) {U : ℝ} (hU : ukin * (1 + 92 * ueps) + unuc + utwo / 2 + 276 * ueps + enn - 6.5 < U) : ¬Claim U := fun cl => by
  --> ⊢ False
  have q : U ≤ sInf (ES 7) + 1.3 * ((7:ℕ) - 12) := energy_eq 7 ▸ le_trans cl (ciInf_le (Finite.bddBelow_range _) (7 : Fin 25))
  obtain ⟨n17, -, -, e0, -⟩ := f_usetup h
  --> n17 : gno 3 = 17;  e0 : 0 ≤ ueps
  obtain ⟨o, ho⟩ : ∃ o : ℕ → ℕ, ∀ p, o p = if p < 7 then p else p - 7 := ⟨_, fun _ => rfl⟩
  have sp : ∀ f : Bool → ℕ → ℝ, ∑ p ∈ range (22 + 2), f (decide (p < 7)) (o p) = ∑ p ∈ range 7, f true p + ∑ p ∈ range 17, f false p := fun f =>
    (sum_range_add _ 7 17).trans (congrArg₂ _ (sumc fun p e => by simp [ho, e]) (sumc fun p _ => by simp [ho]))
  have P : ∀ m n, ∑ p ∈ range (22 + 2), gC 3 (o p) m * gC 3 (o p) n = uP m n := fun m n => sp fun _ i => gC 3 i m * gC 3 i n
  choose D hD kin using fun p => kin_lc h (gC 3 (o p))
  --> D : ℕ → Fin 3 → H
  --> hD : ∀ (p : ℕ) (j : Fin 3) (x : Space), (D p j) x = (fderiv ℝ (⇑(lc (gnp 3) (gC 3 (o p)) (chi 3))) x) (ev3 j) + Complex.I * ↑((Af x).ofLp j) * (lc (gnp 3) (gC 3 (o p)) (chi 3)) x
  --> kin : ∀ (p : ℕ), ∫ (x : Space), kd (⇑(lc (gnp 3) (gC 3 (o p)) (chi 3))) x = L2 (gnp 3) (fun m n => ukin1 (gp 3 m) (gp 3 n)) fun m n => gC 3 (o p) m * gC 3 (o p) n
  obtain ⟨Ψ, a, z, d, pt⟩ := slater_parts (N := 22) uk_nice (fun p => orb 3 (o p)) (fun p => decide (p < 7)) (fun p hp q hq => by
    --> p : ℕ;  hp : p < 22 + 2;  q : ℕ;  hq : q < 22 + 2
    --> ⊢ ∫ (x : XS), (starRingEnd ℂ) (↑((fun p => so (orb 3 (o p)) (decide (p < 7))) p) x) * ↑((fun p => so (orb 3 (o p)) (decide (p < 7))) q) x = if p = q then 1 else 0
    have a := ho p; have b := ho q
    --> a : o p = if p < 7 then p else p - 7;  b : o q = if q < 7 then q else q - 7
    rw [so_so, orb_on h (by omega) _ (by split_ifs at a <;> omega) _ (by split_ifs at b <;> omega), ← ite_and]; refine if_congr ?_ rfl rfl
    --> ⊢ decide (p < 7) = decide (q < 7) ∧ o p = o q ↔ p = q
    rw [decide_eq_decide]; split_ifs at a b <;> omega) (fun p => by
    --> p : ℕ  ⊢ ContDiff ℝ ↑⊤ ⇑(orb 3 (o p))
    have c : ∀ k, ContDiff ℝ (⊤ : ℕ∞) (co k) := fun k => (coL k).contDiff
    rw [orb, funext (lc_apply _ _ _)]; simp only [chi, pr, prim_apply, mo, gz]; fun_prop) D hD
  --> Ψ : Fn (22 + 2);  a : Anti Ψ
  --> z : ∀ (l : Fin (22 + 2) → XS), (ups fun i => (l i).2) ≠ ∑ p ∈ range (22 + 2), (decide (p < 7)).toNat → Ψ l = 0
  --> d : ∀ (s : Fin (22 + 2) → Bool), ContDiff ℝ ↑⊤ fun x => Ψ (zp s x)
  --> pt : Parts (↑(opr uV)) uk Ψ 1 (∑ p ∈ range (22 + 2), ∫ (x : Space), kd (⇑(orb 3 (o p))) x) (∑ p ∈ range (22 + 2), ∫ (x : Space), ↑(opr uV) x * ‖(orb 3 (o p)) x‖ ^ 2) (∑ p ∈ range (22 + 2), ∑ q ∈ range (22 + 2), ((two uk ⇑(orb 3 (o p)) ⇑(orb 3 (o p)) ⇑(orb 3 (o q)) ⇑(orb 3 (o q))).re - if decide (p < 7) = decide (q < 7) then (two uk ⇑(orb 3 (o p)) ⇑(orb 3 (o q)) ⇑(orb 3 (o q)) ⇑(orb 3 (o p))).re else 0))
  obtain ⟨c, c0, i1, i2, i3⟩ := pt.scalar uk_nice.sym a (spn 7) (fun l e => z l (by rw [ups_spn (by omega)] at e; exact e)) (fun _ => rfl) (d _)
  --> c : ℝ;  c0 : 0 < c;  i1 : HasI (fun x => ‖Ψ (zp (spn 7) x)‖ ^ 2) (c * 1)
  --> i2 : HasI (fun x => ∑ i, kinN (fun x => Ψ (zp (spn 7) x)) i x) (c * ∑ p ∈ range (22 + 2), ∫ (x : Space), kd (⇑(orb 3 (o p))) x)
  --> i3 : HasI (fun x => pot (↑(opr uV)) uk x * ‖Ψ (zp (spn 7) x)‖ ^ 2) (c * ((∑ p ∈ range (22 + 2), ∫ (x : Space), ↑(opr uV) x * ‖(orb 3 (o p)) x‖ ^ 2) + (∑ p ∈ range (22 + 2), ∑ q ∈ range (22 + 2), ((two uk ⇑(orb 3 (o p)) ⇑(orb 3 (o p)) ⇑(orb 3 (o q)) ⇑(orb 3 (o q))).re - if decide (p < 7) = decide (q < 7) then (two uk ⇑(orb 3 (o p)) ⇑(orb 3 (o q)) ⇑(orb 3 (o q)) ⇑(orb 3 (o p))).re else 0)) / 2))
  have k := cutoff (s := spn 7) uk_nice.bm (κ := 1 + 92 * ueps) (B := sInf (ES 7) - 276 * ueps - enn) (by positivity)
    (fun ψ t p n => by linarith only [En_le h t n, csInf_le bdd ⟨ψ, t, p, n, rfl⟩]) (d (spn 7)) (fun i j e s x => by
      --> i j : Fin 24;  e : i ≠ j;  s : spn 7 i = spn 7 j;  x : Fin 24 → Space
      --> ⊢ (fun x => Ψ (zp (spn 7) x)) (x ∘ ⇑(Equiv.swap i j)) = -(fun x => Ψ (zp (spn 7) x)) x
      refine .trans (congrArg Ψ (funext fun k => ?_)) (a i j e _); exact Prod.ext rfl (Equiv.apply_swap_eq_self s k).symm) (by positivity) i1 i2 i3
  have nu : ∀ c, ∫ x, (opr uV).1 x * ‖lc (gnp 3) c (chi 3) x‖ ^ 2 = L2 (gnp 3) (fun m n => ipp uV (gp 3 m) (gp 3 n)) fun m n => c m * c n := fun c => by
    --> c0 : 0 < c✝;  i1 : HasI (fun x => ‖Ψ (zp (spn 7) x)‖ ^ 2) (c✝ * 1);  i2 : HasI … (c✝ * …)
    --> i3 : HasI … (c✝ * …);  c : ℕ → ℝ
    --> ⊢ ∫ (x : Space), ↑(opr uV) x * ‖(lc (gnp 3) c (chi 3)) x‖ ^ 2 = L2 (gnp 3) (fun m n => ipp uV (gp 3 m) (gp 3 n)) fun m n => c m * c n
    rw [← mul_re, ← lcl (t := fun m => ∑ n ∈ range (gnp 3), c n * ipp uV (gp 3 m) (gp 3 n)) fun m _ => by rw [← mul_adj]; /-> m : ℕ;  x✝ : m < gnp 3  ⊢ ↑(∑ n ∈ range (gnp 3), c n * ipp uV (gp 3 m) (gp 3 n)) = ⟪(mul (opr uV)) (chi 3 m), lc (gnp 3) c (chi 3)⟫ -/ exact lcr fun n _ => by rw [mul_adj]; /-> n : ℕ;  x✝ : n < gnp 3  ⊢ ↑(ipp uV (gp 3 m) (gp 3 n)) = ⟪chi 3 m, (mul (opr uV)) (chi 3 n)⟫ -/ exact ipp_spec h ..]
    --> ⊢ (↑(∑ m ∈ range (gnp 3), c m * ∑ n ∈ range (gnp 3), c n * ipp uV (gp 3 m) (gp 3 n))).re = …
    simp only [Complex.ofReal_re, L2, mul_sum, mul_assoc]
  have it : ∀ (p : Prop) [Decidable p] n g F, (if p then L4 n g F else 0) = L4 n g fun i j k l => if p then F i j k l else 0 := fun p _ n g F => by by_cases e : p <;> simp [e, L4]
  simp only [orb, kin, nu, two_lc h, it, ← L4_sub, ← L4_sum, ← L2_sum, P] at k
  rw [show L4 _ _ _ = utwo by
    rw [utwo_eq h]; refine sumc fun m _ => sumc fun n _ => sumc fun M _ => sumc fun N _ => congrArg (· * _) ?_
    --> m : ℕ;  x✝³ : m < gnp 3;  n : ℕ;  x✝² : n < gnp 3;  M : ℕ;  x✝¹ : M < gnp 3;  N : ℕ;  x✝ : N < gnp 3
    --> ⊢ (fun i j k l => …) m n M N = uP m n * uP M N - uD 0 m N * uD 0 M n - uD 1 m N * uD 1 M n
    have := fun s i => sp fun t j => if s = t then gC 3 i m * gC 3 j n * (gC 3 j M * gC 3 i N) else 0
    --> this : ∀ (s : Bool) (i : ℕ), (∑ p ∈ range (22 + 2), if s = decide (p < 7) then gC 3 i m * gC 3 (o p) n * (gC 3 (o p) M * gC 3 i N) else 0) = (∑ p ∈ range 7, if s = true then gC 3 i m * gC 3 p n * (gC 3 p M * gC 3 i N) else 0) + ∑ p ∈ range 17, if s = false then gC 3 i m * gC 3 p n * (gC 3 p M * gC 3 i N) else 0
    simp only [sum_sub_distrib, ← sum_mul_sum, P, this, sub_sub]; congr 1
    --> ⊢ ∑ x ∈ range (22 + 2), ((∑ p ∈ range 7, if decide (x < 7) = true then gC 3 (o x) m * gC 3 p n * (gC 3 p M * gC 3 (o x) N) else 0) + ∑ p ∈ range 17, if decide (x < 7) = false then gC 3 (o x) m * gC 3 p n * (gC 3 p M * gC 3 (o x) N) else 0) = uD 0 m N * uD 0 M n + uD 1 m N * uD 1 M n
    rw [sp fun s i => ∑ j ∈ range 7, (if s = true then gC 3 i m * gC 3 j n * (gC 3 j M * gC 3 i N) else 0) + ∑ j ∈ range 17, if s = false then gC 3 i m * gC 3 j n * (gC 3 j M * gC 3 i N) else 0]
    --> ⊢ ∑ p ∈ range 7, ((∑ j ∈ range 7, if true = true then gC 3 p m * gC 3 j n * (gC 3 j M * gC 3 p N) else 0) + ∑ j ∈ range 17, if true = false then gC 3 p m * gC 3 j n * (gC 3 j M * gC 3 p N) else 0) + ∑ p ∈ range 17, ((∑ j ∈ range 7, if false = true then gC 3 p m * gC 3 j n * (gC 3 j M * gC 3 p N) else 0) + ∑ j ∈ range 17, if false = false then gC 3 p m * gC 3 j n * (gC 3 j M * gC 3 p N) else 0) = …
    simp only [uD, if_true, reduceCtorEq, one_ne_zero, if_false, sum_const_zero, add_zero, zero_add, sum_mul_sum]
    --> ⊢ ∑ x ∈ range 7, ∑ x_1 ∈ range 7, gC 3 x m * gC 3 x_1 n * (gC 3 x_1 M * gC 3 x N) + ∑ x ∈ range 17, ∑ x_1 ∈ range 17, gC 3 x m * gC 3 x_1 n * (gC 3 x_1 M * gC 3 x N) = ∑ i ∈ range 7, ∑ j ∈ range 7, gC 3 i m * gC 3 i N * (gC 3 j M * gC 3 j n) + ∑ i ∈ range 17, ∑ j ∈ range 17, gC 3 i m * gC 3 i N * (gC 3 j M * gC 3 j n)
    congr 1 <;> exact sumc fun _ _ => sumc fun _ _ => by ring] at k
  --> k : sInf (ES 7) - 276 * ueps - enn ≤ (c * 1)⁻¹ * ((1 + 92 * ueps) * (c * L2 (gnp 3) (fun m n => ukin1 (gp 3 m) (gp 3 n)) fun i j => uP i j) + c * ((L2 (gnp 3) (fun m n => ipp uV (gp 3 m) (gp 3 n)) fun i j => uP i j) + utwo / 2))
  rw [mul_one, mul_left_comm _ c, ← mul_add, inv_mul_cancel_left₀ c0.ne'] at k
  --> k : sInf (ES 7) - 276 * ueps - enn ≤ ((1 + 92 * ueps) * …) + …
  change _ ≤ _ * ukin + (unuc + _) at k
  --> k : sInf (ES 7) - 276 * ueps - enn ≤ (1 + 92 * ueps) * ukin + (unuc + utwo / 2)
  push_cast at q; /-> q : U ≤ sInf (ES 7) + 1.3 * (7 - 12) -/ linarith only [k, q, hU]
end Be
end

noncomputable section
namespace Be
open Finset MeasureTheory ComplexConjugate Numerics
local notation "⟪" x ", " y "⟫" => inner ℝ x y

/-! # The short range repulsion near one nucleus dominates a one-electron operator -/

section
variable {E : Type} [SeminormedAddCommGroup E] [InnerProductSpace ℝ E]
def dot (n : ℕ) (u v : ℕ → E) : ℝ := ∑ k ∈ range n, ⟪u k, v k⟫
def mv (n : ℕ) (T : ℕ → ℕ → ℝ) (x : ℕ → E) (k : ℕ) : E := ∑ l ∈ range n, T k l • x l
lemma cZ_sum (a I J p q) : cZ a I J p q = ∑ k ∈ range (plen a (sec a I J)), gD a p (pm a (sec a I J) k) * (cY a I J k * gD a q (pn a (sec a I J) k)) := by
  rw [cZ_eq]; dsimp only [cZ_d]; generalize sec a I J = e
  --> e : ℕ
  --> ⊢ (∑ c ∈ range (plen a e / 8 + 1), if cLive a e p c = 0 then 0 else ∑ k ∈ range 8, if 8 * c + k < plen a e then gD a p (pm a e (8 * c + k)) * (cY a I J (8 * c + k) * gD a q (pn a e (8 * c + k))) else 0) = ∑ k ∈ range (plen a e), gD a p (pm a e k) * (cY a I J k * gD a q (pn a e k))
  have A : ∀ (f : ℕ → ℝ) m, ∑ c ∈ range m, ∑ k ∈ range 8, f (8 * c + k) = ∑ k ∈ range (8 * m), f k := fun f m => by
    --> f : ℕ → ℝ;  m : ℕ  ⊢ ∑ c ∈ range m, ∑ k ∈ range 8, f (8 * c + k) = ∑ k ∈ range (8 * m), f k
    induction m with
    --> ⊢ ∑ c ∈ range 0, ∑ k ∈ range 8, f (8 * c + k) = ∑ k ∈ range (8 * 0), f k
    | zero => simp
    --> ih : ∑ c ∈ range m, ∑ k ∈ range 8, f (8 * c + k) = ∑ k ∈ range (8 * m), f k
    --> ⊢ ∑ c ∈ range (m + 1), ∑ k ∈ range 8, f (8 * c + k) = ∑ k ∈ range (8 * (m + 1)), f k
    | succ m ih => rw [sum_range_succ, ih, Nat.mul_succ, sum_range_add]
  refine (sumc fun c _ => ?_).trans ((A (fun k => if k < plen a e then gD a p (pm a e k) * (cY a I J k * gD a q (pn a e k)) else 0) _).trans ?_)
  --> c : ℕ;  x✝ : c < plen a e / 8 + 1
  --> ⊢ (if cLive a e p c = 0 then 0 else …) = ∑ k ∈ range 8, if 8 * c + k < plen a e then gD a p (pm a e (8 * c + k)) * (cY a I J (8 * c + k) * gD a q (pn a e (8 * c + k))) else 0
  · refine ite_eq_right_iff.2 fun z => (sum_eq_zero fun k hk => ite_eq_right_iff.2 fun l => mul_eq_zero_of_left (by_contra fun n => ?_) _).symm
    --> z : cLive a e p c = 0;  k : ℕ;  hk : k ∈ range 8;  l : 8 * c + k < plen a e
    --> n : ¬gD a p (pm a e (8 * c + k)) = 0  ⊢ False
    rw [cLive, sum_eq_zero_iff] at z; have := z k hk
    --> z : ∀ i ∈ range 8, (if 8 * c + i < plen a e then if gD a p (pm a e (8 * c + i)) = 0 then 0 else 1 else 0) = 0
    --> this : (if 8 * c + k < plen a e then if gD a p (pm a e (8 * c + k)) = 0 then 0 else 1 else 0) = 0
    rw [if_pos l, if_neg n] at this; /-> this : 1 = 0 -/ exact one_ne_zero this
  --> ⊢ (∑ k ∈ range (8 * (plen a e / 8 + 1)), if k < plen a e then … else 0) = ∑ k ∈ range (plen a e), gD a p (pm a e k) * (cY a I J k * gD a q (pn a e k))
  rw [← sum_filter]; refine sum_congr (Finset.ext fun k => ?_) fun _ _ => rfl
  --> k : ℕ  ⊢ k ∈ {a_1 ∈ range (8 * (plen a e / 8 + 1)) | a_1 < plen a e} ↔ k ∈ range (plen a e)
  simp only [mem_filter, mem_range]; /-> ⊢ k < 8 * (plen a e / 8 + 1) ∧ k < plen a e ↔ k < plen a e -/ omega
lemma dot_comm (n) (u v : ℕ → E) : dot n u v = dot n v u := sumc fun _ _ => real_inner_comm ..
lemma dot_mv (n T) (u v : ℕ → E) : dot n u (mv n T v) = L2 n (fun j i => ⟪u j, v i⟫) T := by simp only [dot, mv, inner_sum, real_inner_smul_right, L2]
lemma mv_sym (n) {T : ℕ → ℕ → ℝ} (h : ∀ i j, T i j = T j i) (u v : ℕ → E) : dot n u (mv n T v) = dot n v (mv n T u) := by
  rw [dot_mv, dot_mv, L2, sum_comm]; /-> ⊢ ∑ y ∈ range n, ∑ x ∈ range n, T x y * ⟪u x, v y⟫ = L2 n (fun j i => ⟪v j, u i⟫) T -/ exact sumc fun i _ => sumc fun j _ => by rw [h, real_inner_comm]
lemma mv_sum {ι} (s : Finset ι) (n T) (c : ι → ℕ → ℝ) (P : ι → E) (k) : mv n T (fun l => ∑ p ∈ s, c p l • P p) k = ∑ p ∈ s, (∑ l ∈ range n, T k l * c p l) • P p := by
  simp only [mv, smul_sum, sum_smul, mul_smul]; /-> ⊢ ∑ x ∈ range n, ∑ x_1 ∈ s, T k x • c x_1 x • P x_1 = ∑ x ∈ s, ∑ x_1 ∈ range n, T k x_1 • c x x_1 • P x -/ exact sum_comm
lemma small {n N} (hn : n ≤ N) {T O : ℕ → ℕ → ℝ} (sT : ∀ i j, T i j = T j i) (sO : ∀ i j, O i j = O j i) {ε : ℝ} (p1 : psd n fun j i => T j i - if j = i then ε else 0) (hε : 0 < ε)
    (p2 : psd n fun j i => T j i - ∑ k ∈ range n, T j k * ∑ l ∈ range n, O k l * T i l) (S : Submodule ℝ E) (b x y z : ℕ → E) (hb : ∀ k, b k ∈ S) (hx : ∀ k, x k ∈ S)
    (hz : z = mv N T x) (hy : ∀ k, y k = x k - if k < n then mv n O z k else 0) :
    ∃ C : ℕ → E, (∀ k, C k ∈ S) ∧ dot n b (mv n O b) + (2 * dot N y b - dot N y z) ≤ 2 * dot N C b - dot N C (mv N T C) := by
  have sj : Function.Surjective (Matrix.mulVecLin (.of fun i j : Fin n => T i j)) := LinearMap.injective_iff_surjective.1 <| (injective_iff_map_eq_zero _).2 fun v e => by
    --> v : Fin n → ℝ;  e : (Matrix.of fun i j => T ↑i ↑j).mulVecLin v = 0  ⊢ v = 0
    have k := p1 fun i => if h : i < n then v ⟨i, h⟩ else 0
    --> k : 0 ≤ ∑ i ∈ range n, ∑ j ∈ range n, (if h : i < n then v ⟨i, h⟩ else 0) * (fun j i => T j i - if j = i then ε else 0) i j * if h : j < n then v ⟨j, h⟩ else 0
    have e : ∀ i : Fin n, ∑ j : Fin n, T i j * v j = 0 := congrFun e
    simp [sum_range, mul_assoc, ← mul_sum, sub_mul, e, Fin.val_inj, mul_left_comm _ ε] at k
    --> k : ε * ∑ i, v i * v i ≤ 0
    exact dotProduct_self_eq_zero.1 (le_antisymm (nonpos_of_mul_nonpos_right k hε) (sum_nonneg fun i _ => mul_self_nonneg _))
  choose U hU using fun m : ℕ => sj fun i => if i.1 = m then 1 else 0
  --> U : ℕ → Fin n → ℝ
  --> hU : ∀ (m : ℕ), (Matrix.of fun i j => T ↑i ↑j).mulVecLin (U m) = fun i => if ↑i = m then 1 else 0
  let d (l : ℕ) := ∑ m ∈ range n, (if h : l < n then U m ⟨l, h⟩ else 0) • (b - z) m
  have hd : ∀ k < n, mv n T d k = (b - z) k := fun k hk => by
    --> k : ℕ;  hk : k < n  ⊢ mv n T d k = (b - z) k
    have : ∀ m, ∑ l ∈ range n, T k l * (if h : l < n then U m ⟨l, h⟩ else 0) = if k = m then 1 else 0 := fun m => by
      --> m : ℕ  ⊢ (∑ l ∈ range n, T k l * if h : l < n then U m ⟨l, h⟩ else 0) = if k = m then 1 else 0
      rw [sum_range]; simp only [Fin.is_lt, dif_pos]; /-> ⊢ ∑ x, T k ↑x * U m ⟨↑x, ⋯⟩ = if k = m then 1 else 0 -/ exact congrFun (hU m) ⟨k, hk⟩
    rw [mv_sum]; simp only [this]; /-> ⊢ ∑ x ∈ range n, (if k = x then 1 else 0) • (b - z) x = (b - z) k -/ simp [hk]
  let cut (u : ℕ → E) (k : ℕ) := if k < n then u k else 0
  refine ⟨x + cut d, fun k => add_mem (hx k) (ite_mem.2 ⟨fun _ => sum_mem fun m _ => S.smul_mem _ (sub_mem (hb m) (hz ▸ sum_mem fun l _ => S.smul_mem _ (hx l))), fun _ => zero_mem _⟩), ?_⟩
  --> ⊢ … ≤ 2 * dot N (x + cut d) b - dot N (x + cut d) (mv N T (x + cut d))
  clear_value d
  have c1 : ∀ u v, dot N (cut u) v = dot n u v := fun u v => by simp only [dot, cut, ite_inner, sum_lt hn]
  have c2 : mv N T (cut d) = mv n T d := funext fun k => by simp only [mv, cut, smul_ite, smul_zero, sum_lt hn]
  have a1 : ∀ n (u v w : ℕ → E), dot n (u + v) w = dot n u w + dot n v w ∧ dot n w (u + v) = dot n w u + dot n w v ∧ dot n (u - v) w = dot n u w - dot n v w ∧ dot n w (u - v) = dot n w u - dot n w v := by
    simp [dot, inner_add_left, inner_add_right, inner_sub_left, inner_sub_right, sum_add_distrib]
  have a2 : ∀ n T (u v : ℕ → E), mv n T (u + v) = mv n T u + mv n T v ∧ mv n T (u - v) = mv n T u - mv n T v := by
    simp [funext_iff, mv, smul_sub, sum_add_distrib]
  have d1 : ∀ u, dot n u (mv n T d) = dot n u (b - z) := fun u => sumc fun k hk => by rw [hd k hk]
  have d2 : mv n O (mv n T d) = mv n O (b - z) := funext fun _ => sumc fun k hk => by rw [hd k hk]
  have p : 0 ≤ L2 n (fun j i => ⟪d j, d i⟫) _ := psd_inner p2 d
  --> p : 0 ≤ L2 n (fun j i => ⟪d j, d i⟫) fun i j => T i j - ∑ k ∈ range n, T i k * ∑ l ∈ range n, O k l * T j l
  have mm : ∀ A B, mv n A (mv n B d) = mv n (fun j i => ∑ k ∈ range n, A j k * B k i) d := fun A B => funext fun k => mv_sum ..
  have m2 : mv n (fun j i => ∑ k ∈ range n, T j k * ∑ l ∈ range n, O k l * T i l) d = mv n T (mv n O (mv n T d)) := by
    rw [mm O T, mm]; /-> ⊢ … = mv n (fun j i => ∑ k ∈ range n, T j k * ∑ k_1 ∈ range n, O k k_1 * T k_1 i) d -/ exact congrArg (mv n · d) (funext₂ fun j i => by simp only [sT i])
  rw [L2_sub, ← dot_mv, ← dot_mv, m2, mv_sym n sT d (mv n O _), d1, d1, d2, dot_comm n (mv n O _)] at p
  --> p : 0 ≤ dot n d (b - z) - dot n (b - z) (mv n O (b - z))
  rw [show y = x - cut (mv n O z) from funext hy]
  --> ⊢ dot n b (mv n O b) + (2 * dot N (x - cut (mv n O z)) b - dot N (x - cut (mv n O z)) z) ≤ …
  simp only [a1, a2] at p ⊢; rw [mv_sym N sT x (cut d)]; simp only [c1, c2, d1, ← hz, a1]
  --> p : 0 ≤ dot n d b - dot n d z - (dot n b (mv n O b) - dot n b (mv n O z) - (dot n z (mv n O b) - dot n z (mv n O z)))
  --> ⊢ dot n b (mv n O b) + (2 * (dot N x b - dot n (mv n O z) b) - (dot N x z - dot n (mv n O z) z)) ≤ 2 * (dot N x b + dot n d b) - (dot N x z + dot n d z + (dot n d z + (dot n d b - dot n d z)))
  linarith only [p, mv_sym n sO b z, dot_comm n b (mv n O z), dot_comm n z (mv n O z)]
def gain (a e : ℕ) (b : ℕ → ℕ → E) (C : ℕ → E) : ℝ := 2 * dot (plen a e) C (fun k => b (pm a e k) (pn a e k)) - L2 (plen a e) (fun j i => ⟪C j, C i⟫) (tt a e)
end

lemma cwt_eq (s t) : cwt s t = if s = t then 1 else if s < t then 2 else 0 := by unfold cwt; /-> ⊢ (if s = t then 1.0 else if s < t then 2.0 else 0) = if s = t then 1 else if s < t then 2 else 0 -/ norm_num
def sb (s : ℕ) : Bool := decide (s = 1)
def aR (f : H) (s : ℕ) : Fock →ₗ[ℝ] Fock := (aF (so f (sb s))).restrictScalars ℝ
def cR (f : H) (s : ℕ) (F : Fock) : Fock := cF (so f (sb s)) F
lemma cR_adj (f s F G) : ⟪cR f s F, G⟫ = ⟪F, aR f s G⟫ := congrArg Complex.re (cF_adj ..)
lemma aR_aR (f s g t F) : aR f s (aR g t F) = -aR g t (aR f s F) := aF_aF ..
lemma cR_cR {f g : H} {r : ℝ} (h : (r:ℂ) = inner ℂ f g) {s t} (hs : s < 2) (ht : t < 2) (F G) : ⟪cR f s F, cR g t G⟫ = (if s = t then r * ⟪F, G⟫ else 0) - ⟪aR g t F, aR f s G⟫ := by
  have : aR f s (cR g t G) = (if s = t then r • G else 0) - cR g t (aR f s G) := (aF_cF ..).trans (congrArg (· - _) (by
    --> ⊢ (∫ (x : XS), (starRingEnd ℂ) (↑(so f (sb s)) x) * ↑(so g (sb t)) x) • G = if s = t then r • G else 0
    rw [so_so, ← h]; /-> ⊢ (if sb s = sb t then ↑r else 0) • G = if s = t then r • G else 0 -/ interval_cases s <;> interval_cases t <;> first | rfl | exact zero_smul _ _))
  rw [cR_adj, this, inner_sub_right, inner_ite, real_inner_smul_right, real_inner_comm (cR ..), cR_adj, real_inner_comm (aR g t F)]
lemma aR_lc (n c f s F) : aR (lc n c f) s F = ∑ m ∈ range n, c m • aR (f m) s F := by
  change aF _ F = ∑ m ∈ range n, (c m : ℂ) • aF (so (f m) (sb s)) F
  --> ⊢ (aF (so (lc n c f) (sb s))) F = ∑ m ∈ range n, ↑(c m) • (aF (so (f m) (sb s))) F
  refine raw_inj (funext₂ fun k l => ?_)
  --> k : ℕ;  l : Fin k → XS
  --> ⊢ raw ((aF (so (lc n c f) (sb s))) F) k l = raw (∑ m ∈ range n, ↑(c m) • (aF (so (f m) (sb s))) F) k l
  simp only [map_sum, map_smul, Finset.sum_apply, Pi.smul_apply, raw_a, An, an, smul_eq_mul, ← integral_const_mul]
  --> ⊢ ∫ (x : XS), (starRingEnd ℂ) (↑(so (lc n c f) (sb s)) x) * raw F (k + 1) (cns x l) = ∑ c_1 ∈ range n, ∫ (a : XS), ↑(c c_1) * ((starRingEnd ℂ) (↑(so (f c_1) (sb s)) a) * raw F (k + 1) (cns a l))
  rw [← integral_finsetSum _ fun m _ => (int1 (so _ _).2 (Bd_sr (F.bd _) l)).const_mul _]; congr 1; ext x
  --> x : XS
  --> ⊢ … = ∑ i ∈ range n, ↑(c i) * ((starRingEnd ℂ) (↑(so (f i) (sb s)) x) * raw F (k + 1) (cns x l))
  by_cases e : x.2 = sb s <;> simp [so, e, lc_apply, sum_mul, mul_assoc]
def PureS (n : ℕ) : Submodule ℝ Fock where
  carrier := {F | Pure n F}
  add_mem' := fun a b k h => by rw [map_add, Pi.add_apply, a k h, b k h, add_zero]
  zero_mem' := fun _ _ => rfl
  smul_mem' := fun c F a k h => (congrArg ((c:ℂ) • ·) (a k h)).trans (smul_zero _)
section
variable (a : ℕ) (F : Fock)
def gm (s m n : ℕ) : ℝ := ⟪aR (chi a m) s F, aR (chi a n) s F⟫
def bb (s t m n : ℕ) : Fock := aR (chi a n) t (aR (chi a m) s F)
def PP (I J : ℕ) : Fock := aR (orb a (J / 2)) (J % 2) (aR (orb a (I / 2)) (I % 2) F)
def BZ (u s t : ℕ) : ℝ := L4 (aNc a) (gr (bb a F s t)) fun m n p q => zz a u p m * zz a u n q
lemma sum_spin (n) (f : ℕ → ℝ) : ∑ x ∈ range (2 * n), f x = ∑ s ∈ range 2, ∑ p ∈ range n, f (2 * p + s) := by
  rw [sum_comm, ← sum_dm, mul_comm]; /-> ⊢ ∑ x ∈ range (n * 2), f x = ∑ p ∈ range (n * 2), f (2 * (p / 2) + p % 2) -/ simp only [Nat.div_add_mod]
lemma dm2 (p) {s} (h : s < 2) : (2 * p + s) / 2 = p ∧ (2 * p + s) % 2 = s := by omega
lemma bb_sw (s t m n) : bb a F s t m n = -bb a F t s n m := aR_aR ..
lemma sum_rev4 (s : Finset ℕ) (f : ℕ → ℕ → ℕ → ℕ → ℝ) : ∑ i ∈ s, ∑ j ∈ s, ∑ k ∈ s, ∑ l ∈ s, f i j k l = ∑ i ∈ s, ∑ j ∈ s, ∑ k ∈ s, ∑ l ∈ s, f l k j i := by
  simp only [← sum_product']; /-> ⊢ ∑ x ∈ s ×ˢ s ×ˢ s ×ˢ s, f x.1 x.2.1 x.2.2.1 x.2.2.2 = ∑ x ∈ s ×ˢ s ×ˢ s ×ˢ s, f x.2.2.2 x.2.2.1 x.2.1 x.1 -/ refine sum_nbij' (fun p => (p.2.2.2, p.2.2.1, p.2.1, p.1)) (fun p => (p.2.2.2, p.2.2.1, p.2.1, p.1)) ?_ ?_ ?_ ?_ ?_ <;> simp +contextual
lemma BZ_sym (u) : BZ a F u 1 0 = BZ a F u 0 1 := (sum_rev4 ..).trans <| sumc fun m _ => sumc fun n _ => sumc fun p _ => sumc fun q _ => by
  --> ⊢ (fun m n p q => zz a u p m * zz a u n q) q p n m * gr (bb a F 1 0) q p n m = (fun m n p q => zz a u p m * zz a u n q) m n p q * gr (bb a F 0 1) m n p q
  simp only [gr, bb_sw a F 1 0, inner_neg_neg]; rw [real_inner_comm]; /-> ⊢ zz a u n q * zz a u p m * ⟪bb a F 0 1 m n, bb a F 0 1 p q⟫ = zz a u p m * zz a u n q * ⟪bb a F 0 1 m n, bb a F 0 1 p q⟫ -/ ring
variable {a} (h : Facts) (ha : a < 3)
include h ha
lemma BZ_mode (u) (y : ℝ) : 2 * ∑ s ∈ range 2, L2 (aNc a) (gm a F s) (fun m n => y * zz a u m n - 1 / 2 * ∑ p ∈ range (aNc a), zz a u p m * ∑ q ∈ range (aNc a), zz a u q n * gS a p q) - y ^ 2 * ‖F‖ ^ 2 ≤
    ∑ s ∈ range 2, ∑ t ∈ range 2, BZ a F u s t := by
  have le := ((f_atoms h).2 a ha).2.1
  --> le : aNc a ≤ gnp a
  let v (s : ℕ) := ∑ m ∈ range (aNc a), ∑ p ∈ range (aNc a), zz a u p m • cR (chi a p) s (aR (chi a m) s F)
  have e1 : ∀ s, ⟪v s, F⟫ = L2 (aNc a) (gm a F s) (zz a u) := fun s => by
    --> s : ℕ  ⊢ ⟪v s, F⟫ = L2 (aNc a) (gm a F s) (zz a u)
    simp only [v, sum_inner, real_inner_smul_left, cR_adj]; rw [sum_comm]; /-> ⊢ ∑ y ∈ range (aNc a), ∑ x ∈ range (aNc a), zz a u y x * ⟪(aR (chi a x) s) F, (aR (chi a y) s) F⟫ = L2 (aNc a) (gm a F s) (zz a u) -/ exact sumc fun _ _ => sumc fun _ _ => by rw [real_inner_comm, gm]
  have e2 : ∀ s < 2, ∀ t < 2, ⟪v s, v t⟫ = (if s = t then 1 else 0) * L2 (aNc a) (gm a F s) (fun m n => ∑ p ∈ range (aNc a), zz a u p m * ∑ q ∈ range (aNc a), zz a u q n * gS a p q) + BZ a F u s t := fun s hs t ht => by
    --> s : ℕ;  hs : s < 2;  t : ℕ;  ht : t < 2
    --> ⊢ ⟪v s, v t⟫ = ((if s = t then 1 else 0) * L2 (aNc a) (gm a F s) fun m n => …) + BZ a F u s t
    simp only [v, sum_inner]; simp only [inner_sum, BZ, L2, L4, mul_sum, sum_mul]; rw [← sum_add_distrib]; refine sumc fun m _ => ?_
    --> m : ℕ;  x✝ : m < aNc a  ⊢ (long)
    conv_rhs => congr <;> rw [sum_comm]
    rw [← sum_add_distrib]; refine sumc fun p hp => ?_
    --> p : ℕ;  hp : p < aNc a
    --> ⊢ ∑ x ∈ range (aNc a), ∑ i ∈ range (aNc a), ⟪zz a u p m • cR (chi a p) s ((aR (chi a m) s) F), zz a u i x • cR (chi a i) t ((aR (chi a x) t) F)⟫ = ∑ x ∈ range (aNc a), ∑ i ∈ range (aNc a), (if s = t then 1 else 0) * (zz a u p m * (zz a u i x * gS a p i) * gm a F s m x) + ∑ x ∈ range (aNc a), ∑ x_1 ∈ range (aNc a), zz a u p m * zz a u x x_1 * gr (bb a F s t) m x p x_1
    conv_rhs => rhs; rw [sum_comm]
    --> ⊢ … = … + ∑ y ∈ range (aNc a), ∑ x ∈ range (aNc a), zz a u p m * zz a u x y * gr (bb a F s t) m x p y
    simp only [← sum_add_distrib]; refine sumc fun q _ => sumc fun n hn => ?_
    --> q : ℕ;  x✝ : q < aNc a;  n : ℕ;  hn : n < aNc a
    --> ⊢ ⟪…, zz a u n q • cR (chi a n) t ((aR (chi a q) t) F)⟫ = (if s = t then 1 else 0) * (zz a u p m * (zz a u n q * gS a p n) * gm a F s m q) + zz a u p m * zz a u n q * gr (bb a F s t) m n p q
    rw [real_inner_smul_left, real_inner_smul_right, cR_cR (gS_spec h (hp.trans_le le) (hn.trans_le le)) hs ht, aR_aR (chi a p), inner_neg_right, gr, bb, bb, gm]
    --> ⊢ zz a u p m * (zz a u n q * ((if s = t then gS a p n * ⟪(aR (chi a m) s) F, (aR (chi a q) t) F⟫ else 0) - -⟪(aR (chi a n) t) ((aR (chi a m) s) F), (aR (chi a q) t) ((aR (chi a p) s) F)⟫)) = (if s = t then 1 else 0) * (… * ⟪(aR (chi a m) s) F, (aR (chi a q) s) F⟫) + zz a u p m * zz a u n q * ⟪(aR (chi a n) t) ((aR (chi a m) s) F), (aR (chi a q) t) ((aR (chi a p) s) F)⟫
    split_ifs with e
    --> e : s = t  ⊢ zz a u p m * (zz a u n q * (… - …)) = 1 * … + …
    · rw [e]; /-> ⊢ zz a u p m * (zz a u n q * (gS a p n * ⟪(aR (chi a m) t) F, (aR (chi a q) t) F⟫ - -⟪(aR (chi a n) t) ((aR (chi a m) t) F), (aR (chi a q) t) ((aR (chi a p) t) F)⟫)) = 1 * (… * ⟪(aR (chi a m) t) F, (aR (chi a q) t) F⟫) + zz a u p m * zz a u n q * ⟪(aR (chi a n) t) ((aR (chi a m) t) F), (aR (chi a q) t) ((aR (chi a p) t) F)⟫ -/ ring
    --> e : ¬s = t  ⊢ zz a u p m * (zz a u n q * (0 - …)) = 0 * … + …
    · ring
  have k := real_inner_self_nonneg (x := v 0 + v 1 - y • F)
  --> k : 0 ≤ ⟪v 0 + v 1 - y • F, v 0 + v 1 - y • F⟫
  clear_value v
  simp only [inner_add_left, inner_add_right, inner_sub_left, inner_sub_right, real_inner_smul_left, real_inner_smul_right, real_inner_comm (v _) F, e1, e2, Nat.reduceLT, Nat.reduceEqDiff, if_true, if_false, real_inner_self_eq_norm_sq F] at k
  simp only [L2_sub, L2_mul _ _ y, L2_mul _ _ (1 / 2), sum_range_succ, sum_range_zero]; linear_combination k
lemma BZ_core : ∑ s ∈ range 2, ∑ t ∈ range 2, BZ a F 0 s t = ∑ I ∈ range (2 * aNo a), ∑ J ∈ range (2 * aNo a), gr (PP a F) I J I J := by
  obtain ⟨-, le, -, -, -, z, -⟩ := (f_atoms h).2 a ha
  --> le : aNc a ≤ gnp a;  z : ∀ o < aNo a, ∀ m < gnp a, m < aNc a ∨ gC a o m = 0
  have e : ∀ o < aNo a, orb a o = lc (aNc a) (gC a o) (chi a) := fun o ho =>
    (sum_subset (range_mono le) fun m i j => by simp [(z o ho m (mem_range.1 i)).resolve_left (by simpa using j)]).symm
  simp only [sum_spin]; refine sumc fun s hs => .trans (sumc fun t ht => ?_) sum_comm
  --> s : ℕ;  hs : s < 2;  t : ℕ;  ht : t < 2
  --> ⊢ BZ a F 0 s t = ∑ y ∈ range (aNo a), ∑ p ∈ range (aNo a), gr (PP a F) (2 * y + s) (2 * p + t) (2 * y + s) (2 * p + t)
  simp only [BZ, zz, aZ, if_true, sum_mul_sum, L4_sum]; refine sumc fun i hi => sumc fun j hj => ?_
  --> i : ℕ;  hi : i < aNo a;  j : ℕ;  hj : j < aNo a
  --> ⊢ (L4 (aNc a) (gr (bb a F s t)) fun i_1 j_1 k l => gC a i k * gC a i i_1 * (gC a j j_1 * gC a j l)) = gr (PP a F) (2 * i + s) (2 * j + t) (2 * i + s) (2 * j + t)
  rw [gr, real_inner_self_eq_norm_sq, show PP a F (2 * i + s) (2 * j + t) = ∑ m ∈ range (aNc a), ∑ n ∈ range (aNc a), (gC a i m * gC a j n) • bb a F s t m n by
    simp only [PP, dm2 _ hs, dm2 _ ht]; rw [e i hi, aR_lc]; simp only [map_sum, map_smul]; simp only [e j hj, aR_lc, smul_sum, mul_smul, bb], L4_sq]
  --> ⊢ … = L4 (aNc a) (gr (bb a F s t)) fun i_1 j_1 k l => gC a i i_1 * gC a j j_1 * (gC a i k * gC a j l)
  congr 1; funext m n p q; /-> m n p q : ℕ  ⊢ gC a i p * gC a i m * (gC a j n * gC a j q) = gC a i m * gC a j n * (gC a i p * gC a j q) -/ ring
lemma oo_sum (s t) : ∑ e ∈ range 64, L2 (psm a e) (fun j i => gr (bb a F s t) (pm a e j) (pn a e j) (pm a e i) (pn a e i)) (oo a e) = ∑ u ∈ range (aNz a + 1), (if u = 0 then -aZw a else 1) * BZ a F u s t := by
  have g : ∀ m n p q, gr (bb a F s t) m n p q = gr (bb a F s t) p q m n := fun _ _ _ _ => real_inner_comm ..
  simp only [BZ, ← L4_mul, ← L4_sum]; generalize gr (bb a F s t) = G at g
  --> G : ℕ → ℕ → ℕ → ℕ → ℝ;  g : ∀ (m n p q : ℕ), G m n p q = G p q m n
  --> ⊢ ∑ e ∈ range 64, L2 (psm a e) (fun j i => G (pm a e j) (pn a e j) (pm a e i) (pn a e i)) (oo a e) = L4 (aNc a) G fun i j k l => ∑ x ∈ range (aNz a + 1), (if x = 0 then -aZw a else 1) * (zz a x k i * zz a x j l)
  have k : ∀ e < 64, ∀ f : ℕ → ℕ → ℝ, ∑ k ∈ range (psm a e), f (pm a e k) (pn a e k) = ∑ m ∈ range (aNc a), ∑ n ∈ range (aNc a), if (lab a m + lab a n) % 64 = e then f m n else 0 := fun e he f => by
    --> e : ℕ;  he : e < 64;  f : ℕ → ℕ → ℝ
    --> ⊢ ∑ k ∈ range (psm a e), f (pm a e k) (pn a e k) = ∑ m ∈ range (aNc a), ∑ n ∈ range (aNc a), if (lab a m + lab a n) % 64 = e then f m n else 0
    obtain ⟨-, -, p, q⟩ := f_pairs h a ha e he
    --> p : ∀ k < psm a e, pm a e k < aNc a ∧ pn a e k < aNc a
    --> q : ∀ m < aNc a, ∀ n < aNc a, (∑ k ∈ range (psm a e), if pm a e k = m ∧ pn a e k = n then 1 else 0) = if (lab a m + lab a n) % 64 = e then 1 else 0
    refine .trans ?_ (sumc fun m hm => sumc fun n hn => (sum_one (q m hm n hn) (f m n)).trans (by simp))
    --> ⊢ … = ∑ i ∈ range (aNc a), ∑ i_1 ∈ range (aNc a), ∑ i_2 ∈ range (psm a e), if pm a e i_2 = i ∧ pn a e i_2 = i_1 then f i i_1 else 0
    simp only [sum_comm (t := range (psm a e))]; /-> ⊢ … = ∑ y ∈ range (psm a e), ∑ x ∈ range (aNc a), ∑ x_1 ∈ range (aNc a), if pm a e y = x ∧ pn a e y = x_1 then f x x_1 else 0 -/ exact sumc fun k hk => by simp [ite_and, p k hk]
  trans ∑ e ∈ range 64, ∑ m ∈ range (aNc a), ∑ n ∈ range (aNc a), if (lab a m + lab a n) % 64 = e then ∑ p ∈ range (aNc a), ∑ q ∈ range (aNc a), (if (lab a p + lab a q) % 64 = e then oo1 a m n p q * G m n p q else 0) else 0
  --> ⊢ … = ∑ e ∈ range 64, ∑ m ∈ range (aNc a), ∑ n ∈ range (aNc a), if (lab a m + lab a n) % 64 = e then ∑ p ∈ range (aNc a), ∑ q ∈ range (aNc a), if (lab a p + lab a q) % 64 = e then oo1 a m n p q * G m n p q else 0 else 0
  · refine sumc fun e he => ?_
    --> e : ℕ;  he : e < 64
    --> ⊢ L2 (psm a e) (fun j i => G (pm a e j) (pn a e j) (pm a e i) (pn a e i)) (oo a e) = ∑ m ∈ range (aNc a), ∑ n ∈ range (aNc a), if (lab a m + lab a n) % 64 = e then ∑ p ∈ range (aNc a), ∑ q ∈ range (aNc a), if (lab a p + lab a q) % 64 = e then oo1 a m n p q * G m n p q else 0 else 0
    simp only [← k e he, L2, oo_eq, oo_d, div_mul_eq_mul_div, add_mul, ← sum_div, sum_add_distrib]
    conv_lhs => lhs; rhs; rw [sum_comm]; enter [2, i, 2, j]; rw [g]
    ring
  --> ⊢ (∑ e ∈ range 64, ∑ m ∈ range (aNc a), ∑ n ∈ range (aNc a), if (lab a m + lab a n) % 64 = e then ∑ p ∈ range (aNc a), ∑ q ∈ range (aNc a), if (lab a p + lab a q) % 64 = e then oo1 a m n p q * G m n p q else 0 else 0) = …
  simp only [sum_comm (s := range 64), sum_ite_eq, mem_range, Nat.mod_lt _ (show 0 < 64 by omega), if_true]
  --> ⊢ (∑ x ∈ range (aNc a), ∑ x_1 ∈ range (aNc a), ∑ p ∈ range (aNc a), ∑ q ∈ range (aNc a), if (lab a p + lab a q) % 64 = (lab a x + lab a x_1) % 64 then oo1 a x x_1 p q * G x x_1 p q else 0) = …
  refine sumc fun m hm => sumc fun n hn => sumc fun p hp => sumc fun q hq => ?_
  --> m : ℕ;  hm : m < aNc a;  n : ℕ;  hn : n < aNc a;  p : ℕ;  hp : p < aNc a;  q : ℕ;  hq : q < aNc a
  --> ⊢ (if (lab a p + lab a q) % 64 = (lab a m + lab a n) % 64 then oo1 a m n p q * G m n p q else 0) = (fun i j k l => …) m n p q * G m n p q
  have z := ((f_atoms h).2 a ha).2.2.2.2.2.2.2
  --> z : ∀ u < aNz a + 1, ∀ m < aNc a, ∀ n < aNc a, (lab a n + zlab a u) % 64 = lab a m ∨ zz a u m n = 0
  rw [← ite_zero_mul]; congr 1; simp only [oo1, skip0]; split_ifs with e
  --> e : (lab a p + lab a q) % 64 = (lab a m + lab a n) % 64
  --> ⊢ ∑ x ∈ range (aNz a + 1), zz a x p m * (zz a x n q * if x = 0 then -aZw a else 1) = ∑ x ∈ range (aNz a + 1), (if x = 0 then -aZw a else 1) * (zz a x p m * zz a x n q)
  · exact sumc fun u _ => by ring
  --> e : ¬(lab a p + lab a q) % 64 = (lab a m + lab a n) % 64
  --> ⊢ 0 = ∑ x ∈ range (aNz a + 1), (if x = 0 then -aZw a else 1) * (zz a x p m * zz a x n q)
  refine (sumz fun u hu => ?_).symm
  --> u : ℕ;  hu : u < aNz a + 1  ⊢ (if u = 0 then -aZw a else 1) * (zz a u p m * zz a u n q) = 0
  rcases z u hu p hp m hm with i | i
  --> i : (lab a m + zlab a u) % 64 = lab a p
  · rw [(z u hu n hn q hq).resolve_left (by omega)]; /-> ⊢ (if u = 0 then -aZw a else 1) * (zz a u p m * 0) = 0 -/ simp
  --> i : zz a u p m = 0
  · simp [i]
def cval (a : ℕ) (F : Fock) (I J : ℕ) : ℝ := ∑ x ∈ range (2 * gnp a), ∑ b ∈ range (2 * gnp a), az a x b I J * gr (PP a F) x b I J - L2 (aA a) (gr (PP a F) I J) (aGr a I J)
lemma az_sum (I J) : ∑ x ∈ range (2 * gnp a), ∑ b ∈ range (2 * gnp a), az a x b I J * gr (PP a F) x b I J =
    cwt (I % 2) (J % 2) * ∑ k ∈ range (plen a (sec a I J)), cY a I J k * ⟪PP a F I J, bb a F (I % 2) (J % 2) (pm a (sec a I J) k) (pn a (sec a I J) k)⟫ := by
  have U : ∀ {m}, usable a m = 1 → m < gnp a := fun e => (ite_ne_right_iff.1 (ne_of_eq_of_ne e one_ne_zero)).1.1
  have P := (f_pairs h a ha (sec a I J) (Nat.mod_lt _ (by omega))).2.1
  --> P : ∀ k < plen a (sec a I J), usable a (pm a (sec a I J) k) = 1 ∧ usable a (pn a (sec a I J) k) = 1 ∧ (lab a (pm a (sec a I J) k) + lab a (pn a (sec a I J) k)) % 64 = sec a I J
  have z := ((f_atoms h).2 a ha).2.2.2.2.2.2.1
  --> z : ∀ o < gnp a, ∀ m < gnp a, olab a o = lab a m ∨ gD a o m = 0
  have e : ∀ x b, az a x b I J = if x % 2 = I % 2 then if b % 2 = J % 2 then cwt (I % 2) (J % 2) * cZ a I J (x / 2) (b / 2) else 0 else 0 := fun x b => by
    --> x b : ℕ
    --> ⊢ az a x b I J = if x % 2 = I % 2 then if b % 2 = J % 2 then cwt (I % 2) (J % 2) * cZ a I J (x / 2) (b / 2) else 0 else 0
    rw [az, ite_and, ite_and]; congr 2; refine ite_eq_left_iff.2 fun e => (mul_eq_zero_of_right _ ?_).symm
    --> e : ¬(clen a I J ≠ 0 ∧ sec a x b = sec a I J)  ⊢ cZ a I J (x / 2) (b / 2) = 0
    simp only [cZ_sum]; refine sumz fun k hk => ?_
    --> k : ℕ;  hk : k < plen a (sec a I J)
    --> ⊢ gD a (x / 2) (pm a (sec a I J) k) * (cY a I J k * gD a (b / 2) (pn a (sec a I J) k)) = 0
    by_cases c : clen a I J = 0
    --> c : clen a I J = 0
    · simp [cY_eq, cY_d, c]
    --> c : ¬clen a I J = 0
    obtain ⟨p1, p2, p3⟩ := P k hk
    --> p1 : usable a (pm a (sec a I J) k) = 1;  p2 : usable a (pn a (sec a I J) k) = 1
    --> p3 : (lab a (pm a (sec a I J) k) + lab a (pn a (sec a I J) k)) % 64 = sec a I J
    have z' : ∀ o, ∀ m < gnp a, olab a o = lab a m ∨ gD a o m = 0 := fun o m hm => (lt_or_ge o (gnp a)).elim (z o · m hm) fun l =>
      .inr (sumz fun n _ => if_pos (by rw [gC, if_pos (((f_atoms h).2 a ha).1.trans_le l)]))
    rcases z' (x / 2) _ (U p1) with i | i
    --> i : olab a (x / 2) = lab a (pm a (sec a I J) k)
    · simp [(z' (b / 2) _ (U p2)).resolve_left fun j => e ⟨c, by rw [sec, i, j, p3]⟩]
    --> i : gD a (x / 2) (pm a (sec a I J) k) = 0
    · simp [i]
  have k : ∀ (I : ℕ) (f : ℕ → ℝ), (∑ x ∈ range (2 * gnp a), if x % 2 = I % 2 then f x else 0) = ∑ p ∈ range (gnp a), f (2 * p + I % 2) := fun I f => by
    --> P : ∀ k < plen a (sec a I✝ J), usable a (pm a (sec a I✝ J) k) = 1 ∧ usable a (pn a (sec a I✝ J) k) = 1 ∧ (lab a (pm a (sec a I✝ J) k) + lab a (pn a (sec a I✝ J) k)) % 64 = sec a I✝ J
    --> e : ∀ (x b : ℕ), az a x b I✝ J = if x % 2 = I✝ % 2 then if b % 2 = J % 2 then cwt (I✝ % 2) (J % 2) * cZ a I✝ J (x / 2) (b / 2) else 0 else 0
    --> f : ℕ → ℝ
    --> ⊢ (∑ x ∈ range (2 * gnp a), if x % 2 = I % 2 then f x else 0) = ∑ p ∈ range (gnp a), f (2 * p + I % 2)
    rw [sum_spin]; /-> ⊢ (∑ s ∈ range 2, ∑ p ∈ range (gnp a), if (2 * p + s) % 2 = I % 2 then f (2 * p + s) else 0) = … -/ rcases Nat.mod_two_eq_zero_or_one I with e | e <;> simp [e, sum_range_succ]
  have d := fun p (I : ℕ) => dm2 p (Nat.mod_lt I two_pos)
  --> d : ∀ (p I : ℕ), (2 * p + I % 2) / 2 = p ∧ (2 * p + I % 2) % 2 = I % 2
  simp only [e, ite_mul, zero_mul, sum_ite_irrel, sum_const_zero, k, gr, real_inner_comm (PP a F I J)]
  --> ⊢ ∑ p ∈ range (gnp a), ∑ p_1 ∈ range (gnp a), cwt (I % 2) (J % 2) * cZ a I J ((2 * p + I % 2) / 2) ((2 * p_1 + J % 2) / 2) * ⟪PP a F I J, PP a F (2 * p + I % 2) (2 * p_1 + J % 2)⟫ = …
  generalize PP a F I J = v
  --> v : Fock
  --> ⊢ ∑ p ∈ range (gnp a), ∑ p_1 ∈ range (gnp a), … * ⟪v, …⟫ = cwt (I % 2) (J % 2) * ∑ k ∈ range (plen a (sec a I J)), cY a I J k * ⟪v, …⟫
  simp only [PP, d, cZ_sum]; simp only [mul_sum, sum_mul, sum_comm (t := range (plen _ _))]; refine sumc fun k hk => ?_
  --> k : ℕ;  hk : k < plen a (sec a I J)
  --> ⊢ ∑ x ∈ range (gnp a), ∑ x_1 ∈ range (gnp a), cwt (I % 2) (J % 2) * (gD a x (pm a (sec a I J) k) * (cY a I J k * gD a x_1 (pn a (sec a I J) k))) * ⟪v, (aR (orb a x_1) (J % 2)) ((aR (orb a x) (I % 2)) F)⟫ = cwt (I % 2) (J % 2) * (cY a I J k * …)
  rw [bb, chi_span h ha (U (P k hk).1), aR_lc]; simp only [map_sum, map_smul]
  --> ⊢ … = cwt (I % 2) (J % 2) * (cY a I J k * ⟪v, ∑ x ∈ range (gnp a), gD a x (pm a (sec a I J) k) • (aR (chi a (pn a (sec a I J) k)) (J % 2)) ((aR (orb a x) (I % 2)) F)⟫)
  simp only [chi_span h ha (U (P k hk).2.1), aR_lc, inner_sum, real_inner_smul_right, mul_sum]
  --> ⊢ … = ∑ x ∈ range (gnp a), ∑ i ∈ range (gnp a), cwt (I % 2) (J % 2) * (cY a I J k * (gD a x (pm a (sec a I J) k) * (gD a i (pn a (sec a I J) k) * ⟪v, (aR (orb a i) (J % 2)) ((aR (orb a x) (I % 2)) F)⟫)))
  exact sumc fun _ _ => sumc fun _ _ => by ring
lemma sector (pu : Pure 24 F) (s t e) : ∃ C : ℕ → Fock, e < 64 → (∀ k, Pure 22 (C k)) ∧ cwt s t * L2 (psm a e) (fun j i => gr (bb a F s t) (pm a e j) (pn a e j) (pm a e i) (pn a e i)) (oo a e) +
    2 * ∑ p ∈ range (aA a) ×ˢ range (aA a) with p.1 % 2 = s ∧ p.2 % 2 = t ∧ sec a p.1 p.2 = e, cval a F p.1 p.2 ≤ cwt s t * gain a e (bb a F s t) C := by
  by_cases he : e < 64
  swap; /-> he : ¬e < 64 -/ · exact ⟨0, fun k => (he k).elim⟩
  --> he : e < 64
  obtain ⟨p1, p2⟩ := f_modes h a ha e he
  --> p1 : psd (psm a e) fun j i => tt a e j i - if j = i then 1 / 10.0 ^ 200 else 0
  --> p2 : psd (psm a e) fun j i => tt a e j i - tot a e j i
  replace p2 : psd (psm a e) fun j i => tt a e j i - ∑ k ∈ range (psm a e), tt a e j k * ∑ l ∈ range (psm a e), oo a e k l * tt a e i l := fun x => (p2 x).trans_eq <| sumc fun j hj => sumc fun i hi => by
    --> x : ℕ → ℝ;  j : ℕ;  hj : j < psm a e;  i : ℕ;  hi : i < psm a e
    --> ⊢ x j * (fun j i => tt a e j i - tot a e j i) j i * x i = x j * (fun j i => tt a e j i - ∑ k ∈ range (psm a e), tt a e j k * ∑ l ∈ range (psm a e), oo a e k l * tt a e i l) j i * x i
    have D := fun j hj i hi => (ite_ne_right_iff.1 (ne_of_eq_of_ne (f_ook h a ha e he j hj i hi) one_ne_zero)).1
    --> D : ∀ j < psm a e, ∀ i < psm a e, ooA (ooOff a e + j * psm a e + i) = a ∧ ooE (ooOff a e + j * psm a e + i) = e ∧ ooJ (ooOff a e + j * psm a e + i) = j ∧ ooI (ooOff a e + j * psm a e + i) = i
    refine congrArg (fun t => x j * (tt a e j i - t) * x i) ?_
    --> ⊢ tot a e j i = ∑ k ∈ range (psm a e), tt a e j k * ∑ l ∈ range (psm a e), oo a e k l * tt a e i l
    have T : ∀ j < psm a e, ∀ i < psm a e, i ≤ j → totR (ooOff a e + j * psm a e + i) = ∑ k ∈ range (psm a e), tt a e j k * ∑ l ∈ range (psm a e), oo a e k l * tt a e i l := fun j hj i hi o => by
      --> hj✝ : j✝ < psm a e;  hi✝ : i✝ < psm a e;  o : i ≤ j  ⊢ totR (ooOff a e + j * psm a e + i) = …
      simp only [totR, D j hj i hi, if_pos o]; refine sumc fun k hk => congrArg₂ _ (by simp only [tsR, D j hj k hk]) ?_
      --> k : ℕ;  hk : k < psm a e
      --> ⊢ otR (ooOff a e + i * psm a e + k) = ∑ l ∈ range (psm a e), oo a e k l * tt a e i l
      simp only [otR, D i hi k hk]; /-> ⊢ ∑ x ∈ range (psm a e), ooR (ooOff a e + k * psm a e + x) * tsR (ooOff a e + i * psm a e + x) = … -/ exact sumc fun l hl => by simp only [ooR, tsR, D k hk l hl, D i hi l hl]
    rw [tot]; split_ifs with o
    --> o : i ≤ j  ⊢ totR (ooOff a e + j * psm a e + i) = …
    · exact T j hj i hi o
    --> o : ¬i ≤ j  ⊢ totR (ooOff a e + i * psm a e + j) = …
    rw [T i hi j hj (by omega)]; simp only [mul_sum]; /-> ⊢ ∑ x ∈ range (psm a e), ∑ i_1 ∈ range (psm a e), tt a e i x * (oo a e x i_1 * tt a e j i_1) = ∑ x ∈ range (psm a e), ∑ i_1 ∈ range (psm a e), tt a e j x * (oo a e x i_1 * tt a e i i_1) -/ exact sum_comm.trans (sumc fun k _ => sumc fun l _ => by simp only [oo_eq, oo_d]; /-> k : ℕ;  x✝¹ : k < psm a e;  l : ℕ;  x✝ : l < psm a e  ⊢ tt a e i l * ((oo1 a (pm a e l) (pn a e l) (pm a e k) (pn a e k) + oo1 a (pm a e k) (pn a e k) (pm a e l) (pn a e l)) / 2 * tt a e j k) = tt a e j k * ((oo1 a (pm a e k) (pn a e k) (pm a e l) (pn a e l) + oo1 a (pm a e l) (pn a e l) (pm a e k) (pn a e k)) / 2 * tt a e i l) -/ ring)
  generalize hc : (range (aA a) ×ˢ range (aA a)).filter (fun p => p.1 % 2 = s ∧ p.2 % 2 = t ∧ sec a p.1 p.2 = e) = cl
  --> cl : Finset (ℕ × ℕ)
  --> hc : {p ∈ range (aA a) ×ˢ range (aA a) | p.1 % 2 = s ∧ p.2 % 2 = t ∧ sec a p.1 p.2 = e} = cl
  --> ⊢ ∃ C, e < 64 → (∀ (k : ℕ), Pure 22 (C k)) ∧ … + 2 * ∑ p ∈ cl, cval a F p.1 p.2 ≤ cwt s t * gain a e (bb a F s t) C
  have m : ∀ p ∈ cl, p.1 % 2 = s ∧ p.2 % 2 = t ∧ sec a p.1 p.2 = e := fun p hp => by rw [← hc, mem_filter] at hp; /-> p : ℕ × ℕ;  hp : p ∈ range (aA a) ×ˢ range (aA a) ∧ p.1 % 2 = s ∧ p.2 % 2 = t ∧ sec a p.1 p.2 = e  ⊢ p.1 % 2 = s ∧ p.2 % 2 = t ∧ sec a p.1 p.2 = e -/ exact hp.2
  obtain ⟨C, c1, c2⟩ := small (f_pairs h a ha e he).1 (T := tt a e) (O := oo a e) (fun i j => by rw [tt, tt, max_comm, min_comm]) (fun i j => by simp only [oo_eq, oo_d]; rw [add_comm]) p1 (by positivity) p2 (PureS 22)
    (fun k => bb a F s t (pm a e k) (pn a e k)) (fun k => ∑ p ∈ cl, cco a p.1 p.2 k • PP a F p.1 p.2) (fun k => ∑ p ∈ cl, cY a p.1 p.2 k • PP a F p.1 p.2) (fun k => ∑ p ∈ cl, cT a p.1 p.2 k • PP a F p.1 p.2)
    (fun k => (pu.a _).a _) (fun k => sum_mem fun p _ => (PureS 22).smul_mem _ ((pu.a _).a _)) (funext fun k => by
      --> k : ℕ
      --> ⊢ ∑ p ∈ cl, cT a p.1 p.2 k • PP a F p.1 p.2 = mv (plen a e) (tt a e) (fun k => ∑ p ∈ cl, cco a p.1 p.2 k • PP a F p.1 p.2) k
      rw [mv_sum]; refine sum_congr rfl fun p hp => congrArg (· • _) ?_
      --> p : ℕ × ℕ;  hp : p ∈ cl  ⊢ cT a p.1 p.2 k = ∑ l ∈ range (plen a e), tt a e k l * cco a p.1 p.2 l
      simp only [cT_eq, cT_d, skip0, m p hp]; split_ifs with c
      --> c : clen a p.1 p.2 = 0  ⊢ 0 = ∑ l ∈ range (plen a e), tt a e k l * cco a p.1 p.2 l
      · simp [cco, c]
      --> c : ¬clen a p.1 p.2 = 0
      --> ⊢ ∑ x ∈ range (plen a e), cco a p.1 p.2 x * tt a e k x = ∑ l ∈ range (plen a e), tt a e k l * cco a p.1 p.2 l
      · simp only [mul_comm]) (fun k => by
      --> k : ℕ
      --> ⊢ ∑ p ∈ cl, cY a p.1 p.2 k • PP a F p.1 p.2 = ∑ p ∈ cl, cco a p.1 p.2 k • PP a F p.1 p.2 - if k < psm a e then mv (psm a e) (oo a e) (fun k => ∑ p ∈ cl, cT a p.1 p.2 k • PP a F p.1 p.2) k else 0
      rw [mv_sum, ite_sum_zero, ← sum_sub_distrib]; refine sum_congr rfl fun p hp => ?_
      --> p : ℕ × ℕ;  hp : p ∈ cl
      --> ⊢ cY a p.1 p.2 k • PP a F p.1 p.2 = cco a p.1 p.2 k • PP a F p.1 p.2 - if k < psm a e then (∑ l ∈ range (psm a e), oo a e k l * cT a p.1 p.2 l) • PP a F p.1 p.2 else 0
      rw [← ite_zero_smul, ← sub_smul]; congr 1; simp only [cY_eq, cY_d, m p hp]
      --> ⊢ (if clen a p.1 p.2 = 0 then 0 else cco a p.1 p.2 k - if k < psm a e then ∑ x ∈ range (psm a e), oo a e k x * cT a p.1 p.2 x else 0) = cco a p.1 p.2 k - if k < psm a e then ∑ l ∈ range (psm a e), oo a e k l * cT a p.1 p.2 l else 0
      exact ite_eq_right_iff.2 fun c => by simp [cco, cT_eq, cT_d, c])
  --> C : ℕ → Fock;  c1 : ∀ (k : ℕ), C k ∈ PureS 22
  refine ⟨C, fun _ => ⟨c1, ?_⟩⟩
  --> ⊢ cwt s t * L2 (psm a e) (fun j i => gr (bb a F s t) (pm a e j) (pn a e j) (pm a e i) (pn a e i)) (oo a e) + 2 * ∑ p ∈ cl, cval a F p.1 p.2 ≤ cwt s t * gain a e (bb a F s t) C
  rw [dot_mv, dot_mv] at c2
  refine le_of_eq_of_le ?_ (mul_le_mul_of_nonneg_left c2 (by unfold cwt; /-> ⊢ 0 ≤ if s = t then 1.0 else if s < t then 2.0 else 0 -/ split_ifs <;> norm_num))
  --> ⊢ … = cwt s t * (L2 (psm a e) (fun j i => ⟪bb a F s t (pm a e j) (pn a e j), bb a F s t (pm a e i) (pn a e i)⟫) (oo a e) + ((2 * dot (plen a e) (fun k => ∑ p ∈ cl, cY a p.1 p.2 k • PP a F p.1 p.2) fun k => bb a F s t (pm a e k) (pn a e k)) - dot (plen a e) (fun k => ∑ p ∈ cl, cY a p.1 p.2 k • PP a F p.1 p.2) fun k => ∑ p ∈ cl, cT a p.1 p.2 k • PP a F p.1 p.2))
  rw [mul_add]; refine congrArg₂ _ rfl ?_
  --> ⊢ 2 * ∑ p ∈ cl, cval a F p.1 p.2 = cwt s t * …
  simp only [dot, sum_inner, real_inner_smul_left]; rw [sum_comm, sum_comm (t := cl), mul_sum, mul_sum, ← sum_sub_distrib, mul_sum]; refine sum_congr rfl fun p hp => ?_
  --> p : ℕ × ℕ;  hp : p ∈ cl
  --> ⊢ 2 * cval a F p.1 p.2 = cwt s t * (2 * ∑ x ∈ range (plen a e), cY a p.1 p.2 x * ⟪PP a F p.1 p.2, bb a F s t (pm a e x) (pn a e x)⟫ - ∑ x ∈ range (plen a e), cY a p.1 p.2 x * ⟪PP a F p.1 p.2, ∑ p ∈ cl, cT a p.1 p.2 x • PP a F p.1 p.2⟫)
  have : L2 (aA a) (gr (PP a F) p.1 p.2) (aGr a p.1 p.2) = cwt s t / 2 * ∑ k ∈ range (plen a e), cY a p.1 p.2 k * ⟪PP a F p.1 p.2, ∑ q ∈ cl, cT a q.1 q.2 k • PP a F q.1 q.2⟫ := by
    rw [L2, ← sum_product']; simp only [aGr, m p hp, ite_mul, zero_mul]; rw [← sum_filter, hc]
    --> ⊢ ∑ a_1 ∈ cl, (cwt s t / 2 * ∑ x ∈ range (plen a e), cY a p.1 p.2 x * cT a a_1.1 a_1.2 x) * gr (PP a F) p.1 p.2 a_1.1 a_1.2 = …
    simp only [inner_sum, mul_sum, sum_mul, real_inner_smul_right, gr, mul_assoc]; /-> ⊢ ∑ a_1 ∈ cl, ∑ x ∈ range (plen a e), cwt s t / 2 * (cY a p.1 p.2 x * (cT a a_1.1 a_1.2 x * ⟪PP a F p.1 p.2, PP a F a_1.1 a_1.2⟫)) = ∑ x ∈ range (plen a e), ∑ i ∈ cl, cwt s t / 2 * (cY a p.1 p.2 x * (cT a i.1 i.2 x * ⟪PP a F p.1 p.2, PP a F i.1 i.2⟫)) -/ exact sum_comm
  rw [cval, az_sum F h ha, this]; simp only [m p hp]; /-> ⊢ 2 * (cwt s t * … - cwt s t / 2 * ∑ k ∈ range (plen a e), cY a p.1 p.2 k * ⟪PP a F p.1 p.2, ∑ q ∈ cl, cT a q.1 q.2 k • PP a F q.1 q.2⟫) = cwt s t * (2 * ∑ x ∈ range (plen a e), cY a p.1 p.2 x * ⟪PP a F p.1 p.2, bb a F s t (pm a e x) (pn a e x)⟫ - ∑ k ∈ range (plen a e), cY a p.1 p.2 k * ⟪PP a F p.1 p.2, ∑ q ∈ cl, cT a q.1 q.2 k • PP a F q.1 q.2⟫) -/ ring
lemma aSX_eq (b I J c K L) : aSX a b I J c K L = ∑ x ∈ range (2 * gnp a), aE a x * (aT a x b I J * aT a x c K L) := by
  have z : ∀ x b I J, (ml a x + ml a b) % 256 ≠ (ml a I + ml a J) % 256 → az a x b I J = 0 := fun x b I J e => if_neg fun ⟨i, j, _, k⟩ => by
    --> x : ℕ;  e : (ml a x + ml a b) % 256 ≠ (ml a I + ml a J) % 256
    --> x✝ : x % 2 = I % 2 ∧ b % 2 = J % 2 ∧ clen a I J ≠ 0 ∧ sec a x b = sec a I J;  i : x % 2 = I % 2
    --> j : b % 2 = J % 2;  left✝ : clen a I J ≠ 0;  k : sec a x b = sec a I J  ⊢ False
    simp only [ml, sec, i, j] at e k; /-> k : (olab a (x / 2) + olab a (b / 2)) % 64 = (olab a (I / 2) + olab a (J / 2)) % 64;  e : ((4 * olab a (x / 2) + I % 2) % 256 + (4 * olab a (b / 2) + J % 2) % 256) % 256 ≠ ((4 * olab a (I / 2) + I % 2) % 256 + (4 * olab a (J / 2) + J % 2) % 256) % 256 -/ omega
  have t : ∀ x b I J, ml a x ≠ lx a b I J → aT a x b I J = 0 := fun x b I J e => by
    --> x : ℕ;  e : ml a x ≠ lx a b I J  ⊢ aT a x b I J = 0
    have : ml a x < 256 := Nat.mod_lt _ (by omega)
    have k : (ml a x + ml a b) % 256 ≠ (ml a I + ml a J) % 256 := by unfold lx at e; /-> e : ml a x ≠ (ml a I + ml a J + 255 * ml a b) % 256 -/ omega
    rw [aT, z _ _ _ _ k, z b x I J (by rwa [add_comm]), z x b J I (by rwa [add_comm (ml a J)]), z b x J I (by rwa [add_comm, add_comm (ml a J)])]; /-> ⊢ (0 - 0 - 0 + 0) / (2 * aDen a x b) = 0 -/ simp
  simp only [aSX, skip0]; split_ifs with e
  --> e : lx a c K L = lx a b I J
  --> ⊢ ∑ k ∈ range (xn a (lx a b I J)), aTx a b I J k * (aTx a c K L k * aE a (xl a (lx a b I J) k)) = …
  · obtain ⟨p, q⟩ := f_lists h a ha (lx a b I J) (Nat.mod_lt _ (by omega))
    --> p : ∀ k < xn a (lx a b I J), xl a (lx a b I J) k < 2 * gnp a
    --> q : ∀ x < 2 * gnp a, (∑ k ∈ range (xn a (lx a b I J)), if xl a (lx a b I J) k = x then 1 else 0) = if ml a x = lx a b I J then 1 else 0
    refine .trans ?_ (sumc fun x hx => (sum_one (q x hx) (aE a x * (aT a x b I J * aT a x c K L))).trans (by split_ifs with k; /-> x : ℕ;  hx : x < 2 * gnp a;  k : ml a x = lx a b I J  ⊢ 1 • (aE a x * (aT a x b I J * aT a x c K L)) = aE a x * (aT a x b I J * aT a x c K L) -/ exacts [one_smul _ _, by simp [t _ _ _ _ k]]))
    --> ⊢ … = ∑ i ∈ range (2 * gnp a), ∑ i_1 ∈ range (xn a (lx a b I J)), if xl a (lx a b I J) i_1 = i then aE a i * (aT a i b I J * aT a i c K L) else 0
    rw [sum_comm]; refine sumc fun k hk => ?_
    --> k : ℕ;  hk : k < xn a (lx a b I J)
    --> ⊢ … = ∑ x ∈ range (2 * gnp a), if xl a (lx a b I J) k = x then aE a x * (aT a x b I J * aT a x c K L) else 0
    rw [sum_ite_eq, if_pos (mem_range.2 (p k hk)), aTx, aTx, e, if_pos hk, if_pos hk]; /-> ⊢ aT a (xl a (lx a b I J) k) b I J * (aT a (xl a (lx a b I J) k) c K L * aE a (xl a (lx a b I J) k)) = aE a (xl a (lx a b I J) k) * (aT a (xl a (lx a b I J) k) b I J * aT a (xl a (lx a b I J) k) c K L) -/ ring
  --> e : ¬lx a c K L = lx a b I J  ⊢ 0 = ∑ x ∈ range (2 * gnp a), aE a x * (aT a x b I J * aT a x c K L)
  refine (sumz fun x _ => ?_).symm
  --> x : ℕ;  x✝ : x < 2 * gnp a  ⊢ aE a x * (aT a x b I J * aT a x c K L) = 0
  rcases show ml a x ≠ lx a b I J ∨ ml a x ≠ lx a c K L by omega with k | k <;> simp [t _ _ _ _ k]
lemma cert_le : ∑ s ∈ range 2, L2 (gnp a) (gm a F s) (fun m n => ∑ p ∈ range (gnp a), gC a p m * aNC a s p n) - aCost a * ‖F‖ ^ 2 ≤
    ∑ I ∈ range (aA a), ∑ J ∈ range (aA a), cval a F I J - aZw a / 2 * ∑ s ∈ range 2, ∑ t ∈ range 2, BZ a F 0 s t := by
  obtain ⟨n1, -, n2, n3, n4, -⟩ := (f_atoms h).2 a ha
  --> n1 : gno a = gnp a;  n2 : 2 * aNo a ≤ aA a;  n3 : aA a ≤ 2 * gnp a;  n4 : 0 < aD1 a
  have on : ON (2 * gnp a) fun x => so (orb a (x / 2)) (sb (x % 2)) := fun p hp q hq => by
    --> p : ℕ;  hp : p < 2 * gnp a;  q : ℕ;  hq : q < 2 * gnp a
    --> ⊢ ∫ (x : XS), (starRingEnd ℂ) (↑((fun x => so (orb a (x / 2)) (sb (x % 2))) p) x) * ↑((fun x => so (orb a (x / 2)) (sb (x % 2))) q) x = if p = q then 1 else 0
    rw [so_so, orb_on h (by omega) _ (by omega) _ (by omega), ← ite_and]; refine if_congr ?_ rfl rfl
    --> ⊢ sb (p % 2) = sb (q % 2) ∧ p / 2 = q / 2 ↔ p = q
    rw [sb, sb, decide_eq_decide]; /-> ⊢ (p % 2 = 1 ↔ q % 2 = 1) ∧ p / 2 = q / 2 ↔ p = q -/ omega
  let C : Cert := ⟨2 * gnp a, aA a, aT a, fun i j k l => aGr a i j k l + if i = k ∧ j = l ∧ i < 2 * aNo a ∧ j < 2 * aNo a then aZw a / 2 else 0, aGm a, aPm a, aDe a, aE a, aN a, aLa a, aMu a, aD1 a⟩
  have e1 : C.SX = aSX a := by funext b I J c K L; /-> b I J c K L : ℕ  ⊢ C.SX b I J c K L = aSX a b I J c K L -/ exact (aSX_eq h ha ..).symm
  have e2 : C.Y = aY a := by funext i j k l; rw [aY_eq, Cert.Y, e1]; /-> i j k l : ℕ  ⊢ (1 + C.d) * ∑ i_1 ∈ range C.A, aSX a i i_1 j k i_1 l + C.Gm i j k l = aY_d a i j k l -/ rfl
  have e3 : C.W = aW a := by funext i j k l; rw [aW_eq, Cert.W, e1, e2]; /-> i j k l : ℕ  ⊢ 1 / 2 * (C.eD i j * C.t i j k l) - C.G i j k l - 1 / 4 * ∑ b ∈ range C.M, aSX a b i j b k l + aY a i l k j - C.Pm i j k l = aW_d a i j k l -/ rfl
  have e4 : C.kap = aKap a := by rw [Cert.kap, e1]; /-> ⊢ (1 + 1 / C.d) * ∑ i ∈ range C.A, ∑ b ∈ range C.M, ∑ j ∈ range C.A, (if b < C.A then 0 else 1 / (C.la j + C.mu b)) * aSX a b i j b i j = aKap a -/ rfl
  have e5 : C.N = aOne a := by funext p q; rw [aOne_eq, Cert.N, e1, e2, e3, e4]; /-> p q : ℕ  ⊢ (((if q < C.A then 2 * C.ep p * ∑ j ∈ range C.A, C.t p j q j * C.n j else 0) + 1 / 2 * ∑ i ∈ range C.A, ∑ j ∈ range C.A, aSX a p i j q i j + if p < C.A ∧ q < C.A then ∑ i ∈ range C.A, asy (aW a) i p i q - ∑ j ∈ range C.A, (aY a p j q j - (aY a p q j j + aY a j j p q) * C.n j) else 0) + if p = q then aKap a * ((if p < C.A then C.la p else 0) - C.mu p) - C.ep p else 0) = aOne_d a p q -/ rfl
  have e6 : C.cost = aCost a := by rw [Cert.cost, e2, e3, e4]; /-> ⊢ ∑ i ∈ range C.A, ∑ j ∈ range C.A, (aW a i j i j - aW a i j j i) + ∑ j ∈ range C.A, ∑ l ∈ range C.A, aY a j j l l * (C.n j * C.n l) + aKap a * ∑ j ∈ range C.A, C.la j = aCost a -/ rfl
  have E0 : ∀ x, 0 ≤ aE a x := fun x => by unfold aE aEp; /-> x : ℕ  ⊢ 0 ≤ if x < aA a then |aEp0 a x| else max |aEp0 a x| (1 / 1099511627776) -/ split_ifs <;> positivity
  have E1 : ∀ x, ¬x < aA a → 0 < aE a x := fun x e => by rw [aE, if_neg e]; /-> x : ℕ;  e : ¬x < aA a  ⊢ 0 < max (aEp a x) (1 / 1099511627776) -/ positivity
  obtain ⟨p1, p2, p3⟩ := f_active h a ha
  --> p1 : psd (aA a * aA a) fun p q => aGm a (p / aA a) (p % aA a) (q / aA a) (q % aA a)
  --> p2 : psd (aA a * aA a) fun p q => aPm a (p / aA a) (p % aA a) (q / aA a) (q % aA a)
  --> p3 : psd (aA a * aA a) fun p q => aWa a (p / aA a) (p % aA a) (q / aA a) (q % aA a) + if p / aA a = q / aA a ∧ p % aA a = q % aA a ∨ p / aA a = q % aA a ∧ p % aA a = q / aA a then 1 else 0
  have k := C.bound (car on) F n3 (az a) (aDen a) (fun _ _ => rfl) (fun x b => by simp only [aDen, aDe, and_comm, add_comm (aE a x) (aE a b), add_comm |aD0 a x b|]) (fun x b => by
    --> x b : ℕ  ⊢ aDen a x b ≠ 0
    have := E0 x; have := E0 b; rw [aDen]; split_ifs with e
    --> this✝ : 0 ≤ aE a x;  this : 0 ≤ aE a b;  e : x < aA a ∧ b < aA a  ⊢ aE a x + aE a b + aDe a x b ≠ 0
    · rw [aDe]; /-> ⊢ aE a x + aE a b + (|aD0 a x b| + |aD0 a b x| + 1 / 1099511627776) ≠ 0 -/ positivity
    --> this✝ : 0 ≤ aE a x;  this : 0 ≤ aE a b;  e : ¬(x < aA a ∧ b < aA a)  ⊢ aE a x + aE a b + 0 ≠ 0
    · rcases not_and_or.1 e with e | e <;> linarith [E1 _ e]) (fun _ _ _ _ => rfl) E0 (fun j => lt_max_of_lt_right (by norm_num)) (fun _ => abs_nonneg _) n4 p1 p2 (by rw [e3]; /-> ⊢ psd4 C.A fun i j k l => asy (aW a) i j k l + symP i j k l -/ exact p3)
  --> k : L2 C.M ((car on).g1 F) C.N - C.cost * ‖F‖ ^ 2 ≤ ∑ x ∈ range C.M, ∑ b ∈ range C.M, L2 C.A (gr ((car on).P F) x b) (az a x b) - L4 C.A (gr ((car on).P F)) C.G
  rw [e5, e6, show (car on).P F = PP a F from rfl] at k
  --> k : L2 C.M ((car on).g1 F) (aOne a) - aCost a * ‖F‖ ^ 2 ≤ ∑ x ∈ range C.M, ∑ b ∈ range C.M, L2 C.A (gr (PP a F) x b) (az a x b) - L4 C.A (gr (PP a F)) C.G
  refine le_of_eq_of_le (congrArg (· - _) ?_) (k.trans_eq ?_)
  --> ⊢ … = L2 C.M ((car on).g1 F) (aOne a)
  · change _ = ∑ x ∈ range (2 * gnp a), ∑ y ∈ range (2 * gnp a), aOne a x y * ⟪aR (orb a (x / 2)) (x % 2) F, aR (orb a (y / 2)) (y % 2) F⟫
    --> ⊢ … = ∑ x ∈ range (2 * gnp a), ∑ y ∈ range (2 * gnp a), aOne a x y * ⟪(aR (orb a (x / 2)) (x % 2)) F, (aR (orb a (y / 2)) (y % 2)) F⟫
    simp only [sum_spin, aNC_eq, aNC_d, skip0]; simp only [mul_sum, L2_sum]; refine sumc fun s hs => sumc fun p hp => ?_
    --> s : ℕ;  hs : s < 2;  p : ℕ;  hp : p < gnp a
    --> ⊢ (∑ x ∈ range (gnp a), L2 (gnp a) (gm a F s) fun i j => gC a p i * (gC a x j * aOne a (2 * p + s) (2 * x + s))) = ∑ s_1 ∈ range 2, ∑ p_1 ∈ range (gnp a), aOne a (2 * p + s) (2 * p_1 + s_1) * ⟪(aR (orb a ((2 * p + s) / 2)) ((2 * p + s) % 2)) F, (aR (orb a ((2 * p_1 + s_1) / 2)) ((2 * p_1 + s_1) % 2)) F⟫
    rw [sum_eq_single_of_mem s (mem_range.2 hs) fun t ht ne => sumz fun q hq => mul_eq_zero_of_left (by
      --> t : ℕ;  ht : t ∈ range 2;  ne : t ≠ s;  q : ℕ;  hq : q < gnp a  ⊢ aOne a (2 * p + s) (2 * q + t) = 0
      have := f_spins h a ha p hp q hq; rw [mem_range] at ht; interval_cases s <;> interval_cases t <;> first | omega | exact this.1 | exact this.2) _]
    --> ⊢ … = ∑ i ∈ range (gnp a), aOne a (2 * p + s) (2 * i + s) * ⟪…, (aR (orb a ((2 * i + s) / 2)) ((2 * i + s) % 2)) F⟫
    refine sumc fun q _ => ?_
    --> q : ℕ;  x✝ : q < gnp a
    --> ⊢ (L2 (gnp a) (gm a F s) fun i j => gC a p i * (gC a q j * aOne a (2 * p + s) (2 * q + s))) = aOne a (2 * p + s) (2 * q + s) * ⟪…, (aR (orb a ((2 * q + s) / 2)) ((2 * q + s) % 2)) F⟫
    simp only [dm2 _ hs, orb, aR_lc, inner_lcs, ← L2_mul]; /-> ⊢ … = L2 (gnp a) (fun i j => ⟪(aR (chi a i) s) F, (aR (chi a j) s) F⟫) fun i j => aOne a (2 * p + s) (2 * q + s) * (gC a p i * gC a q j) -/ exact L2_congr fun _ _ _ _ => by ring
  --> ⊢ ∑ x ∈ range C.M, ∑ b ∈ range C.M, L2 C.A (gr (PP a F) x b) (az a x b) - L4 C.A (gr (PP a F)) C.G = …
  simp only [C, L4_add, cval, sum_sub_distrib, sub_sub]; refine congrArg₂ _ ?_ (congrArg₂ _ rfl ?_)
  --> ⊢ ∑ x ∈ range (2 * gnp a), ∑ x_1 ∈ range (2 * gnp a), L2 (aA a) (gr (PP a F) x x_1) (az a x x_1) = ∑ x ∈ range (aA a), ∑ x_1 ∈ range (aA a), ∑ x_2 ∈ range (2 * gnp a), ∑ b ∈ range (2 * gnp a), az a x_2 b x x_1 * gr (PP a F) x_2 b x x_1
  · simp only [L2, sum_comm (s := range (2 * gnp a)) (t := range (aA a))]
  --> ⊢ (L4 (aA a) (gr (PP a F)) fun i j k l => if i = k ∧ j = l ∧ i < 2 * aNo a ∧ j < 2 * aNo a then aZw a / 2 else 0) = …
  rw [BZ_core F h ha]; simp only [mul_sum]
  --> ⊢ … = ∑ x ∈ range (2 * aNo a), ∑ i ∈ range (2 * aNo a), aZw a / 2 * gr (PP a F) x i x i
  refine .trans (sumc fun i hi => sumc fun j hj => ?_) (L2_lt n2 (fun I J => gr (PP a F) I J I J) fun _ _ => aZw a / 2)
  --> i : ℕ;  hi : i < aA a;  j : ℕ;  hj : j < aA a
  --> ⊢ ∑ k ∈ range (aA a), ∑ l ∈ range (aA a), (fun i j k l => …) i j k l * gr (PP a F) i j k l = (fun i j => if i < 2 * aNo a ∧ j < 2 * aNo a then aZw a / 2 else 0) i j * (fun I J => gr (PP a F) I J I J) i j
  simp only [ite_and (_ = _), ite_mul, zero_mul, sum_ite_irrel, sum_const_zero, sum_ite_eq, mem_range, hi, hj, if_true]
theorem atom_bound (pu : Pure 24 F) : ∃ C : ℕ → ℕ → ℕ → ℕ → Fock, (∀ s t, ∀ e < 64, ∀ k, Pure 22 (C s t e k)) ∧
    2 * (∑ s ∈ range 2, L2 (gnp a) (gm a F s) (aNP a s) - (aCost a + (∑ u ∈ range (aNz a), aZy a (u + 1) ^ 2) / 2) * ‖F‖ ^ 2) ≤ ∑ s ∈ range 2, ∑ t ∈ range 2, cwt s t * ∑ e ∈ range 64, gain a e (bb a F s t) (C s t e) := by
  choose C c1 c2 using sector F h ha pu
  --> C : ℕ → ℕ → ℕ → ℕ → Fock;  c1 : ∀ (s t e : ℕ), e < 64 → ∀ (k : ℕ), Pure 22 (C s t e k)
  --> c2 : ∀ (s t e : ℕ), e < 64 → cwt s t * L2 (psm a e) (fun j i => gr (bb a F s t) (pm a e j) (pn a e j) (pm a e i) (pn a e i)) (oo a e) + 2 * ∑ p ∈ range (aA a) ×ˢ range (aA a) with p.1 % 2 = s ∧ p.2 % 2 = t ∧ sec a p.1 p.2 = e, cval a F p.1 p.2 ≤ cwt s t * gain a e (bb a F s t) (C s t e)
  refine ⟨C, c1, le_trans ?_ (suml fun s _ => suml fun t _ => (suml (c2 s t)).trans_eq (mul_sum ..).symm)⟩
  --> ⊢ … ≤ ∑ i ∈ range 2, ∑ i_1 ∈ range 2, ∑ i_2 ∈ range 64, (cwt i i_1 * L2 (psm a i_2) (fun j i_3 => gr (bb a F i i_1) (pm a i_2 j) (pn a i_2 j) (pm a i_2 i_3) (pn a i_2 i_3)) (oo a i_2) + 2 * ∑ p ∈ range (aA a) ×ˢ range (aA a) with p.1 % 2 = i ∧ p.2 % 2 = i_1 ∧ sec a p.1 p.2 = i_2, cval a F p.1 p.2)
  have k1 := cert_le F h ha
  --> k1 : (∑ s ∈ range 2, L2 (gnp a) (gm a F s) fun m n => ∑ p ∈ range (gnp a), gC a p m * aNC a s p n) - aCost a * ‖F‖ ^ 2 ≤ ∑ I ∈ range (aA a), ∑ J ∈ range (aA a), cval a F I J - aZw a / 2 * ∑ s ∈ range 2, ∑ t ∈ range 2, BZ a F 0 s t
  have k2 := suml (n := aNz a) fun u _ => BZ_mode F h ha (u + 1) (aZy a (u + 1))
  --> k2 : ∑ i ∈ range (aNz a), ((2 * ∑ s ∈ range 2, L2 (aNc a) (gm a F s) fun m n => aZy a (i + 1) * zz a (i + 1) m n - 1 / 2 * ∑ p ∈ range (aNc a), zz a (i + 1) p m * ∑ q ∈ range (aNc a), zz a (i + 1) q n * gS a p q) - aZy a (i + 1) ^ 2 * ‖F‖ ^ 2) ≤ ∑ i ∈ range (aNz a), ∑ s ∈ range 2, ∑ t ∈ range 2, BZ a F (i + 1) s t
  have e1 : ∀ s, L2 (gnp a) (gm a F s) (aNP a s) = L2 (gnp a) (gm a F s) (fun m n => ∑ p ∈ range (gnp a), gC a p m * aNC a s p n) + L2 (aNc a) (gm a F s) fun m n => aNZ a m n := fun s => by
    --> s : ℕ
    --> ⊢ L2 (gnp a) (gm a F s) (aNP a s) = (L2 (gnp a) (gm a F s) fun m n => ∑ p ∈ range (gnp a), gC a p m * aNC a s p n) + L2 (aNc a) (gm a F s) fun m n => aNZ a m n
    rw [← L2_lt ((f_atoms h).2 a ha).2.1, ← L2_add]; /-> ⊢ L2 (gnp a) (gm a F s) (aNP a s) = L2 (gnp a) (gm a F s) fun i j => ∑ p ∈ range (gnp a), gC a p i * aNC a s p j + if i < aNc a ∧ j < aNc a then aNZ a i j else 0 -/ exact L2_congr fun _ _ _ _ => by simp only [aNP_eq, aNP_d, skip0]
  have e2 : ∑ s ∈ range 2, ∑ t ∈ range 2, ∑ e ∈ range 64, ∑ p ∈ range (aA a) ×ˢ range (aA a) with p.1 % 2 = s ∧ p.2 % 2 = t ∧ sec a p.1 p.2 = e, cval a F p.1 p.2 = ∑ I ∈ range (aA a), ∑ J ∈ range (aA a), cval a F I J := by
    rw [← sum_product' _ _ (cval a F)]; simp only [sum_filter, sum_comm (t := range (aA a) ×ˢ range (aA a))]
    --> ⊢ (∑ y ∈ range (aA a) ×ˢ range (aA a), ∑ x ∈ range 2, ∑ x_1 ∈ range 2, ∑ x_2 ∈ range 64, if y.1 % 2 = x ∧ y.2 % 2 = x_1 ∧ sec a y.1 y.2 = x_2 then cval a F y.1 y.2 else 0) = ∑ p ∈ range (aA a) ×ˢ range (aA a), cval a F p.1 p.2
    exact sum_congr rfl fun p _ => by simp only [ite_and, sum_ite_irrel, sum_const_zero, sum_ite_eq, mem_range, show sec a p.1 p.2 < 64 from Nat.mod_lt _ (by omega), Nat.mod_lt _ two_pos, if_true]
  simp only [sum_add_distrib, ← mul_sum, e2, oo_sum F h ha]
  --> ⊢ … ≤ ∑ x ∈ range 2, ∑ x_1 ∈ range 2, cwt x x_1 * ∑ u ∈ range (aNz a + 1), (if u = 0 then -aZw a else 1) * BZ a F u x x_1 + 2 * ∑ I ∈ range (aA a), ∑ J ∈ range (aA a), cval a F I J
  simp only [e1, aNZ, skip0, L2_sum _ _ (aNz a), sum_range_succ' _ (aNz a), Nat.add_one_ne_zero, if_true, if_false, one_mul]
  simp only [sum_range_succ, sum_range_zero, zero_add, BZ_sym, cwt_eq, Nat.reduceEqDiff, Nat.reduceLT, if_true, if_false, sum_sub_distrib, ← mul_sum _ _ (2:ℝ), ← sum_mul _ _ (‖F‖ ^ 2), sum_add_distrib] at k1 k2 ⊢
  --> k1 : ((L2 (gnp a) (gm a F 0) fun m n => ∑ p ∈ range (gnp a), gC a p m * aNC a 0 p n) + L2 (gnp a) (gm a F 1) fun m n => ∑ p ∈ range (gnp a), gC a p m * aNC a 1 p n) - aCost a * ‖F‖ ^ 2 ≤ … - aZw a / 2 * (BZ a F 0 0 0 + BZ a F 0 0 1 + (BZ a F 0 0 1 + BZ a F 0 1 1))
  --> ⊢ (long)
  linear_combination 2 * k1 + k2
end
end Be
end

noncomputable section
namespace Be
open Finset MeasureTheory ComplexConjugate Numerics

/-! # The lower bound -/

def ks (x y : Space) : ℝ := (KK ‖x - y‖)⁻¹
lemma KK_pos (h : Facts) (x : Space) : 0 < KK ‖x‖ := lt_of_lt_of_le (by norm_num) (KK_spec h (norm_nonneg _)).1
lemma ks_nice (h : Facts) : Nice (fun x => kappa * (opr (pbV 3)).1 x) ks := ⟨(Bm.const _).mul (opr_bm _), ⟨by unfold ks; fun_prop, _, fun x =>
  (abs_of_pos (inv_pos.2 (KK_pos h _))).trans_le (inv_anti₀ (by norm_num) (KK_spec h (norm_nonneg _)).1)⟩, fun x y => by rw [ks, ks, norm_sub_rev]⟩
lemma bump_le (h : Facts) {a} (ha : a < 3) {s t : ℝ} (hs : 0 ≤ s) (e : s ≤ t) : 0 < bump a s ∧ bump a s ≤ bump a t := by
  obtain ⟨p, g⟩ := (f_apart h).1 a ha
  --> p : 0 < aB a 0;  g : 0 ≤ aG a
  have : 0 ≤ Real.exp (aG a * s) - 1 := sub_nonneg.2 (Real.one_le_exp (by positivity))
  unfold bump; refine ⟨?_, by gcongr⟩
  --> ⊢ 0 < ∑ k ∈ range (nbump + 1), |aB a k| * (Real.exp (aG a * s) - 1) ^ k
  rw [sum_range_succ', pow_zero]; /-> ⊢ 0 < ∑ k ∈ range nbump, |aB a (k + 1)| * (Real.exp (aG a * s) - 1) ^ (k + 1) + |aB a 0| * 1 -/ positivity
lemma partition (h : Facts) (x) : ∑ a ∈ range 3, (Lam a x)⁻¹ ≤ ks x.1 x.2 := by
  simp only [Lam, mul_inv, ← mul_sum]; refine mul_le_of_le_one_right (inv_pos.2 (KK_pos h _)).le ?_
  --> ⊢ ∑ i ∈ range 3, (bump i (‖x.1 + x.2 - 2 • nuc i‖ ^ 2))⁻¹ ≤ 1
  generalize x.1 + x.2 = y
  --> y : Space  ⊢ ∑ i ∈ range 3, (bump i (‖y - 2 • nuc i‖ ^ 2))⁻¹ ≤ 1
  obtain ⟨i, hi, i1, i2⟩ : ∃ i : ℕ, i < 20001 ∧ (i ≠ 0 → i ≤ (y 0 + 20) * 500) ∧ (i ≠ 20000 → (y 0 + 20) * 500 < i + 1) :=
    ⟨min ⌊(y 0 + 20) * 500⌋₊ 20000, by omega, fun e => (Nat.le_floor_iff' e).1 (min_le_left _ _), fun e => by rw [min_eq_left (by omega)]; /-> e : min ⌊(y.ofLp 0 + 20) * 500⌋₊ 20000 ≠ 20000  ⊢ (y.ofLp 0 + 20) * 500 < ↑⌊(y.ofLp 0 + 20) * 500⌋₊ + 1 -/ exact Nat.lt_floor_add_one _⟩
  refine le_trans (suml fun a ha => ?_) ((f_apart h).2 i hi)
  --> a : ℕ;  ha : a < 3  ⊢ (bump a (‖y - 2 • nuc a‖ ^ 2))⁻¹ ≤ 1 / bump a ((2 * away a i) ^ 2)
  have n := norm_nonneg (y - (2:ℝ) • nuc a)
  --> n : 0 ≤ ‖y - 2 • nuc a‖
  have r := abs_le.1 (show |y 0 - 2 * cen a| ≤ _ from PiLp.norm_apply_le (y - (2:ℝ) • nuc a) 0)
  --> r : -‖y - 2 • nuc a‖ ≤ y.ofLp 0 - 2 * cen a ∧ y.ofLp 0 - 2 * cen a ≤ ‖y - 2 • nuc a‖
  generalize ‖y - (2:ℝ) • nuc a‖ = R at n r
  --> R : ℝ;  n : 0 ≤ R;  r : -R ≤ y.ofLp 0 - 2 * cen a ∧ y.ofLp 0 - 2 * cen a ≤ R
  --> ⊢ (bump a (R ^ 2))⁻¹ ≤ 1 / bump a ((2 * away a i) ^ 2)
  have k := bump_le h ha (sq_nonneg (2 * away a i)) (t := R ^ 2) (pow_le_pow_left₀ (mul_nonneg zero_le_two (le_max_left _ _)) (by
    --> ⊢ 2 * max 0 (max (if i = 0 then 0 else ↑i / 1000 - 10 - cen a) (if i = 20000 then 0 else cen a - ((↑i + 1) / 1000 - 10))) ≤ R
    rw [← le_div_iff₀' two_pos]; refine max_le (by positivity) (max_le ?_ ?_) <;> split_ifs with e
    --> e : i = 0  ⊢ 0 ≤ R / 2
    exacts [by positivity, by linarith [i1 e, r.2], by positivity, by linarith [i2 e, r.1]]) 2)
  --> k : 0 < bump a ((2 * away a i) ^ 2) ∧ bump a ((2 * away a i) ^ 2) ≤ bump a (R ^ 2)
  rw [one_div]; /-> ⊢ (bump a (R ^ 2))⁻¹ ≤ (bump a ((2 * away a i) ^ 2))⁻¹ -/ exact inv_anti₀ k.1 k.2
lemma pair_le (h : Facts) {θ : Space × Space → ℂ} (hθ : θ ∈ Bd fun p : Space × Space => wt p.1 * wt p.2) (C : ℕ → ℕ → ℕ → ℂ) :
    ∑ a ∈ range 3, ∑ e ∈ range 64, gain a e (fun m n => amp θ (chi a m) (chi a n)) (C a e) ≤ ∫ p : Space × Space, ks p.1 p.2 * ‖θ p‖ ^ 2 := by
  have I := fun {f} (k : f ∈ Bd _) => Bd_int (α := Space × Space) (wt_int.mul_prod wt_int) (fun p => mul_pos (w1_pos (p.1, true)) (w1_pos (p.2, true)))
    (fun p => mul_le_one₀ (w1_le (p.1, true)) (w1_pos (p.2, true)).le (w1_le (p.2, true))) k hθ
  --> I : ∀ {f : Space × Space → ℂ}, (f ∈ Bd fun z => wt z.1 * wt z.2) → Integrable (fun x => (starRingEnd ℂ) (f x) * θ x) volume
  have I2 : Integrable fun p => ‖θ p‖ ^ 2 := by simpa [sq] using (I hθ).norm
  let Φ (a : ℕ) (p : Space × Space) := ∑ e ∈ range 64, ∑ k ∈ range (plen a e), C a e k * (chi a (pm a e k) p.1 * chi a (pn a e k) p.2)
  refine (HasI.sum (f := fun a p => 2 * (conj (Φ a p) * θ p).re - (conj (Φ a p) * (Lam a p * Φ a p)).re) fun a ha => ?_).le ((ks_nice h).two.int I2) fun p => ?_
  --> a : ℕ;  ha : a ∈ range 3
  --> ⊢ HasI (fun p => 2 * ((starRingEnd ℂ) (Φ a p) * θ p).re - ((starRingEnd ℂ) (Φ a p) * (↑(Lam a p) * Φ a p)).re) (∑ e ∈ range 64, …)
  · have P := fun e he => (f_pairs h a (mem_range.1 ha) e he).2.1
    --> P : ∀ e < 64, ∀ k < plen a e, usable a (pm a e k) = 1 ∧ usable a (pn a e k) = 1 ∧ (lab a (pm a e k) + lab a (pn a e k)) % 64 = e
    have U : ∀ {m}, usable a m = 1 → Us a (gp a m) := fun e => (ite_ne_right_iff.1 (ne_of_eq_of_ne e one_ne_zero)).1.2
    have T := fun e he k hk f hf l hl => tt2_spec h (mem_range.1 ha) (U (P e he k hk).1) (U (P e he k hk).2.1) (U (P f hf l hl).1) (U (P f hf l hl).2.1)
    --> T : ∀ e < 64, ∀ k < plen a e, ∀ f < 64, ∀ l < plen a f, HasC (fun x => ↑(Lam a x) * ((starRingEnd ℂ) ((pr (gp a (pm a e k))) x.1 * (pr (gp a (pn a e k))) x.2) * ((pr (gp a (pm a f l))) x.1 * (pr (gp a (pn a f l))) x.2))) ↑(tt2 a (gp a (pm a e k)) (gp a (pn a e k)) (gp a (pm a f l)) (gp a (pn a f l)))
    have A : ∀ f g : H, HasC (fun p : Space × Space => conj (f p.1 * g p.2) * θ p) (amp θ f g) := fun f g =>
      have b : ∀ f : H, ⇑f ∈ Bd wt := fun f => ⟨f.dec.1.measurable, f.dec.le⟩
      ⟨I (Bd_mul (Bd_comp (b f) measurable_fst) (Bd_comp (b g) measurable_snd) fun _ => rfl), rfl⟩
    simp only [gain, sum_sub_distrib, ← mul_sum]; refine .sub (.mul _ ?_) ?_
    --> ⊢ HasI (fun p => ((starRingEnd ℂ) (Φ a p) * θ p).re) (∑ i ∈ range 64, dot (plen a i) (C a i) fun k => amp θ (chi a (pm a i k)) (chi a (pn a i k)))
    · refine ((HasC.sum 64 fun e _ => HasC.sum (plen a e) fun k _ => (A (chi a (pm a e k)) (chi a (pn a e k))).mul (conj (C a e k))).congr (fun p => ?_) rfl).re.congr (fun _ => rfl) ?_
      --> p : Space × Space
      --> ⊢ (starRingEnd ℂ) (Φ a p) * θ p = ∑ i ∈ range 64, ∑ i_1 ∈ range (plen a i), (starRingEnd ℂ) (C a i i_1) * ((starRingEnd ℂ) ((chi a (pm a i i_1)) p.1 * (chi a (pn a i i_1)) p.2) * θ p)
      · simp only [Φ, map_sum, sum_mul, map_mul, mul_assoc]
      --> ⊢ … = (∑ i ∈ range 64, ∑ i_1 ∈ range (plen a i), (starRingEnd ℂ) (C a i i_1) * amp θ (chi a (pm a i i_1)) (chi a (pn a i i_1))).re
      · simp only [Complex.re_sum, dot, Complex.inner, mul_comm]
    --> ⊢ HasI (fun p => …) (∑ x ∈ range 64, L2 (plen a x) (fun j i => inner ℝ (C a x j) (C a x i)) (tt a x))
    refine ((HasC.sum _ fun e he => HasC.sum _ fun k hk => HasC.sum _ fun f hf => HasC.sum _ fun l hl => (T e he k hk f hf l hl).mul (conj (C a e k) * C a f l)).congr (fun p => ?_) rfl).re.congr (fun _ => rfl) ?_
    --> p : Space × Space
    --> ⊢ (starRingEnd ℂ) (Φ a p) * (↑(Lam a p) * Φ a p) = ∑ i ∈ range 64, ∑ i_1 ∈ range (plen a i), ∑ i_2 ∈ range 64, ∑ i_3 ∈ range (plen a i_2), (starRingEnd ℂ) (C a i i_1) * C a i_2 i_3 * (↑(Lam a p) * ((starRingEnd ℂ) ((pr (gp a (pm a i i_1))) p.1 * (pr (gp a (pn a i i_1))) p.2) * ((pr (gp a (pm a i_2 i_3))) p.1 * (pr (gp a (pn a i_2 i_3))) p.2)))
    · simp only [Φ, map_sum, sum_mul]; simp only [mul_sum]; /-> ⊢ ∑ x ∈ range 64, ∑ x_1 ∈ range (plen a x), ∑ x_2 ∈ range 64, ∑ i ∈ range (plen a x_2), (starRingEnd ℂ) (C a x x_1 * ((chi a (pm a x x_1)) p.1 * (chi a (pn a x x_1)) p.2)) * (↑(Lam a p) * (C a x_2 i * ((chi a (pm a x_2 i)) p.1 * (chi a (pn a x_2 i)) p.2))) = … -/ exact sumc fun _ _ => sumc fun _ _ => sumc fun _ _ => sumc fun _ _ => by simp only [map_mul, chi]; /-> x✝⁶ : x✝⁷ < 64;  x✝⁴ : x✝⁵ < plen a x✝⁷;  x✝² : x✝³ < 64;  x✝ : x✝¹ < plen a x✝³  ⊢ (long) -/ ring
    --> ⊢ ∑ x ∈ range 64, … = (∑ i ∈ range 64, ∑ i_1 ∈ range (plen a i), ∑ i_2 ∈ range 64, ∑ i_3 ∈ range (plen a i_2), (starRingEnd ℂ) (C a i i_1) * C a i_2 i_3 * ↑(tt2 a (gp a (pm a i i_1)) (gp a (pn a i i_1)) (gp a (pm a i_2 i_3)) (gp a (pn a i_2 i_3)))).re
    simp only [Complex.re_sum]; refine sumc fun e he => sumc fun k hk => ?_
    --> e : ℕ;  he : e < 64;  k : ℕ;  hk : k < plen a e
    --> ⊢ ∑ j ∈ range (plen a e), tt a e k j * (fun j i => inner ℝ (C a e j) (C a e i)) k j = ∑ x ∈ range 64, ∑ i ∈ range (plen a x), ((starRingEnd ℂ) (C a e k) * C a x i * ↑(tt2 a (gp a (pm a e k)) (gp a (pn a e k)) (gp a (pm a x i)) (gp a (pn a x i)))).re
    rw [sum_eq_single_of_mem e (mem_range.2 he) fun f hf ne => sumz fun l hl => by
      --> f : ℕ;  hf : f ∈ range 64;  ne : f ≠ e;  l : ℕ;  hl : l < plen a f
      --> ⊢ ((starRingEnd ℂ) (C a e k) * C a f l * ↑(tt2 a (gp a (pm a e k)) (gp a (pn a e k)) (gp a (pm a f l)) (gp a (pn a f l)))).re = 0
      have p := (P e he k hk).2.2; have q := (P f (mem_range.1 hf) l hl).2.2
      --> p : (lab a (pm a e k) + lab a (pn a e k)) % 64 = e
      --> q : (lab a (pm a f l) + lab a (pn a f l)) % 64 = f
      rw [tt2, tt1, if_neg (by clear * - p q ne; simp only [lab, Nat.add_mod_mod, Nat.mod_add_mod] at p q; omega)]; /-> ⊢ ((starRingEnd ℂ) (C a e k) * C a f l * ↑0).re = 0 -/ simp]
    --> ⊢ … = ∑ i ∈ range (plen a e), ((starRingEnd ℂ) (C a e k) * C a e i * ↑(tt2 a (gp a (pm a e k)) (gp a (pn a e k)) (gp a (pm a e i)) (gp a (pn a e i)))).re
    refine sumc fun l hl => ?_
    --> l : ℕ;  hl : l < plen a e
    --> ⊢ tt a e k l * … k l = ((starRingEnd ℂ) (C a e k) * C a e l * ↑(tt2 a (gp a (pm a e k)) (gp a (pn a e k)) (gp a (pm a e l)) (gp a (pn a e l)))).re
    have : tt a e k l = ttL a e k l := by
      have D := (ite_ne_right_iff.1 (ne_of_eq_of_ne (f_ttok h a (mem_range.1 ha) e he _ (max_lt hk hl) (min k l) (by omega)) one_ne_zero)).1
      --> D : ttS ((ttOff a e + (tri (max k l) + min k l)) / 64) / 64 = a ∧ ttS ((ttOff a e + (tri (max k l) + min k l)) / 64) % 64 = e ∧ triR (ttX (ttOff a e + (tri (max k l) + min k l))) = max k l
      simp only [tt, ttR, D, if_pos (max_lt hk hl)]; simp only [ttX, D.1, D.2.1, Nat.add_sub_cancel_left]; clear D; rcases le_total l k with o | o
      --> o : l ≤ k  ⊢ ttL a e (max k l) (min k l) = ttL a e k l
      · simp [o]
      --> o : k ≤ l  ⊢ ttL a e (max k l) (min k l) = ttL a e k l
      simp only [max_eq_right o, min_eq_left o]; apply Complex.ofReal_injective
      --> ⊢ ↑(ttL a e l k) = ↑(ttL a e k l)
      rw [← Complex.conj_ofReal, ttL, ttL, ← (T e he k hk e he l hl).2, ← (T e he l hl e he k hk).2, ← integral_conj]; refine integral_congr_ae (.of_forall fun p => ?_); simp only [map_mul, Complex.conj_conj, Complex.conj_ofReal]; /-> p : Space × Space  ⊢ ↑(Lam a p) * ((pr (gp a (pm a e l))) p.1 * (pr (gp a (pn a e l))) p.2 * ((starRingEnd ℂ) ((pr (gp a (pm a e k))) p.1) * (starRingEnd ℂ) ((pr (gp a (pn a e k))) p.2))) = ↑(Lam a p) * ((starRingEnd ℂ) ((pr (gp a (pm a e k))) p.1) * (starRingEnd ℂ) ((pr (gp a (pn a e k))) p.2) * ((pr (gp a (pm a e l))) p.1 * (pr (gp a (pn a e l))) p.2)) -/ ring
    rw [this, ttL]; simp; /-> ⊢ tt2 a (gp a (pm a e k)) (gp a (pn a e k)) (gp a (pm a e l)) (gp a (pn a e l)) * ((C a e l).re * (C a e k).re + (C a e l).im * (C a e k).im) = ((C a e k).re * (C a e l).re + (C a e k).im * (C a e l).im) * tt2 a (gp a (pm a e k)) (gp a (pn a e k)) (gp a (pm a e l)) (gp a (pn a e l)) -/ ring
  --> p : Space × Space
  --> ⊢ ∑ i ∈ range 3, (2 * ((starRingEnd ℂ) (Φ i p) * θ p).re - ((starRingEnd ℂ) (Φ i p) * (↑(Lam i p) * Φ i p)).re) ≤ ks p.1 p.2 * ‖θ p‖ ^ 2
  refine le_trans ?_ (mul_le_mul_of_nonneg_right (partition h p) (sq_nonneg _)); rw [sum_mul]; refine suml fun a ha => ?_
  --> a : ℕ;  ha : a < 3
  --> ⊢ 2 * ((starRingEnd ℂ) (Φ a p) * θ p).re - ((starRingEnd ℂ) (Φ a p) * (↑(Lam a p) * Φ a p)).re ≤ (Lam a p)⁻¹ * ‖θ p‖ ^ 2
  have : 0 < Lam a p := mul_pos (KK_pos h _) (bump_le h ha (sq_nonneg _) le_rfl).1
  generalize Lam a p = L, Φ a p = z at this
  --> L : ℝ;  z : ℂ;  this : 0 < L
  --> ⊢ 2 * ((starRingEnd ℂ) z * θ p).re - ((starRingEnd ℂ) z * (↑L * z)).re ≤ L⁻¹ * ‖θ p‖ ^ 2
  rw [le_inv_mul_iff₀ this, Complex.sq_norm, Complex.normSq_apply]; simp
  --> ⊢ L * (2 * (z.re * (θ p).re + z.im * (θ p).im) - (z.re * (L * z.re) + z.im * (L * z.im))) ≤ (θ p).re * (θ p).re + (θ p).im * (θ p).im
  linear_combination sq_nonneg ((θ p).re - L * z.re) + sq_nonneg ((θ p).im - L * z.im)
lemma HasI.l2 {α : Type} [MeasureSpace α] (n T) {g : ℕ → ℕ → α → ℝ} {G : ℕ → ℕ → ℝ} {c : ℝ} (h : ∀ i j, HasI (g i j) (c * G i j)) : HasI (fun x => L2 n (fun i j => g i j x) T) (c * L2 n G T) := by
  simp only [L2, mul_sum, mul_left_comm c]; /-> ⊢ HasI (fun x => ∑ x_1 ∈ range n, ∑ x_2 ∈ range n, T x_1 x_2 * g x_1 x_2 x) (∑ x ∈ range n, ∑ x_1 ∈ range n, T x x_1 * (c * G x x_1)) -/ exact .sum fun i _ => .sum fun j _ => (h i j).mul _
def costs : ℝ := ∑ a ∈ range 3, (aCost a + (∑ u ∈ range (aNz a), aZy a (u + 1) ^ 2) / 2)
def NN (F : Fock) (s : ℕ) : ℝ := ∑ a ∈ range 3, L2 (gnp a) (gm a F s) (aNP a s)
lemma two_body (h : Facts) {F w} (pu : Pure 24 F) (I : HasI (fun l : Fin (22+2) → XS => ks (l 0).1 (l 1).1 * ‖raw F (22+2) l‖ ^ 2) (Nat.factorial 22 * w)) : NN F 0 + NN F 1 - costs * ‖F‖ ^ 2 ≤ w / 2 := by
  choose! C c1 c2 using fun a (ha : a < 3) => atom_bound F h ha pu
  --> C : ℕ → ℕ → ℕ → ℕ → ℕ → Fock;  c1 : ∀ a < 3, ∀ (s t e : ℕ), e < 64 → ∀ (k : ℕ), Pure 22 (C a s t e k)
  --> c2 : ∀ a < 3, 2 * (∑ s ∈ range 2, L2 (gnp a) (gm a F s) (aNP a s) - (aCost a + (∑ u ∈ range (aNz a), aZy a (u + 1) ^ 2) / 2) * ‖F‖ ^ 2) ≤ ∑ s ∈ range 2, ∑ t ∈ range 2, cwt s t * ∑ e ∈ range 64, gain a e (bb a F s t) (C a s t e)
  have G := fun s t => HasI.sum (s := range 3) fun a ha => HasI.sum (s := range 64) fun e he => show HasI (fun l => gain a e (fun m n => raw (bb a F s t m n) 22 l) fun k => raw (C a s t e k) 22 l) (Nat.factorial 22 * gain a e (bb a F s t) (C a s t e)) by
    have p := fun k => (c1 a (mem_range.1 ha) s t e (mem_range.1 he) k).hasI
    --> p : ∀ (k : ℕ) (G : Fock), HasI (fun l => inner ℝ (raw (C a s t e k) 22 l) (raw G 22 l)) (↑(Nat.factorial 22) * inner ℝ (C a s t e k) G)
    rw [gain, mul_sub, mul_left_comm, dot, mul_sum]; /-> ⊢ HasI … (2 * ∑ i ∈ range (plen a e), ↑(Nat.factorial 22) * inner ℝ (C a s t e i) (bb a F s t (pm a e i) (pn a e i)) - ↑(Nat.factorial 22) * L2 (plen a e) (fun j i => inner ℝ (C a s t e j) (C a s t e i)) (tt a e)) -/ exact .sub (.mul _ (.sum fun k _ => p k _)) (.l2 _ _ fun i j => p i _)
  --> G : ∀ (s t : ℕ), HasI (fun x => ∑ i ∈ range 3, ∑ i_1 ∈ range 64, gain i i_1 (fun m n => raw (bb i F s t m n) 22 x) fun k => raw (C i s t i_1 k) 22 x) (∑ i ∈ range 3, ∑ i_1 ∈ range 64, ↑(Nat.factorial 22) * gain i i_1 (bb i F s t) (C i s t i_1))
  have k := (((G 0 0).add ((G 0 1).mul 2)).add (G 1 1)).le I.lift2 fun l => by
    --> l : Fin 22 → XS  ⊢ (long)
    have p := fun s t => pair_le h (θ := fun p => raw F (22+2) (cns (p.1, sb s) (cns (p.2, sb t) l))) (by
      --> s t : ℕ
      --> ⊢ (fun p => raw F (22 + 2) (cns (p.1, sb s) (cns (p.2, sb t) l))) ∈ Bd fun p => wt p.1 * wt p.2
      obtain ⟨m, c, b⟩ := F.bd (22+2)
      --> m : Measurable (raw F (22 + 2));  c : ℝ;  b : ∀ (x : Fin (22 + 2) → XS), ‖raw F (22 + 2) x‖ ≤ c * wN x
      exact ⟨m.comp (cns_meas.comp (Measurable.prodMk (f := fun p : Space × Space => (p.1, sb s)) (by fun_prop) (cns_meas.comp (f := fun p : Space × Space => ((p.2, sb t), l)) (by fun_prop)))), c * wN l, fun p => (b _).trans_eq (by rw [wN_cons, wN_cons, w1, w1]; ring)⟩) fun a e k => raw (C a s t e k) 22 l
    --> p : ∀ (s t : ℕ), (∑ a ∈ range 3, ∑ e ∈ range 64, gain a e (fun m n => amp (fun p => raw F (22 + 2) (cns (p.1, sb s) (cns (p.2, sb t) l))) (chi a m) (chi a n)) fun k => raw (C a s t e k) 22 l) ≤ ∫ (p : Space × Space), ks p.1 p.2 * ‖raw F (22 + 2) (cns (p.1, sb s) (cns (p.2, sb t) l))‖ ^ 2
    --> ⊢ (long)
    simp only [← amp2] at p
    --> p : ∀ (s t : ℕ), (∑ x ∈ range 3, ∑ x_1 ∈ range 64, gain x x_1 (fun m n => raw ((aF (so (chi x n) (sb t))) ((aF (so (chi x m) (sb s))) F)) 22 l) fun k => raw (C x s t x_1 k) 22 l) ≤ …
    --> ⊢ (long)
    have sw : ∫ p : Space × Space, ks p.1 p.2 * ‖raw F (22+2) (cns (p.1, true) (cns (p.2, false) l))‖ ^ 2 = ∫ p : Space × Space, ks p.1 p.2 * ‖raw F (22+2) (cns (p.1, false) (cns (p.2, true) l))‖ ^ 2 :=
      (integral_prod_swap _).symm.trans (integral_congr_ae (.of_forall fun p => by dsimp only [Prod.swap]; /-> p : Space × Space  ⊢ ks p.2 p.1 * ‖raw F (22 + 2) (cns (p.2, true) (cns (p.1, false) l))‖ ^ 2 = ks p.1 p.2 * ‖raw F (22 + 2) (cns (p.1, false) (cns (p.2, true) l))‖ ^ 2 -/ rw [(F.sa (22+2)).sw, norm_neg, (ks_nice h).sym]))
    refine (add_le_add (add_le_add (p 0 0) (mul_le_mul_of_nonneg_left (p 0 1) zero_le_two)) (p 1 1)).trans_eq ?_
    simp only [Fintype.sum_bool, Fin.cons_zero, Fin.cons_one, sw, show sb 0 = false from rfl, show sb 1 = true from rfl]; ring
  --> k : ∑ i ∈ range 3, ∑ i_1 ∈ range 64, ↑(Nat.factorial 22) * gain i i_1 (bb i F 0 0) (C i 0 0 i_1) + 2 * ∑ i ∈ range 3, ∑ i_1 ∈ range 64, ↑(Nat.factorial 22) * gain i i_1 (bb i F 0 1) (C i 0 1 i_1) + ∑ i ∈ range 3, ∑ i_1 ∈ range 64, ↑(Nat.factorial 22) * gain i i_1 (bb i F 1 1) (C i 1 1 i_1) ≤ ↑(Nat.factorial 22) * w
  have f : (0:ℝ) < Nat.factorial 22 := by positivity
  have q := suml c2
  --> q : ∑ i ∈ range 3, 2 * (∑ s ∈ range 2, L2 (gnp i) (gm i F s) (aNP i s) - (aCost i + (∑ u ∈ range (aNz i), aZy i (u + 1) ^ 2) / 2) * ‖F‖ ^ 2) ≤ ∑ i ∈ range 3, ∑ s ∈ range 2, ∑ t ∈ range 2, cwt s t * ∑ e ∈ range 64, gain i e (bb i F s t) (C i s t e)
  clear G I c2; generalize (Nat.factorial 22 : ℝ) = c at k f
  --> c : ℝ
  --> k : ∑ i ∈ range 3, ∑ i_1 ∈ range 64, c * … + 2 * ∑ i ∈ range 3, ∑ i_1 ∈ range 64, c * … + ∑ i ∈ range 3, ∑ i_1 ∈ range 64, c * … ≤ c * w
  --> f : 0 < c
  simp only [← mul_sum, mul_left_comm 2 c, ← mul_add, mul_le_mul_iff_right₀ f] at k
  --> k : ∑ i ∈ range 3, ∑ i_1 ∈ range 64, … + 2 * ∑ i ∈ range 3, ∑ i_1 ∈ range 64, … + ∑ i ∈ range 3, ∑ i_1 ∈ range 64, … ≤ w
  simp only [sum3, sum_range_succ _ 1, sum_range_one, cwt_eq, Nat.reduceEqDiff, Nat.reduceLT, if_true, if_false, NN, costs] at k q ⊢
  --> ⊢ L2 (gnp 0) (gm 0 F 0) (aNP 0 0) + L2 (gnp 1) (gm 1 F 0) (aNP 1 0) + L2 (gnp 2) (gm 2 F 0) (aNP 2 0) + (L2 (gnp 0) (gm 0 F 1) (aNP 0 1) + L2 (gnp 1) (gm 1 F 1) (aNP 1 1) + L2 (gnp 2) (gm 2 F 1) (aNP 2 1)) - (aCost 0 + (∑ u ∈ range (aNz 0), aZy 0 (u + 1) ^ 2) / 2 + (aCost 1 + (∑ u ∈ range (aNz 1), aZy 1 (u + 1) ^ 2) / 2) + (aCost 2 + (∑ u ∈ range (aNz 2), aZy 2 (u + 1) ^ 2) / 2)) * ‖F‖ ^ 2 ≤ w / 2
  linear_combination (k + q) / 2
lemma one_sum (h : Facts) {F t u w} {n : ℝ} (pu : Pure 24 F) (P : Parts (fun x => kappa * (opr (pbV 3)).1 x) ks (raw F (22+2)) (‖F‖ ^ 2) t u w) (ts : ∀ r l, Test fun x => raw F (22+2) (cns (x, r) l))
    (S : HasI (fun l : Fin (22+2) → XS => ((l 0).2.toNat : ℝ) * ‖raw F (22+2) l‖ ^ 2) ((22+1).factorial * n)) : 0 ≤ kappa * (t - 78 / 5 * ‖F‖ ^ 2) + u + 13 / 10 * n + NN F 0 + NN F 1 + (fPen 0 + fPen 1) * ‖F‖ ^ 2 := by
  have A : ∀ f s, Pure (22+1) (aR f s F) := fun f s => pu.a _
  have G := fun s => (HasI.sum (s := range 3) fun a _ => HasI.l2 (G := gm a F s) (gnp a) (aNP a s) fun m n => (A (chi a m) s).hasI (aR (chi a n) s F)).add
    (HasI.sum (s := range npen) fun j _ => (A (penF s j) s).hasI (aR (penF s j) s F))
  have k := (P.n.lift1.mul (13 / 20 * kappa)).le (((((P.t.lift1.mul kappa).add P.u.lift1).add (S.lift1.mul (13 / 10))).add (G 0)).add (G 1)) fun l => by
    --> l : Fin (22 + 1) → XS  ⊢ (long)
    have k : ∀ s < 2, (13 / 20 * kappa - 13 / 10 * (s:ℕ)) * ∫ x, ‖raw F (22+2) (cns (x, sb s) l)‖ ^ 2 ≤ kappa * ((∫ x, kd (fun y => raw F (22+2) (cns (y, sb s) l)) x) + ∫ x, (opr (pbV 3)).1 x * ‖raw F (22+2) (cns (x, sb s) l)‖ ^ 2) +
        ∑ a ∈ range 3, L2 (gnp a) (fun m n => inner ℝ (raw (aR (chi a m) s F) (22+1) l) (raw (aR (chi a n) s F) (22+1) l)) (aNP a s) + ∑ j ∈ range npen, inner ℝ (raw (aR (penF s j) s F) (22+1) l) (raw (aR (penF s j) s F) (22+1) l) := fun s hs => by
      --> s : ℕ;  hs : s < 2  ⊢ (long)
      obtain ⟨ψ, d, e, -, q⟩ := pauli (ts (sb s) l)
      --> ψ : Jet;  d : ψ ∈ Dom;  e : ⇑ψ.1 = fun x => raw F (22 + 2) (cns (x, sb s) l)
      --> q : ∫ (x : Space), kd (fun x => raw F (22 + 2) (cns (x, sb s) l)) x = Q 1 ((13 / 20) • 1) ψ  ⊢ (long)
      have r : ∀ f, raw (aR f s F) (22+1) l = inner ℂ f ψ.1 := fun f => by rw [H.inner_def, e]; /-> f : H  ⊢ raw ((aR f s) F) (22 + 1) l = ∫ (x : Space), (starRingEnd ℂ) (f x) * (fun x => raw F (22 + 2) (cns (x, sb s) l)) x -/ exact amp1 ..
      have o := one_body h hs d
      --> o : 0 ≤ kappa * Q 1 (opr (pbV 3)) ψ + ∑ a ∈ range 3, L2 (gnp a) (dm (chi a) ψ.1) (aNP a s) + ∑ j ∈ range npen, ov (penF s j) ψ.1 + 13 / 10 * (↑s * ‖ψ.1‖ ^ 2)
      --> ⊢ (long)
      have n1 : wn ψ.1 1 = ∫ x, ‖ψ.1 x‖ ^ 2 := by simp [wn]
      have n2 : ‖ψ.1‖ ^ 2 = wn ψ.1 1 := .trans (by rw [mul_one']; exact (inner_self_eq_norm_sq (𝕜 := ℂ) _).symm) (mul_re 1 ψ.1)
      rw [Q_sub _ _ ((13 / 20 : ℝ) • 1), ← q, map_sub, map_smul, n2, n1, show wn ψ.1 (opr (pbV 3)) = ∫ x, (opr (pbV 3)).1 x * ‖ψ.1 x‖ ^ 2 from rfl, e] at o
      --> o : 0 ≤ kappa * ((∫ (x : Space), kd (fun x => raw F (22 + 2) (cns (x, sb s) l)) x) + ((∫ (x : Space), ↑(opr (pbV 3)) x * ‖(fun x => raw F (22 + 2) (cns (x, sb s) l)) x‖ ^ 2) - (13 / 20) • ∫ (x : Space), ‖(fun x => raw F (22 + 2) (cns (x, sb s) l)) x‖ ^ 2)) + … + ∑ j ∈ range npen, ov (penF s j) ψ.1 + 13 / 10 * (↑s * ∫ (x : Space), ‖(fun x => raw F (22 + 2) (cns (x, sb s) l)) x‖ ^ 2)
      --> ⊢ (long)
      simp only [r, real_inner_self_eq_norm_sq]; unfold dm ov at o; linear_combination o
    have k0 := k 0 (by omega); have k1 := k 1 (by omega)
    simp only [Fintype.sum_bool, Fin.cons_zero, kinS_cns, mul_assoc kappa, integral_const_mul, show sb 0 = false from rfl, show sb 1 = true from rfl, Bool.toNat_true, Bool.toNat_false, Nat.cast_zero, Nat.cast_one] at k0 k1 ⊢
    linear_combination k0 + k1
  have p : ∀ s < 2, ∑ j ∈ range npen, inner ℝ (aR (penF s j) s F) (aR (penF s j) s F) ≤ fPen s * ‖F‖ ^ 2 := fun s hs => by
    --> s : ℕ;  hs : s < 2
    --> ⊢ ∑ j ∈ range npen, inner ℝ ((aR (penF s j) s) F) ((aR (penF s j) s) F) ≤ fPen s * ‖F‖ ^ 2
    rw [fPen_eq h, sum_mul]; refine suml fun j _ => ?_
    --> j : ℕ;  x✝ : j < npen
    --> ⊢ inner ℝ ((aR (penF s j) s) F) ((aR (penF s j) s) F) ≤ (inner ℂ (penF s j) (penF s j)).re * ‖F‖ ^ 2
    have := real_inner_self_nonneg.trans_eq (cR_cR (inner_self_ofReal_re (𝕜 := ℂ) (penF s j)) hs hs F F)
    --> this : 0 ≤ (if s = s then (algebraMap ℝ ℝ) (RCLike.re (inner ℂ (penF s j) (penF s j))) * inner ℝ F F else 0) - inner ℝ ((aR (penF s j) s) F) ((aR (penF s j) s) F)
    rwa [if_pos rfl, sub_nonneg, real_inner_self_eq_norm_sq F] at this
  have f : (0:ℝ) < (22+1).factorial := by positivity
  rw [Nat.factorial_succ (22+1), Nat.cast_mul] at k
  clear G S; generalize ((22+1).factorial : ℝ) = c at k f
  --> c : ℝ
  --> k : 13 / 20 * kappa * (↑(22 + 1 + 1) * c * ‖F‖ ^ 2) ≤ kappa * (c * t) + c * u + 13 / 10 * (c * n) + (∑ i ∈ range 3, c * L2 (gnp i) (gm i F 0) (aNP i 0) + ∑ i ∈ range npen, c * inner ℝ ((aR (penF 0 i) 0) F) ((aR (penF 0 i) 0) F)) + (∑ i ∈ range 3, c * L2 (gnp i) (gm i F 1) (aNP i 1) + ∑ i ∈ range npen, c * inner ℝ ((aR (penF 1 i) 1) F) ((aR (penF 1 i) 1) F))
  --> f : 0 < c
  simp only [← mul_sum, ← NN.eq_1] at k; push_cast at k
  --> k : 13 / 20 * kappa * (24 * c * ‖F‖ ^ 2) ≤ … + (c * NN F 0 + c * ∑ i ∈ range npen, …) + (c * NN F 1 + c * ∑ i ∈ range npen, …)
  exact le_of_mul_le_mul_left (by linear_combination k + c * (p 0 (by omega) + p 1 (by omega))) f
def lowE : ℝ := 78 / 5 * (kappa - 1) + enn - onsager - 24 * ∑ P ∈ range 3, shift P - costs - (fPen 0 + fPen 1)
theorem En_ge (h : Facts) {up} (hu : up < 25) : ∀ E ∈ ES up, lowE - 1.3 * (up - 12) ≤ E := by
  rintro _ ⟨ψ, t, p, n, rfl⟩
  --> ψ : Cfg 24 → ℂ;  t : Test ψ;  p : PauliC (spn up) ψ;  n : ∫ (x : Cfg 24), ‖ψ x‖ ^ 2 = 1
  --> ⊢ lowE - 1.3 * (↑up - 12) ≤ En ψ
  obtain ⟨F, T, u, w, c, pu, P, ts, S, c0, i1, i2, i3⟩ := toFock (N := 22) p t (ks_nice h)
  --> F : Fock;  T u w c : ℝ;  pu : Pure (22 + 2) F
  --> P : Parts (fun x => kappa * ↑(opr (pbV 3)) x) ks (raw F (22 + 2)) (‖F‖ ^ 2) T u w
  --> ts : ∀ (r : Bool) (l : Fin (22 + 1) → XS), Test fun x => raw F (22 + 2) (cns (x, r) l)
  --> S : HasI (fun l => ↑(l 0).2.toNat * ‖raw F (22 + 2) l‖ ^ 2) (↑(22 + 1).factorial * (↑(ups (spn up)) * ‖F‖ ^ 2))
  --> c0 : 0 < c;  i1 : HasI (fun x => ‖ψ x‖ ^ 2) (c * ‖F‖ ^ 2)
  --> i2 : HasI (fun x => ∑ i, kinN ψ i x) (c * T)
  --> i3 : HasI (fun x => pot (fun x => kappa * ↑(opr (pbV 3)) x) ks x * ‖ψ x‖ ^ 2) (c * (u + w / 2))
  have k1 := one_sum h pu P ts S
  --> k1 : 0 ≤ kappa * (T - 78 / 5 * ‖F‖ ^ 2) + u + 13 / 10 * (↑(ups (spn up)) * ‖F‖ ^ 2) + NN F 0 + NN F 1 + (fPen 0 + fPen 1) * ‖F‖ ^ 2
  have k2 := two_body h pu P.w
  --> k2 : NN F 0 + NN F 1 - costs * ‖F‖ ^ 2 ≤ w / 2
  obtain ⟨-, o1, o2, o3⟩ := f_onsok h
  --> o1 : kappa + 8 * ∑ P ∈ range 3, hardyE P ≤ 1;  o2 : ∀ P < 3, 0 ≤ hardyE P
  --> o3 : ∀ k < oLen (pbV 3), (tmC (vt k) < 3 ∨ 0 ≤ vdiff k) ∧ ∀ t < nlong, onY t k = 0 ∨ 0 < min (tmG (vt k)) (tmZ (vt k)) ∧ max (tmG (vt k)) (tmZ (vt k)) < 2 * kerT t
  choose v v1 v2 using fun i P => hardy t i _ (pj1 i) (nuc P)
  --> v : Fin 24 → ℕ → ℝ
  --> v1 : ∀ (i : Fin 24) (P : ℕ), HasI (fun x => ‖ψ x‖ ^ 2 / ‖(pj i) x - nuc P‖ ^ 2) (v i P)
  --> v2 : ∀ (i : Fin 24) (P : ℕ), v i P ≤ 8 * ∫ (x : Cfg 24), kinN ψ i x
  have X := HasI.sum (s := univ) fun i _ => HasI.sum (s := range 3) fun P _ => (v1 i P).mul (hardyE P)
  --> X : HasI (fun x => ∑ i, ∑ i_1 ∈ range 3, hardyE i_1 * (‖ψ x‖ ^ 2 / ‖(pj i) x - nuc i_1‖ ^ 2)) (∑ i, ∑ i_1 ∈ range 3, hardyE i_1 * v i i_1)
  have k3 := (((i2.add i3).add (i1.mul (enn - onsager - 24 * ∑ P ∈ range 3, shift P))).sub X).le_ae t.en (generic.mono fun x hx => by
    --> x : Cfg 24;  hx : ∀ (i : Fin 24), (∀ (P : ℕ), 0 < rr P (x i)) ∧ ∀ j ∈ Iio i, 0 < ‖x i - x j‖
    --> ⊢ ∑ i, kinN ψ i x + pot (fun x => kappa * ↑(opr (pbV 3)) x) ks x * ‖ψ x‖ ^ 2 + (enn - onsager - 24 * ∑ P ∈ range 3, shift P) * ‖ψ x‖ ^ 2 - ∑ i, ∑ i_1 ∈ range 3, hardyE i_1 * (‖ψ x‖ ^ 2 / ‖(pj i) x - nuc i_1‖ ^ 2) ≤ ∑ i, kinN ψ i x + (coulomb nuclei x + enn) * ‖ψ x‖ ^ 2
    have a := sum_le_sum fun i (_ : i ∈ univ) => sum_le_sum fun j e => (KK_spec h (norm_nonneg _)).2 ((hx i).2 j e)
    --> a : ∑ i, ∑ i_1 < i, (wl ‖x i - x i_1‖ + (KK ‖x i - x i_1‖)⁻¹) ≤ ∑ i, ∑ i_1 < i, 1 / ‖x i - x i_1‖
    have b := sum_le_sum fun i (_ : i ∈ univ) => (suml (f := fun P => charge P / rr P (x i) - hardyE P / rr P (x i) ^ 2 - shift P) fun P hP => by
      --> i : Fin 24;  x✝ : i ∈ univ;  P : ℕ;  hP : P < 3
      --> ⊢ charge P / rr P (x i) - hardyE P / rr P (x i) ^ 2 - shift P ≤ rpart (pbV 3) vdiff P (x i)
      have r := (hx i).1 P
      --> r : 0 < rr P (x i)
      have := radial 4 (vr_K P) (vr_L P) vr_n (vr_c P) (vr_g P) (vr_grid P) (vr_cells P) (vr_lead P) (f_vr_ok h P hP) _ r.le
      --> this : 0 ≤ ∑ j ∈ range 4, rr P (x i) ^ vr_n j * ∑ k ∈ range (vr_K P j), ∑ l ∈ range (vr_L P j), vr_c P j k l * Real.exp (-vr_g P j k l * rr P (x i) ^ 2)
      simp only [sum_range_succ, sum_range_zero, vr_K, vr_L, vr_n, vr_c, vr_g, Nat.reduceEqDiff, if_true, if_false, zero_add, neg_zero, zero_mul, Real.exp_zero, Nat.reduceSub] at this
      --> this : 0 ≤ rr P (x i) ^ 2 * ∑ x_1 ∈ range (oLen (pbV 3)), (if tmC (vt x_1) = P then vdiff x_1 else 0) * Real.exp (-tmG (vt x_1) * rr P (x i) ^ 2) + rr P (x i) ^ 0 * (hardyE P * 1) + rr P (x i) ^ 1 * (-charge P * 1) + rr P (x i) ^ 2 * (shift P * 1)
      change 0 ≤ _ * rpart (pbV 3) vdiff P (x i) + _ + _ + _ at this
      --> this : 0 ≤ rr P (x i) ^ 2 * rpart (pbV 3) vdiff P (x i) + rr P (x i) ^ 0 * (hardyE P * 1) + rr P (x i) ^ 1 * (-charge P * 1) + rr P (x i) ^ 2 * (shift P * 1)
      field_simp; linarith only [this]).trans (rpart_le (O := pbV 3) (c := vdiff) (fun k hk => (o3 k hk).1) (x i))
    --> b : ∑ i, ∑ i_1 ∈ range 3, (charge i_1 / rr i_1 (x i) - hardyE i_1 / rr i_1 (x i) ^ 2 - shift i_1) ≤ ∑ i, ∑ k ∈ range (oLen (pbV 3)), vdiff k * tg (oOff (pbV 3) + k) (x i)
    simp only [← vt.eq_1, vdiff, sub_mul, sum_sub_distrib, mul_assoc kappa, ← mul_sum, sum_const, card_univ, Fintype.card_fin, nsmul_eq_mul, Nat.cast_ofNat] at b
    --> b : ∑ x_1, ∑ x_2 ∈ range 3, charge x_2 / rr x_2 (x x_1) - ∑ x_1, ∑ x_2 ∈ range 3, hardyE x_2 / rr x_2 (x x_1) ^ 2 - 24 * ∑ x ∈ range 3, shift x ≤ ∑ x_1, ∑ x_2 ∈ range (oLen (pbV 3)), (∑ t ∈ range nlong, onY t x_2) * tg (vt x_2) (x x_1) - kappa * ∑ i, ∑ i_1 ∈ range (oLen (pbV 3)), tco (vt i_1) * tg (vt i_1) (x i)
    have e : ∀ i P, hardyE P * (‖ψ x‖ ^ 2 / ‖pj i x - nuc P‖ ^ 2) = ‖ψ x‖ ^ 2 * (hardyE P / rr P (x i) ^ 2) := fun i P => mul_div_left_comm ..
    simp only [e, coulomb_eq, pot, ks, opr_apply, ← vt.eq_1, sum_add_distrib, sum_sub_distrib, ← mul_sum] at a ⊢
    --> a : ∑ x_1, ∑ x_2 < x_1, wl ‖x x_1 - x x_2‖ + ∑ x_1, ∑ x_2 < x_1, (KK ‖x x_1 - x x_2‖)⁻¹ ≤ ∑ i, ∑ i_1 < i, 1 / ‖x i - x i_1‖
    --> ⊢ ∑ i, kinN ψ i x + (kappa * ∑ i, ∑ x_1 ∈ range (oLen (pbV 3)), tco (vt x_1) * tg (vt x_1) (x i) + ∑ x_1, ∑ j < x_1, (KK ‖x x_1 - x j‖)⁻¹) * ‖ψ x‖ ^ 2 + … - ‖ψ x‖ ^ 2 * ∑ i, ∑ i_1 ∈ range 3, hardyE i_1 / rr i_1 (x i) ^ 2 ≤ ∑ i, kinN ψ i x + (∑ x_1, ∑ j < x_1, 1 / ‖x x_1 - x j‖ - ∑ x_1, ∑ P ∈ range 3, charge P / rr P (x x_1) + enn) * ‖ψ x‖ ^ 2
    linear_combination ‖ψ x‖ ^ 2 * (a + b + onsager_le h x))
  --> k3 : c * T + c * (u + w / 2) + (enn - onsager - 24 * ∑ P ∈ range 3, shift P) * (c * ‖F‖ ^ 2) - ∑ i, ∑ i_1 ∈ range 3, hardyE i_1 * v i i_1 ≤ En ψ
  have k4 := sum_le_sum fun i (_ : i ∈ univ) => suml fun P hP => mul_le_mul_of_nonneg_left (v2 i P) (o2 P hP)
  --> k4 : ∑ i, ∑ i_1 ∈ range 3, hardyE i_1 * v i i_1 ≤ ∑ i, ∑ i_1 ∈ range 3, hardyE i_1 * (8 * ∫ (x : Cfg 24), kinN ψ i x)
  conv_rhs at k4 => simp only [← sum_mul, ← mul_sum]; rw [← (HasI.sum fun i _ => t.kin i).2, i2.2]
  --> k4 : ∑ i, ∑ i_1 ∈ range 3, hardyE i_1 * v i i_1 ≤ (∑ i ∈ range 3, hardyE i) * (8 * (c * T))
  have k5 : 0 ≤ c * T := i2.2 ▸ integral_nonneg fun x => by unfold kinN; /-> x : Cfg (22 + 2)  ⊢ 0 x ≤ ∑ i, ∑ k, ‖DN ψ i k x‖ ^ 2 / 2 -/ positivity
  rw [ups_spn hu] at k1
  --> k1 : 0 ≤ kappa * (T - 78 / 5 * ‖F‖ ^ 2) + u + 13 / 10 * (↑up * ‖F‖ ^ 2) + NN F 0 + NN F 1 + (fPen 0 + fPen 1) * ‖F‖ ^ 2
  have k6 := congrArg ((lowE - 1.3 * (up - 12)) * ·) (n.symm.trans i1.2)
  --> k6 : (lowE - 1.3 * (↑up - 12)) * 1 = (lowE - 1.3 * (↑up - 12)) * (c * ‖F‖ ^ 2)
  simp only [lowE] at k6 ⊢
  --> k6 : (78 / 5 * (kappa - 1) + enn - onsager - 24 * ∑ P ∈ range 3, shift P - costs - (fPen 0 + fPen 1) - 1.3 * (↑up - 12)) * 1 = (78 / 5 * (kappa - 1) + enn - onsager - 24 * ∑ P ∈ range 3, shift P - costs - (fPen 0 + fPen 1) - 1.3 * (↑up - 12)) * (c * ‖F‖ ^ 2)
  --> ⊢ 78 / 5 * (kappa - 1) + enn - onsager - 24 * ∑ P ∈ range 3, shift P - costs - (fPen 0 + fPen 1) - 1.3 * (↑up - 12) ≤ En ψ
  linear_combination k6 + k3 + k4 + c * (k1 + k2) + mul_le_mul_of_nonneg_left o1 k5
theorem bounds (h : Facts) {L U : ℝ} (hL : L ≤ lowE) (hU : ukin * (1 + 92 * ueps) + unuc + utwo / 2 + 276 * ueps + enn - 6.5 < U) (neg : L ≤ -100) : Claim L ∧ ¬Claim U := by
  refine ⟨le_ciInf fun up => ?_, upper_bound h ⟨_, En_ge h (by omega)⟩ hU⟩
  --> up : Fin 25  ⊢ L ≤ energyInField 1.3 24 (↑up) nuclei
  rw [energy_eq, ← sub_le_iff_le_add]
  --> ⊢ L - 1.3 * (↑↑up - 12) ≤ sInf (ES ↑up)
  exact Real.le_sInf (fun E e => by linarith [En_ge h up.2 E e]) (by linarith [Nat.cast_nonneg (α := ℝ) up.1])
end Be
end

theorem main : Facts → Claim (-444.5032162) ∧ ¬Claim (-440.4473964) :=
  fun h => Be.bounds h (Be.f_lower h) (Be.f_upper h) (by norm_num)
```
